# Be₁₀ in a neutron star's magnetic field: bounds proved in Lean

## Problem

I want rigorous lower and upper bounds on the lowest energy of Be₁₀ in a neutron star's magnetic field, in hartree. The field is uniform, along z, and of strength 1500 in atomic units (one unit is 235,052 tesla). All 40 electrons have spin against it, and the energy includes that of their spins, with g = 2, so a free electron's lowest energy is 0. The nuclei lie along the field, 0.28 bohr apart. Otherwise the Hamiltonian is the nonrelativistic Coulomb one, with fixed point nuclei, and the energy includes their repulsion. The Lean file below gives their positions in bohr.

## Result

The exact value is between -1207.0966 and -1181.0218. The bounds differ by 2.2% of the size of the lower one.

## The claim in Lean 4

```lean
import Mathlib

open MeasureTheory

abbrev Space := EuclideanSpace ℝ (Fin 3)

/-- `N` quantum particles: their masses, their potential energy, and a condition on their wave function. -/
structure Particles (N : ℕ) where
  mass : Fin N → ℝ
  potential : (Fin N → Space) → ℝ
  Allowed : ((Fin N → Space) → ℝ) → Prop

def Particles.IsState {N : ℕ} (S : Particles N) (ψ : (Fin N → Space) → ℝ) : Prop :=
  ContDiff ℝ (⊤ : ℕ∞) ψ ∧ HasCompactSupport ψ ∧ S.Allowed ψ ∧ ∫ x, ψ x ^ 2 = 1

noncomputable def kinetic {N : ℕ} (mass : Fin N → ℝ) (ψ : (Fin N → Space) → ℝ)
    (x : Fin N → Space) : ℝ :=
  ∑ i, ∑ k, fderiv ℝ ψ x (Pi.single i (EuclideanSpace.single k 1)) ^ 2 / (2 * mass i)

noncomputable def Particles.energy {N : ℕ} (S : Particles N) (ψ : (Fin N → Space) → ℝ) : ℝ :=
  ∫ x, (kinetic S.mass ψ x + S.potential x * ψ x ^ 2)

noncomputable def Particles.groundEnergy {N : ℕ} (S : Particles N) : ℝ :=
  sInf (S.energy '' {ψ | S.IsState ψ})

/-- The Pauli principle for electrons, of which the first `up` have spin up and the rest spin down. -/
def Pauli {N : ℕ} (up : ℕ) (ψ : (Fin N → Space) → ℝ) : Prop :=
  ∀ i j : Fin N, i ≠ j → (i.val < up ↔ j.val < up) → ∀ x, ψ (x ∘ Equiv.swap i j) = -ψ x

/-- The Coulomb energy of electrons at `x`, among nuclei given as (charge, position). -/
noncomputable def coulomb {N : ℕ} (nuclei : List (ℝ × Space)) (x : Fin N → Space) : ℝ :=
  ∑ i, ((∑ j ∈ Finset.Iio i, 1 / ‖x i - x j‖) - (nuclei.map fun n => n.1 / ‖x i - n.2‖).sum)

/-- The Coulomb repulsion of the nuclei, with each pair counted once. -/
noncomputable def nuclearRepulsion : List (ℝ × Space) → ℝ
  | [] => 0
  | n :: rest => (rest.map fun m => n.1 * m.1 / ‖n.2 - m.2‖).sum + nuclearRepulsion rest

/-- `N` electrons, `up` of them with spin up, among fixed nuclei. -/
noncomputable def molecule (N up : ℕ) (nuclei : List (ℝ × Space)) : Particles N where
  mass _ := 1
  potential x := coulomb nuclei x + nuclearRepulsion nuclei
  Allowed := Pauli up

/-- The same particles, with a further condition on their wave function. -/
def Particles.restrict {N : ℕ} (S : Particles N) (P : ((Fin N → Space) → ℝ) → Prop) : Particles N :=
  { S with Allowed := fun ψ => S.Allowed ψ ∧ P ψ }

/-- The same particles, with `V` added to their potential energy. -/
def Particles.perturb {N : ℕ} (S : Particles N) (V : (Fin N → Space) → ℝ) : Particles N :=
  { S with potential := fun x => S.potential x + V x }

/-- The energy levels, by the min-max principle. They are counted from 0, with multiplicity. -/
noncomputable def Particles.level {N : ℕ} (S : Particles N) (k : ℕ) : ℝ :=
  sInf {E | ∃ ψ : Fin (k + 1) → (Fin N → Space) → ℝ, ∀ c : Fin (k + 1) → ℝ, ∑ a, c a ^ 2 = 1 →
    S.IsState (∑ a, c a • ψ a) ∧ S.energy (∑ a, c a • ψ a) ≤ E}

noncomputable def mean {N : ℕ} (f ψ : (Fin N → Space) → ℝ) : ℝ :=
  ∫ x, f x * ψ x ^ 2

/-- The value of `A` in the ground state, or its least value if there are several: the lower limit of
`A ψ` as the energy of `ψ` tends to the lowest. -/
noncomputable def Particles.groundValue {N : ℕ} (S : Particles N) (A : ((Fin N → Space) → ℝ) → ℝ) : ℝ :=
  sSup {a | ∃ ε > 0, ∀ ψ, S.IsState ψ → S.energy ψ ≤ S.groundEnergy + ε → a ≤ A ψ}

/-- The lowest energy of particles of charge -1 in a magnetic field with vector potential `A`, without
their spins' energy. The wave function is complex. -/
noncomputable def Particles.magneticEnergy {N : ℕ} (S : Particles N) (A : Space → Space) : ℝ :=
  sInf {E | ∃ ψ : (Fin N → Space) → ℂ, ContDiff ℝ (⊤ : ℕ∞) ψ ∧ HasCompactSupport ψ ∧
    S.Allowed (fun x => (ψ x).re) ∧ S.Allowed (fun x => (ψ x).im) ∧ (∫ x, ‖ψ x‖ ^ 2) = 1 ∧
    E = ∫ x, ((∑ i, ∑ k, ‖fderiv ℝ ψ x (Pi.single i (EuclideanSpace.single k 1)) +
      Complex.I * (A (x i) k : ℝ) * ψ x‖ ^ 2 / (2 * S.mass i)) + S.potential x * ‖ψ x‖ ^ 2)}

/-- The lowest energy in a uniform field `B` along z, if `up` of the `N` electrons have spin along it. -/
noncomputable def energyInField (B : ℝ) (N up : ℕ) (nuclei : List (ℝ × Space)) : ℝ :=
  (molecule N up nuclei).magneticEnergy (fun r => !₂[-B * r 1 / 2, B * r 0 / 2, 0]) +
    B * ((up : ℝ) - (N : ℝ) / 2)

noncomputable def nuclei : List (ℝ × Space) :=
  [(4, !₂[0, 0, -1.26]), (4, !₂[0, 0, -0.98]), (4, !₂[0, 0, -0.7]),
   (4, !₂[0, 0, -0.42]), (4, !₂[0, 0, -0.14]), (4, !₂[0, 0, 0.14]),
   (4, !₂[0, 0, 0.42]), (4, !₂[0, 0, 0.7]), (4, !₂[0, 0, 0.98]),
   (4, !₂[0, 0, 1.26])]

noncomputable def quantity : ℝ :=
  energyInField 1500 40 0 nuclei

def Claim (bound : ℝ) : Prop :=
  bound ≤ quantity
```

## Numerical facts

These assertions were checked in ball arithmetic. The proof assumes them, as the proposition `Facts` about exact real numbers, with their definitions in the namespace `Numerics`. A body of `...` stands for an array in the certificate.

```python
# Coefficient k of a polynomial of degree n that lies below a function on the cell from r to R.
# d is the function's kth derivative in x^2 at x = r, and low bounds that derivative for all x >= r.
def qm_cell(n: Nat, r: Real, R: Real, k: Nat, d: Real, low: Real) -> Real:
    return (d if k < n else low) * (R**2 - r**2)**k / factorial(k) if r < R else (low if k == 0 else 0)

def qm_below_gaussian(c: Real, a: Real, n: Nat, r: Real, R: Real, k: Nat) -> Real:
    d = c * (-a)**k * exp(-a * r**2)
    return qm_cell(n, r, R, k, d, min(0, d))

def qm_below_shell(c: Real, a: Real, n: Nat, r: Real, R: Real, k: Nat) -> Real:
    d = c / a * (-a)**k * exp(-a * r**2)
    return qm_cell(n, r, R, k, d * (a * r**2 - k), -abs(d) * (a * r**2 + k + 1))

def qm_below_soft(c: Real, mu: Real, n: Nat, r: Real, R: Real, k: Nat) -> Real:
    d = c * (2 * mu / sqrt(pi)) * (-mu**2)**k * boys(k, mu**2 * r**2)
    return qm_cell(n, r, R, k, d, min(0, d))

def qm_below_power(c: Real, p: Nat, n: Nat, r: Real, R: Real, k: Nat) -> Real:
    d = c * prod(-(p / 2) - i for i in range(k)) / r**(p + 2 * k)
    return qm_cell(n, r, R, k, d, min(0, d))

def qm_below_poles(y: Real, z: Real, n: Nat, r: Real, R: Real, k: Nat) -> Real:
    return (qm_below_power(y, 2, n, r, R, k) + qm_below_power(z, 1, n, r, R, k) if 0 < r
        else 0 if k != 0 else y / R**2 + z / R if 0 < R and 0 <= 2 * y + z * R else -z**2 / (4 * y))

# The coefficient of z^(m-k) conj(z)^(n-k) in the normalised Landau function (n, m).
def hcf(n: Nat, m: Nat, k: Nat) -> Real:
    return (-1) ** k * choose(n, k) * choose(m, k) * factorial(k) / sqrt(factorial(n) * factorial(m))

# A Gaussian times a monomial, between two Landau functions.
def rad1(al: Real, mu: Nat, n1: Nat, m1: Nat, n2: Nat, m2: Nat) -> Real:
    return sum(hcf(n1, m1, i) * sum(hcf(n2, m2, j) * (factorial(n1 - i + mu + (m2 - j)) / (1 + al) ** (n1 - i + mu + (m2 - j) + 1))
        for j in range(min(n2, m2) + 1)) for i in range(min(n1, m1) + 1))

# A moment of the two-particle Gaussian.
def mom2(al: Real, a: Nat, c: Nat, d: Nat) -> Real:
    be = al / (1 + al)
    return sum(choose(c, k) * choose(d, k) * be ** (c - k + (d - k)) * (factorial(k) / (1 + al) ** (k + 1))
        * (factorial(a + (c - k)) / (1 + be) ** (a + (c - k) + 1)) for k in range(min(c, d) + 1))

# The box is |z| < 2.1.
def snc(x: Real) -> Real:
    return 4.2 if x == 0 else 4.2 * sin(x * pi / 2) / (x * pi / 2)

def ovl(om: Real, s: Nat, p: Nat) -> Real:
    return (snc(om + p) * cos((real(p) - s) * pi / 2) + snc(om - p) * cos((real(p) + s) * pi / 2)) / 2

def nN(p: Nat) -> Real:
    return 4.2 if p == 0 else 2.1

@table(1000)
def nrm(k: Nat) -> Real:
    return 1 / sqrt(nN(k))

def adf(p: Nat, q: Nat) -> Nat:
    return (p - q) + (q - p)

# The cosine series of a Gaussian, and its error.
def ghat(a: Real, r: Real, P: Nat) -> Real:
    return (1 if P == 0 else 2) * (sqrt(pi / a) / (8.4 / r) * exp(-(P * pi / (8.4 / r)) ** 2 / a))

def gerr(a: Real, r: Real, n: Nat, S: Real) -> Real:
    return 1 + 4 * (exp(-a * (8.4 / r - S) ** 2) / (1 - exp(-a * (8.4 / r) ** 2))) - sum(ghat(a, r, P) for P in range(n))

def znuc(k: Nat) -> Real:
    return 0.28 * k - 1.26

def sfac(om: Real) -> Real:
    return sum(cos(om * pi * znuc(k) / 4.2) for k in range(10))

# 1/r as a sum of Gaussians.
@table(100)
def gA(j: Nat) -> Real:
    return (7.4 * exp(0.38 * (real(j) - 41.5))) ** 2

@table(100)
def gC(j: Nat) -> Real:
    return 0.999992 * 0.76 * sqrt(gA(j) / pi)

gUp = 1.000008 / 0.999992

@table(3003)
def gMesh(i: Nat) -> Real:
    return 0 if i == 0 or i == 3001 else exp(0.015 * i - 29)

def gLo(r: Real, R: Real, k: Nat) -> Real:
    return qm_below_poles(0, 1, 4, r, R, k) + sum(qm_below_gaussian(-gC(j), gA(j), 4, r, R, k) for j in range(100))

def gHi(r: Real, R: Real, k: Nat) -> Real:
    return qm_below_poles(0.00000000005, -1, 4, r, R, k) + sum(qm_below_gaussian(gUp * gC(j), gA(j), 4, r, R, k) for j in range(100))

assert all(-0.000000001 <= gLo(gMesh(i), gMesh(i + 1), 0) + sum(min(0, gLo(gMesh(i), gMesh(i + 1), k + 1)) for k in range(4)) for i in range(3001))
assert all(-0.0000012 <= gHi(gMesh(i), gMesh(i + 1), 0) + sum(min(0, gHi(gMesh(i), gMesh(i + 1), k + 1)) for k in range(4)) for i in range(3001))

# The orbitals of the lower bound. The first MP are active.
def nB() -> Nat: ...
def nP() -> Nat: ...
def nG() -> Nat: ...
def ol(i: Nat) -> Nat: ...
def ov(i: Nat) -> Nat: ...
def op(i: Nat) -> Nat: ...
def og(i: Nat) -> Nat: ...
def ot(i: Nat) -> Nat: ...
def gn(g: Nat) -> Nat: ...
def oraw(g: Nat, t: Nat, k: Nat) -> Real: ...
NB = nB()
MP = nP()

@table(nG(), 30, 30)
def oL(g: Nat, j: Nat, i: Nat) -> Real:
    return (sum(oraw(g, i, k) * oraw(g, j, k) for k in range(44)) - sum(oL(g, l, i) * oL(g, l, j) / oL(g, l, l) for l in range(j))
        if i < gn(g) and j < gn(g) else 0)

@table(nG(), 30, 44)
def oU(g: Nat, i: Nat, k: Nat) -> Real:
    return (oraw(g, i, k) - sum(oL(g, l, i) / sqrt(oL(g, l, l)) * oU(g, l, k) for l in range(i))) / sqrt(oL(g, i, i)) if i < gn(g) else 0

@table(NB, 44)
def ocf(i: Nat, k: Nat) -> Real:
    return oU(og(i), ot(i), k)

def key(i: Nat, j: Nat) -> Nat:
    return 2 * (ol(i) + ol(j)) + (op(i) + op(j)) % 2

def code(i: Nat, j: Nat) -> Nat:
    return 2 * (ol(j) + 49 - ol(i)) + (op(i) + op(j)) % 2

@table(NB)
def sec(i: Nat) -> Nat:
    return 2 * ol(i) + op(i)

assert 40 <= MP and MP <= NB
assert all(ol(i) < 49 and ov(i) < 4 and op(i) < 2 and og(i) < nG() and ot(i) < gn(og(i)) for i in range(NB))
assert all(ov(i) == 0 and 3 <= ol(i) and ol(i) < 34 for i in range(MP))
assert all(not (ol(i) == ol(j) and ov(i) == ov(j) and op(i) == op(j)) or (og(i) == og(j) and (ot(i) != ot(j) or i == j)) for i in range(NB) for j in range(NB))
assert all(0 < oL(g, i, i) for g in range(nG()) for i in range(gn(g)))

# The short-range repulsion, made of the Gaussians 42 to 48, and the part of its action that the orbitals miss.
def Lam(l: Nat, v: Nat) -> Real: ...
def Lm2(l: Nat, v: Nat) -> Real: ...
def tex(l: Nat, v: Nat) -> Nat: ...
def lamN(l: Nat, v: Nat, k: Nat, w: Nat) -> Nat: ...

assert all(0 <= Lam(l, v) and 0 <= Lm2(l, v) for l in range(49) for v in range(4))
assert all(tex(ol(i), ov(i)) != 0 for i in range(NB))
assert all(39 <= lamN(l, v, k, w) / 1000 * (Lam(l, v) + Lam(k, w)) and (tex(k, w) == 0 or 39 <= lamN(l, v, k, w) / 1000 * (Lam(l, v) + Lm2(k, w)))
    and (tex(l, v) == 0 or 39 <= lamN(l, v, k, w) / 1000 * (Lm2(l, v) + Lam(k, w))) and lamN(l, v, k, w) == lamN(k, w, l, v)
    for l in range(49) for v in range(4) for k in range(49) for w in range(4))

@table(12, 60, 12)
def hcT(n: Nat, m: Nat, k: Nat) -> Real:
    return hcf(n, m, k)

@table(38, 50, 38)
def mwA(c: Nat, d: Nat, k: Nat) -> Real:
    return choose(c, k) * choose(d, k)

@table(7, 88)
def mwB(w: Nat, k: Nat) -> Real:
    return (gA(42 + w) / 750 / (1 + gA(42 + w) / 750)) ** k

@table(7, 38)
def mwC(w: Nat, k: Nat) -> Real:
    return factorial(k) / (1 + gA(42 + w) / 750) ** (k + 1)

@table(7, 76)
def mwD(w: Nat, k: Nat) -> Real:
    return factorial(k) / (1 + gA(42 + w) / 750 / (1 + gA(42 + w) / 750)) ** (k + 1)

@table(7, 38, 38, 50)
def momW(w: Nat, a: Nat, c: Nat, d: Nat) -> Real:
    return sum(mwA(c, d, k) * mwB(w, c - k + (d - k)) * mwC(w, k) * mwD(w, a + (c - k)) for k in range(min(c, d) + 1))

def alWW(w: Nat, x: Nat) -> Real:
    return gA(42 + w) / 750 + gA(42 + x) / 750

@table(7, 7, 62)
def mxB(w: Nat, x: Nat, k: Nat) -> Real:
    return (alWW(w, x) / (1 + alWW(w, x))) ** k

@table(7, 7, 31)
def mxC(w: Nat, x: Nat, k: Nat) -> Real:
    return factorial(k) / (1 + alWW(w, x)) ** (k + 1)

@table(7, 7, 62)
def mxD(w: Nat, x: Nat, k: Nat) -> Real:
    return factorial(k) / (1 + alWW(w, x) / (1 + alWW(w, x))) ** (k + 1)

def radWW(w: Nat, x: Nat, ma: Nat, mc: Nat, mb: Nat, md: Nat) -> Real:
    return hcT(0, ma, 0) * (hcT(0, mc, 0) * (hcT(0, mb, 0) * (hcT(0, md, 0) *
        sum(mwA(md, mb, k) * mxB(w, x, md - k + (mb - k)) * mxC(w, x, k) * mxD(w, x, mc + (md - k)) for k in range(min(md, mb) + 1)))))

def radW(w: Nat, n1: Nat, m1: Nat, ma: Nat, n3: Nat, m3: Nat, mb: Nat) -> Real:
    return sum(hcT(n1, m1, i) * (hcT(0, ma, 0) * sum(hcT(n3, m3, k) * (hcT(0, mb, 0) * momW(w, n1 - i + ma, n3 - k + mb, m3 - k))
        for k in range(min(n3, m3) + 1))) for i in range(min(n1, m1) + 1))

def rad0(al: Real, ma: Nat, mc: Nat, mb: Nat, md: Nat) -> Real:
    return hcT(0, ma, 0) * (hcT(0, mc, 0) * (hcT(0, mb, 0) * (hcT(0, md, 0) * mom2(al, mc, md, mb))))

@table(31, 31, 7, 49, 4, 4)
def KT(ma: Nat, mb: Nat, w: Nat, l: Nat, v: Nat, u: Nat) -> Real:
    return (gC(42 + w) * radW(w, v + (3 - l), v + (l - 3), ma, u + (3 - (ma + mb + 6 - l)), u + (ma + mb + 6 - l - 3), mb)
        if l <= ma + mb + 6 and ma + mb < 43 else 0)

@table(7, 1000)
def kW(w: Nat, P: Nat) -> Real:
    return 2 * ghat(gA(42 + w), 1, P) if P < 889 else 0

@table(7)
def errW(w: Nat) -> Real:
    return gerr(gA(42 + w), 1, 889, 4.2)

def dgW(w: Nat, p: Nat, q: Nat) -> Real:
    return kW(w, p) * (nN(p) * nN(p)) if p == q else 0

@table(2, 420, 889)
def ovT(s: Nat, p: Nat, P: Nat) -> Real:
    return ovl(P, s, p)

def MG(w: Nat, x: Nat, p: Nat, q: Nat) -> Real:
    return (sum(kW(w, P) * ((dgW(x, P + p, P + q) + dgW(x, P + p, adf(P, q)) + (dgW(x, adf(P, p), P + q) + dgW(x, adf(P, p), adf(P, q)))) / 4)
            if p == q or P <= p + q else 0 for P in range(889)) if x < 7 else
        3 * dgW(w, p, q) + 6 * errW(w) * (17.64 if p == 0 and q == 0 else 0) - sum(kW(w, P) * (ovT(s, p, P) * ovT(s, q, P)) for P in range(889) for s in range(2)))

@table(7, 8, 2, 44, 44)
def MGT(w: Nat, x: Nat, s: Nat, p: Nat, q: Nat) -> Real:
    return MG(w, x, 2 * p + s, 2 * q + s)

@table(49, 49, 4, 4)
def lamR(l: Nat, k: Nat, v: Nat, u: Nat) -> Real:
    return lamN(l, v, k, u) / 1000 - 0.015

@table(31, 31, 7, 49, 4, 4)
def KL(ma: Nat, mb: Nat, w: Nat, l: Nat, v: Nat, u: Nat) -> Real:
    return lamR(l, ma + mb + 6 - l, v, u) * KT(ma, mb, w, l, v, u) if ma + mb < 43 else 0

def TTf(ma: Nat, mb: Nat, mc: Nat, md: Nat, w: Nat, x: Nat) -> Real:
    return (0.015 * (gC(42 + w) * gC(42 + x) * radWW(w, x, ma, mc, mb, md)) +
        sum(KL(ma, mb, w, l, v, u) * KT(mc, md, x, l, v, u)
            for l in range(ma + mb + 7) for v in range(4) for u in range(4))
        if x < 7 else gC(42 + w) * rad0(gA(42 + w) / 750, ma, mc, mb, md))

@table(NB, 180)
def omo(i: Nat, p: Nat) -> Real:
    return ocf(i, p // 2) * (nrm(p) * nN(p)) if p % 2 == op(i) and p // 2 < 44 else 0

@table(MP, 140)
def xmo(i: Nat, p: Nat) -> Real:
    return ocf(i, p // 2) * (nrm(p) * nN(p)) if p % 2 == op(i) and p // 2 < 22 else 0

@table(MP, 22)
def xcf(a: Nat, k: Nat) -> Real:
    return ocf(a, k) * nrm(2 * k + op(a)) / 2

@table(MP, MP, 44)
def rcT(a: Nat, c: Nat, q: Nat) -> Real:
    p = 2 * q + (op(a) + op(c)) % 2
    return sum(xcf(c, k) * (xmo(a, p + (2 * k + op(c))) + xmo(a, adf(p, 2 * k + op(c)))) for k in range(22)) / nN(p)

@table(NB, MP, 66)
def rho(i: Nat, a: Nat, q: Nat) -> Real:
    p = 2 * q + (op(i) + op(a)) % 2
    s = op(a)
    return sum(xcf(a, k) * (omo(i, p + (2 * k + s)) + omo(i, adf(p, 2 * k + s))) for k in range(22))

def kv(ma: Nat, mb: Nat, l: Nat, v: Nat, u: Nat, p: Nat) -> Real:
    return sum(KT(ma, mb, w, l, v, u) * kW(w, p) for w in range(7))

# The middle range of the repulsion, made of the Gaussians 36 to 41, as a sum of squares of densities.
def umd(d: Nat, s: Nat, al: Nat, j: Nat, v: Nat, P: Nat) -> Real: ...
def cref(j: Nat, v: Nat, P: Nat) -> Real: ...
def zdat(j: Nat, al: Nat, i: Nat) -> Real: ...
def nzd(j: Nat, i: Nat) -> Nat: ...
def nU() -> Nat: ...
def ubase(j: Nat) -> Nat: ...
def ui(r: Nat) -> Nat: ...
def uj(r: Nat) -> Nat: ...
def uf(r: Nat) -> Nat: ...
def nF() -> Nat: ...
def fl(f: Nat) -> Nat: ...
def fv(f: Nat) -> Nat: ...
def fk(f: Nat) -> Nat: ...

assert all(psd(33, lambda a, b: (1 if a == b else 0) - sum(umd(d, s, a, j, v, P) * umd(d, s, b, j, v, P) for j in range(6) for v in range(4) for P in range(64)))
    for d in range(5) for s in range(2))
assert sum(gC(36 + j) * sum(ghat(gA(36 + j), 1, P) for P in range(64)) for j in range(6)) <= 7.6

def nzl(i: Nat, j: Nat) -> Nat:
    return min(33, nzd(j, i)) if j < i and j < MP and (i < MP or j < 40) and adf(ol(i), ol(j)) < 5 else 0

def nz(i: Nat, j: Nat) -> Nat:
    return nzl(i, j) + nzl(j, i)

def zz(i: Nat, j: Nat, al: Nat) -> Real:
    return zdat(j, al, i) if al < nzl(i, j) else -zdat(i, al, j) if al < nzl(j, i) else 0

@table(5, 6, 4, 64)
def fw(d: Nat, j: Nat, v: Nat, P: Nat) -> Real:
    return sqrt(gC(36 + j) * ghat(gA(36 + j), 1, P) * ((gA(36 + j) / 750) ** (v + d) / factorial(v + d) * ((gA(36 + j) / 750) ** v / factorial(v))))

@table(5, 2, 33, 102, 6, 4)
def UZ(d: Nat, s: Nat, al: Nat, q: Nat, j: Nat, v: Nat) -> Real:
    return sum(umd(d, s, al, j, v, P) * fw(d, j, v, P) * ovT(s, 2 * q + s, P) for P in range(64))

@table(nF(), 4, 6, 4)
def FR(f: Nat, u: Nat, j: Nat, v: Nat) -> Real:
    return rad1(gA(36 + j) / 750, v + (fk(f) - fl(f)), u + (3 - fk(f)), u + (fk(f) - 3), fv(f) + (3 - fl(f)), fv(f) + (fl(f) - 3))

@table(nF(), 4, 2, 102, 33)
def FM(f: Nat, u: Nat, s: Nat, q: Nat, al: Nat) -> Real:
    d = adf(fl(f), fk(f))
    return sum(FR(f, u, j, v) * UZ(d, s, al, q, j, v) for j in range(6) for v in range(4))

@table(nU(), 33)
def zrow(r: Nat, al: Nat) -> Real:
    return zz(ui(r), uj(r), al)

@table(nU(), 4, 102)
def GU(r: Nat, u: Nat, q: Nat) -> Real:
    s = (op(ui(r)) + op(uj(r))) % 2
    return sum(zrow(r, al) * FM(uf(r), u, s, q, al) for al in range(nz(ui(r), uj(r))))

@table(NB, NB)
def urow(j: Nat, i: Nat) -> Nat:
    return ubase(j) if i == 0 else urow(j, i - 1) + min(1, nz(i - 1, j))

assert all(nz(i, j) == 0 or (ui(urow(j, i)) == i and uj(urow(j, i)) == j and fl(uf(urow(j, i))) == ol(i) and fv(uf(urow(j, i))) == ov(i)
    and fk(uf(urow(j, i))) == ol(j)) for j in range(NB) for i in range(NB))

@table(NB, 44)
def ycf(a: Nat, k: Nat) -> Real:
    return ocf(a, k) * nrm(2 * k + op(a)) / 2

def xiOne(i: Nat, r: Nat, s: Nat, u: Nat, p: Nat) -> Real:
    return sum(ycf(i, k) * (GU(r, u, (p + (2 * k + s)) // 2) + GU(r, u, adf(p, 2 * k + s) // 2)) for k in range(44))

@table(NB, 4, 58)
def XiT(j: Nat, u: Nat, k: Nat) -> Real:
    return nrm(2 * k + op(j)) * sum(0 if nz(i, j) == 0 else xiOne(i, urow(j, i), op(i), u, 2 * k + op(j)) for i in range(NB))

# The one-body potential: 18 smooth terms, and the nuclei's Gaussians 42 to 99.
def pnd(g: Nat) -> Nat: ...

def paz(g: Nat) -> Real:
    return gA(g + 24) if g < 31 else 1210000

def pfr(g: Nat) -> Nat:
    return 1 if g < 18 else 2

def pn(g: Nat) -> Nat:
    return 64 if g < 18 else pnd(g) + 1

def nucc(a: Real, r: Real, n: Nat, P: Nat) -> Real:
    return ghat(a, r, P) * sfac(P * r) + (10 * gerr(a, r, n, 0) if P == 0 else 0)

@table(32, 5600)
def pc(g: Nat, P: Nat) -> Real:
    return (0 if pn(g) <= P else cref(g // 3, g % 3, P) * fw(0, g // 3, g % 3, P)
        - (4 * gUp * gC(36 + g // 3) * nucc(gA(36 + g // 3), 1, 64, P) if g % 3 == 0 else 0) if g < 18 else nucc(paz(g), 2, pn(g), P))

@table(23000)
def sncT(n: Nat) -> Real:
    return snc(n) / 2

@table(32, 11700)
def pm(g: Nat, Q: Nat) -> Real:
    f = pfr(g)
    return sum(pc(g, P) * (sncT(P * f + Q) + sncT(adf(P * f, Q))) for P in range(pn(g)))

@table(245, 32, 32)
def pmm(q: Nat, g: Nat, h: Nat) -> Real:
    f = pfr(g)
    return (-1) ** q / 2 * sum(pc(g, P) * (pm(h, P * f + 2 * q) + pm(h, adf(P * f, 2 * q))) for P in range(pn(g)))

def pal(r: Nat) -> Real:
    return gA(36 + r // 3 if r < 18 else r + 24) / 750

def pnu(r: Nat) -> Nat:
    return r % 3 if r < 18 else 0

def pw(r: Nat) -> Real:
    return 1 if r < 18 else -(4 * gUp * gC(r + 24))

@table(32)
def combMax(g: Nat) -> Real:
    return sum(ghat(paz(g), 2, P) * (abs(sum(cos(real(P) * 2 * pi * znuc(k) / 4.2) for k in range(15)))
        + abs(sum(sin(real(P) * 2 * pi * znuc(k) / 4.2) for k in range(15)))) for P in range(pn(g))) + 15 * gerr(paz(g), 2, pn(g), 0)

@table(76)
def dB(r: Nat) -> Real:
    return (sum(abs(pc(r, P)) for P in range(pn(r))) * (factorial(pnu(r)) / (pal(r) / 2) ** pnu(r)) if r < 18
        else 4 * gUp * gC(r + 24) * abs(combMax(min(r, 31))))

@table(76)
def dal(r: Nat) -> Real:
    return pal(r) / 2 if r < 18 else pal(r)

def dfun(s: Real) -> Real:
    return sum((1 if r < 35 else 1.25) * dB(r) * exp(-dal(r) * s) for r in range(76))

def dmesh(i: Nat) -> Real:
    return 0 if i == 0 else exp(0.02 * i - 50)

assert all(r < 13 or paz(min(18 + r, 31)) <= gA(18 + r + 24) for r in range(58))
assert all(dfun(dmesh(i)) <= 110 + 145 / sqrt(dmesh(i + 1) + 0.0000000000000000001) for i in range(3200))
assert dfun(dmesh(3200)) <= 110

# The squares of the operators that stand in for the density fluctuations.
def thB(e: Nat, s: Nat, al: Nat, h: Nat) -> Real: ...

@table(NB, NB)
def nzT(i: Nat, j: Nat) -> Nat:
    return nz(i, j)

def ZTZ(j: Nat, k: Nat) -> Real:
    return sum(zz(i, j, al) * zz(i, k, al) for i in range(NB) for al in range(nzT(i, j)))

@table(9, 2, 33, 40)
def wB(e: Nat, s: Nat, al: Nat, h: Nat) -> Real:
    return sum(exp(thB(e, s, al, g)) for g in range(40)) / exp(thB(e, s, al, h))

def h1Z(j: Nat, k: Nat) -> Real:
    return (ZTZ(j, k) / 2 - sum(zz(h, j, al) * (wB(ol(h) + 4 - ol(j), (op(h) + op(j)) % 2, al, h) * zz(h, k, al)) for h in range(40) for al in range(nzT(h, j)))
        if MP <= j and MP <= k else -(ZTZ(j, k) / 2))

@table(MP, MP, 33)
def zT(i: Nat, j: Nat, al: Nat) -> Real:
    return zz(i, j, al)

def Z4(i: Nat, j: Nat, a: Nat, b: Nat) -> Real:
    return sum(zT(i, a, al) * zT(j, b, al) for al in range(min(nzT(i, a), nzT(j, b))))

# The one-body operator in each sector of angular momentum l - 3, on rv radial and rk parallel functions of each parity.
def muE() -> Real: ...
def nL() -> Nat: ...
def rv(l: Nat) -> Nat: ...
def rk(l: Nat) -> Nat: ...
def ue(l: Nat) -> Real: ...
def gp(l: Nat) -> Real: ...
def bp(l: Nat) -> Real: ...
def nV() -> Nat: ...
def vrow(l: Nat, u: Nat, w: Nat) -> Nat: ...
def vl(r: Nat) -> Nat: ...
def vu(r: Nat) -> Nat: ...
def vw(r: Nat) -> Nat: ...

def dE(l: Nat, v: Nat, k: Nat) -> Real:
    return 0.9999999 * (1500 * real(v + (3 - l)) + (k * pi / 4.2) ** 2 / 2) - (0 if 49 <= l else Lam(l, v) if v < 4 else 2600) - muE()

assert muE() <= 0 and 49 <= nL()
assert all(0 < ue(l) and 0 < gp(l) and 1 <= bp(l) and rv(l) <= 15 and (49 <= l or (4 <= rv(l) and 44 <= rk(l))) for l in range(nL()))
assert all(gp(l) + ue(l) + (110 + 145 * (2 * bp(l) + (2 * real(v + (3 - l)) + 1) / bp(l))) <= dE(l, v, 2 * rk(l) if v < rv(l) else 0)
    for l in range(nL()) for v in range(16))
assert all(vl(vrow(l, u, w)) == l and vu(vrow(l, u, w)) == u and vw(vrow(l, u, w)) == w for l in range(nL()) for u in range(rv(l)) for w in range(rv(l)))
assert 3 * sum((1 if r < 35 else 1.25) * dB(r) * (1 / (1 + dal(r)) ** (nL() - 2)) for r in range(76)) <= -muE()

def radR(r: Nat, al: Real, nu: Nat) -> Real:
    return rad1(al, nu, vu(r) + (3 - vl(r)), vu(r) + (vl(r) - 3), vw(r) + (3 - vl(r)), vw(r) + (vl(r) - 3))

@table(nV(), 76)
def R1(r: Nat, t: Nat) -> Real:
    return pw(t) * radR(r, pal(t), pnu(t))

@table(35, 35, nV())
def R2(t: Nat, u: Nat, r: Nat) -> Real:
    return pw(t) * pw(u) * radR(r, pal(t) + pal(u), pnu(t) + pnu(u))

@table(nV(), 245)
def VA(r: Nat, q: Nat) -> Real:
    return sum(R1(r, t) * ((-1) ** q * pm(min(t, 31), 2 * q)) for t in range(35))

@table(nV(), 245)
def VT(r: Nat, q: Nat) -> Real:
    return sum(R1(r, t) * ((-1) ** q * pm(min(t, 31), 2 * q)) for t in range(76))

def V2f(r: Nat, q: Nat) -> Real:
    return sum(R2(t, u, r) * pmm(q, min(t, 31), min(u, 31)) for t in range(35) for u in range(35))

@table(nV(), 245)
def V2(r: Nat, q: Nat) -> Real:
    return V2f(r, q) if q < 2 * rk(vl(r)) else 0

def vaE(l: Nat, s: Nat, x: Nat, y: Nat) -> Real:
    r = vrow(l, x // rk(l), y // rk(l))
    return nrm(2 * (x % rk(l)) + s) * nrm(2 * (y % rk(l)) + s) * ((VA(r, x % rk(l) + y % rk(l) + s) + VA(r, adf(x % rk(l), y % rk(l)))) / 2)

@table(2, rv(3) * rk(3), rv(3) * rk(3))
def va3(s: Nat, y: Nat, x: Nat) -> Real:
    return vaE(3, s, x, y)

@table(49, 2, 232, 232)
def vaM(l: Nat, s: Nat, y: Nat, x: Nat) -> Real:
    return vaE(l, s, x, y)

def vava(l: Nat, s: Nat, x: Nat, y: Nat) -> Real:
    return (sum(va3(s, x, z) * va3(s, y, z) for z in range(rv(l) * rk(l))) if l == 3 else
        sum(vaM(l, s, x, z) * vaM(l, s, y, z) for z in range(rv(l) * rk(l))) if l < 49 else sum(vaE(l, s, z, x) * vaE(l, s, z, y) for z in range(rv(l) * rk(l))))

def mat0(l: Nat, s: Nat, x: Nat, y: Nat) -> Real:
    r = vrow(l, x // rk(l), y // rk(l))
    p = x % rk(l) + y % rk(l) + s
    q = adf(x % rk(l), y % rk(l))
    c = nrm(2 * (x % rk(l)) + s) * nrm(2 * (y % rk(l)) + s)
    return ((dE(l, x // rk(l), 2 * (x % rk(l)) + s) - (0 if x // rk(l) < 4 and x % rk(l) < 58 else ue(l)) if x == y else 0)
        + 5 * (c * ((VT(r, p) + VT(r, q)) / 2)) - 4 * vaE(l, s, x, y) - 1 / gp(l) * (c * ((V2(r, p) + V2(r, q)) / 2))
        + 1 / gp(l) * ((1 if y // rk(l) == 0 else 2) * vava(l, s, x, y) if x // rk(l) == 0 and l < 49 else 0))

# Fixed-point arithmetic in Nat, which is much faster than ball arithmetic.
# A Nat n up to 2^31 stands for n / 2^30 - 1.
def bsr(x: Real, k: Nat, h: Nat, lo: Nat) -> Nat:
    return lo if k == 0 else bsr(x, k - 1, h // 2, lo + h if lo + h < x else lo)

def rnd(x: Real) -> Nat:
    return bsr((x + 1) * 1073741824 + 0.5001, 31, 1073741824, 1)

def dec30(n: Nat) -> Real:
    return n / 1073741824 - 1

def mulN(x: Nat, y: Nat) -> Nat:
    return (2305843009213693952 + x * y - 1073741824 * (x + y)) // 1073741824

# One word holds two of those.
def get2(n: Nat, r: Nat) -> Nat:
    return n % 4294967296 if r == 0 else n // 4294967296

def tri2(k: Nat, a: Nat, b: Nat) -> Nat:
    return mulN(mulN(k % 4294967296, a % 4294967296), b % 4294967296) + mulN(mulN(k // 4294967296, a // 4294967296), b // 4294967296)

# A Nat n below 2^21 stands for n / 2^20 - 1, and one word holds three.
def pk3(a: Nat, b: Nat, c: Nat) -> Nat:
    return min(a, 2097151) + 2097152 * min(b, 2097151) + 4398046511104 * min(c, 2097151)

def get3(n: Nat, r: Nat) -> Nat:
    return n % 2097152 if r == 0 else n // 2097152 % 2097152 if r == 1 else n // 4398046511104

def dec20(n: Nat) -> Real:
    return n / 1048576 - 1

def pmN(x: Nat, y: Nat) -> Nat:
    return 2199023255552 + x * y - 1048576 * (x + y)

def tri3(w: Nat, a: Nat, b: Nat) -> Nat:
    return (w % 2097152 * pmN(a % 2097152, b % 2097152) + w // 2097152 % 2097152 * pmN(a // 2097152 % 2097152, b // 2097152 % 2097152)
        + w // 4398046511104 * pmN(a // 4398046511104, b // 4398046511104))

# The couplings from active pairs (a, b) to all pairs (i, j), in fixed point.
def lim(a: Nat) -> Nat: ...
def FN(a: Nat, b: Nat) -> Nat: ...
def nX() -> Nat: ...
def xrow(a: Nat, b: Nat) -> Nat: ...
def xra(r: Nat) -> Nat: ...
def xrb(r: Nat) -> Nat: ...
def xo(k: Nat) -> Nat: ...
def xc(k: Nat) -> Nat: ...
def nY() -> Nat: ...
def yc(k: Nat) -> Nat: ...
def ya(k: Nat, y: Nat) -> Nat: ...
def yb(k: Nat, y: Nat) -> Nat: ...
def fo(s: Nat) -> Nat: ...
def fc(s: Nat) -> Nat: ...
def wgt(f: Nat) -> Nat: ...
def yN(p: Nat, f: Nat) -> Nat: ...

def inX(a: Nat, b: Nat) -> Nat:
    return 1 if a < b and a < lim(b) and b < lim(a) else 0

def ysearch(k: Nat, t: Nat, n: Nat, h: Nat, lo: Nat) -> Nat:
    return lo if n == 0 else ysearch(k, t, n - 1, h // 2, lo + h if lo + h < yc(k) and NB * ya(k, lo + h) + yb(k, lo + h) <= t else lo)

@table(NB, NB)
def ypos(i: Nat, j: Nat) -> Nat:
    return ysearch(key(i, j), NB * i + j, 16, 32768, 0)

assert all(lim(b) <= MP and (inX(a, b) == 1 or not (a < 40 and a < b)) for a in range(MP) for b in range(MP))
assert all(inX(a, b) != 1 or (key(a, b) < 98 and FN(a, b) <= 256 and xra(xrow(a, b)) == a and xrb(xrow(a, b)) == b and xrow(a, b) < nX()
    and xo(key(a, b)) <= xrow(a, b) and xrow(a, b) < xo(key(a, b)) + xc(key(a, b))) for a in range(MP) for b in range(MP))
assert all(xrb(xo(k) + x) < MP and inX(xra(xo(k) + x), xrb(xo(k) + x)) == 1 and key(xra(xo(k) + x), xrb(xo(k) + x)) == k
    and xrow(xra(xo(k) + x), xrb(xo(k) + x)) == xo(k) + x for k in range(200) for x in range(xc(k)))
assert all(98 <= key(i, j) or (ypos(i, j) < yc(key(i, j)) and ya(key(i, j), ypos(i, j)) == i and yb(key(i, j), ypos(i, j)) == j) for j in range(NB) for i in range(j))
assert all(ya(k, y) < yb(k, y) and yb(k, y) < NB and key(ya(k, y), yb(k, y)) == k and ypos(ya(k, y), yb(k, y)) == y for k in range(98) for y in range(yc(k)))
assert all(f < MP or (fo(sec(f)) <= f and f < fo(sec(f)) + fc(sec(f)) and 0 < wgt(f) and wgt(f) <= 2097151) for f in range(NB))
assert all(MP <= fo(s) + u and fo(s) + u < NB and sec(fo(s) + u) == s for s in range(140) for u in range(fc(s)))
assert all(yN(p, f) <= 2097151 for p in range(MP) for f in range(NB))

@table(NB, MP, 33)
def RNt(i: Nat, a: Nat, q: Nat) -> Nat:
    return rnd(rho(i, a, 2 * q)) + 4294967296 * rnd(rho(i, a, 2 * q + 1))

assert all(get2(RNt(i, a, q // 2), q % 2) <= 2147483648 and abs(dec30(get2(RNt(i, a, q // 2), q % 2)) - rho(i, a, q)) <= 0.0000000005
    for i in range(NB) for a in range(MP) for q in range(66))

def kvr(r: Nat, q: Nat) -> Real:
    return kv(r // 48608, r // 1568 % 31, r // 32 % 49, r // 8 % 4, r // 2 % 4, 2 * q + r % 2) / 1.25

def kneed(r: Nat) -> Nat:
    return (tex(r // 32 % 49, r // 8 % 4) * tex(r // 48608 + r // 1568 % 31 + 6 - r // 32 % 49, r // 2 % 4) if r // 48608 + r // 1568 % 31 < 43 else 0)

@table(1506848, 33)
def KN(r: Nat, q: Nat) -> Nat:
    return 0 if kneed(r) == 0 else rnd(kvr(r, 2 * q)) + 4294967296 * rnd(kvr(r, 2 * q + 1))

assert all(kneed(r) == 0 or all(get2(KN(r, q // 2), q % 2) <= 2147483648 and abs(dec30(get2(KN(r, q // 2), q % 2)) - kvr(r, q)) <= 0.0000000005
    for q in range(66)) for r in range(1506848))

@table(NB, MP, 33)
def ZZN(i: Nat, a: Nat, al: Nat) -> Nat:
    return rnd(zz(i, a, al)) if al < nzT(i, a) else 0

assert all(ZZN(i, a, al) <= 2147483648 and abs(dec30(ZZN(i, a, al)) - zz(i, a, al)) <= 0.0000000005
    for i in range(NB) for a in range(MP) for al in range(nzT(i, a)))

def dotW(i: Nat, j: Nat, a: Nat, b: Nat) -> Nat:
    r = 48608 * (ol(a) - 3) + 1568 * (ol(b) - 3) + 32 * ol(i) + 8 * ov(i) + 2 * ov(j) + (op(i) + op(a)) % 2
    return sum(tri2(KN(r, q), RNt(i, a, q), RNt(j, b, q)) for q in range(33))

def cwE(i: Nat, j: Nat, a: Nat, b: Nat) -> Nat:
    return 1048576 if FN(a, b) == 0 else (512 + (1073741824 + dotW(i, j, a, b)) - dotW(i, j, b, a)) // 1024

@table(nX())
def xk(r: Nat) -> Nat:
    return key(xra(r), xrb(r))

def cwY(r: Nat, y: Nat) -> Nat:
    return cwE(ya(xk(r), y), yb(xk(r), y), xra(r), xrb(r)) if y < yc(xk(r)) else 0

@table(nX(), nY())
def CW(r: Nat, q: Nat) -> Nat:
    return pk3(cwY(r, 3 * q), cwY(r, 3 * q + 1), cwY(r, 3 * q + 2))

def dotZ(i: Nat, j: Nat, a: Nat, b: Nat) -> Nat:
    n = min(nzT(i, a), nzT(j, b))
    return sum(mulN(ZZN(i, a, al), ZZN(j, b, al)) for al in range(n)) + 1073741824 * (33 - n)

def c1E(i: Nat, j: Nat, a: Nat, b: Nat, n: Nat) -> Nat:
    return 1048576 if j < MP else (512 + (1073741824 + 5 * (FN(a, b) * n) + dotZ(i, j, a, b)) - (5242880 * FN(a, b) + dotZ(i, j, b, a))) // 1024

def c1Y(r: Nat, y: Nat) -> Nat:
    return c1E(ya(xk(r), y), yb(xk(r), y), xra(r), xrb(r), get3(CW(r, y // 3), y % 3)) if y < yc(xk(r)) else 0

@table(nX(), nY())
def C1(r: Nat, q: Nat) -> Nat:
    return pk3(c1Y(r, 3 * q), c1Y(r, 3 * q + 1), c1Y(r, 3 * q + 2))

def c1A(r: Nat, y: Nat) -> Nat:
    return get3(C1(r, y // 3), y % 3)

def c1G(r: Nat, i: Nat, j: Nat) -> Nat:
    return c1A(r, ypos(i, j)) if i < j else 2097152 - c1A(r, ypos(j, i)) if j < i else 1048576

# The share of the pair (f, j) that f pays for, out of 256.
@table(NB, NB)
def SN(j: Nat, f: Nat) -> Nat:
    return 0 if f < MP else 256 if j < MP else min(256, 256 * wgt(j) // (wgt(f) + wgt(j))) if f < j else 256 - 256 * wgt(f) // (wgt(j) + wgt(f))

@table(140, NB)
def SW(s: Nat, j: Nat) -> Nat:
    return sum(SN(j, fo(s) + u) for u in range(fc(s)))

def c2E(r: Nat, i: Nat, j: Nat, n: Nat) -> Nat:
    f = fo(sec(i))
    return (33554432 + (67108864 * n + 1099511627776 * SW(sec(i), j))
        - sum(SN(j, f + u) * pmN(yN(i, f + u), c1G(r, f + u, j)) for u in range(fc(sec(i))))) // 67108864 if i < MP and MP <= j else n

def c2Y(r: Nat, y: Nat) -> Nat:
    return c2E(r, ya(xk(r), y), yb(xk(r), y), c1A(r, y)) if y < yc(xk(r)) else 0

@table(nX(), nY())
def C2(r: Nat, q: Nat) -> Nat:
    return pk3(c2Y(r, 3 * q), c2Y(r, 3 * q + 1), c2Y(r, 3 * q + 2))

def c2A(r: Nat, y: Nat) -> Nat:
    return get3(C2(r, y // 3), y % 3)

def c2G(r: Nat, i: Nat, j: Nat) -> Nat:
    return c2A(r, ypos(i, j)) if i < j else 2097152 - c2A(r, ypos(j, i)) if j < i else 1048576

assert all(0 < get3(CW(r, y // 3), y % 3) and get3(CW(r, y // 3), y % 3) < 2097151 and 0 < c1A(r, y) and c1A(r, y) < 2097151
    and 0 < c2A(r, y) and c2A(r, y) < 2097151 for r in range(nX()) for y in range(yc(xk(r))))

# The short-range repulsion in the active space, with the costs of its tail and of rounding.
def fl2(b: Nat, ma: Nat) -> Nat: ...
def tfl(ma: Nat, mb: Nat) -> Nat: ...
def bud(f: Nat) -> Real: ...
def nR() -> Nat: ...
def prow(b: Nat, d: Nat) -> Nat: ...
def pra(r: Nat) -> Nat: ...
def prb(r: Nat) -> Nat: ...

assert all(inX(a, b) != 1 or FN(a, b) == 0 or fl2(b, ol(a) - 3) * fl2(a, ol(b) - 3) != 0 for a in range(MP) for b in range(MP))
assert all(0 <= bud(f) and (f < MP or 0 < bud(f)) for f in range(NB))
assert all(lamN(ol(i), ov(i), ol(j), ov(j)) <= 2097151 for i in range(NB) for j in range(NB))
assert all(fl2(b, ma) * fl2(d, mc) == 0 or (pra(prow(b, d)) == min(b, d) and prb(prow(b, d)) == max(b, d))
    for b in range(MP) for d in range(MP) for ma in range(31) for mc in range(31))
assert all(fl2(b, ma) == 0 or tfl(ma, ol(b) - 3) == 1 for b in range(MP) for ma in range(31))

@table(31, 31, 31, 7, 8)
def TTT(ma: Nat, mb: Nat, md: Nat, w: Nat, x: Nat) -> Real:
    return TTf(ma, mb, ma + mb - md, md, w, x) if ma + mb < 43 and md <= ma + mb and ma + mb - md < 31 and tfl(ma, mb) == 1 and tfl(ma + mb - md, md) == 1 else 0

@table(nR(), 44, 7, 8)
def MR(r: Nat, p: Nat, w: Nat, x: Nat) -> Real:
    b = pra(r)
    d = prb(r)
    s = (op(b) + op(d)) % 2
    return sum(rcT(b, d, q) * MGT(w, x, s, p, q) for q in range(44)) if w <= x else 0

def MR1(r: Nat, p: Nat, ma: Nat, mb: Nat, md: Nat) -> Real:
    return sum(TTT(ma, mb, md, w, x) * MR(r, p, min(w, x), max(w, x)) for w in range(7) for x in range(8))

@table(MP, MP, 31, 44)
def MR2(b: Nat, d: Nat, ma: Nat, p: Nat) -> Real:
    return MR1(prow(b, d), p, ma, ol(b) - 3, ol(d) - 3) if ol(d) <= ma + ol(b) and fl2(b, ma) * fl2(d, ma + ol(b) - ol(d)) != 0 else 0

def KcN(a: Nat, b: Nat, c: Nat, d: Nat) -> Real:
    ma = ol(a) - 3
    return sum(rcT(a, c, p) * MR2(b, d, ma, p) for p in range(44))

def wcE(k: Nat, y: Nat) -> Nat:
    return lamN(ol(ya(k, y)), ov(ya(k, y)), ol(yb(k, y)), ov(yb(k, y))) if y < yc(k) else 0

@table(98, nY())
def WC(k: Nat, q: Nat) -> Nat:
    return pk3(wcE(k, 3 * q), wcE(k, 3 * q + 1), wcE(k, 3 * q + 2))

@table(98)
def WCS(k: Nat) -> Nat:
    return sum(wcE(k, y) for y in range(yc(k)))

def clos(k: Nat, r: Nat, s: Nat) -> Real:
    return sum(tri3(WC(k, q), CW(r, q), CW(s, q)) for q in range((yc(k) + 2) // 3)) / 1099511627776 - WCS(k)

@table(98)
def errA(k: Nat) -> Real:
    return WCS(k) / 1000 * sum((FN(xra(xo(k) + x), xrb(xo(k) + x)) / 256 * 0.0000012) ** 2 for x in range(xc(k)))

@table(98)
def errR(k: Nat) -> Real:
    return sum(39 / (bud(ya(k, y)) + bud(yb(k, y))) if MP <= yb(k, y) else 0 for y in range(yc(k))) * sum(0.0000023 ** 2 for x in range(xc(k)))

@table(31, 31, 34, 132)
def kvT(ma: Nat, mb: Nat, l: Nat, p: Nat) -> Real:
    return kv(ma, mb, l, 0, 0, p)

def C0N(i: Nat, j: Nat, a: Nat, b: Nat) -> Real:
    ma = ol(a) - 3
    mb = ol(b) - 3
    l = ol(i)
    s = (op(i) + op(a)) % 2
    return sum(kvT(ma, mb, l, 2 * q + s) * rho(i, a, q) * rho(j, b, q) for q in range(66))

def h2W(a: Nat, b: Nat, c: Nat, d: Nat) -> Real:
    return FN(a, b) / 256 * (C0N(c, d, a, b) - C0N(c, d, b, a)) if inX(a, b) == 1 and FN(a, b) != 0 else 0

def h2K(a: Nat, b: Nat, c: Nat, d: Nat) -> Real:
    return (FN(a, b) / 256 * (FN(c, d) / 256) * (KcN(a, b, c, d) - KcN(a, b, d, c) - (KcN(b, a, c, d) - KcN(b, a, d, c)))
        if (inX(a, b) == 1 and FN(a, b) != 0) and inX(c, d) == 1 and FN(c, d) != 0 else 0)

def h2C(a: Nat, b: Nat, c: Nat, d: Nat) -> Real:
    return ((0 if b < d else (1 if b == d else 2) * (0 if FN(a, b) == 0 or FN(c, d) == 0 else
        FN(a, b) / 256 * (FN(c, d) / 256) * 0.0015625 * clos(key(a, b), xrow(a, b), xrow(c, d)))) if inX(a, b) == 1 and inX(c, d) == 1 else 0)

def h2A(a: Nat, b: Nat, c: Nat, d: Nat) -> Real:
    return (2 * h2W(a, b, c, d) + (Z4(c, d, a, b) - Z4(c, d, b, a)) - 0.5 * h2K(a, b, c, d) + 0.998 * h2C(a, b, c, d)
        - 499 * (errA(key(a, b)) if inX(a, b) == 1 and a == c and b == d else 0) - (errR(key(a, b)) if inX(a, b) == 1 and a == c and b == d else 0))

# The cost of removing the coupling to the outside of the active space.
def ud(q: Nat, f: Nat) -> Real: ...
def thX(b: Nat) -> Real: ...
def wxN(r: Nat) -> Nat: ...
def etaS() -> Real: ...

thSum = sum(thX(b) for b in range(MP))

def wlN(i: Nat, j: Nat) -> Nat:
    return (65535 + (wgt(i) * SN(j, i) ** 2 + wgt(j) * SN(i, j) ** 2)) // 65536

assert 0 < etaS() and all(0 < thX(b) for b in range(MP))
assert all(wxN(r) <= 2097151 and (1 + 1 / etaS()) * (thSum / thX(xra(r)) + thSum / thX(xrb(r))) + 19 <= wxN(r) for r in range(nX()))
assert all(wlN(i, j) <= 2097151 for i in range(NB) for j in range(NB))

def wlE(k: Nat, y: Nat) -> Nat:
    return wlN(ya(k, y), yb(k, y)) if y < yc(k) else 0

@table(98, nY())
def WL(k: Nat, q: Nat) -> Nat:
    return pk3(wlE(k, 3 * q), wlE(k, 3 * q + 1), wlE(k, 3 * q + 2))

@table(98)
def WLS(k: Nat) -> Nat:
    return sum(wlE(k, y) for y in range(yc(k)))

def ladd(k: Nat, r: Nat, s: Nat) -> Real:
    return sum(tri3(WL(k, q), C2(r, q), C2(s, q)) for q in range((yc(k) + 2) // 3)) / 1099511627776 - WLS(k)

def h2L(a: Nat, b: Nat, c: Nat, d: Nat) -> Real:
    return (0 if b < d else (1 if b == d else 2) * (ladd(key(a, b), xrow(a, b), xrow(c, d)) / 16000)) if inX(a, b) == 1 and inX(c, d) == 1 else 0

def wfE(s: Nat, u: Nat) -> Nat:
    return wgt(fo(s) + u) if u < fc(s) else 0

@table(140, 24)
def WF(s: Nat, q: Nat) -> Nat:
    return pk3(wfE(s, 3 * q), wfE(s, 3 * q + 1), wfE(s, 3 * q + 2))

@table(140)
def WFS(s: Nat) -> Nat:
    return sum(wfE(s, u) for u in range(fc(s)))

@table(MP, MP, MP)
def psec(j: Nat, b: Nat, a: Nat) -> Nat:
    return 139 if ol(a) + ol(b) < ol(j) else 2 * (ol(a) + ol(b) - ol(j)) + (op(a) + op(b) + op(j)) % 2

def pfE(j: Nat, b: Nat, a: Nat, u: Nat) -> Nat:
    return (c2G(xrow(a, b), fo(psec(j, b, a)) + u, j) if inX(a, b) == 1 and u < fc(psec(j, b, a))
        else c2G(xrow(b, a), j, fo(psec(j, b, a)) + u) if inX(b, a) == 1 and u < fc(psec(j, b, a)) else 1048576)

@table(MP, MP, MP, 19)
def PF(j: Nat, b: Nat, a: Nat, q: Nat) -> Nat:
    return pk3(pfE(j, b, a, 3 * q), pfE(j, b, a, 3 * q + 1), pfE(j, b, a, 3 * q + 2))

def ring1(j: Nat, b: Nat, k: Nat, c: Nat, a: Nat, s: Nat) -> Nat:
    return sum(tri3(WF(s, q), PF(j, b, a, q), PF(k, c, a, q)) for q in range((fc(s) + 2) // 3))

def ringN(j: Nat, b: Nat, k: Nat, c: Nat) -> Real:
    return (sum(ring1(j, b, k, c, a, psec(j, b, a)) for a in range(min(lim(b), lim(c)))) / 1099511627776
        - sum(WFS(psec(j, b, a)) for a in range(min(lim(b), lim(c))))) / 16000

def ringH(j: Nat, b: Nat, k: Nat, c: Nat) -> Real:
    return 0 if j < k else (1 if j == k else 2) * ringN(j, b, k, c)

def oneE(s: Nat, u: Nat) -> Nat:
    return 1 if u < fc(s) else 0

@table(140, 24)
def ONE(s: Nat, q: Nat) -> Nat:
    return pk3(oneE(s, 3 * q), oneE(s, 3 * q + 1), oneE(s, 3 * q + 2))

@table(140)
def ONES(s: Nat) -> Nat:
    return sum(oneE(s, u) for u in range(fc(s)))

def ypE(p: Nat, u: Nat) -> Nat:
    return yN(p, fo(sec(p)) + u) if u < fc(sec(p)) else 0

@table(MP, 24)
def YP(p: Nat, q: Nat) -> Nat:
    return pk3(ypE(p, 3 * q), ypE(p, 3 * q + 1), ypE(p, 3 * q + 2))

def YY(p: Nat, j: Nat, a: Nat, b: Nat) -> Real:
    return sum(tri3(ONE(sec(p), q), YP(p, q), PF(j, b, a, q)) for q in range((fc(sec(p)) + 2) // 3)) / 1099511627776 - ONES(sec(p))

def h2Y(a: Nat, b: Nat, c: Nat, d: Nat) -> Real:
    return 4 * YY(c, d, a, b) - 4 * YY(d, c, a, b) if inX(a, b) == 1 else 0

def UT(j: Nat, b: Nat) -> Real:
    return sum(dec20(pfE(j, b, a, u)) * (wgt(fo(sec(a)) + u) / 16000 * ud(a, fo(sec(a)) + u)) for a in range(MP) for u in range(fc(sec(a))))

def wxE(k: Nat, x: Nat) -> Nat:
    return wxN(xo(k) + x) if x < xc(k) else 0

@table(200, 100)
def WX(k: Nat, q: Nat) -> Nat:
    return pk3(wxE(k, 3 * q), wxE(k, 3 * q + 1), wxE(k, 3 * q + 2))

@table(200)
def WXS(k: Nat) -> Nat:
    return sum(wxE(k, x) for x in range(xc(k)))

def cxE(f: Nat, j: Nat, k: Nat, x: Nat) -> Nat:
    return c2G(xo(k) + x, f, j) if x < xc(k) else 0

@table(NB - MP, NB - MP, 88)
def CX(j: Nat, f: Nat, q: Nat) -> Nat:
    k = key(MP + f, MP + j)
    return pk3(cxE(MP + f, MP + j, k, 3 * q), cxE(MP + f, MP + j, k, 3 * q + 1), cxE(MP + f, MP + j, k, 3 * q + 2))

def ff1(f: Nat, j: Nat, i: Nat, k: Nat) -> Real:
    return sum(tri3(WX(k, q), CX(j, f, q), CX(i, f, q)) for q in range((xc(k) + 2) // 3)) / 1099511627776 - WXS(k)

def ffH(j: Nat, i: Nat) -> Real:
    return 0 if j < i else (1 if j == i else 2) * (sum(wgt(MP + f) * SN(j, MP + f) * SN(i, MP + f) * ff1(f, j - MP, i - MP, key(MP + f, j))
        for f in range(NB - MP)) / 1048576000)

def Yf(f: Nat, i: Nat) -> Real:
    return 4 * dec20(yN(i, f)) if i < MP else 1 if i == f else 0

def h1Y(i: Nat, j: Nat) -> Real:
    return sum(Yf(fo(sec(i)) + u, i) * (16000 / wgt(fo(sec(i)) + u) * Yf(fo(sec(i)) + u, j) + (2 * ud(j, fo(sec(i)) + u) if j < MP else 0))
        for u in range(fc(sec(i))))

uSq = sum(wgt(MP + f) / 16000 * ud(a, MP + f) ** 2 if sec(MP + f) == sec(a) else 0 for f in range(NB - MP) for a in range(MP))

def h1S(i: Nat, j: Nat) -> Real:
    return (h1Y(i, j) + (ffH(i, j) if MP <= i and MP <= j else 0)
        + (1 + etaS()) * ((sum(ringH(i, b, j, b) for b in range(MP)) if i < MP and j < MP else 0) + 2 * (UT(i, j) if i < MP and j < MP else 0))
        - 0.475 * (sum(ringN(i, b, j, b) for b in range(MP)) if i < MP and j < MP else 0))

def h2S(a: Nat, b: Nat, c: Nat, d: Nat) -> Real:
    return 2 * h2Y(a, b, c, d) + h2L(a, b, c, d) - (1 + etaS()) * (ringH(a, d, c, b) - ringH(a, c, d, b) - (ringH(b, d, c, a) - ringH(b, c, d, a)))

# Multipliers for the G and Q conditions, and for the number of electrons.
def gsz(k: Nat) -> Nat: ...
def gof(k: Nat) -> Nat: ...
def gpos(a: Nat, b: Nat) -> Nat: ...
def gsc(a: Nat, b: Nat) -> Real: ...
def gid() -> Nat: ...
def gsI() -> Real: ...
def qsz(k: Nat) -> Nat: ...
def qof(k: Nat) -> Nat: ...
def qpos(a: Nat, b: Nat) -> Nat: ...
def qsc(a: Nat, b: Nat) -> Real: ...
def zg(p: Nat, n: Nat) -> Nat: ...
def cN(t: Nat, p: Nat) -> Real: ...
def hN(t: Nat, p: Nat) -> Real: ...

def unzig(n: Nat) -> Real:
    return real(n // 2) if n % 2 == 0 else -real((n + 1) // 2)

def Zsym(o: Nat, i: Nat, j: Nat) -> Real:
    n = o + max(i, j) * (max(i, j) + 1) // 2 + min(i, j)
    return unzig(zg(0, n) + 256 * (zg(1, n) + 256 * (zg(2, n) + 256 * zg(3, n))))

assert gid() < gsz(98) and all(gpos(a, b) < gsz(code(a, b)) and qpos(a, b) < qsz(key(a, b)) for a in range(MP) for b in range(MP))
assert all(psd(gsz(k), lambda i, j: Zsym(gof(k), i, j)) for k in range(160))
assert all(psd(qsz(k), lambda i, j: Zsym(qof(k), i, j)) for k in range(134))

def RG(a: Nat, b: Nat, c: Nat, d: Nat) -> Real:
    return gsc(a, b) * gsc(c, d) * Zsym(gof(code(a, b)), gpos(a, b), gpos(c, d))

def RQ(a: Nat, b: Nat, c: Nat, d: Nat) -> Real:
    return qsc(a, b) * qsc(c, d) * Zsym(qof(key(a, b)), qpos(a, b), qpos(c, d))

@table(MP, MP)
def RC(i: Nat, j: Nat) -> Real:
    return sum(cN(t, i) * cN(t, j) for t in range(12))

def RH(i: Nat, j: Nat) -> Real:
    return sum(hN(t, i) * hN(t, j) for t in range(12))

def RC4(a: Nat, b: Nat, c: Nat, d: Nat) -> Real:
    return RC(a, c) if b == d else 0

def h1G(i: Nat, j: Nat) -> Real:
    return ((sum(RG(i, b, j, b) for b in range(MP)) if i < MP and j < MP else 0)
        + 2 * (gsI() * gsc(i, j) * Zsym(gof(98), gid(), gpos(i, j)) if i < MP and j < MP else 0)
        + (sum(RQ(b, i, j, b) + RQ(i, b, b, j) - RQ(b, i, b, j) - RQ(i, b, j, b) for b in range(MP)) if i < MP and j < MP else 0)
        + 39 * (RC(i, j) if i < MP and j < MP else 0) - (RH(i, j) if i < MP and j < MP else 0))

def h2G(p: Nat, q: Nat, r: Nat, s: Nat) -> Real:
    return ((RQ(p, q, r, s) - RQ(p, q, s, r) - (RQ(q, p, r, s) - RQ(q, p, s, r))) - (RG(p, s, r, q) - RG(p, r, s, q) - (RG(q, s, r, p) - RG(q, r, s, p)))
        - (RC4(p, q, r, s) - RC4(p, q, s, r) - (RC4(q, p, r, s) - RC4(q, p, s, r))))

cG = gsI() * gsI() * Zsym(gof(98), gid(), gid()) + sum(RQ(p, q, p, q) - RQ(p, q, q, p) for p in range(MP) for q in range(MP)) + sum(RH(i, i) for i in range(MP))

# What is left of the Hamiltonian is a positive two-body form, a positive one-body form and a constant.
def ppc(k: Nat) -> Nat: ...
def ppa(k: Nat, n: Nat) -> Nat: ...
def ppb(k: Nat, n: Nat) -> Nat: ...
def ppp(a: Nat, b: Nat) -> Nat: ...
def sct(s: Nat) -> Nat: ...
def sen(s: Nat, t: Nat) -> Nat: ...
def spos(i: Nat) -> Nat: ...

assert all(ppp(a, b) < ppc(key(a, b)) and ppa(key(a, b), ppp(a, b)) == a and ppb(key(a, b), ppp(a, b)) == b for b in range(MP) for a in range(b))
assert all(ppa(k, n) < ppb(k, n) and ppb(k, n) < MP and key(ppa(k, n), ppb(k, n)) == k and ppp(ppa(k, n), ppb(k, n)) == n for k in range(134) for n in range(ppc(k)))
assert all(spos(i) < sct(sec(i)) and sen(sec(i), spos(i)) == i for i in range(NB))
assert all(sen(s, t) < NB and sec(sen(s, t)) == s and spos(sen(s, t)) == t for s in range(98) for t in range(sct(s)))

@table(NB, 72)
def H1(i: Nat, t: Nat) -> Real:
    j = sen(sec(i), t)
    return (h1Z(i, j) + (Lam(ol(i), ov(i)) - Lm2(ol(i), ov(i)) - bud(i) if i == j else 0) - h1S(i, j) - h1G(i, j) - 1.9 / ue(ol(i)) * ZTZ(i, j)
        if t < sct(sec(i)) else 0)

def PH(i: Nat, u: Nat, k: Nat, x: Real) -> Real:
    return ocf(i, k) * x if ov(i) == u and k < 44 else 0

@table(NB, 4, 58)
def HB(i: Nat, u: Nat, k: Nat) -> Real:
    return XiT(i, u, k) + sum(PH(sen(sec(i), t), u, k, H1(i, t)) for t in range(sct(sec(i))))

def FRN(l: Nat, s: Nat, u: Nat, k: Nat, w: Nat, p: Nat) -> Real:
    return sum(PH(sen(2 * l + s, t), u, k, HB(sen(2 * l + s, t), w, p)) for t in range(sct(2 * l + s))) if l < 49 and w < 4 and p < 58 else 0

selfK = sum(gC(36 + j) * sum(ghat(gA(36 + j), 1, P) for P in range(64)) for j in range(6))

assert all(gUp * (4 * sum(gC(36 + j) * exp(-gA(36 + j) * (2.1 - (-1) ** s * znuc(k)) ** 2) for k in range(10) for j in range(64))) <= selfK / 2 - muE() for s in range(2))

def mat1(l: Nat, s: Nat, x: Nat, y: Nat) -> Real:
    return mat0(l, s, x, y) + FRN(l, s, x // rk(l), x % rk(l), y // rk(l), y % rk(l))

assert all(psd(rv(3) * rk(3), lambda x, y: mat1(3, s, x, y)) for s in range(2))
assert all(l == 3 or psd(rv(l) * rk(l), lambda x, y: mat1(l, s, x, y)) for l in range(nL()) for s in range(2))

def H2(a: Nat, b: Nat, c: Nat, d: Nat) -> Real:
    return h2A(a, b, c, d) - h2S(a, b, c, d) - h2G(a, b, c, d)

assert all(psd(ppc(k), lambda x, y: H2(ppa(k, x), ppb(k, x), ppa(k, y), ppb(k, y))) for k in range(134))

errK = sum(gC(36 + j) * gerr(gA(36 + j), 1, 64, 4.2) for j in range(6)) + sum(gC(42 + w) * (2 * errW(w)) for w in range(7))
nucK = sum(4 * gUp * sum(gC(j) * exp(-gA(j) * (znuc(k) - znuc(l)) ** 2) for j in range(36)) * (4 * gUp) for k in range(10) for l in range(10))
refK = sum((cref(j, v, P) if v < 3 else 0) ** 2 for j in range(6) for v in range(4) for P in range(64))
Elow = 40 * (muE() - selfK / 2) - 20 * sum(gC(j) for j in range(36)) - 780 * errK - nucK / 2 - refK / 2 - (1 + etaS()) * uSq - cG

# The upper bound: a determinant of the first 40 orbitals, with double excitations.
def nO() -> Nat: ...
def tM(i: Nat) -> Nat: ...
def tP(i: Nat) -> Nat: ...
def tR(i: Nat) -> Nat: ...
def tK(i: Nat) -> Nat: ...
def tt0(i: Nat) -> Nat: ...
def tgn(g: Nat) -> Nat: ...
def tRm(m: Nat) -> Nat: ...
def traw(g: Nat, t: Nat, v: Nat, k: Nat) -> Real: ...
def nQ() -> Nat: ...
def pid(i: Nat, v: Nat) -> Nat: ...
def pio(n: Nat) -> Nat: ...
def piv(n: Nat) -> Nat: ...
def vr(j: Nat) -> Real: ...
def vn(j: Nat) -> Nat: ...
def lom(f: Nat) -> Real: ...
def lr(j: Nat) -> Real: ...
def ln(j: Nat) -> Nat: ...
def lof(j: Nat) -> Nat: ...
def so(c: Nat, s: Nat) -> Nat: ...
def sc(c: Nat, s: Nat) -> Nat: ...
def td(i: Nat, j: Nat, a: Nat, u: Nat) -> Real: ...
NO = nO()

@table(NO)
def tS(i: Nat) -> Nat:
    return 2 * tM(i) + tP(i)

# The first coefficient makes the orbital vanish at the walls.
@table(28, 14, 800)
def tC(g: Nat, t: Nat, x: Nat) -> Real:
    return (-sum(traw(g, t, x // 100, k + 1) * nrm(2 * (k + 1) + g % 2) for k in range(99)) / nrm(g % 2) if x % 100 == 0 else traw(g, t, x // 100, x % 100))

@table(28, 14, 14)
def tL(g: Nat, j: Nat, i: Nat) -> Real:
    return (sum(tC(g, i, k) * tC(g, j, k) for k in range(800)) - sum(tL(g, l, i) * tL(g, l, j) / tL(g, l, l) for l in range(j))
        if i < tgn(g) and j < tgn(g) else 0)

@table(28, 14, 800)
def tU(g: Nat, i: Nat, k: Nat) -> Real:
    return (tC(g, i, k) - sum(tL(g, l, i) / sqrt(tL(g, l, l)) * tU(g, l, k) for l in range(i))) / sqrt(tL(g, i, i)) if i < tgn(g) else 0

@table(NO, 8, 100)
def tcf(i: Nat, v: Nat, k: Nat) -> Real:
    return tU(tS(i), tt0(i), 100 * v + k)

assert 40 <= NO and all(tM(i) < 14 and tP(i) < 2 and tR(i) <= 8 and tK(i) <= 100 and tR(i) <= tRm(tM(i)) and tt0(i) < tgn(tS(i)) for i in range(NO))
assert all(tS(i) != tS(j) or tt0(i) != tt0(j) or i == j for i in range(NO) for j in range(NO))
assert all(0 < tL(g, i, i) for g in range(28) for i in range(tgn(g)))
assert all((v < tR(i) and k < tK(i)) or tcf(i, v, k) == 0 for i in range(NO) for v in range(8) for k in range(100))
assert all(pio(pid(i, v)) == i and piv(pid(i, v)) == v for i in range(NO) for v in range(tR(i)))
assert all(0 < vr(j) and 4.2 < 8.4 / vr(j) for j in range(56))
assert all(j < 28 or (0 < lr(j) and 4.2 < 8.4 / lr(j) and lof(j) + ln(j) < 74 and all(lom(lof(j) + P) == P * lr(j) for P in range(ln(j) + 1))) for j in range(38))
assert all(so(0 if i < 40 else 1, tS(i)) <= i and i < so(0 if i < 40 else 1, tS(i)) + sc(0 if i < 40 else 1, tS(i)) for i in range(NO))
assert all(so(c, s) + u < NO and (0 if so(c, s) + u < 40 else 1) == c and tS(so(c, s) + u) == s for c in range(2) for s in range(60) for u in range(sc(c, s)))

@table(56, 8000)
def vcf(j: Nat, P: Nat) -> Real:
    return ghat(gA(j), vr(j), P) * sfac(P * vr(j)) - (10 * gerr(gA(j), vr(j), vn(j) + 1, 4.2) if P == 0 else 0)

@table(400, 56)
def vmo(p: Nat, j: Nat) -> Real:
    return sum(vcf(j, P) * ovl(P * vr(j), 0, p) for P in range(vn(j) + 1)) if p % 2 == 0 else 0

@table(14, 8, 8, 56)
def vrad(m: Nat, u: Nat, v: Nat, j: Nat) -> Real:
    return -(4 * gC(j)) * rad1(gA(j) / 750, 0, u, u + m, v, v + m)

@table(14, 8, 8, 200)
def vmat(m: Nat, u: Nat, v: Nat, q: Nat) -> Real:
    return sum(vrad(m, u, v, j) * vmo(2 * q, j) for j in range(56)) / nN(2 * q)

@table(nQ(), 600)
def tmo(n: Nat, p: Nat) -> Real:
    return tcf(pio(n), piv(n), p // 2) * (nrm(p) * nN(p)) if p % 2 == tP(pio(n)) and p // 2 < tK(pio(n)) else 0

@table(nQ(), 100)
def thf(n: Nat, k: Nat) -> Real:
    return tcf(pio(n), piv(n), k) * nrm(2 * k + tP(pio(n))) / 2

@table(nQ(), nQ(), 200)
def dmo(n: Nat, o: Nat, q: Nat) -> Real:
    s = tP(pio(o))
    p = 2 * q + (tP(pio(n)) + s) % 2
    return sum(thf(o, k) * (tmo(n, p + (2 * k + s)) + tmo(n, adf(p, 2 * k + s))) for k in range(tK(pio(o)))) if n <= o and q < tK(pio(n)) + tK(pio(o)) else 0

@table(2, 74, 200)
def lov(s: Nat, f: Nat, q: Nat) -> Real:
    return ovl(lom(f), s, 2 * q + s) / nN(2 * q + s)

@table(nQ(), nQ(), 274)
def dft(n: Nat, o: Nat, f: Nat) -> Real:
    s = (tP(pio(n)) + tP(pio(o))) % 2
    return 0 if o < n else sum(dmo(n, o, q) * lov(s, f, q) for q in range(tK(pio(n)) + tK(pio(o)))) if f < 74 else dmo(n, o, f - 74)

# A majorant of Gaussian j along the field: 74 slow waves, and the box's cosines.
def kLf(j: Nat, f: Nat) -> Real:
    return (sum(ghat(gA(j), lr(j), P) + (gerr(gA(j), lr(j), ln(j) + 1, 4.2) if P == 0 else 0) if f == lof(j) + P else 0 for P in range(ln(j) + 1))
        if 28 <= j and j < 38 else 0)

def kSf(j: Nat, P: Nat) -> Real:
    return (1 if P == 0 else 0) if j < 28 else 0 if j < 38 else 2 * ghat(gA(j), 1, P) + (2 * gerr(gA(j), 1, 1400, 0) if P == 0 else 0)

@table(2, 274, 23)
def kU(s: Nat, f: Nat, g: Nat) -> Real:
    return kLf(27 + g, f) if f < 74 else kSf(27 + g, 2 * (f - 74) + s)

@table(22, 22, 22)
def momA(c: Nat, d: Nat, k: Nat) -> Real:
    return choose(c, k) * choose(d, k)

@table(100, 44)
def momB(j: Nat, k: Nat) -> Real:
    return (gA(j) / 750 / (1 + gA(j) / 750)) ** k

@table(100, 22)
def momC(j: Nat, k: Nat) -> Real:
    return factorial(k) / (1 + gA(j) / 750) ** (k + 1)

@table(100, 44)
def momD(j: Nat, k: Nat) -> Real:
    return factorial(k) / (1 + gA(j) / 750 / (1 + gA(j) / 750)) ** (k + 1)

@table(100, 22, 22, 22)
def momJ(j: Nat, a: Nat, c: Nat, d: Nat) -> Real:
    return gUp * gC(j) * sum(momA(c, d, k) * momB(j, c - k + (d - k)) * momC(j, k) * momD(j, a + (c - k)) for k in range(min(c, d) + 1))

@table(23, 22, 22, 22)
def momG(g: Nat, a: Nat, c: Nat, d: Nat) -> Real:
    return sum(momJ(j, a, c, d) if min(j - 27, 22) == g else 0 for j in range(100))

@table(8, 22, 8)
def hcU(n: Nat, m: Nat, k: Nat) -> Real:
    return hcf(n, m, k)

def radG(g: Nat, n1: Nat, m1: Nat, n2: Nat, m2: Nat, n3: Nat, m3: Nat, n4: Nat, m4: Nat) -> Real:
    return sum(hcU(n1, m1, i) * sum(hcU(n2, m2, j) * sum(hcU(n3, m3, k) * sum(hcU(n4, m4, l) * momG(g, n1 - i + (m2 - j), n3 - k + (m4 - l), m3 - k + (n4 - l))
        for l in range(min(n4, m4) + 1)) for k in range(min(n3, m3) + 1)) for j in range(min(n2, m2) + 1)) for i in range(min(n1, m1) + 1))

def tkey(i: Nat, j: Nat) -> Nat:
    return 2 * (tM(i) + tM(j)) + (tP(i) + tP(j)) % 2

def tsec(i: Nat, j: Nat, a: Nat) -> Nat:
    return 59 if tM(i) + tM(j) < tM(a) else 2 * (tM(i) + tM(j) - tM(a)) + (tP(i) + tP(j) + tP(a)) % 2

def tamp(i: Nat, j: Nat, a: Nat, b: Nat) -> Real:
    return td(i, j, a, tt0(b)) - td(j, i, a, tt0(b)) - (td(i, j, b, tt0(a)) - td(j, i, b, tt0(a))) if tkey(i, j) == tkey(a, b) else 0

@table(40, NO, 40, 14)
def tV(i: Nat, a: Nat, j: Nat, u: Nat) -> Real:
    return tamp(i, j, a, so(1, tsec(i, j, a)) + u) if u < sc(1, tsec(i, j, a)) else 0

@table(NO, NO, 40, 5)
def tO(a: Nat, b: Nat, i: Nat, u: Nat) -> Real:
    return tamp(i, so(0, tsec(a, b, i)) + u, a, b) if u < sc(0, tsec(a, b, i)) else 0

def nLV(a: Nat, b: Nat, c: Nat, d: Nat) -> Real:
    return 1 / 2 * sum(tO(a, b, i, u) * tO(c, d, i, u) for i in range(40) for u in range(sc(0, tsec(a, b, i))))

def nLO(i: Nat, j: Nat, k: Nat, l: Nat) -> Real:
    return 1 / 2 * sum(tV(i, 40 + a, j, u) * tV(k, 40 + a, l, u) for a in range(NO - 40) for u in range(sc(1, tsec(i, j, 40 + a))))

def nRG(a: Nat, i: Nat, b: Nat, j: Nat) -> Real:
    return sum(tV(i, a, k, u) * tV(j, b, k, u) for k in range(40) for u in range(sc(1, tsec(i, k, a))))

tNorm = 1 + 1 / 2 * sum(nLV(40 + a, 40 + b, 40 + a, 40 + b) for a in range(NO - 40) for b in range(NO - 40))

def kd(p: Nat, q: Nat) -> Real:
    return 1 if p == q else 0

@table(NO, NO)
def nGam(p: Nat, q: Nat) -> Real:
    return (((kd(p, q) * tNorm - sum(nLO(q, k, p, k) for k in range(40)) if q < 40 else 0) if p < 40 else
        0 if q < 40 else sum(nLV(p, 40 + c, q, 40 + c) for c in range(NO - 40))) if tS(p) == tS(q) else 0)

def nGam2(p: Nat, q: Nat, r: Nat, s: Nat) -> Real:
    return (nLO(s, r, q, p) - (kd(p, r) * kd(q, s) - kd(p, s) * kd(q, r)) * tNorm + kd(p, r) * nGam(q, s) + kd(q, s) * nGam(p, r) - kd(p, s) * nGam(q, r) - kd(q, r) * nGam(p, s)
        if p < 40 else ((0 if s < 40 else nRG(p, r, s, q) - kd(q, r) * nGam(p, s)) if r < 40 else kd(q, s) * nGam(p, r) - nRG(p, s, r, q) if s < 40 else 0)
        if q < 40 else (tamp(s, r, p, q) if s < 40 else 0) if r < 40 else 0 if s < 40 else nLV(p, q, r, s))

def hOne(i: Nat, j: Nat) -> Real:
    return (1.0000001 * sum((750 * (2 * real(v) + 1) + (real(2 * k + tP(i)) * pi / 4.2) ** 2 / 2) * (tcf(i, v, k) * tcf(j, v, k)) for v in range(8) for k in range(100))
        + sum(dmo(min(pid(i, u), pid(j, v)), max(pid(i, u), pid(j, v)), q) * vmat(tM(i), u, v, q) for u in range(tR(i)) for v in range(tR(j)) for q in range(tK(i) + tK(j))))

eOne = sum(hOne(i, j) * nGam(i, j) if tS(i) == tS(j) else 0 for i in range(NO) for j in range(NO))

# The terms in which the second electron goes from angular momentum ms to mq.
def eTwoM(mq: Nat, ms: Nat) -> Real:
    @table(14, 8, 8, tRm(mq), tRm(ms), 23)
    def RG2(m: Nat, u: Nat, v: Nat, w: Nat, x: Nat, g: Nat) -> Real:
        return radG(g, u, u + m, v, v + (m + mq - ms), w, w + mq, x, x + ms) if ms <= m + mq and u < tRm(m) and v < tRm(m + mq - ms) else 0
    @table(14, 8, 8, 2, 274, tRm(mq), tRm(ms))
    def KG2(m: Nat, u: Nat, v: Nat, e: Nat, f: Nat, w: Nat, x: Nat) -> Real:
        return sum(RG2(m, u, v, w, x, g) * kU(e, f, g) for g in range(23)) if ms <= m + mq and u < tRm(m) and v < tRm(m + mq - ms) else 0
    def ePair(q: Nat, s: Nat) -> Real:
        @table(14, 8 if q < 40 and s < 40 else 1, 8 if q < 40 or s < 40 else 1, 274 if q < 40 and s < 40 else 204 if q < 40 or s < 40 else 134)
        def UG2(m: Nat, u: Nat, v: Nat, f: Nat) -> Real:
            return (sum(KG2(m, u, v, (tP(q) + tP(s)) % 2, f, w, x) * dft(min(pid(q, w), pid(s, x)), max(pid(q, w), pid(s, x)), f)
                for w in range(tR(q)) for x in range(tR(s))) if ms <= m + mq and u < tRm(m) and v < tRm(m + mq - ms) else 0)
        def eDot(n: Nat, o: Nat, m: Nat, u: Nat, v: Nat, k: Nat) -> Real:
            return sum(dft(n, o, f) * UG2(m, u, v, f) for f in range(74 + k))
        return sum(sum(eDot(min(pid(p, u), pid(r, v)), max(pid(p, u), pid(r, v)), tM(p), u, v, tK(p) + tK(r)) for u in range(tR(p)) for v in range(tR(r)))
            * nGam2(p, q, r, s) * (4 / (1 + kd(q, p) + kd(r, p) + kd(s, p)))
            if (q <= p and r <= p and s <= p) and tkey(p, q) == tkey(r, s) and (min(p // 40, 1) + min(q // 40, 1) + min(r // 40, 1) + min(s // 40, 1)) % 2 == 0 else 0
            for p in range(NO) for r in range(NO))
    return sum(ePair(q, s) if tM(q) == mq and tM(s) == ms else 0 for q in range(NO) for s in range(NO))

@table(14, 14)
def eTwoT(mq: Nat, ms: Nat) -> Real:
    return eTwoM(mq, ms)

Eup = (eOne + sum(eTwoT(mq, ms) for mq in range(14) for ms in range(14)) / 2) / tNorm
assert 0 < tNorm

assert -1207.0966 <= show(Elow + 1102.26)
assert show(Eup - 28897.73) < -1181.0218
```

## Proof

Comments that start with `-->` or `/->` are Lean's own output: what is new in the first goal and its hypotheses before the next tactic, apart from very long entries. In them, … is a subterm that hasn't changed since that goal or hypothesis was last shown.

```lean
-- Left out here: 866 repetitive declarations (Config, unit, unitOf, …, nuclearRepulsion_nucleiOf).
section
noncomputable section
namespace Be
open Function ComplexConjugate Filter Topology
variable {X Y : Type} [MeasureSpace X] [MeasureSpace Y] {ι κ : Type*}

@[fun_prop] structure Bdd (f : X → ℂ) : Prop where
  measurable : Measurable f
  bound : ∃ C, ∀ x, ‖f x‖ ≤ C

@[fun_prop] structure Tame (f : X → ℂ) : Prop where
  bounded : Bdd f
  integrable : Integrable f

variable {f g : X → ℂ}
theorem Bdd.const (c : ℂ) : Bdd fun _ : X => c := ⟨measurable_const, ‖c‖, fun _ => le_rfl⟩
theorem Bdd.comp (hf : Bdd f) {e : Y → X} (he : Measurable e) : Bdd fun y => f (e y) :=
  ⟨hf.1.comp he, hf.2.imp fun _ h _ => h _⟩
theorem Bdd.add : Bdd f → Bdd g → Bdd fun x => f x + g x
  | ⟨hf, C, hC⟩, ⟨hg, D, hD⟩ => ⟨hf.add hg, C + D, fun x => norm_add_le_of_le (hC x) (hD x)⟩
theorem Bdd.sub : Bdd f → Bdd g → Bdd fun x => f x - g x
  | ⟨hf, C, hC⟩, ⟨hg, D, hD⟩ => ⟨hf.sub hg, C + D, fun x => norm_sub_le_of_le (hC x) (hD x)⟩
theorem Bdd.mul : Bdd f → Bdd g → Bdd fun x => f x * g x
  | ⟨hf, C, hC⟩, ⟨hg, D, hD⟩ => ⟨hf.mul hg, C * D, fun x => norm_mul_le_of_le (hC x) (hD x)⟩
theorem Bdd.cj (hf : Bdd f) : Bdd fun x => conj (f x) :=
  ⟨Complex.continuous_conj.measurable.comp hf.1, by simpa using hf.2⟩
theorem Bdd.sum {s : Finset ι} {f : ι → X → ℂ} (h : ∀ i ∈ s, Bdd (f i)) :
    Bdd fun x => ∑ i ∈ s, f i x := …  -- left out, as it's much like another proof
theorem Bdd.congr (hf : Bdd f) (h : ∀ x, f x = g x) : Bdd g := funext h ▸ hf
theorem Tame.congr (hf : Tame f) (h : ∀ x, f x = g x) : Tame g := funext h ▸ hf
theorem Bdd.mul_tame (hf : Bdd f) (hg : Tame g) : Tame fun x => f x * g x :=
  ⟨hf.mul hg.1, hg.2.bdd_mul hf.1.aestronglyMeasurable (.of_forall hf.2.choose_spec)⟩
theorem Tame.mul (hf : Tame f) (hg : Bdd g) : Tame fun x => f x * g x := by
  simpa only [mul_comm] using hg.mul_tame hf
theorem Tame.zero : Tame (0 : X → ℂ) := ⟨.const 0, integrable_zero _ _ _⟩
theorem Tame.add (hf : Tame f) (hg : Tame g) : Tame fun x => f x + g x := ⟨hf.1.add hg.1, hf.2.add hg.2⟩
theorem Tame.sub (hf : Tame f) (hg : Tame g) : Tame fun x => f x - g x := ⟨hf.1.sub hg.1, hf.2.sub hg.2⟩
theorem Tame.const_mul (hf : Tame f) (c : ℂ) : Tame fun x => c * f x := (Bdd.const c).mul_tame hf
theorem Tame.cj (hf : Tame f) : Tame fun x => conj (f x) :=
  ⟨hf.1.cj, hf.2.mono hf.1.cj.1.aestronglyMeasurable (by simp)⟩
theorem Tame.sum {s : Finset ι} {f : ι → X → ℂ} (h : ∀ i ∈ s, Tame (f i)) :
    Tame fun x => ∑ i ∈ s, f i x :=
  ⟨.sum fun i hi => (h i hi).1, integrable_finsetSum _ fun i hi => (h i hi).2⟩
theorem Tame.comp (hf : Tame f) {e : Y → X} (he : MeasurePreserving e) : Tame fun y => f (e y) :=
  ⟨hf.1.comp he.measurable, he.integrable_comp_of_integrable hf.2⟩
theorem Tame.prod (hf : Tame f) {g : Y → ℂ} (hg : Tame g) : Tame fun p : X × Y => f p.1 * g p.2 :=
  ⟨(hf.1.comp measurable_fst).mul (hg.1.comp measurable_snd), hf.2.mul_prod hg.2⟩
theorem integral_comp {e : Y → X} (he : MeasurePreserving e) (hf : Tame f) :
    ∫ y, f (e y) = ∫ x, f x := by
  rw [← integral_map he.aemeasurable hf.1.1.aestronglyMeasurable, he.map_eq]

/-- Bounded real functions. -/
def BddR (v : X → ℝ) : Prop := Bdd fun x => (v x : ℂ)
variable {v w : X → ℝ}
theorem BddR.of (h : Measurable v) (C : ℝ) (hC : ∀ x, |v x| ≤ C) : BddR v :=
  ⟨Complex.measurable_ofReal.comp h, C, by simpa using hC⟩
theorem BddR.c (h : BddR v) : Bdd fun x => (v x : ℂ) := h
theorem BddR.const (c : ℝ) : BddR fun _ : X => c := Bdd.const _
theorem BddR.add (h : BddR v) (k : BddR w) : BddR fun x => v x + w x := (h.c.add k).congr (by simp)
theorem BddR.sub (h : BddR v) (k : BddR w) : BddR fun x => v x - w x := (h.c.sub k).congr (by simp)
theorem BddR.mul (h : BddR v) (k : BddR w) : BddR fun x => v x * w x := (h.c.mul k).congr (by simp)
theorem BddR.cmul (h : BddR v) (c : ℝ) : BddR fun x => c * v x := (BddR.const c).mul h
theorem BddR.sum {s : Finset ι} {f : ι → X → ℝ} (h : ∀ i ∈ s, BddR (f i)) :
    BddR fun x => ∑ i ∈ s, f i x := (Bdd.sum h).congr (by simp)
theorem BddR.comp (hf : BddR v) {e : Y → X} (he : Measurable e) : BddR fun y => v (e y) := hf.c.comp he
theorem Bdd.nsq (hf : Bdd f) : BddR fun x => ‖f x‖ ^ 2 := (hf.cj.mul hf).congr (by simp [Complex.conj_mul'])

def ip (f g : X → ℂ) : ℂ := ∫ x, conj (f x) * g x
def ex (v : X → ℝ) (f : X → ℂ) : ℝ := ∫ x, v x * ‖f x‖ ^ 2
def nsq (f : X → ℂ) : ℝ := ∫ x, ‖f x‖ ^ 2
theorem nsq_nonneg : 0 ≤ nsq f := integral_nonneg fun _ => by positivity
theorem Tame.ip (hf : Tame f) (hg : Bdd g) : Integrable fun x => conj (f x) * g x := (hf.cj.mul hg).2
theorem ip_comm : ip f g = conj (ip g f) := by simp [ip, ← integral_conj, mul_comm]
theorem ip_mul_self : ip f (fun x => v x * f x) = ex v f := by
  rw [ip, ex, ← integral_complex_ofReal]; congr 1; ext x
  --> x : X  ⊢ (starRingEnd ℂ) (f x) * (↑(v x) * f x) = ↑(v x * ‖f x‖ ^ 2)
  rw [mul_left_comm, Complex.conj_mul']; /-> ⊢ ↑(v x) * ↑‖f x‖ ^ 2 = ↑(v x * ‖f x‖ ^ 2) -/ simp
@[simp] theorem ex_const (c : ℝ) : ex (fun _ => c) f = c * nsq f := integral_const_mul _ _
theorem ip_self : ip f f = nsq f := by simpa using ip_mul_self (f := f) (v := fun _ => 1)
theorem Tame.ex (hf : Tame f) (hv : BddR v) : Integrable fun x => v x * ‖f x‖ ^ 2 := by
  refine (hv.c.mul_tame (hf.cj.mul hf.1)).2.re.congr (.of_forall fun x => ?_)
  --> x : X
  --> ⊢ (fun x => RCLike.re (↑(v x) * ((starRingEnd ℂ) (f x) * f x))) x = (fun x => v x * ‖f x‖ ^ 2) x
  simp only [Complex.conj_mul']; /-> ⊢ RCLike.re (↑(v x) * ↑‖f x‖ ^ 2) = v x * ‖f x‖ ^ 2 -/ norm_cast
theorem Tame.sq (hf : Tame f) : Integrable fun x => ‖f x‖ ^ 2 := by simpa using hf.ex (.const 1)
theorem ex_add (hf : Tame f) (hv : BddR v) (hw : BddR w) : ex (fun x => v x + w x) f = ex v f + ex w f := by
  simp only [ex, add_mul, integral_add (hf.ex hv) (hf.ex hw)]
theorem ex_sub (hf : Tame f) (hv : BddR v) (hw : BddR w) : ex (fun x => v x - w x) f = ex v f - ex w f := by
  simp only [ex, sub_mul, integral_sub (hf.ex hv) (hf.ex hw)]
theorem ex_cmul (c : ℝ) : ex (fun x => c * v x) f = c * ex v f := by
  simp only [ex, mul_assoc, integral_const_mul]
theorem ex_sum (hf : Tame f) {s : Finset ι} {v : ι → X → ℝ} (h : ∀ i ∈ s, BddR (v i)) :
    ex (fun x => ∑ i ∈ s, v i x) f = ∑ i ∈ s, ex (v i) f := by
  simp only [ex, Finset.sum_mul]; /-> ⊢ ∫ (x : X), ∑ i ∈ s, v i x * ‖f x‖ ^ 2 = ∑ i ∈ s, ∫ (x : X), v i x * ‖f x‖ ^ 2 -/ exact integral_finsetSum _ fun i hi => hf.ex (h i hi)
theorem ex_mono (hf : Tame f) (hv : BddR v) (hw : BddR w) (h : ∀ x, v x ≤ w x) : ex v f ≤ ex w f :=
  integral_mono (hf.ex hv) (hf.ex hw) fun x => mul_le_mul_of_nonneg_right (h x) (by positivity)
theorem ip_sum_right {s : Finset ι} {g : ι → X → ℂ} (hf : Tame f) (h : ∀ i ∈ s, Bdd (g i)) :
    ip f (fun x => ∑ i ∈ s, g i x) = ∑ i ∈ s, ip f (g i) := by
  simp only [ip, Finset.mul_sum]; exact integral_finsetSum _ fun i hi => hf.ip (h i hi)
theorem ip_sum_left {s : Finset ι} {f : ι → X → ℂ} (hg : Bdd g) (h : ∀ i ∈ s, Tame (f i)) :
    ip (fun x => ∑ i ∈ s, f i x) g = ∑ i ∈ s, ip (f i) g := by
  simp only [ip, map_sum, Finset.sum_mul]; /-> ⊢ ∫ (x : X), ∑ i ∈ s, (starRingEnd ℂ) (f i x) * g x = ∑ i ∈ s, ∫ (x : X), (starRingEnd ℂ) (f i x) * g x -/ exact integral_finsetSum _ fun i hi => (h i hi).ip hg
theorem ip_cmul_right (c : ℂ) : ip f (fun x => c * g x) = c * ip f g := by
  simp only [ip, ← integral_const_mul, mul_left_comm]
theorem ip_cmul_left (c : ℂ) : ip (fun x => c * f x) g = conj c * ip f g := by
  simp only [ip, ← integral_const_mul, map_mul, mul_assoc]
theorem ip_add_right {h : X → ℂ} (hf : Tame f) (hg : Bdd g) (hh : Bdd h) :
    ip f (fun x => g x + h x) = ip f g + ip f h := by
  simp only [ip, mul_add, integral_add (hf.ip hg) (hf.ip hh)]
theorem ip_sub_right {h : X → ℂ} (hf : Tame f) (hg : Bdd g) (hh : Bdd h) :
    ip f (fun x => g x - h x) = ip f g - ip f h := by
  simp only [ip, mul_sub, integral_sub (hf.ip hg) (hf.ip hh)]
theorem ip_sum_sum {s : Finset ι} {t : Finset κ} {f : ι → X → ℂ} {g : κ → X → ℂ} (hf : ∀ i ∈ s, Tame (f i))
    (hg : ∀ i ∈ t, Bdd (g i)) :
    ip (fun x => ∑ i ∈ s, f i x) (fun x => ∑ i ∈ t, g i x) = ∑ i ∈ s, ∑ j ∈ t, ip (f i) (g j) := by
  rw [ip_sum_left (.sum hg) hf]; /-> ⊢ (∑ i ∈ s, ip (f i) fun x => ∑ i ∈ t, g i x) = ∑ i ∈ s, ∑ j ∈ t, ip (f i) (g j) -/ exact Finset.sum_congr rfl fun i hi => ip_sum_right (hf i hi) hg
theorem ex_fsum {s : Finset ι} {f : ι → X → ℂ} (hf : ∀ i ∈ s, Tame (f i)) (hv : BddR v) :
    ex v (fun x => ∑ i ∈ s, f i x) = ∑ i ∈ s, ∑ j ∈ s, (ip (f i) fun x => v x * f j x).re := by
  rw [← Complex.ofReal_re (ex _ _), ← ip_mul_self]
  --> ⊢ (ip (fun x => ∑ i ∈ s, f i x) fun x => ↑(v x) * ∑ i ∈ s, f i x).re = …
  simp only [Finset.mul_sum]
  --> ⊢ (ip (fun x => ∑ i ∈ s, f i x) fun x => ∑ i ∈ s, ↑(v x) * f i x).re = …
  rw [ip_sum_sum hf fun i hi => hv.c.mul (hf i hi).1]; /-> ⊢ (∑ i ∈ s, ∑ j ∈ s, ip (f i) fun x => ↑(v x) * f j x).re = … -/ simp
theorem nadd_sq (a b : ℂ) : ‖a + b‖ ^ 2 = ‖a‖ ^ 2 + ‖b‖ ^ 2 + 2 * (conj a * b).re := by
  simp [Complex.sq_norm, Complex.normSq_apply]; /-> ⊢ (a.re + b.re) * (a.re + b.re) + (a.im + b.im) * (a.im + b.im) = a.re * a.re + a.im * a.im + (b.re * b.re + b.im * b.im) + 2 * (a.re * b.re + a.im * b.im) -/ ring
theorem ip_re (hf : Tame f) (hg : Bdd g) : (ip f g).re = ∫ x, (conj (f x) * g x).re :=
  (integral_re (hf.ip hg)).symm
theorem ex_fadd (hf : Tame f) (hg : Tame g) (hv : BddR v) :
    ex v (fun x => f x + g x) = ex v f + ex v g + 2 * (ip f fun x => v x * g x).re := by
  rw [ip_re hf (hv.c.mul hg.1), ← integral_const_mul, ex, ex, ex, ← integral_add (hf.ex hv) (hg.ex hv),
    ← integral_add ((hf.ex hv).fun_add (hg.ex hv))]
  --> ⊢ ∫ (x : X), v x * ‖f x + g x‖ ^ 2 = ∫ (a : X), v a * ‖f a‖ ^ 2 + v a * ‖g a‖ ^ 2 + 2 * ((starRingEnd ℂ) (f a) * (↑(v a) * g a)).re
  · congr 1; ext x; rw [nadd_sq]; simp; /-> x : X  ⊢ v x * (‖f x‖ ^ 2 + ‖g x‖ ^ 2 + 2 * ((f x).re * (g x).re + (f x).im * (g x).im)) = v x * ‖f x‖ ^ 2 + v x * ‖g x‖ ^ 2 + 2 * ((f x).re * (v x * (g x).re) + (f x).im * (v x * (g x).im)) -/ ring
  --> ⊢ Integrable (fun a => 2 * ((starRingEnd ℂ) (f a) * (↑(v a) * g a)).re) volume
  · exact (hf.ip (hv.c.mul hg.1)).re.const_mul 2

/-- Parseval's identity, with the weight `v`. -/
structure Par (e : ι → X → ℂ) (v : X → ℝ) : Prop where
  tame : ∀ i, Tame (e i)
  bdd : BddR v
  sum : ∀ f, Tame f → HasSum (fun i => ‖ip (e i) f‖ ^ 2) (ex v f)

theorem Par.polar {e : ι → X → ℂ} (h : Par e v) (hf : Tame f) (hg : Tame g) :
    HasSum (fun i => (conj (ip (e i) f) * ip (e i) g).re) (ip f fun x => v x * g x).re := by
  have := (((h.sum _ (hf.add hg)).sub (h.sum _ hf)).sub (h.sum _ hg)).div_const 2
  --> this : HasSum (fun i => (‖ip (e i) fun x => f x + g x‖ ^ 2 - ‖ip (e i) f‖ ^ 2 - ‖ip (e i) g‖ ^ 2) / 2) (((ex v fun x => f x + g x) - ex v f - ex v g) / 2)
  simp only [ex_fadd hf hg h.bdd, ip_add_right (h.tame _) hf.1 hg.1, nadd_sq,
    show ∀ a b c : ℝ, (a + b + 2 * c - a - b) / 2 = c from fun _ _ _ => by ring] at this
  --> this : HasSum (fun i => ((starRingEnd ℂ) (ip (e i) f) * ip (e i) g).re) (ip f fun x => ↑(v x) * g x).re
  exact this

variable [SigmaFinite (volume : Measure X)] [SigmaFinite (volume : Measure Y)] {F G : X × Y → ℂ}
def pip (f : X → ℂ) (F : X × Y → ℂ) (y : Y) : ℂ := ip f fun x => F (x, y)
theorem Bdd.slice (h : Bdd F) (y : Y) : Bdd fun x => F (x, y) := h.comp measurable_prodMk_right
theorem Tame.pip (hf : Tame f) (hF : Tame F) : Tame (pip f F) := by
  have h := (hf.1.cj.comp measurable_fst).mul_tame hF
  --> h : Tame fun x => (starRingEnd ℂ) (f x.1) * F x
  obtain ⟨C, hC⟩ := hF.1.2
  --> C : ℝ;  hC : ∀ (x : X × Y), ‖F x‖ ≤ C
  refine ⟨⟨h.1.1.stronglyMeasurable.integral_prod_left'.measurable, ∫ y, ‖f y‖ * C, fun z => ?_⟩,
    h.2.integral_prod_right⟩
  --> z : Y  ⊢ ‖Be.pip f F z‖ ≤ ∫ (y : X), ‖f y‖ * C
  exact norm_integral_le_of_norm_le (hf.2.norm.mul_const C) (.of_forall fun y =>
    norm_mul_le_of_le (by simp) (hC _))
theorem ip_prod {g : Y → ℂ} (hf : Tame f) (hg : Tame g) (hF : Bdd F) :
    ip (fun p : X × Y => f p.1 * g p.2) F = ip g (pip f F) := by
  refine (integral_prod_symm _ ((hf.prod hg).ip hF)).trans ?_
  --> ⊢ ∫ (y : Y) (x : X), (starRingEnd ℂ) (f (x, y).1 * g (x, y).2) * F (x, y) = ip g (pip f F)
  simp only [ip, pip, ← integral_const_mul, map_mul, mul_assoc, mul_left_comm]
theorem ip_tensor (f f' : X → ℂ) (g g' : Y → ℂ) :
    ip (fun p : X × Y => f p.1 * g p.2) (fun p => f' p.1 * g' p.2) = ip f f' * ip g g' := by
  rw [ip, ip, ip, ← integral_prod_mul]; congr 1; ext p; simp; /-> p : X × Y  ⊢ (starRingEnd ℂ) (f p.1) * (starRingEnd ℂ) (g p.2) * (f' p.1 * g' p.2) = (starRingEnd ℂ) (f p.1) * f' p.1 * ((starRingEnd ℂ) (g p.2) * g' p.2) -/ ring
theorem ex_tensor {s : Finset ι} {f : ι → X → ℂ} {g : ι → Y → ℂ} (hf : ∀ i ∈ s, Tame (f i))
    (hg : ∀ i ∈ s, Tame (g i)) (hv : BddR v) :
    ex (fun p : X × Y => v p.1) (fun p => ∑ i ∈ s, f i p.1 * g i p.2) =
      ∑ i ∈ s, ∑ j ∈ s, ((ip (f i) fun x => v x * f j x) * ip (g i) (g j)).re := by
  rw [ex_fsum (fun i hi => (hf i hi).prod (hg i hi)) (hv.comp measurable_fst)]
  --> ⊢ ∑ i ∈ s, ∑ j ∈ s, (ip (fun p => f i p.1 * g i p.2) fun x => ↑(v x.1) * (f j x.1 * g j x.2)).re = …
  simp only [← ip_tensor, mul_assoc]

theorem lift_bessel {s : Finset ι} {e : ι → X → ℂ} (he : ∀ i, Tame (e i)) (hF : Tame F) {q : X × Y → ℝ}
    (hq : Integrable q) {c : ι → ℝ} (h : ∀ y, ∑ i ∈ s, c i * ‖pip (e i) F y‖ ^ 2 ≤ ∫ x, q (x, y)) :
    ∑ i ∈ s, c i * nsq (pip (e i) F) ≤ ∫ p, q p := by
  have I (i) (_ : i ∈ s) := ((he i).pip hF).sq.const_mul (c i)
  --> I : ∀ i ∈ s, Integrable (fun x => c i * ‖pip (e i) F x‖ ^ 2) volume
  simp only [nsq, ← integral_const_mul]
  --> ⊢ ∑ i ∈ s, ∫ (a : Y), c i * ‖pip (e i) F a‖ ^ 2 ≤ ∫ (p : X × Y), q p
  rw [← integral_finsetSum _ I]
  --> ⊢ ∫ (a : Y), ∑ i ∈ s, c i * ‖pip (e i) F a‖ ^ 2 ≤ ∫ (p : X × Y), q p
  exact (integral_mono (integrable_finsetSum _ I) hq.integral_prod_right h).trans (integral_prod_symm _ hq).ge

theorem Par.part [Countable ι] {e : ι → X → ℂ} (h : Par e v) (hF : Tame F) {w : Y → ℝ} (hw : BddR w) :
    HasSum (fun i => ex w (pip (e i) F)) (ex (fun p => v p.1 * w p.2) F) := by
  have I := hF.ex ((h.bdd.comp measurable_fst).mul (hw.comp measurable_snd))
  --> I : Integrable (fun x => v x.1 * w x.2 * ‖F x‖ ^ 2) volume
  have J := hF.ex (h.bdd.comp measurable_fst)
  --> J : Integrable (fun x => v x.1 * ‖F x‖ ^ 2) volume
  obtain ⟨C, hC⟩ := hw.2
  --> C : ℝ;  hC : ∀ (x : Y), ‖↑(w x)‖ ≤ C
  have ae : ∀ᵐ y, HasSum (fun i => ‖pip (e i) F y‖ ^ 2) (ex v fun x => F (x, y)) := by
    filter_upwards [hF.2.prod_left_ae] with y hy using h.sum _ ⟨hF.1.slice y, hy⟩
  rw [show ex _ F = _ from integral_prod_symm _ I]
  --> ⊢ HasSum (fun i => ex w (pip (e i) F)) (∫ (y : Y) (x : X), v (x, y).1 * w (x, y).2 * ‖F (x, y)‖ ^ 2)
  refine hasSum_integral_of_dominated_convergence (fun i y => C * ‖pip (e i) F y‖ ^ 2)
    (fun i => (((h.tame i).pip hF).ex hw).1) (fun i => .of_forall fun y => ?_)
    (ae.mono fun y hy => hy.summable.mul_left C)
    ((J.integral_prod_right.const_mul C).congr (ae.mono fun y hy => (hy.mul_left C).tsum_eq.symm))
    (ae.mono fun y hy => ?_)
  --> i : ι;  y : Y  ⊢ ‖w y * ‖pip (e i) F y‖ ^ 2‖ ≤ C * ‖pip (e i) F y‖ ^ 2
  · exact norm_mul_le_of_le (by simpa using hC y) (by simp)
  --> y : Y;  hy : HasSum (fun i => ‖pip (e i) F y‖ ^ 2) (ex v fun x => F (x, y))
  --> ⊢ HasSum (fun n => w y * ‖pip (e n) F y‖ ^ 2) (∫ (x : X), v (x, y).1 * w (x, y).2 * ‖F (x, y)‖ ^ 2)
  · simpa only [ex, ← integral_const_mul, mul_assoc, mul_left_comm] using hy.mul_left (w y)

theorem Par.part1 [Countable ι] {e : ι → X → ℂ} (h : Par e v) (hF : Tame F) :
    HasSum (fun i => nsq (pip (e i) F)) (ex (fun p => v p.1) F) := by
  simpa using h.part hF (.const 1)

theorem Par.part2 [Countable ι] {e : ι → X → ℂ} (h : Par e v) (hF : Tame F) (hG : Tame G) :
    HasSum (fun i => (ip (pip (e i) F) (pip (e i) G)).re) (ip F fun p => v p.1 * G p).re := by
  have := (((h.part1 (hF.add hG)).sub (h.part1 hF)).sub (h.part1 hG)).div_const 2
  --> this : HasSum (fun i => (nsq (pip (e i) fun x => F x + G x) - nsq (pip (e i) F) - nsq (pip (e i) G)) / 2) (((ex (fun p => v p.1) fun x => F x + G x) - ex (fun p => v p.1) F - ex (fun p => v p.1) G) / 2)
  have k (i) : nsq (pip (e i) fun p => F p + G p) =
      nsq (pip (e i) F) + nsq (pip (e i) G) + 2 * (ip (pip (e i) F) (pip (e i) G)).re := by
    rw [show (pip (e i) fun p => F p + G p) = fun y => pip (e i) F y + pip (e i) G y from
      funext fun y => ip_add_right (h.tame _) (hF.1.slice y) (hG.1.slice y)]
    --> ⊢ (nsq fun y => pip (e i) F y + pip (e i) G y) = …
    simpa using ex_fadd ((h.tame i).pip hF) ((h.tame i).pip hG) (.const 1)
  simp only [ex_fadd hF hG (h.bdd.comp measurable_fst), k,
    show ∀ a b c : ℝ, (a + b + 2 * c - a - b) / 2 = c from fun _ _ _ => by ring] at this
  --> this : HasSum (fun i => (ip (pip (e i) F) (pip (e i) G)).re) (ip F fun x => ↑(v x.1) * G x).re
  exact this

theorem Par.prod [Countable ι] {e : ι → X → ℂ} {d : κ → Y → ℂ} {w : Y → ℝ} (h : Par e v) (k : Par d w) :
    Par (fun (i : ι × κ) (p : X × Y) => e i.1 p.1 * d i.2 p.2) fun p => v p.1 * w p.2 := by
  refine ⟨fun i => (h.tame _).prod (k.tame _), (h.bdd.comp measurable_fst).mul (k.bdd.comp measurable_snd),
    fun F hF => ?_⟩
  --> F : X × Y → ℂ;  hF : Tame F
  --> ⊢ HasSum (fun i => ‖ip (fun p => e i.1 p.1 * d i.2 p.2) F‖ ^ 2) (ex (fun p => v p.1 * w p.2) F)
  simp only [ip_prod (h.tame _) (k.tame _) hF.1]
  --> ⊢ HasSum (fun i => ‖ip (d i.2) (pip (e i.1) F)‖ ^ 2) (ex (fun p => v p.1 * w p.2) F)
  have A (i) := k.sum _ ((h.tame i).pip hF)
  --> A : ∀ (i : ι), HasSum (fun i_1 => ‖ip (d i_1) (pip (e i) F)‖ ^ 2) (ex w (pip (e i) F))
  have B := h.part hF k.bdd
  --> B : HasSum (fun i => ex w (pip (e i) F)) (ex (fun p => v p.1 * w p.2) F)
  have S : Summable fun i : ι × κ => ‖ip (d i.2) (pip (e i.1) F)‖ ^ 2 :=
    (summable_prod_of_nonneg fun _ => by positivity).2 ⟨fun i => (A i).summable,
      by simpa only [(A _).tsum_eq] using B.summable⟩
  rw [B.unique (S.hasSum.prod_fiberwise A)]; /-> ⊢ HasSum (fun i => ‖ip (d i.2) (pip (e i.1) F)‖ ^ 2) (∑' (b : ι × κ), ‖ip (d b.2) (pip (e b.1) F)‖ ^ 2) -/ exact S.hasSum

/-- The mean of a potential is the limit over finite parts of the basis. -/
theorem Par.tendsto [Countable ι] [DecidableEq ι] {e : ι → X → ℂ} (h : Par e v) (hF : Tame F)
    (hon : ∀ i j, ip (e i) (e j) = if i = j then 1 else 0) (hv : ∀ x, 0 ≤ v x) (he : ∀ i x, v x * e i x = e i x)
    (hw : BddR w) :
    Tendsto (fun s : Finset ι => ∑ i ∈ s, ∑ j ∈ s,
      ((ip (e i) fun x => w x * e j x) * ip (pip (e i) F) (pip (e j) F)).re) atTop
      (𝓝 (ex (fun p => v p.1 * w p.1) F)) := by
  have T (i) := (h.tame i).pip hF
  --> T : ∀ (i : ι), Tame (pip (e i) F)
  let G (s : Finset ι) (p : X × Y) := ∑ i ∈ s, e i p.1 * pip (e i) F p.2
  have hG (s) : Tame (G s) := .sum fun i _ => (h.tame i).prod (T i)
  have V : BddR fun p : X × Y => v p.1 := h.bdd.comp measurable_fst
  have W := V.mul (hw.comp measurable_fst)
  --> W : BddR fun x => v x.1 * w x.1
  have e1 (s) : ∑ i ∈ s, ∑ j ∈ s, ((ip (e i) fun x => w x * e j x) * ip (pip (e i) F) (pip (e j) F)).re =
      ex (fun p => v p.1 * w p.1) (G s) := by
    rw [ex_tensor (fun i _ => h.tame i) (fun i _ => T i) (h.bdd.mul hw)]
    --> ⊢ … = ∑ i ∈ s, ∑ j ∈ s, ((ip (e i) fun x => ↑(v x * w x) * e j x) * ip (pip (e i) F) (pip (e j) F)).re
    simp only [Complex.ofReal_mul, mul_comm (v _ : ℂ) (w _ : ℂ), mul_assoc, he]
  have e2 (s) : ex (fun p => v p.1) (fun p => F p + -1 * G s p) =
      ex (fun p => v p.1) F - ∑ i ∈ s, nsq (pip (e i) F) := by
    have a : ex (fun p => v p.1) (fun p => -1 * G s p) = ex (fun p => v p.1) (G s) := by simp [ex]
    have b (p : X × Y) : v p.1 * (-1 * G s p) = -1 * G s p := by
      rw [mul_left_comm]; congr 1; /-> ⊢ ↑(v p.1) * G s p = G s p -/ simp only [G, Finset.mul_sum, ← mul_assoc, he]
    rw [ex_fadd hF ((hG s).const_mul _) V, a, ex_tensor (fun i _ => h.tame i) (fun i _ => T i) h.bdd]
    --> ⊢ ex (fun p => v p.1) F + ∑ i ∈ s, ∑ j ∈ s, ((ip (e i) fun x => ↑(v x) * e j x) * ip (pip (e i) F) (pip (e j) F)).re + 2 * (ip F fun x => ↑(v x.1) * (-1 * G s x)).re = …
    simp only [b, he, ip_cmul_right]
    --> ⊢ ex (fun p => v p.1) F + ∑ x ∈ s, ∑ x_1 ∈ s, ((ip (e x) fun x => e x_1 x) * ip (pip (e x) F) (pip (e x_1) F)).re + 2 * (-1 * ip F (G s)).re = …
    rw [ip_comm (f := F), ip_sum_left hF.1 fun i _ => (h.tame i).prod (T i)]
    --> ⊢ … + 2 * (-1 * (starRingEnd ℂ) (∑ i ∈ s, ip (fun p => e i p.1 * pip (e i) F p.2) F)).re = …
    simp only [ip_prod (h.tame _) (T _) hF.1, hon, ite_mul, apply_ite Complex.re]
    --> ⊢ (ex (fun p => v p.1) F + ∑ x ∈ s, ∑ x_1 ∈ s, if x = x_1 then (1 * ip (pip (e x) F) (pip (e x_1) F)).re else (0 * ip (pip (e x) F) (pip (e x_1) F)).re) + 2 * (-1 * (starRingEnd ℂ) (∑ x ∈ s, ip (pip (e x) F) (pip (e x) F))).re = …
    simp [ip_self]; /-> ⊢ ex (fun p => v p.1) F + ∑ x ∈ s, nsq (pip (e x) F) + -(2 * ∑ x ∈ s, nsq (pip (e x) F)) = ex (fun p => v p.1) F - ∑ x ∈ s, nsq (pip (e x) F) -/ ring
  have L : Tendsto (fun s => ex (fun p => v p.1) (fun p => F p + -1 * G s p)) atTop (𝓝 0) := by
    simp only [e2]; /-> ⊢ Tendsto (fun s => ex (fun p => v p.1) F - ∑ i ∈ s, nsq (pip (e i) F)) atTop (𝓝 0) -/ simpa using Tendsto.const_sub (ex (fun p => v p.1) F) (h.part1 hF)
  simp only [e1]
  --> ⊢ Tendsto (fun s => ex (fun p => v p.1 * w p.1) (G s)) atTop (𝓝 (ex (fun p => v p.1 * w p.1) F))
  obtain ⟨C, hC⟩ := hw.2
  --> C : ℝ;  hC : ∀ (x : X), ‖↑(w x)‖ ≤ C
  have key (s) (δ : ℝ) (hδ : 0 < δ) : ‖ex (fun p => v p.1 * w p.1) (G s) - ex (fun p => v p.1 * w p.1) F‖ ≤
      C * δ * ex (fun p => v p.1) F + C * (1 + 1 / δ) * ex (fun p => v p.1) (fun p => F p + -1 * G s p) := by
    have i1 := (hF.ex V).const_mul (C * δ)
    --> i1 : Integrable (fun x => C * δ * (v x.1 * ‖F x‖ ^ 2)) volume
    have i2 := ((hF.add ((hG s).const_mul (-1))).ex V).const_mul (C * (1 + 1 / δ))
    --> i2 : Integrable (fun x => C * (1 + 1 / δ) * (v x.1 * ‖F x + -1 * G s x‖ ^ 2)) volume
    simp only [ex, ← integral_const_mul]
    --> ⊢ ‖(∫ (x : X × Y), v x.1 * w x.1 * ‖G s x‖ ^ 2) - ∫ (x : X × Y), v x.1 * w x.1 * ‖F x‖ ^ 2‖ ≤ (∫ (a : X × Y), C * δ * (v a.1 * ‖F a‖ ^ 2)) + ∫ (a : X × Y), C * (1 + 1 / δ) * (v a.1 * ‖F a + -1 * G s a‖ ^ 2)
    rw [← integral_sub ((hG s).ex W) (hF.ex W), ← integral_add i1 i2]
    --> ⊢ ‖∫ (a : X × Y), v a.1 * w a.1 * ‖G s a‖ ^ 2 - v a.1 * w a.1 * ‖F a‖ ^ 2‖ ≤ ∫ (a : X × Y), C * δ * (v a.1 * ‖F a‖ ^ 2) + …
    refine norm_integral_le_of_norm_le (i1.add i2) (.of_forall fun p => ?_)
    --> p : X × Y
    --> ⊢ ‖v p.1 * w p.1 * ‖G s p‖ ^ 2 - v p.1 * w p.1 * ‖F p‖ ^ 2‖ ≤ C * δ * (v p.1 * ‖F p‖ ^ 2) + C * (1 + 1 / δ) * (v p.1 * ‖F p + -1 * G s p‖ ^ 2)
    have t := abs_le.1 (abs_norm_sub_norm_le (F p) (G s p))
    --> t : -‖F p - G s p‖ ≤ ‖F p‖ - ‖G s p‖ ∧ ‖F p‖ - ‖G s p‖ ≤ ‖F p - G s p‖
    rw [show F p + -1 * G s p = F p - G s p by ring]
    --> ⊢ … ≤ C * δ * (v p.1 * ‖F p‖ ^ 2) + C * (1 + 1 / δ) * (v p.1 * ‖F p - G s p‖ ^ 2)
    have a0 := norm_nonneg (F p); have b0 := norm_nonneg (G s p); have c0 := norm_nonneg (F p - G s p)
    --> a0 : 0 ≤ ‖F p‖;  b0 : 0 ≤ ‖G s p‖;  c0 : 0 ≤ ‖F p - G s p‖
    generalize ‖F p‖ = a, ‖G s p‖ = b, ‖F p - G s p‖ = c at *
    --> a b c : ℝ;  t : -c ≤ a - b ∧ a - b ≤ c;  a0 : 0 ≤ a;  b0 : 0 ≤ b;  c0 : 0 ≤ c
    --> ⊢ ‖v p.1 * w p.1 * b ^ 2 - v p.1 * w p.1 * a ^ 2‖ ≤ C * δ * (v p.1 * a ^ 2) + C * (1 + 1 / δ) * (v p.1 * c ^ 2)
    have : 2 * a * c ≤ δ * a ^ 2 + 1 / δ * c ^ 2 := by
      have : 0 ≤ (δ * a - c) ^ 2 / δ := by positivity
      rw [← sub_nonneg]; convert this using 1; field_simp; /-> ⊢ δ ^ 2 * a ^ 2 + c ^ 2 - δ * a * c * 2 = (δ * a - c) ^ 2 -/ ring
    have k : |b ^ 2 - a ^ 2| ≤ δ * a ^ 2 + (1 + 1 / δ) * c ^ 2 := abs_le.2 ⟨by nlinarith, by nlinarith⟩
    have hC' : |w p.1| ≤ C := by simpa using hC p.1
    rw [← mul_sub, Real.norm_eq_abs, abs_mul, abs_mul, abs_of_nonneg (hv _)]
    --> ⊢ v p.1 * |w p.1| * |b ^ 2 - a ^ 2| ≤ C * δ * (v p.1 * a ^ 2) + C * (1 + 1 / δ) * (v p.1 * c ^ 2)
    linarith [mul_le_mul_of_nonneg_left (mul_le_mul hC' k (abs_nonneg _) ((abs_nonneg _).trans hC')) (hv p.1)]
  rw [Metric.tendsto_nhds]
  --> ⊢ ∀ ε > 0, ∀ᶠ (x : Finset ι) in atTop, dist (ex (fun p => v p.1 * w p.1) (G x)) (ex (fun p => v p.1 * w p.1) F) < ε
  intro ε hε
  --> ε : ℝ;  hε : ε > 0
  obtain ⟨δ, hδ, h1⟩ := exists_pos_mul_lt (half_pos hε) (C * ex (fun p => v p.1) F)
  --> δ : ℝ;  hδ : 0 < δ;  h1 : C * ex (fun p => v p.1) F * δ < ε / 2
  filter_upwards [(L.const_mul (C * (1 + 1 / δ))).eventually (gt_mem_nhds (show _ < ε / 2 by simpa))] with s hs
  --> s : Finset ι;  hs : (C * (1 + 1 / δ) * ex (fun p => v p.1) fun p => F p + -1 * G s p) < ε / 2
  --> ⊢ dist (ex (fun p => v p.1 * w p.1) (G s)) (ex (fun p => v p.1 * w p.1) F) < ε
  rw [dist_eq_norm]; /-> ⊢ ‖ex (fun p => v p.1 * w p.1) (G s) - ex (fun p => v p.1 * w p.1) F‖ < ε -/ linarith [key s δ hδ]

-- Left out here: 11 repetitive declarations (parity, parity_mul, parity_sq, …, cons).
end Be
namespace Be
open Function Equiv ComplexConjugate
variable {X Y : Type} [MeasureSpace X] [MeasureSpace Y] {n : ℕ}
section
variable {Z : Type} {f g : Z → ℂ} {u : (Fin n → Z) → ℂ} {w : (Fin (n + 1) → Z) → ℂ}

theorem Anti.raise (hu : Anti u) (f : Z → ℂ) : Anti (raise f u) := …  -- left out, as it's proved elsewhere

theorem raise_cons (y : Z) (z : Fin n → Z) :
    raise f u (Fin.cons y z) = f y * u z - ∑ j, f (z j) * u (update z j y) := …  -- left out, as it's much like another proof

theorem Anti.cons_tail (hw : Anti w) (p : Fin (n + 1)) (y : Z) (z : Fin (n + 1) → Z) :
    w (Fin.cons y (Fin.tail (z ∘ Equiv.swap 0 p))) = parity (Equiv.swap 0 p) * w (update z p y) := …  -- left out, as it's much like another proof

theorem Anti.raise_cons (hw : Anti w) (y : Z) (z : Fin (n + 1) → Z) :
    Be.raise f w (Fin.cons y z) = f y * w z - Be.raise f (fun z => w (Fin.cons y z)) z := by
  rw [Be.raise_cons, Be.raise]
  congr 2; ext p
  simp only [tensor, hw.cons_tail, comp_apply, swap_apply_left]
  grind [parity_sq (Equiv.swap 0 p)]

theorem raise_raise (hu : Anti u) (z) : raise f (raise g u) z = -raise g (raise f u) z := …  -- left out, as it's much like another proof

end

def lower (f : X → ℂ) (w : (Fin (n + 1) → X) → ℂ) (z : Fin n → X) : ℂ := ∫ y, f y * w (Fin.cons y z)

def hops (f g : X → ℂ) (u : (Fin n → X) → ℂ) (z : Fin n → X) : ℂ :=
  ∑ j, f (z j) * ∫ y, g y * u (update z j y)

variable {f g v : X → ℂ} {u u' : (Fin n → X) → ℂ} {w : (Fin (n + 1) → X) → ℂ}

theorem Anti.lower (hw : Anti w) (f : X → ℂ) : Anti (lower f w) := fun σ z => by
  simp only [Be.lower, hw.cons _ σ z, mul_left_comm (f _), integral_const_mul]

-- Left out here: 21 repetitive declarations (raise_lower, lower_raise, total, …, summable_pairing).
variable (Φ Ψ : Vec X)

@[instance_reducible]
def core : PreInnerProductSpace.Core ℝ (Vec X) where
  inner Φ Ψ := ∑' n, pairing Φ Ψ n
  conj_inner_symm Φ Ψ := by
    simp only [pairing, conj_trivial]; congr 1; ext n; rw [ip_comm]; simp
  re_inner_nonneg Φ := tsum_nonneg fun n =>
    div_nonneg (by simpa [ip_self] using nsq_nonneg) (Nat.cast_nonneg _)
  add_left Φ Φ' Ψ := by
    have h (Φ : Vec X) (n) := (Φ.tame n).ip (Ψ.tame n).1
    rw [← (summable_pairing Φ Ψ).tsum_add (summable_pairing Φ' Ψ)]
    simp only [pairing, ip, map_add, part_add, add_mul, integral_add (h _ _) (h _ _), add_div, Complex.add_re]
  smul_left Φ Ψ c := by simp [pairing, ip, mul_assoc, integral_const_mul, mul_div_assoc, tsum_mul_left]

-- Left out here: 16 repetitive declarations (instSeminormedAddCommGroupVec, instInnerProductSpaceRealVec, inner_eq, …, integral_raise).
variable [SigmaFinite (volume : Measure X)]

theorem ip_raise (hf : Tame f) (hu : Tame u) (hw : Tame w) (ha : Anti w) :
    ip (raise f u) w = (n + 1) * ip u (lower (fun x => conj (f x)) w) := by
  rw [ip, ip, ← integral_raise hf.cj hu.cj hw ha]
  --> ⊢ ∫ (x : Fin (n + 1) → X), (starRingEnd ℂ) (raise f u x) * w x = ∫ (z : Fin (n + 1) → X), raise (fun x => (starRingEnd ℂ) (f x)) (fun x => (starRingEnd ℂ) (u x)) z * w z
  simp [raise, tensor, parity, -Perm.sign_swap']

-- Left out here: 7 repetitive declarations (lower_lower, remove, add, …, part_add_remove).

theorem inner_add (hf : Tame f) : inner ℝ (add f Φ) Ψ = inner ℝ Φ (remove (fun x => conj (f x)) Ψ) := by
  rw [inner_eq, inner_eq, (summable_pairing _ _).tsum_eq_zero_add]
  rw [show pairing (add f Φ) Ψ 0 = 0 by simp [pairing, ip, part_add_zero _ hf]]
  simp [pairing, part_add_succ _ hf, part_remove _ hf.cj, Nat.factorial_succ,
    ip_raise hf (Φ.tame _) (Ψ.tame _) (Ψ.anti _), mul_div_mul_left, Nat.cast_add_one_ne_zero]

-- Left out here: 8 repetitive declarations (remove_add, remove_remove, add_add, …, total_add).
end Be
namespace Be
open ComplexConjugate Finset Numerics
open scoped Real

/-- Functions that grow more slowly than every Gaussian. -/
@[fun_prop] structure PG (f : ℂ → ℂ) : Prop where
  cont : Continuous f
  bound : ∀ ε > 0, ∃ C, ∀ z, ‖f z‖ ≤ C * Real.exp (ε * ‖z‖ ^ 2)
variable {f g : ℂ → ℂ}
@[fun_prop] theorem PG.const (c : ℂ) : PG fun _ => c :=
  ⟨continuous_const, fun ε h => ⟨‖c‖, fun z => le_mul_of_one_le_right (norm_nonneg _) (Real.one_le_exp (by positivity))⟩⟩
@[fun_prop] theorem PG.id : PG fun z => z := ⟨continuous_id, fun ε h => ⟨1 + 1 / ε, fun z => by
  --> ⊢ ‖z‖ ≤ (1 + 1 / ε) * rexp (ε * ‖z‖ ^ 2)
  refine le_trans ?_ (mul_le_mul_of_nonneg_left (Real.add_one_le_exp _) (by positivity))
  --> ⊢ ‖z‖ ≤ (1 + 1 / ε) * (ε * ‖z‖ ^ 2 + 1)
  have : (1 + 1 / ε) * (ε * ‖z‖ ^ 2 + 1) = 1 + ‖z‖ ^ 2 + (ε * ‖z‖ ^ 2 + 1 / ε) := by field_simp; /-> ⊢ (ε + 1) * (ε * ‖z‖ ^ 2 + 1) = ε * (1 + ‖z‖ ^ 2) + (ε ^ 2 * ‖z‖ ^ 2 + 1) -/ ring
  have : 0 ≤ ε * ‖z‖ ^ 2 + 1 / ε := by positivity
  nlinarith [sq_nonneg (‖z‖ - 1)]⟩⟩
@[fun_prop] theorem PG.add (hf : PG f) (hg : PG g) : PG fun z => f z + g z := ⟨hf.1.add hg.1, fun ε h => by
  --> ⊢ ∃ C, ∀ (z : ℂ), ‖f z + g z‖ ≤ C * rexp (ε * ‖z‖ ^ 2)
  obtain ⟨C, hC⟩ := hf.2 ε h; obtain ⟨D, hD⟩ := hg.2 ε h
  --> C : ℝ;  hC : ∀ (z : ℂ), ‖f z‖ ≤ C * rexp (ε * ‖z‖ ^ 2);  D : ℝ
  --> hD : ∀ (z : ℂ), ‖g z‖ ≤ D * rexp (ε * ‖z‖ ^ 2)
  exact ⟨C + D, fun z => (norm_add_le_of_le (hC z) (hD z)).trans_eq (by ring)⟩⟩
@[fun_prop] theorem PG.mul (hf : PG f) (hg : PG g) : PG fun z => f z * g z := ⟨hf.1.mul hg.1, fun ε h => by
  --> ⊢ ∃ C, ∀ (z : ℂ), ‖f z * g z‖ ≤ C * rexp (ε * ‖z‖ ^ 2)
  obtain ⟨C, hC⟩ := hf.2 _ (half_pos h); obtain ⟨D, hD⟩ := hg.2 _ (half_pos h)
  --> C : ℝ;  hC : ∀ (z : ℂ), ‖f z‖ ≤ C * rexp (ε / 2 * ‖z‖ ^ 2);  D : ℝ
  --> hD : ∀ (z : ℂ), ‖g z‖ ≤ D * rexp (ε / 2 * ‖z‖ ^ 2)
  exact ⟨C * D, fun z => (norm_mul_le_of_le (hC z) (hD z)).trans_eq (by
    --> z : ℂ  ⊢ C * rexp (ε / 2 * ‖z‖ ^ 2) * (D * rexp (ε / 2 * ‖z‖ ^ 2)) = C * D * rexp (ε * ‖z‖ ^ 2)
    rw [mul_mul_mul_comm, ← Real.exp_add]; /-> ⊢ C * D * rexp (ε / 2 * ‖z‖ ^ 2 + ε / 2 * ‖z‖ ^ 2) = C * D * rexp (ε * ‖z‖ ^ 2) -/ ring_nf)⟩⟩
theorem PG.cj (hf : PG f) : PG fun z => conj (f z) := ⟨Complex.continuous_conj.comp hf.1, by simpa using hf.2⟩
@[fun_prop] theorem PG.pow (hf : PG f) (n : ℕ) : PG fun z => f z ^ n := by
  induction n with
  --> ⊢ PG fun z => f z ^ 0
  | zero => simpa using PG.const 1
  --> ih : PG fun z => f z ^ n  ⊢ PG fun z => f z ^ (n + 1)
  | succ n ih => simpa only [pow_succ] using ih.mul hf
theorem PG.sum {ι : Type*} {s : Finset ι} {f : ι → ℂ → ℂ} (h : ∀ i ∈ s, PG (f i)) : PG fun x => ∑ i ∈ s, f i x := by
  rw [← Finset.sum_fn]
  --> ⊢ PG (∑ c ∈ s, f c)
  exact Finset.sum_induction _ PG (fun _ _ => PG.add) (PG.const 0) h

def gs (s : ℝ) (z : ℂ) : ℝ := Real.exp (-s * ‖z‖ ^ 2)
def mon (a b : ℕ) (z : ℂ) : ℂ := z ^ a * conj z ^ b
theorem pg_mon (a b) : PG (mon a b) := (PG.id.pow a).mul (PG.id.cj.pow b)
theorem gs_add (s t z) : gs (s + t) z = gs s z * gs t z := by simp only [gs, ← Real.exp_add]; ring_nf
theorem gs_pos (s z) : 0 < gs s z := Real.exp_pos _
theorem gs_le {s} (h : 0 ≤ s) (z) : gs s z ≤ 1 := Real.exp_le_one_iff.2 (by simp; positivity)
@[fun_prop] theorem gs_cont (s) : Continuous (gs s) := by unfold gs; fun_prop
theorem gs_bdd {s} (h : 0 ≤ s) : BddR (gs s) :=
  .of (gs_cont s).measurable 1 fun z => (abs_of_pos (gs_pos _ _)).trans_le (gs_le h z)
theorem mon_add (a b c d z) : mon (a + c) (b + d) z = mon a b z * mon c d z := by simp only [mon]; ring
theorem conj_mon (a b z) : conj (mon a b z) = mon b a z := by simp [mon, mul_comm]
theorem mon_self (a z) : mon a a z = ((‖z‖ ^ 2) ^ a : ℝ) := by simp [mon, ← mul_pow, Complex.mul_conj']
theorem int_pow_gs {s : ℝ} (hs : 0 < s) (a : ℕ) : ∫ z, (‖z‖ ^ 2) ^ a * gs s z = π * (a.factorial / s ^ (a + 1)) := by
  have := Complex.integral_rpow_mul_exp_neg_mul_rpow (p := 2) (q := (2 * a : ℕ)) (by norm_num)
    (lt_of_lt_of_le (by norm_num) (Nat.cast_nonneg _)) hs
  --> this : ∫ (x : ℂ), ‖x‖ ^ ↑(2 * a) * rexp (-s * ‖x‖ ^ 2) = 2 * π / 2 * s ^ (-(↑(2 * a) + 2) / 2) * Real.Gamma ((↑(2 * a) + 2) / 2)
  simp only [Real.rpow_natCast, Real.rpow_two, pow_mul] at this
  --> this : ∫ (x : ℂ), (‖x‖ ^ 2) ^ a * rexp (-s * ‖x‖ ^ 2) = …
  refine this.trans ?_
  --> ⊢ 2 * π / 2 * s ^ (-(↑(2 * a) + 2) / 2) * Real.Gamma ((↑(2 * a) + 2) / 2) = π * (↑a.factorial / s ^ (a + 1))
  rw [neg_div, show (((2 * a : ℕ) : ℝ) + 2) / 2 = a + 1 by push_cast; ring, Real.Gamma_nat_eq_factorial,
    Real.rpow_neg hs.le, ← Nat.cast_succ, Real.rpow_natCast, Nat.succ_eq_add_one]; /-> ⊢ 2 * π / 2 * (s ^ (a + 1))⁻¹ * ↑a.factorial = π * (↑a.factorial / s ^ (a + 1)) -/ ring
theorem PG.tame (hf : PG f) {s : ℝ} (hs : 0 < s) : Tame fun z => f z * gs s z := by
  obtain ⟨C, hC⟩ := hf.2 _ (half_pos hs)
  --> C : ℝ;  hC : ∀ (z : ℂ), ‖f z‖ ≤ C * rexp (s / 2 * ‖z‖ ^ 2)
  have c : Continuous fun z => f z * gs s z := hf.1.mul (by fun_prop)
  have k (z) : ‖f z * gs s z‖ ≤ |C| * gs (s / 2) z := by
    rw [norm_mul, Complex.norm_of_nonneg (gs_pos _ _).le]
    --> ⊢ ‖f z‖ * gs s z ≤ |C| * gs (s / 2) z
    refine (mul_le_mul_of_nonneg_right ((hC z).trans (mul_le_mul_of_nonneg_right (le_abs_self C)
      (Real.exp_pos _).le)) (gs_pos _ _).le).trans_eq ?_
    --> ⊢ |C| * rexp (s / 2 * ‖z‖ ^ 2) * gs s z = |C| * gs (s / 2) z
    rw [gs, gs, mul_assoc, ← Real.exp_add]; /-> ⊢ |C| * rexp (s / 2 * ‖z‖ ^ 2 + -s * ‖z‖ ^ 2) = |C| * rexp (-(s / 2) * ‖z‖ ^ 2) -/ ring_nf
  have I : Integrable (gs (s / 2)) := Integrable.of_integral_ne_zero (by
    --> ⊢ ∫ (a : ℂ), gs (s / 2) a ≠ 0
    have := int_pow_gs (half_pos hs) 0
    --> this : ∫ (z : ℂ), (‖z‖ ^ 2) ^ 0 * gs (s / 2) z = π * (↑(Nat.factorial 0) / (s / 2) ^ (0 + 1))
    simp only [pow_zero, one_mul] at this; rw [this]; /-> this : ∫ (z : ℂ), gs (s / 2) z = π * (↑(Nat.factorial 0) / (s / 2) ^ (0 + 1))  ⊢ π * (↑(Nat.factorial 0) / (s / 2) ^ (0 + 1)) ≠ 0 -/ positivity)
  exact ⟨⟨c.measurable, |C|, fun z => (k z).trans (mul_le_of_le_one_right (abs_nonneg _) (gs_le (by positivity) z))⟩,
    (I.const_mul _).mono' c.aestronglyMeasurable (.of_forall k)⟩
theorem int_mon {s : ℝ} (hs : 0 < s) (a b : ℕ) :
    ∫ z, mon a b z * gs s z = ((if a = b then π * (a.factorial / s ^ (a + 1)) else 0 : ℝ) : ℂ) := by
  split_ifs with h
  --> h : a = b  ⊢ ∫ (z : ℂ), mon a b z * ↑(gs s z) = ↑(π * (↑a.factorial / s ^ (a + 1)))
  · subst h; rw [← int_pow_gs hs, ← integral_complex_ofReal]; /-> ⊢ ∫ (z : ℂ), mon a a z * ↑(gs s z) = ∫ (x : ℂ), ↑((‖x‖ ^ 2) ^ a * gs s x) -/ simp [mon_self]
  --> h : ¬a = b  ⊢ ∫ (z : ℂ), mon a b z * ↑(gs s z) = ↑0
  let u := Circle.exp (π / (a - b))
  have hab : (a : ℂ) - b ≠ 0 := sub_ne_zero.2 (by exact_mod_cast h)
  have hu : mon a b u = -1 := by
    simp only [mon, u, Circle.coe_exp, ← Complex.exp_conj, ← Complex.exp_nat_mul, ← Complex.exp_add, map_mul,
      Complex.conj_ofReal, Complex.conj_I]
    --> ⊢ Complex.exp (↑a * (↑(π / (↑a - ↑b)) * Complex.I) + ↑b * (↑(π / (↑a - ↑b)) * -Complex.I)) = -1
    rw [← Complex.exp_pi_mul_I]; congr 1; push_cast; field_simp; /-> ⊢ ↑a + -↑b = ↑a - ↑b -/ ring
  have := (rotation u).measurePreserving.integral_comp (rotation u).toHomeomorph.measurableEmbedding
    (fun z => mon a b z * gs s z)
  --> this : ∫ (x : ℂ), mon a b ((rotation u) x) * ↑(gs s ((rotation u) x)) ∂volume = ∫ (y : ℂ), mon a b y * ↑(gs s y) ∂volume
  have e (z) : mon a b (rotation u z) * gs s (rotation u z) = mon a b u * (mon a b z * gs s z) := by
    simp only [gs, LinearIsometryEquiv.norm_map]; simp only [mon, rotation_apply, map_mul]; /-> ⊢ (↑u * z) ^ a * ((starRingEnd ℂ) ↑u * (starRingEnd ℂ) z) ^ b * ↑(rexp (-s * ‖z‖ ^ 2)) = ↑u ^ a * (starRingEnd ℂ) ↑u ^ b * (z ^ a * (starRingEnd ℂ) z ^ b * ↑(rexp (-s * ‖z‖ ^ 2))) -/ ring
  simp only [e, hu, integral_const_mul] at this
  --> this : -1 * ∫ (a_1 : ℂ), mon a b a_1 * ↑(gs s a_1) ∂volume = ∫ (a_1 : ℂ), mon a b a_1 * ↑(gs s a_1) ∂volume
  push_cast; /-> ⊢ ∫ (z : ℂ), mon a b z * ↑(gs s z) = 0 -/ linear_combination (-1 / 2) * this

def LP (n m : ℕ) (z : ℂ) : ℂ := ∑ k ∈ range (min n m + 1), hcf n m k * mon (m - k) (n - k) z
def g0 (z : ℂ) : ℝ := gs (1 / 2) z / √π
def Lan (n m : ℕ) (z : ℂ) : ℂ := LP n m z * g0 z
theorem g0_sq (z) : (g0 z : ℂ) * g0 z = gs 1 z / π := by
  norm_cast; rw [g0, div_mul_div_comm, ← gs_add, Real.mul_self_sqrt Real.pi_pos.le]; /-> ⊢ gs (1 / 2 + 1 / 2) z / π = gs 1 z / π -/ norm_num
theorem pg_LP (n m) : PG (LP n m) := .sum fun _ _ => (PG.const _).mul (pg_mon _ _)
theorem PG.tame0 (hf : PG f) : Tame fun z => f z * g0 z :=
  ((hf.tame (s := 1 / 2) (by norm_num)).const_mul (√π : ℝ)⁻¹).congr fun z => by simp only [g0]; push_cast; /-> ⊢ (↑√π)⁻¹ * (f z * ↑(gs (1 / 2) z)) = f z * (↑(gs (1 / 2) z) / ↑√π) -/ ring
theorem tame_Lan (n m) : Tame (Lan n m) := (pg_LP n m).tame0

/-- `f` is integrable, with the real integral `r`. -/
def HI {X : Type} [MeasureSpace X] (f : X → ℂ) (r : ℝ) : Prop := Integrable f ∧ ∫ x, f x = r
section
variable {X : Type} [MeasureSpace X] {f g : X → ℂ} {r r' : ℝ}
theorem HI.sum {ι : Type*} {s : Finset ι} {f : ι → X → ℂ} {r : ι → ℝ} (c : ι → ℝ) (h : ∀ i ∈ s, HI (f i) (r i)) :
    HI (fun x => ∑ i ∈ s, c i * f i x) (∑ i ∈ s, c i * r i) :=
  ⟨integrable_finsetSum _ fun i hi => (h i hi).1.const_mul _, by
    --> ⊢ ∫ (x : X), (fun x => ∑ i ∈ s, ↑(c i) * f i x) x = ↑(∑ i ∈ s, c i * r i)
    rw [integral_finsetSum _ fun i hi => (h i hi).1.const_mul _]; push_cast
    --> ⊢ ∑ i ∈ s, ∫ (a : X), ↑(c i) * f i a = ∑ x ∈ s, ↑(c x) * ↑(r x)
    exact sum_congr rfl fun i hi => by rw [integral_const_mul, (h i hi).2]⟩
theorem HI.congr (h : HI f r) (e : ∀ x, g x = f x) (e' : r' = r) : HI g r' := funext e ▸ e' ▸ h
end

theorem ip_Lan_mon {α : ℝ} (hα : 0 ≤ α) (μ ν n1 m1 n2 m2 : ℕ) :
    ip (Lan n1 m1) (fun z => mon μ ν z * gs α z * Lan n2 m2 z) =
      ((if n1 + μ + m2 = m1 + ν + n2 then rad1 α μ n1 m1 n2 m2 else 0 : ℝ) : ℂ) := by
  have hs : 0 < 1 + α := by positivity
  have k (i) (hi : i ∈ range (min n1 m1 + 1)) (j) (hj : j ∈ range (min n2 m2 + 1)) :
      HI (fun z => mon (n1 - i + μ + (m2 - j)) (m1 - i + ν + (n2 - j)) z * gs (1 + α) z / π)
        (if n1 + μ + m2 = m1 + ν + n2 then (n1 - i + μ + (m2 - j)).factorial / (1 + α) ^ (n1 - i + μ + (m2 - j) + 1) else 0) := by
    refine ⟨((pg_mon _ _).tame hs).2.div_const _, ?_⟩
    --> ⊢ ∫ (x : ℂ), … x = ↑…
    rw [mem_range] at hi hj
    --> hi : i < min n1 m1 + 1;  hj : j < min n2 m2 + 1
    rw [integral_div, int_mon hs]
    --> ⊢ ↑(if n1 - i + μ + (m2 - j) = m1 - i + ν + (n2 - j) then π * (↑(n1 - i + μ + (m2 - j)).factorial / …) else 0) / ↑π = ↑(if n1 + μ + m2 = m1 + ν + n2 then ↑(n1 - i + μ + (m2 - j)).factorial / (1 + α) ^ (n1 - i + μ + (m2 - j) + 1) else 0)
    split_ifs <;> first | omega | simp
  refine ((HI.sum (hcf n1 m1) fun i hi => HI.sum (hcf n2 m2) (k i hi)).congr (fun z => ?_) ?_).2
  --> z : ℂ
  --> ⊢ (starRingEnd ℂ) (Lan n1 m1 z) * (fun z => mon μ ν z * ↑(gs α z) * Lan n2 m2 z) z = ∑ i ∈ range (min n1 m1 + 1), ↑(hcf n1 m1 i) * ∑ i_1 ∈ range (min n2 m2 + 1), ↑(hcf n2 m2 i_1) * (mon (n1 - i + μ + (m2 - i_1)) (m1 - i + ν + (n2 - i_1)) z * ↑(gs (1 + α) z) / ↑π)
  · trans conj (LP n1 m1 z) * (LP n2 m2 z * (mon μ ν z * gs α z * (g0 z * g0 z)))
    --> ⊢ … = (starRingEnd ℂ) (LP n1 m1 z) * (LP n2 m2 z * (mon μ ν z * ↑(gs α z) * (↑(g0 z) * ↑(g0 z))))
    · simp only [Lan, map_mul, Complex.conj_ofReal]; /-> ⊢ (starRingEnd ℂ) (LP n1 m1 z) * ↑(g0 z) * (mon μ ν z * ↑(gs α z) * (LP n2 m2 z * ↑(g0 z))) = … -/ ring
    --> ⊢ (starRingEnd ℂ) (LP n1 m1 z) * (LP n2 m2 z * (mon μ ν z * ↑(gs α z) * (↑(g0 z) * ↑(g0 z)))) = …
    rw [g0_sq, LP, map_sum, sum_mul]; refine sum_congr rfl fun i _ => ?_
    --> i : ℕ;  x✝ : i ∈ range (min n1 m1 + 1)
    --> ⊢ (starRingEnd ℂ) (↑(hcf n1 m1 i) * mon (m1 - i) (n1 - i) z) * (LP n2 m2 z * (mon μ ν z * ↑(gs α z) * (↑(gs 1 z) / ↑π))) = …
    rw [LP, sum_mul, mul_sum, mul_sum]; refine sum_congr rfl fun j _ => ?_
    --> j : ℕ;  x✝ : j ∈ range (min n2 m2 + 1)
    --> ⊢ … * (↑(hcf n2 m2 j) * mon (m2 - j) (n2 - j) z * …) = ↑(hcf n1 m1 i) * (↑(hcf n2 m2 j) * (mon (n1 - i + μ + (m2 - j)) (m1 - i + ν + (n2 - j)) z * ↑(gs (1 + α) z) / ↑π))
    simp only [mon_add, gs_add, map_mul, conj_mon, Complex.conj_ofReal, Complex.ofReal_mul]; /-> ⊢ ↑(hcf n1 m1 i) * mon (n1 - i) (m1 - i) z * … = ↑(hcf n1 m1 i) * (↑(hcf n2 m2 j) * (mon (n1 - i) (m1 - i) z * mon μ ν z * mon (m2 - j) (n2 - j) z * (↑(gs 1 z) * ↑(gs α z)) / ↑π)) -/ ring
  --> ⊢ … = ∑ i ∈ range (min n1 m1 + 1), hcf n1 m1 i * ∑ i_1 ∈ range (min n2 m2 + 1), hcf n2 m2 i_1 * if n1 + μ + m2 = m1 + ν + n2 then ↑(n1 - i + μ + (m2 - i_1)).factorial / (1 + α) ^ (n1 - i + μ + (m2 - i_1) + 1) else 0
  · split_ifs <;> simp [rad1]

theorem int_mon2 {α : ℝ} (hα : 0 ≤ α) (a b c d : ℕ) :
    HI (fun p : ℂ × ℂ => mon a b p.1 * gs 1 p.1 * (mon c d p.2 * gs 1 p.2) * gs α (p.1 - p.2) / (π ^ 2 : ℂ))
      (if a + c = b + d then mom2 α a c d else 0) := by
  have T := (((pg_mon a b).tame one_pos).prod ((pg_mon c d).tame one_pos)).mul
    ((gs_bdd hα).c.comp (measurable_fst.sub measurable_snd))
  --> T : Tame fun x => mon a b x.1 * ↑(gs 1 x.1) * (mon c d x.2 * ↑(gs 1 x.2)) * ↑(gs α ((Prod.fst - Prod.snd) x))
  refine ⟨T.2.div_const _, ?_⟩
  --> ⊢ ∫ (x : ℂ × ℂ), … x = ↑…
  have hs : 0 < 1 + α := by positivity
  set β := α / (1 + α) with hβ
  have ht : 0 < 1 + β := by positivity
  have inner (z : ℂ) : ∫ w, mon a b z * gs 1 z * (mon c d w * gs 1 w) * gs α (z - w) =
      ∑ k ∈ range (min c d + 1), ((c.choose k * d.choose k * β ^ (c - k + (d - k)) * (π * (k.factorial / (1 + α) ^ (k + 1))) : ℝ) : ℂ) *
        (mon (a + (c - k)) (b + (d - k)) z * gs (1 + β) z) := by
    rw [← integral_add_right_eq_self _ (β * z)]
    --> ⊢ ∫ (x : ℂ), mon a b z * ↑(gs 1 z) * (mon c d (x + ↑β * z) * ↑(gs 1 (x + ↑β * z))) * ↑(gs α (z - (x + ↑β * z))) ∂volume = …
    have e (w : ℂ) : (gs 1 z : ℂ) * gs 1 (w + β * z) * gs α (z - (w + β * z)) = gs (1 + β) z * gs (1 + α) w := by
      norm_cast; simp only [gs, ← Real.exp_add]; congr 1
      --> ⊢ -1 * ‖z‖ ^ 2 + -1 * ‖w + ↑β * z‖ ^ 2 + -α * ‖z - (w + ↑β * z)‖ ^ 2 = -(1 + β) * ‖z‖ ^ 2 + -(1 + α) * ‖w‖ ^ 2
      simp [Complex.sq_norm, Complex.normSq_apply]; rw [hβ]; field_simp; /-> ⊢ (-z.im ^ 2 + -z.re ^ 2) * (1 + α) ^ 2 + (-(w.im * (1 + α) + z.im * α) ^ 2 + -((1 + α) * w.re + z.re * α) ^ 2) + -(α * ((z.re * (1 + α) - ((1 + α) * w.re + z.re * α)) ^ 2 + (z.im * (1 + α) - (w.im * (1 + α) + z.im * α)) ^ 2)) = (1 + α) * ((-α + -(1 + α)) * (z.re ^ 2 + z.im ^ 2) + (1 + α) * (-α + -1) * (w.re ^ 2 + w.im ^ 2)) -/ ring
    have e2 (w : ℂ) : mon a b z * gs 1 z * (mon c d (w + β * z) * gs 1 (w + β * z)) * gs α (z - (w + β * z)) =
        ∑ k ∈ range (c + 1), ∑ l ∈ range (d + 1), (c.choose k * d.choose l * β ^ (c - k + (d - l)) *
          (mon (a + (c - k)) (b + (d - l)) z * gs (1 + β) z)) * (mon k l w * gs (1 + α) w) := by
      trans mon c d (w + β * z) * (mon a b z * (gs (1 + β) z * gs (1 + α) w))
      --> ⊢ … = mon c d (w + ↑β * z) * (mon a b z * (↑(gs (1 + β) z) * ↑(gs (1 + α) w)))
      · rw [← e]; /-> ⊢ … = mon c d (w + ↑β * z) * (mon a b z * (↑(gs 1 z) * ↑(gs 1 (w + ↑β * z)) * ↑(gs α (z - (w + ↑β * z))))) -/ ring
      --> ⊢ mon c d (w + ↑β * z) * (mon a b z * (↑(gs (1 + β) z) * ↑(gs (1 + α) w))) = …
      rw [mon, map_add, add_pow, add_pow, sum_mul_sum, sum_mul]; refine sum_congr rfl fun k _ => ?_
      --> k : ℕ;  x✝ : k ∈ range (c + 1)
      --> ⊢ (∑ j ∈ range (d + 1), w ^ k * (↑β * z) ^ (c - k) * ↑(c.choose k) * ((starRingEnd ℂ) w ^ j * (starRingEnd ℂ) (↑β * z) ^ (d - j) * ↑(d.choose j))) * … = …
      rw [sum_mul]; refine sum_congr rfl fun l _ => ?_
      --> l : ℕ;  x✝ : l ∈ range (d + 1)
      --> ⊢ … * ((starRingEnd ℂ) w ^ l * (starRingEnd ℂ) (↑β * z) ^ (d - l) * ↑(d.choose l)) * … = …
      simp only [mon, map_mul, Complex.conj_ofReal]; /-> ⊢ … * ((starRingEnd ℂ) w ^ l * (↑β * (starRingEnd ℂ) z) ^ (d - l) * ↑(d.choose l)) * (z ^ a * (starRingEnd ℂ) z ^ b * (↑(gs (1 + β) z) * ↑(gs (1 + α) w))) = … * (z ^ (a + (c - k)) * (starRingEnd ℂ) z ^ (b + (d - l)) * ↑(gs (1 + β) z)) * (w ^ k * (starRingEnd ℂ) w ^ l * ↑(gs (1 + α) w)) -/ ring
    have I (k l) (x : ℂ) := ((pg_mon k l).tame hs).2.const_mul x
    --> I : ∀ (k l : ℕ) (x : ℂ), Integrable (fun x_1 => x * (mon k l x_1 * ↑(gs (1 + α) x_1))) volume
    simp only [e2]
    --> ⊢ ∫ (x : ℂ), ∑ k ∈ range (c + 1), ∑ l ∈ range (d + 1), ↑(c.choose k) * ↑(d.choose l) * ↑β ^ (c - k + (d - l)) * (mon (a + (c - k)) (b + (d - l)) z * ↑(gs (1 + β) z)) * (mon k l x * ↑(gs (1 + α) x)) ∂volume = …
    rw [integral_finsetSum _ fun _ _ => integrable_finsetSum _ fun _ _ => I _ _ _]
    --> ⊢ ∑ i ∈ range (c + 1), ∫ (a_1 : ℂ), ∑ i_1 ∈ range (d + 1), ↑(c.choose i) * ↑(d.choose i_1) * ↑β ^ (c - i + (d - i_1)) * (mon (a + (c - i)) (b + (d - i_1)) z * ↑(gs (1 + β) z)) * (mon i i_1 a_1 * ↑(gs (1 + α) a_1)) = …
    simp only [integral_finsetSum _ fun _ _ => I _ _ _, integral_const_mul, int_mon hs, apply_ite Complex.ofReal,
      Complex.ofReal_zero, mul_ite, mul_zero, sum_ite_eq]
    --> ⊢ (∑ x ∈ range (c + 1), if x ∈ range (d + 1) then ↑(c.choose x) * ↑(d.choose x) * ↑β ^ (c - x + (d - x)) * (mon (a + (c - x)) (b + (d - x)) z * ↑(gs (1 + β) z)) * ↑(π * (↑x.factorial / (1 + α) ^ (x + 1))) else 0) = …
    rw [← sum_filter]
    --> ⊢ ∑ a_1 ∈ range (c + 1) with a_1 ∈ range (d + 1), ↑(c.choose a_1) * ↑(d.choose a_1) * ↑β ^ (c - a_1 + (d - a_1)) * (mon (a + (c - a_1)) (b + (d - a_1)) z * ↑(gs (1 + β) z)) * ↑(π * (↑a_1.factorial / (1 + α) ^ (a_1 + 1))) = …
    exact sum_congr (by ext; simp only [mem_filter, mem_range]; omega) fun k _ => by push_cast; /-> k : ℕ;  x✝ : k ∈ range (min c d + 1)  ⊢ ↑(c.choose k) * ↑(d.choose k) * ↑β ^ (c - k + (d - k)) * … * (↑π * (↑k.factorial / (1 + ↑α) ^ (k + 1))) = ↑(c.choose k) * ↑(d.choose k) * ↑β ^ (c - k + (d - k)) * (↑π * (↑k.factorial / (1 + ↑α) ^ (k + 1))) * (mon (a + (c - k)) (b + (d - k)) z * ↑(gs (1 + β) z)) -/ ring
  rw [integral_div]; erw [integral_prod _ T.2]
  --> ⊢ (∫ (x : ℂ) (y : ℂ), mon a b (x, y).1 * ↑(gs 1 (x, y).1) * (mon c d (x, y).2 * ↑(gs 1 (x, y).2)) * ↑(gs α ((Prod.fst - Prod.snd) (x, y)))) / ↑π ^ 2 = …
  simp only [Pi.sub_apply, inner]
  --> ⊢ (∫ (x : ℂ), ∑ k ∈ range (min c d + 1), ↑(↑(c.choose k) * ↑(d.choose k) * β ^ (c - k + (d - k)) * (π * (↑k.factorial / (1 + α) ^ (k + 1)))) * (mon (a + (c - k)) (b + (d - k)) x * ↑(gs (1 + β) x))) / ↑π ^ 2 = …
  rw [(HI.sum _ fun k _ => ⟨((pg_mon _ _).tame ht).2, int_mon ht _ _⟩).2]
  --> ⊢ ↑(∑ i ∈ range (min c d + 1), ↑(c.choose i) * ↑(d.choose i) * β ^ (c - i + (d - i)) * (π * (↑i.factorial / (1 + α) ^ (i + 1))) * if a + (c - i) = b + (d - i) then π * (↑(a + (c - i)).factorial / (1 + β) ^ (a + (c - i) + 1)) else 0) / ↑π ^ 2 = …
  norm_cast; rw [sum_div]
  --> ⊢ ∑ i ∈ range (min c d + 1), (↑(c.choose i * d.choose i) * β ^ (c - i + (d - i)) * … * …) / π ^ 2 = if a + c = b + d then mom2 α a c d else 0
  split_ifs with h
  --> h : a + c = b + d  ⊢ … = mom2 α a c d
  · refine sum_congr rfl fun k hk => ?_
    --> k : ℕ;  hk : k ∈ range (min c d + 1)
    --> ⊢ (↑(c.choose k * d.choose k) * β ^ (c - k + (d - k)) * (π * (↑k.factorial / (1 + α) ^ (k + 1))) * if a + (c - k) = b + (d - k) then π * (↑(a + (c - k)).factorial / (1 + β) ^ (a + (c - k) + 1)) else 0) / π ^ 2 = ↑(c.choose k) * ↑(d.choose k) * (α / (1 + α)) ^ (c - k + (d - k)) * (↑k.factorial / (1 + α) ^ (k + 1)) * (↑(a + (c - k)).factorial / (1 + α / (1 + α)) ^ (a + (c - k) + 1))
    rw [mem_range] at hk; rw [if_pos (by omega), ← hβ]; push_cast; /-> hk : k < min c d + 1  ⊢ ↑(c.choose k) * ↑(d.choose k) * β ^ (c - k + (d - k)) * … * (π * …) / π ^ 2 = ↑(c.choose k) * ↑(d.choose k) * β ^ (c - k + (d - k)) * (↑k.factorial / (1 + α) ^ (k + 1)) * (↑(a + (c - k)).factorial / (1 + β) ^ (a + (c - k) + 1)) -/ field_simp
  --> h : ¬a + c = b + d
  --> ⊢ ∑ i ∈ range (min c d + 1), (↑(c.choose i * d.choose i) * β ^ (c - i + (d - i)) * (π * (↑i.factorial / (1 + α) ^ (i + 1))) * if a + (c - i) = b + (d - i) then π * (↑(a + (c - i)).factorial / (1 + β) ^ (a + (c - i) + 1)) else 0) / π ^ 2 = 0
  · refine sum_eq_zero fun k hk => ?_
    --> k : ℕ;  hk : k ∈ range (min c d + 1)
    --> ⊢ (↑(c.choose k * d.choose k) * β ^ (c - k + (d - k)) * (π * (↑k.factorial / (1 + α) ^ (k + 1))) * if a + (c - k) = b + (d - k) then π * (↑(a + (c - k)).factorial / (1 + β) ^ (a + (c - k) + 1)) else 0) / π ^ 2 = 0
    rw [mem_range] at hk; rw [if_neg (by omega)]; /-> hk : k < min c d + 1  ⊢ ↑(c.choose k * d.choose k) * β ^ (c - k + (d - k)) * (π * (↑k.factorial / (1 + α) ^ (k + 1))) * 0 / π ^ 2 = 0 -/ simp

def rad2 (α : ℝ) (n1 m1 n2 m2 n3 m3 n4 m4 : ℕ) : ℝ :=
  ∑ i ∈ range (min n1 m1 + 1), hcf n1 m1 i * ∑ j ∈ range (min n2 m2 + 1), hcf n2 m2 j *
  ∑ k ∈ range (min n3 m3 + 1), hcf n3 m3 k * ∑ l ∈ range (min n4 m4 + 1), hcf n4 m4 l *
    mom2 α (n1 - i + (m2 - j)) (n3 - k + (m4 - l)) (m3 - k + (n4 - l))

theorem int_Lan2 {α : ℝ} (hα : 0 ≤ α) (n1 m1 n2 m2 n3 m3 n4 m4 : ℕ) :
    HI (fun p : ℂ × ℂ => conj (Lan n1 m1 p.1) * Lan n2 m2 p.1 * (conj (Lan n3 m3 p.2) * Lan n4 m4 p.2) * gs α (p.1 - p.2))
      (if n1 + m2 + (n3 + m4) = m1 + n2 + (m3 + n4) then rad2 α n1 m1 n2 m2 n3 m3 n4 m4 else 0) := by
  have k (i) (hi : i ∈ range (min n1 m1 + 1)) (j) (hj : j ∈ range (min n2 m2 + 1))
    (k) (hk : k ∈ range (min n3 m3 + 1)) (l) (hl : l ∈ range (min n4 m4 + 1)) :=
    (int_mon2 hα (n1 - i + (m2 - j)) (m1 - i + (n2 - j)) (n3 - k + (m4 - l)) (m3 - k + (n4 - l))).congr (fun _ => rfl)
      (if_congr (P := n1 + m2 + (n3 + m4) = m1 + n2 + (m3 + n4)) (by rw [mem_range] at *; omega) rfl rfl)
  --> k : ∀ i ∈ range (min n1 m1 + 1), ∀ j ∈ range (min n2 m2 + 1), ∀ k ∈ range (min n3 m3 + 1), ∀ l ∈ range (min n4 m4 + 1), HI (fun x => mon (n1 - i + (m2 - j)) (m1 - i + (n2 - j)) x.1 * ↑(gs 1 x.1) * (mon (n3 - k + (m4 - l)) (m3 - k + (n4 - l)) x.2 * ↑(gs 1 x.2)) * ↑(gs α (x.1 - x.2)) / ↑π ^ 2) (if n1 + m2 + (n3 + m4) = m1 + n2 + (m3 + n4) then mom2 α (n1 - i + (m2 - j)) (n3 - k + (m4 - l)) (m3 - k + (n4 - l)) else 0)
  refine (HI.sum (hcf n1 m1) fun i hi => HI.sum (hcf n2 m2) fun j hj => HI.sum (hcf n3 m3) fun l hl =>
    HI.sum (hcf n4 m4) (k i hi j hj l hl)).congr (fun ⟨z, w⟩ => ?_) ?_
  --> x✝ : ℂ × ℂ;  z w : ℂ  ⊢ (long)
  · trans conj (LP n1 m1 z) * (LP n2 m2 z * (conj (LP n3 m3 w) * (LP n4 m4 w * (gs α (z - w) * (g0 z * g0 z) * (g0 w * g0 w)))))
    --> ⊢ (starRingEnd ℂ) (Lan n1 m1 (z, w).1) * Lan n2 m2 (z, w).1 * ((starRingEnd ℂ) (Lan n3 m3 (z, w).2) * Lan n4 m4 (z, w).2) * ↑(gs α ((z, w).1 - (z, w).2)) = (starRingEnd ℂ) (LP n1 m1 z) * (LP n2 m2 z * ((starRingEnd ℂ) (LP n3 m3 w) * (LP n4 m4 w * (↑(gs α (z - w)) * (↑(g0 z) * ↑(g0 z)) * (↑(g0 w) * ↑(g0 w))))))
    · simp only [Lan, map_mul, Complex.conj_ofReal]; /-> ⊢ (starRingEnd ℂ) (LP n1 m1 z) * ↑(g0 z) * (LP n2 m2 z * ↑(g0 z)) * ((starRingEnd ℂ) (LP n3 m3 w) * ↑(g0 w) * (LP n4 m4 w * ↑(g0 w))) * ↑(gs α (z - w)) = … -/ ring
    rw [g0_sq, g0_sq, LP, map_sum, sum_mul]; refine sum_congr rfl fun i _ => ?_
    --> i : ℕ;  x✝ : i ∈ range (min n1 m1 + 1)  ⊢ (long)
    rw [LP, sum_mul]; simp only [mul_sum]; refine sum_congr rfl fun j _ => ?_
    --> j : ℕ;  x✝ : j ∈ range (min n2 m2 + 1)  ⊢ (long)
    rw [LP, map_sum, sum_mul]; simp only [mul_sum]; refine sum_congr rfl fun j _ => ?_
    --> x✝¹ : j✝ ∈ range (min n2 m2 + 1);  x✝ : j ∈ range (min n3 m3 + 1)  ⊢ (long)
    rw [LP, sum_mul]; simp only [mul_sum]; refine sum_congr rfl fun j _ => ?_
    --> x✝² : j✝¹ ∈ range (min n2 m2 + 1);  x✝¹ : j✝ ∈ range (min n3 m3 + 1);  x✝ : j ∈ range (min n4 m4 + 1)
    --> ⊢ (long)
    simp only [mon_add, map_mul, conj_mon, Complex.conj_ofReal]; ring
  --> ⊢ … = ∑ i ∈ range (min n1 m1 + 1), hcf n1 m1 i * ∑ i_1 ∈ range (min n2 m2 + 1), hcf n2 m2 i_1 * ∑ i_2 ∈ range (min n3 m3 + 1), hcf n3 m3 i_2 * ∑ i_3 ∈ range (min n4 m4 + 1), hcf n4 m4 i_3 * if n1 + m2 + (n3 + m4) = m1 + n2 + (m3 + n4) then mom2 α (n1 - i + (m2 - i_1)) (n3 - i_2 + (m4 - i_3)) (m3 - i_2 + (n4 - i_3)) else 0
  · split_ifs <;> simp [rad2]
end Be
end
end

-- Module Lan2
section
/-! Ladder operators, orthonormality and completeness of the Landau functions. -/
noncomputable section
namespace Be
open ComplexConjugate Finset Numerics Filter
open scoped Real

def HP (n m : ℕ) (z : ℂ) : ℂ :=
  ∑ k ∈ range (n + 1), n.choose k * ((-1) ^ k * m.descFactorial k * mon (m - k) (n - k) z)
theorem HP_succ (n m z) : HP (n + 1) m z = conj z * HP n m z - m * HP n (m - 1) z := by
  rw [HP, sum_choose_succ_mul (fun k l => (-1) ^ k * m.descFactorial k * mon (m - k) l z), HP, HP, mul_sum, mul_sum,
    ← sum_sub_distrib, ← sum_add_distrib]
  --> ⊢ ∑ x ∈ range (n + 1), (↑(n.choose x) * ((-1) ^ x * ↑(m.descFactorial x) * mon (m - x) (n + 1 - x) z) + ↑(n.choose x) * ((-1) ^ (x + 1) * ↑(m.descFactorial (x + 1)) * mon (m - (x + 1)) (n - x) z)) = ∑ x ∈ range (n + 1), ((starRingEnd ℂ) z * (↑(n.choose x) * ((-1) ^ x * ↑(m.descFactorial x) * mon (m - x) (n - x) z)) - ↑m * (↑(n.choose x) * ((-1) ^ x * ↑((m - 1).descFactorial x) * mon (m - 1 - x) (n - x) z)))
  refine sum_congr rfl fun k hk => ?_
  --> k : ℕ;  hk : k ∈ range (n + 1)
  --> ⊢ ↑(n.choose k) * ((-1) ^ k * ↑(m.descFactorial k) * mon (m - k) (n + 1 - k) z) + ↑(n.choose k) * ((-1) ^ (k + 1) * ↑(m.descFactorial (k + 1)) * mon (m - (k + 1)) (n - k) z) = (starRingEnd ℂ) z * (↑(n.choose k) * ((-1) ^ k * ↑(m.descFactorial k) * mon (m - k) (n - k) z)) - ↑m * (↑(n.choose k) * ((-1) ^ k * ↑((m - 1).descFactorial k) * mon (m - 1 - k) (n - k) z))
  rw [mem_range] at hk
  --> hk : k < n + 1
  rw [show n + 1 - k = n - k + 1 by omega, show m - (k + 1) = m - 1 - k by omega,
    show m.descFactorial (k + 1) = m * (m - 1).descFactorial k by
      cases m; simp; /-> ⊢ (n✝ + 1).descFactorial (k + 1) = (n✝ + 1) * (n✝ + 1 - 1).descFactorial k -/ exact Nat.succ_descFactorial_succ _ _]
  --> ⊢ ↑(n.choose k) * ((-1) ^ k * ↑(m.descFactorial k) * mon (m - k) (n - k + 1) z) + ↑(n.choose k) * ((-1) ^ (k + 1) * ↑(m * (m - 1).descFactorial k) * mon (m - 1 - k) (n - k) z) = …
  simp only [mon]; push_cast; ring
def sr (n : ℕ) : ℂ := (√n : ℝ)
theorem sr_sq (n) : sr n * sr n = n := by unfold sr; norm_cast; exact Real.mul_self_sqrt n.cast_nonneg
theorem sr_mul (a b) : sr (a * b) = sr a * sr b := by simp [sr]
theorem sr_ne {n} (h : n ≠ 0) : sr n ≠ 0 := by simpa [sr]
@[simp] theorem sr_zero : sr 0 = 0 := by simp [sr]
@[simp] theorem conj_sr (n) : conj (sr n) = sr n := Complex.conj_ofReal _
theorem HP_eq (n m z) : HP n m z = sr n.factorial * sr m.factorial * LP n m z := by
  rw [HP, LP, mul_sum]; symm
  --> ⊢ ∑ i ∈ range (min n m + 1), sr n.factorial * sr m.factorial * (↑(hcf n m i) * mon (m - i) (n - i) z) = ∑ k ∈ range (n + 1), ↑(n.choose k) * ((-1) ^ k * ↑(m.descFactorial k) * mon (m - k) (n - k) z)
  refine sum_subset_zero_on_sdiff (range_mono (by omega)) (fun k hk => ?_) fun k _ => ?_
  --> k : ℕ;  hk : k ∈ range (n + 1) \ range (min n m + 1)
  --> ⊢ ↑(n.choose k) * ((-1) ^ k * ↑(m.descFactorial k) * mon (m - k) (n - k) z) = 0
  · simp only [Finset.mem_sdiff, mem_range] at hk
    --> hk : k < n + 1 ∧ ¬k < min n m + 1
    simp [Nat.descFactorial_of_lt (show m < k by omega)]
  --> k : ℕ;  x✝ : k ∈ range (min n m + 1)
  --> ⊢ sr n.factorial * sr m.factorial * (↑(hcf n m k) * mon (m - k) (n - k) z) = …
  · have := sr_ne n.factorial_ne_zero; have := sr_ne m.factorial_ne_zero
    --> this✝ : sr n.factorial ≠ 0;  this : sr m.factorial ≠ 0
    rw [hcf, Nat.descFactorial_eq_factorial_mul_choose, Real.sqrt_mul (Nat.cast_nonneg _)]
    --> ⊢ sr n.factorial * sr m.factorial * (↑((-1) ^ k * ↑(n.choose k) * ↑(m.choose k) * ↑k.factorial / (√↑n.factorial * √↑m.factorial)) * mon (m - k) (n - k) z) = ↑(n.choose k) * ((-1) ^ k * ↑(k.factorial * m.choose k) * mon (m - k) (n - k) z)
    unfold sr at *; push_cast; /-> this✝ : ↑√↑n.factorial ≠ 0;  this : ↑√↑m.factorial ≠ 0  ⊢ ↑√↑n.factorial * ↑√↑m.factorial * (… / (↑√↑n.factorial * ↑√↑m.factorial) * mon (m - k) (n - k) z) = ↑(n.choose k) * ((-1) ^ k * (↑k.factorial * ↑(m.choose k)) * mon (m - k) (n - k) z) -/ field_simp
theorem conj_LP (n m z) : conj (LP n m z) = LP m n z := by
  rw [LP, LP, map_sum, min_comm]; refine sum_congr rfl fun k _ => ?_
  --> k : ℕ;  x✝ : k ∈ range (min m n + 1)
  --> ⊢ (starRingEnd ℂ) (↑(hcf n m k) * mon (m - k) (n - k) z) = ↑(hcf m n k) * mon (n - k) (m - k) z
  rw [map_mul, conj_mon, Complex.conj_ofReal]; congr 2; unfold hcf; /-> ⊢ (-1) ^ k * ↑(n.choose k) * ↑(m.choose k) * ↑k.factorial / √(↑n.factorial * ↑m.factorial) = (-1) ^ k * ↑(m.choose k) * ↑(n.choose k) * ↑k.factorial / √(↑m.factorial * ↑n.factorial) -/ ring_nf
theorem LP_n (n m z) : sr (n + 1) * LP (n + 1) m z = conj z * LP n m z - sr m * LP n (m - 1) z := by
  have := HP_succ n m z
  --> this : HP (n + 1) m z = (starRingEnd ℂ) z * HP n m z - ↑m * HP n (m - 1) z
  simp only [HP_eq, Nat.factorial_succ, sr_mul] at this
  --> this : sr (n + 1) * sr n.factorial * sr m.factorial * LP (n + 1) m z = (starRingEnd ℂ) z * (sr n.factorial * sr m.factorial * LP n m z) - ↑m * (sr n.factorial * sr (m - 1).factorial * LP n (m - 1) z)
  have e : (m : ℂ) * sr (m - 1).factorial = sr m * sr m.factorial := by
    cases m; simp; rw [Nat.factorial_succ, sr_mul, ← mul_assoc, sr_sq]; /-> this : sr (n + 1) * sr n.factorial * sr (n✝ + 1).factorial * LP (n + 1) (n✝ + 1) z = (starRingEnd ℂ) z * (sr n.factorial * sr (n✝ + 1).factorial * LP n (n✝ + 1) z) - ↑(n✝ + 1) * (sr n.factorial * sr (n✝ + 1 - 1).factorial * LP n (n✝ + 1 - 1) z)  ⊢ ↑(n✝ + 1) * sr (n✝ + 1 - 1).factorial = ↑(n✝ + 1) * sr n✝.factorial -/ rfl
  apply mul_left_cancel₀ (mul_ne_zero (sr_ne n.factorial_ne_zero) (sr_ne m.factorial_ne_zero))
  --> ⊢ sr n.factorial * sr m.factorial * (sr (n + 1) * LP (n + 1) m z) = sr n.factorial * sr m.factorial * ((starRingEnd ℂ) z * LP n m z - sr m * LP n (m - 1) z)
  linear_combination this - sr n.factorial * LP n (m - 1) z * e
theorem Lan_n (n m z) : sr (n + 1) * Lan (n + 1) m z = conj z * Lan n m z - sr m * Lan n (m - 1) z := by
  unfold Lan; /-> ⊢ sr (n + 1) * (LP (n + 1) m z * ↑(g0 z)) = (starRingEnd ℂ) z * (LP n m z * ↑(g0 z)) - sr m * (LP n (m - 1) z * ↑(g0 z)) -/ linear_combination g0 z * LP_n n m z
theorem Lan_m (n m z) : sr (m + 1) * Lan n (m + 1) z = z * Lan n m z - sr n * Lan (n - 1) m z := by
  simpa [Lan, conj_LP] using congrArg conj (Lan_n m n z)

/-- The lowering and raising operators send `f` to `a` and `b`. -/
def Der (f a b : ℂ → ℂ) : Prop := ∀ z h : ℂ,
  HasDerivAt (fun t : ℝ => f (z + t * h)) (conj h * (a z - z / 2 * f z) + h * (conj z / 2 * f z - b z)) 0
theorem der_line (z h : ℂ) : HasDerivAt (fun t : ℝ => z + t * h) h 0 := by
  simpa using (((hasDerivAt_id' (0 : ℝ)).ofReal_comp).mul_const h).const_add z
theorem der_cline (z h : ℂ) : HasDerivAt (fun t : ℝ => conj (z + t * h)) (conj h) 0 := by
  simpa only [map_add, map_mul, Complex.conj_ofReal] using der_line (conj z) (conj h)
theorem der_radial {p : ℝ → ℝ} {d : ℝ} (z h : ℂ) (hp : HasDerivAt p d (‖z‖ ^ 2)) :
    HasDerivAt (fun t : ℝ => (p (‖z + t * h‖ ^ 2) : ℂ)) (d * (z * conj h + conj z * h)) 0 := by
  refine (hp.comp_of_eq 0 (der_line z h).norm_sq (by simp)).ofReal_comp.congr_deriv ?_
  --> ⊢ ↑(d * (2 * inner ℝ (z + ↑0 * h) h)) = ↑d * (z * (starRingEnd ℂ) h + (starRingEnd ℂ) z * h)
  apply Complex.ext <;> simp <;> ring_nf <;> simp
theorem der_HP (n m : ℕ) (z h : ℂ) :
    HasDerivAt (fun t : ℝ => HP n m (z + t * h)) (conj h * (n * HP (n - 1) m z) + h * (m * HP n (m - 1) z)) 0 := by
  induction n generalizing m with
  --> ⊢ HasDerivAt (fun t => HP 0 m (z + ↑t * h)) ((starRingEnd ℂ) h * (↑0 * HP (0 - 1) m z) + h * (↑m * HP 0 (m - 1) z)) 0
  | zero => simpa [HP, mon, mul_comm] using (der_line z h).fun_pow m
  | succ n ih =>
    --> ih : ∀ (m : ℕ), HasDerivAt (fun t => HP n m (z + ↑t * h)) ((starRingEnd ℂ) h * (↑n * HP (n - 1) m z) + h * (↑m * HP n (m - 1) z)) 0
    --> ⊢ HasDerivAt (fun t => HP (n + 1) m (z + ↑t * h)) ((starRingEnd ℂ) h * (↑(n + 1) * HP (n + 1 - 1) m z) + h * (↑m * HP (n + 1) (m - 1) z)) 0
    simp only [HP_succ]
    --> ⊢ HasDerivAt (fun t => (starRingEnd ℂ) (z + ↑t * h) * HP n m (z + ↑t * h) - ↑m * HP n (m - 1) (z + ↑t * h)) (… + h * (↑m * ((starRingEnd ℂ) z * HP n (m - 1) z - ↑(m - 1) * HP n (m - 1 - 1) z))) 0
    refine (((der_cline z h).mul (ih m)).sub ((ih (m - 1)).const_mul _)).congr_deriv ?_
    --> ⊢ (starRingEnd ℂ) h * HP n m (z + ↑0 * h) + (starRingEnd ℂ) (z + ↑0 * h) * ((starRingEnd ℂ) h * (↑n * HP (n - 1) m z) + h * (↑m * HP n (m - 1) z)) - ↑m * ((starRingEnd ℂ) h * (↑n * HP (n - 1) (m - 1) z) + h * (↑(m - 1) * HP n (m - 1 - 1) z)) = … + …
    cases n <;> simp [HP_succ] <;> ring
theorem der_Lan (n m) : Der (Lan n m) (fun z => sr n * Lan (n - 1) m z) (fun z => sr (n + 1) * Lan (n + 1) m z) := by
  intro z h
  --> z h : ℂ
  --> ⊢ HasDerivAt (fun t => Lan n m (z + ↑t * h)) ((starRingEnd ℂ) h * ((fun z => sr n * Lan (n - 1) m z) z - z / 2 * Lan n m z) + h * ((starRingEnd ℂ) z / 2 * Lan n m z - (fun z => sr (n + 1) * Lan (n + 1) m z) z)) 0
  have F (n : ℕ) := sr_ne n.factorial_ne_zero
  --> F : ∀ (n : ℕ), sr n.factorial ≠ 0
  have e (n m z) : Lan n m z = (sr n.factorial)⁻¹ * (sr m.factorial)⁻¹ * (HP n m z * g0 z) := by
    have := F n; have := F m; rw [HP_eq, Lan]; /-> this✝ : sr n.factorial ≠ 0;  this : sr m.factorial ≠ 0  ⊢ LP n m z * ↑(g0 z) = … * (sr n.factorial * sr m.factorial * LP n m z * ↑(g0 z)) -/ field_simp
  have k (m : ℕ) : sr m * (sr (m - 1).factorial)⁻¹ = m * (sr m.factorial)⁻¹ := by
    rcases m with _ | m; /-> ⊢ sr 0 * (sr (0 - 1).factorial)⁻¹ = ↑0 * (sr (Nat.factorial 0))⁻¹ -/ simp
    --> ⊢ sr (m + 1) * (sr (m + 1 - 1).factorial)⁻¹ = ↑(m + 1) * (sr (m + 1).factorial)⁻¹
    have := F m; have := sr_ne m.add_one_ne_zero
    --> this✝ : sr m.factorial ≠ 0;  this : sr (m + 1) ≠ 0
    rw [Nat.factorial_succ, sr_mul, ← sr_sq (m + 1), Nat.add_sub_cancel]; /-> ⊢ sr (m + 1) * (sr m.factorial)⁻¹ = sr (m + 1) * sr (m + 1) * (sr (m + 1) * sr m.factorial)⁻¹ -/ field_simp
  have G : HasDerivAt (fun t : ℝ => (g0 (z + t * h) : ℂ)) (-g0 z / 2 * (z * conj h + conj z * h)) 0 :=
    (der_radial z h (((hasDerivAt_id' _).const_mul (-(1 / 2 : ℝ))).exp.div_const √π)).congr_deriv (by
      --> ⊢ ↑(rexp (-(1 / 2) * ‖z‖ ^ 2) * (-(1 / 2) * 1) / √π) * (z * (starRingEnd ℂ) h + (starRingEnd ℂ) z * h) = -↑(g0 z) / 2 * (z * (starRingEnd ℂ) h + (starRingEnd ℂ) z * h)
      simp only [g0, gs]; push_cast; /-> ⊢ Complex.exp (-(1 / 2) * ↑‖z‖ ^ 2) * (-(1 / 2) * 1) / ↑√π * … = -(Complex.exp (-(1 / 2) * ↑‖z‖ ^ 2) / ↑√π) / 2 * … -/ ring)
  simp only [Lan_n]; simp only [e]
  refine (((der_HP n m z h).mul G).const_mul _).congr_deriv ?_
  simp only [Complex.ofReal_zero, zero_mul, add_zero]
  linear_combination (-(conj h * (sr m.factorial)⁻¹ * HP (n - 1) m z * g0 z)) * k n -
    h * (sr n.factorial)⁻¹ * HP n (m - 1) z * g0 z * k m

theorem int_der {p d : ℂ → ℂ} {h : ℂ} (hp : Integrable p) (hd : Integrable d)
    (H : ∀ z, HasDerivAt (fun t : ℝ => p (z + t * h)) (d z) 0) : ∫ z, d z = 0 := by
  have := integral_bilinear_hasLineDerivAt_right_eq_neg_left_of_integrable (μ := volume) (f := fun _ : ℂ => (1 : ℂ))
    (f' := fun _ => 0) (g := p) (g' := d) (v := h) (B := ContinuousLinearMap.mul ℝ ℂ) (by simp) (by simpa) (by simpa)
    (fun _ _ => hasDerivAt_const _ _) (fun z _ => H z)
  simpa using this
theorem Der.adj {f a b g c d : ℂ → ℂ} (H : Der f a b) (K : Der g c d) (hf : Tame f) (ha : Tame a) (hb : Tame b)
    (hg : Bdd g) (hc : Bdd c) (hd : Bdd d) : ip f c = ip b g ∧ ip f d = ip a g := by
  have i1 := (hf.ip hc).sub' (hb.ip hg); have i2 := (ha.ip hg).sub' (hf.ip hd)
  --> i1 : Integrable (fun a => (starRingEnd ℂ) (f a) * c a - (starRingEnd ℂ) (b a) * g a) volume
  --> i2 : Integrable (fun a_1 => (starRingEnd ℂ) (a a_1) * g a_1 - (starRingEnd ℂ) (f a_1) * d a_1) volume
  have k (h : ℂ) : conj h * (ip f c - ip b g) + h * (ip a g - ip f d) = 0 := by
    have := int_der (h := h) (hf.ip hg) ((i1.const_mul (conj h)).fun_add (i2.const_mul h)) fun z =>
      ((H z h).star.mul (K z h)).congr_deriv (by simp [map_ofNat]; ring)
    --> this : ∫ (z : ℂ), (starRingEnd ℂ) h * ((starRingEnd ℂ) (f z) * c z - (starRingEnd ℂ) (b z) * g z) + h * ((starRingEnd ℂ) (a z) * g z - (starRingEnd ℂ) (f z) * d z) = 0
    rwa [integral_add (i1.const_mul _) (i2.const_mul _), integral_const_mul, integral_const_mul,
      integral_sub (hf.ip hc) (hb.ip hg), integral_sub (ha.ip hg) (hf.ip hd)] at this
  have k1 := k 1; have k2 := k Complex.I
  --> k1 : (starRingEnd ℂ) 1 * (ip f c - ip b g) + 1 * (ip a g - ip f d) = 0
  --> k2 : (starRingEnd ℂ) Complex.I * (ip f c - ip b g) + Complex.I * (ip a g - ip f d) = 0
  simp only [map_one, Complex.conj_I] at k1 k2
  --> k1 : 1 * (ip f c - ip b g) + 1 * (ip a g - ip f d) = 0
  --> k2 : -Complex.I * (ip f c - ip b g) + Complex.I * (ip a g - ip f d) = 0
  have k3 : (ip f c - ip b g) = (ip a g - ip f d) := mul_left_cancel₀ Complex.I_ne_zero (by linear_combination -k2)
  exact ⟨by linear_combination (k1 + k3) / 2, by linear_combination (k3 - k1) / 2⟩
theorem Der.lan {g c d : ℂ → ℂ} (K : Der g c d) (hg : Bdd g) (hc : Bdd c) (hd : Bdd d) (n m : ℕ) :
    ip (Lan n m) c = sr (n + 1) * ip (Lan (n + 1) m) g ∧ ip (Lan n m) d = sr n * ip (Lan (n - 1) m) g := by
  simpa only [ip_cmul_left, conj_sr] using
    (der_Lan n m).adj K (tame_Lan _ _) ((tame_Lan _ _).const_mul _) ((tame_Lan _ _).const_mul _) hg hc hd
theorem ip_Lan (n m n' m' : ℕ) : ip (Lan n m) (Lan n' m') = if n = n' ∧ m = m' then 1 else 0 := by
  have k (n m n' m') := ((der_Lan n' m').lan (tame_Lan _ _).1 ((tame_Lan _ _).const_mul _).1
    ((tame_Lan _ _).const_mul _).1 n m)
  --> k : ∀ (n m n' m' : ℕ), (ip (Lan n m) fun z => sr n' * Lan (n' - 1) m' z) = sr (n + 1) * ip (Lan (n + 1) m) (Lan n' m') ∧ (ip (Lan n m) fun z => sr (n' + 1) * Lan (n' + 1) m' z) = sr n * ip (Lan (n - 1) m) (Lan n' m')
  simp only [ip_cmul_right] at k
  --> k : ∀ (n m n' m' : ℕ), sr n' * ip (Lan n m) (Lan (n' - 1) m') = … ∧ sr (n' + 1) * ip (Lan n m) (Lan (n' + 1) m') = …
  induction n generalizing n' with
  | zero =>
    --> ⊢ ip (Lan 0 m) (Lan n' m') = if 0 = n' ∧ m = m' then 1 else 0
    rcases n' with _ | n'
    --> ⊢ ip (Lan 0 m) (Lan 0 m') = if 0 = 0 ∧ m = m' then 1 else 0
    · have := ip_Lan_mon le_rfl 0 0 0 m 0 m'
      --> this : (ip (Lan 0 m) fun z => mon 0 0 z * ↑(gs 0 z) * Lan 0 m' z) = ↑(if 0 + 0 + m' = m + 0 + 0 then rad1 0 0 0 m 0 m' else 0)
      simp only [mon, gs] at this; simp at this; rw [this]
      --> this : (ip (Lan 0 m) fun z => Lan 0 m' z) = ↑(if m' = m then rad1 0 0 0 m 0 m' else 0)
      --> ⊢ ↑(if m' = m then rad1 0 0 0 m 0 m' else 0) = if 0 = 0 ∧ m = m' then 1 else 0
      by_cases h : m = m'
      --> h : m = m'
      · subst h; simp [rad1, hcf]; norm_cast; field_simp; /-> this : (ip (Lan 0 m) fun z => Lan 0 m z) = ↑(if m = m then rad1 0 0 0 m 0 m else 0)  ⊢ ↑m.factorial = √↑m.factorial ^ 2 -/ simp
      --> h : ¬m = m'
      · simp [h, Ne.symm h]
    --> ⊢ ip (Lan 0 m) (Lan (n' + 1) m') = if 0 = n' + 1 ∧ m = m' then 1 else 0
    · simpa [sr_ne] using (k 0 m n' m').2
  | succ n ih =>
    --> ih : ∀ (n' : ℕ), ip (Lan n m) (Lan n' m') = if n = n' ∧ m = m' then 1 else 0
    --> ⊢ ip (Lan (n + 1) m) (Lan n' m') = if n + 1 = n' ∧ m = m' then 1 else 0
    apply mul_left_cancel₀ (sr_ne n.add_one_ne_zero)
    --> ⊢ sr (n + 1) * ip (Lan (n + 1) m) (Lan n' m') = sr (n + 1) * if n + 1 = n' ∧ m = m' then 1 else 0
    rw [← (k n m n' m').1, ih]
    --> ⊢ (sr n' * if n = n' - 1 ∧ m = m' then 1 else 0) = sr (n + 1) * if n + 1 = n' ∧ m = m' then 1 else 0
    rcases n' with _ | n'; /-> ⊢ (sr 0 * if n = 0 - 1 ∧ m = m' then 1 else 0) = sr (n + 1) * if n + 1 = 0 ∧ m = m' then 1 else 0 -/ simp
    --> ⊢ (sr (n' + 1) * if n = n' + 1 - 1 ∧ m = m' then 1 else 0) = sr (n + 1) * if n + 1 = n' + 1 ∧ m = m' then 1 else 0
    by_cases h : n = n' <;> simp [h]

theorem Tame.memLp {X : Type} [MeasureSpace X] {f : X → ℂ} (h : Tame f) : MemLp f 2 :=
  (memLp_two_iff_integrable_sq_norm h.2.1).2 h.sq
theorem Lan_total {f : ℂ → ℂ} (hf : MemLp f 2) (h : ∀ n m, ∫ z, Lan n m z * f z = 0) : f =ᵐ[volume] 0 := by
  have M (v : ℂ) (k : ℕ) : ∀ n m, Integrable (fun z => (inner ℝ z v : ℂ) ^ k * (Lan n m z * f z)) ∧
      ∫ z, (inner ℝ z v : ℂ) ^ k * (Lan n m z * f z) = 0 := by
    induction k with
    --> ⊢ ∀ (n m : ℕ), Integrable (fun z => ↑(inner ℝ z v) ^ 0 * (Lan n m z * f z)) volume ∧ ∫ (z : ℂ), ↑(inner ℝ z v) ^ 0 * (Lan n m z * f z) = 0
    | zero => exact fun n m => by simp only [pow_zero, one_mul]; /-> n m : ℕ  ⊢ Integrable (fun z => Lan n m z * f z) volume ∧ ∫ (z : ℂ), Lan n m z * f z = 0 -/ exact ⟨(tame_Lan n m).memLp.integrable_mul hf, h n m⟩
    | succ k ih =>
      --> ih : ∀ (n m : ℕ), Integrable (fun z => ↑(inner ℝ z v) ^ k * (Lan n m z * f z)) volume ∧ ∫ (z : ℂ), ↑(inner ℝ z v) ^ k * (Lan n m z * f z) = 0
      --> ⊢ ∀ (n m : ℕ), Integrable (fun z => ↑(inner ℝ z v) ^ (k + 1) * (Lan n m z * f z)) volume ∧ ∫ (z : ℂ), ↑(inner ℝ z v) ^ (k + 1) * (Lan n m z * f z) = 0
      intro n m
      --> n m : ℕ
      have e (z : ℂ) : (inner ℝ z v : ℂ) ^ (k + 1) * (Lan n m z * f z) =
          v / 2 * sr (n + 1) * ((inner ℝ z v : ℂ) ^ k * (Lan (n + 1) m z * f z)) +
          v / 2 * sr m * ((inner ℝ z v : ℂ) ^ k * (Lan n (m - 1) z * f z)) +
          conj v / 2 * sr (m + 1) * ((inner ℝ z v : ℂ) ^ k * (Lan n (m + 1) z * f z)) +
          conj v / 2 * sr n * ((inner ℝ z v : ℂ) ^ k * (Lan (n - 1) m z * f z)) := by
        have : (inner ℝ z v : ℂ) = (v * conj z + conj v * z) / 2 := by apply Complex.ext <;> simp <;> ring
        rw [pow_succ]; generalize (inner ℝ z v : ℂ) ^ k = x; rw [this]
        --> x : ℂ
        --> ⊢ x * ((v * (starRingEnd ℂ) z + (starRingEnd ℂ) v * z) / 2) * (Lan n m z * f z) = v / 2 * sr (n + 1) * (x * (Lan (n + 1) m z * f z)) + v / 2 * sr m * (x * (Lan n (m - 1) z * f z)) + (starRingEnd ℂ) v / 2 * sr (m + 1) * (x * (Lan n (m + 1) z * f z)) + (starRingEnd ℂ) v / 2 * sr n * (x * (Lan (n - 1) m z * f z))
        linear_combination (-v / 2 * x * f z) * Lan_n n m z - conj v / 2 * x * f z * Lan_m n m z
      have I (n m) (c : ℂ) := (ih n m).1.const_mul c
      --> I : ∀ (n m : ℕ) (c : ℂ), Integrable (fun x => c * (↑(inner ℝ x v) ^ k * (Lan n m x * f x))) volume
      simp only [e]
      refine ⟨(((I _ _ _).add (I _ _ _)).add (I _ _ _)).add (I _ _ _), ?_⟩
      --> ⊢ ∫ (z : ℂ), v / 2 * sr (n + 1) * (↑(inner ℝ z v) ^ k * (Lan (n + 1) m z * f z)) + v / 2 * sr m * (↑(inner ℝ z v) ^ k * (Lan n (m - 1) z * f z)) + (starRingEnd ℂ) v / 2 * sr (m + 1) * (↑(inner ℝ z v) ^ k * (Lan n (m + 1) z * f z)) + (starRingEnd ℂ) v / 2 * sr n * (↑(inner ℝ z v) ^ k * (Lan (n - 1) m z * f z)) = 0
      rw [integral_add (((I _ _ _).fun_add (I _ _ _)).fun_add (I _ _ _)) (I _ _ _),
        integral_add ((I _ _ _).fun_add (I _ _ _)) (I _ _ _), integral_add (I _ _ _) (I _ _ _)]
      --> ⊢ ∫ (a : ℂ), v / 2 * sr (n + 1) * (↑(inner ℝ a v) ^ k * (Lan (n + 1) m a * f a)) ∂volume + ∫ (a : ℂ), v / 2 * sr m * (↑(inner ℝ a v) ^ k * (Lan n (m - 1) a * f a)) ∂volume + ∫ (a : ℂ), (starRingEnd ℂ) v / 2 * sr (m + 1) * (↑(inner ℝ a v) ^ k * (Lan n (m + 1) a * f a)) ∂volume + ∫ (a : ℂ), (starRingEnd ℂ) v / 2 * sr n * (↑(inner ℝ a v) ^ k * (Lan (n - 1) m a * f a)) ∂volume = 0
      simp only [integral_const_mul, (ih _ _).2, mul_zero, add_zero]
  have L0 (z) : Lan 0 0 z = g0 z := by simp [Lan, LP, hcf, mon]
  have E : PG fun z => (Real.exp ‖z‖ : ℝ) := ⟨by fun_prop, fun ε h => ⟨Real.exp (1 / ε), fun z => by
    --> ε : ℝ;  h : ε > 0;  z : ℂ  ⊢ ‖↑(rexp ‖z‖)‖ ≤ rexp (1 / ε) * rexp (ε * ‖z‖ ^ 2)
    rw [Complex.norm_of_nonneg (Real.exp_pos _).le, ← Real.exp_add, Real.exp_le_exp, ← sub_le_iff_le_add, le_div_iff₀ h]
    --> ⊢ (‖z‖ - ε * ‖z‖ ^ 2) * ε ≤ 1
    nlinarith [sq_nonneg (ε * ‖z‖ - 1 / 2)]⟩⟩
  have Z (L : ℂ →L[ℝ] ℝ) : (fun z => L (g0 z * f z)) =ᵐ[volume] 0 := by
    have s (r : ℝ) (x : ℂ) : r * L x = L (r * x) := (L.map_smul r x).symm
    refine QM.ae_eq_zero_of_moments one_pos ?_ fun v k => ?_
    --> ⊢ Integrable (fun x => rexp (1 * ‖x‖) * L (↑(g0 x) * f x)) volume
    · simpa only [s, one_mul, Pi.mul_apply, mul_assoc] using L.integrable_comp (E.tame0.memLp.integrable_mul hf)
    --> v : ℂ;  k : ℕ  ⊢ ∫ (x : ℂ), inner ℝ x v ^ k * L (↑(g0 x) * f x) = 0
    · simp only [s, Complex.ofReal_pow, ← L0]
      --> ⊢ ∫ (x : ℂ), L (↑(inner ℝ x v) ^ k * (Lan 0 0 x * f x)) = 0
      rw [L.integral_comp_comm (M v k 0 0).1, (M v k 0 0).2, map_zero]
  filter_upwards [Z Complex.reCLM, Z Complex.imCLM] with z h1 h2
  --> z : ℂ;  h1 : Complex.reCLM (↑(g0 z) * f z) = 0 z;  h2 : Complex.imCLM (↑(g0 z) * f z) = 0 z
  --> ⊢ f z = 0 z
  have : g0 z ≠ 0 := (div_pos (gs_pos _ _) (by positivity)).ne'
  apply Complex.ext <;> simp_all
theorem par_Lan : Par (fun t : ℕ × ℕ => Lan t.1 t.2) fun _ => 1 := by
  refine ⟨fun _ => tame_Lan _ _, .const 1, fun f hf => ?_⟩
  --> f : ℂ → ℂ;  hf : Tame f  ⊢ HasSum (fun i => ‖ip (Lan i.1 i.2) f‖ ^ 2) (ex (fun x => 1) f)
  have I {f : ℂ → ℂ} (hf : Tame f) (G : Lp ℂ 2 (volume : Measure ℂ)) : inner ℂ (hf.memLp.toLp f) G = ip f G :=
    integral_congr_ae (by filter_upwards [hf.memLp.coeFn_toLp] with z h; /-> hf✝ : Tame f✝;  G : ↥(Lp ℂ 2 volume);  z : ℂ;  h : ↑↑(MemLp.toLp f ⋯) z = f z  ⊢ inner ℂ (↑↑(MemLp.toLp f ⋯) z) (↑↑G z) = (starRingEnd ℂ) (f z) * ↑↑G z -/ simp [h, mul_comm])
  have J {f g : ℂ → ℂ} (hf : Tame f) (hg : Tame g) : inner ℂ (hf.memLp.toLp f) (hg.memLp.toLp g) = ip f g :=
    (I hf _).trans (integral_congr_ae (by filter_upwards [hg.memLp.coeFn_toLp] with z h; /-> hf✝ : Tame f✝;  g : ℂ → ℂ;  hg : Tame g;  z : ℂ;  h : ↑↑(MemLp.toLp g ⋯) z = g z  ⊢ (starRingEnd ℂ) (f z) * ↑↑(MemLp.toLp g ⋯) z = (starRingEnd ℂ) (f z) * g z -/ rw [h]))
  let e (t : ℕ × ℕ) := (tame_Lan t.1 t.2).memLp.toLp _
  have O : Orthonormal ℂ e := orthonormal_iff_ite.2 fun i j => by
    --> i j : ℕ × ℕ  ⊢ inner ℂ (e i) (e j) = if i = j then 1 else 0
    rw [J (tame_Lan _ _) (tame_Lan _ _), ip_Lan]; /-> ⊢ (if i.1 = j.1 ∧ i.2 = j.2 then 1 else 0) = if i = j then 1 else 0 -/ simp [Prod.ext_iff]
  have T : (Submodule.span ℂ (Set.range e))ᗮ = ⊥ := by
    refine (Submodule.eq_bot_iff _).2 fun G hG => Lp.eq_zero_iff_ae_eq_zero.2 (Lan_total (Lp.memLp G) fun n m => ?_)
    --> G : ↥(Lp ℂ 2 volume);  hG : G ∈ (Submodule.span ℂ (Set.range e))ᗮ;  n m : ℕ
    --> ⊢ ∫ (z : ℂ), Lan n m z * ↑↑G z = 0
    have := hG _ (Submodule.subset_span ⟨(m, n), rfl⟩)
    --> this : inner ℂ (e (m, n)) G = 0
    rw [I (tame_Lan _ _)] at this
    --> this : ip (Lan (m, n).1 (m, n).2) ↑↑G = 0
    simpa [ip, Lan, conj_LP] using this
  have := (HilbertBasis.mkOfOrthogonalEqBot O T).hasSum_inner_mul_inner (hf.memLp.toLp f) (hf.memLp.toLp f)
  --> this : HasSum (fun i => inner ℂ (MemLp.toLp f ⋯) ((HilbertBasis.mkOfOrthogonalEqBot O T) i) * inner ℂ ((HilbertBasis.mkOfOrthogonalEqBot O T) i) (MemLp.toLp f ⋯)) (inner ℂ (MemLp.toLp f ⋯) (MemLp.toLp f ⋯))
  simp only [HilbertBasis.coe_mkOfOrthogonalEqBot, e, J hf hf, J hf (tame_Lan _ _), J (tame_Lan _ _) hf, ip_self] at this
  --> this : HasSum (fun i => ip f (Lan i.1 i.2) * ip (Lan i.1 i.2) f) ↑(nsq f)
  simp only [ip_comm (f := f), Complex.conj_mul'] at this
  --> this : HasSum (fun i => ↑‖ip (Lan i.1 i.2) f‖ ^ 2) ↑(nsq f)
  rw [ex_const, one_mul]; /-> ⊢ HasSum (fun i => ‖ip (Lan i.1 i.2) f‖ ^ 2) (nsq f) -/ exact_mod_cast this

/-- The transverse kinetic energy. -/
theorem Der.hasSum {g c d : ℂ → ℂ} (K : Der g c d) (hg : Tame g) (hc : Tame c) (hd : Tame d) :
    HasSum (fun t : ℕ × ℕ => (2 * t.1 + 1) * ‖ip (Lan t.1 t.2) g‖ ^ 2) (nsq c + nsq d) := by
  have A := par_Lan.sum _ hc; have B := par_Lan.sum _ hd
  --> A : HasSum (fun i => ‖ip (Lan i.1 i.2) c‖ ^ 2) (ex (fun x => 1) c)
  --> B : HasSum (fun i => ‖ip (Lan i.1 i.2) d‖ ^ 2) (ex (fun x => 1) d)
  have N (n) : ‖sr n‖ ^ 2 = n := by simp [sr]
  simp only [K.lan hg.1 hc.1 hd.1, norm_mul, mul_pow, N, ex_const, one_mul] at A B
  --> A : HasSum (fun i => ↑(i.1 + 1) * ‖ip (Lan (i.1 + 1) i.2) g‖ ^ 2) (nsq c)
  --> B : HasSum (fun i => ↑i.1 * ‖ip (Lan (i.1 - 1) i.2) g‖ ^ 2) (nsq d)
  have inj : Function.Injective fun t : ℕ × ℕ => (t.1 + 1, t.2) := fun a b h => by simpa [Prod.ext_iff] using h
  have z (F : ℕ × ℕ → ℝ) (t : ℕ × ℕ) (h : t ∉ Set.range fun t : ℕ × ℕ => (t.1 + 1, t.2)) : t.1 * F t = 0 := by
    rcases t with ⟨_ | n, m⟩; simp; /-> m n : ℕ;  h : (n + 1, m) ∉ Set.range fun t => (t.1 + 1, t.2)  ⊢ ↑(n + 1, m).1 * F (n + 1, m) = 0 -/ exact absurd ⟨(n, m), rfl⟩ h
  have A' := (inj.hasSum_iff (z fun t => ‖ip (Lan t.1 t.2) g‖ ^ 2)).1 A
  --> A' : HasSum (fun x => ↑x.1 * ‖ip (Lan x.1 x.2) g‖ ^ 2) (nsq c)
  have B' := (inj.hasSum_iff (z _)).2 B
  --> B' : HasSum ((fun x => ↑x.1 * ‖ip (Lan (x.1 - 1) x.2) g‖ ^ 2) ∘ fun t => (t.1 + 1, t.2)) (nsq d)
  convert A'.add B' using 2; simp; /-> x✝ : ℕ × ℕ  ⊢ (2 * ↑x✝.1 + 1) * ‖ip (Lan x✝.1 x✝.2) g‖ ^ 2 = ↑x✝.1 * ‖ip (Lan x✝.1 x✝.2) g‖ ^ 2 + (↑x✝.1 + 1) * ‖ip (Lan x✝.1 x✝.2) g‖ ^ 2 -/ ring

/-- Barta's inequality in the plane. -/
theorem Der.barta {g c d : ℂ → ℂ} (K : Der g c d) (hg : Tame g) (hc : Tame c) (hd : Tame d) {ε b : ℝ}
    (hε : 0 < ε) (hb : 0 < b) {v : ℂ → ℝ} (hv : BddR v) (le : ∀ z, v z ≤ (√(‖z‖ ^ 2 + ε))⁻¹) :
    ex v g ≤ 2 * b * nsq g + (nsq c + nsq d) / b := by
  let r (z : ℂ) := (√(‖z‖ ^ 2 + ε))⁻¹
  have r0 (z) : 0 < r z := by positivity
  have r1 (z : ℂ) : ‖z‖ * r z ≤ 1 := mul_inv_le_one_of_le₀ (Real.le_sqrt_of_sq_le (by linarith)) (by positivity)
  have R : BddR r := .of (by fun_prop) (√ε)⁻¹ fun z => by
    --> z : ℂ  ⊢ |r z| ≤ (√ε)⁻¹
    rw [abs_of_pos (r0 z)]; /-> ⊢ r z ≤ (√ε)⁻¹ -/ exact inv_anti₀ (by positivity) (Real.sqrt_le_sqrt (by simp))
  let F (z : ℂ) : ℂ := z * r z
  have F1 (z) : ‖F z‖ ≤ 1 := by simpa [F, abs_of_pos (r0 z)] using r1 z
  have hF : Bdd F := ⟨measurable_id.mul R.1, 1, F1⟩
  let w (z : ℂ) := r z * (1 - 1 / 2 * ‖F z‖ ^ 2)
  have W : BddR w := R.mul ((BddR.const _).sub (hF.nsq.cmul _))
  have D : Der (fun z => F z * g z) (fun z => F z * c z - 1 / 2 * r z * F z * F z * g z) (fun z => F z * d z - w z * g z) := by
    intro z h
    --> z h : ℂ
    --> ⊢ HasDerivAt (fun t => (fun z => F z * g z) (z + ↑t * h)) ((starRingEnd ℂ) h * (… z - z / 2 * (fun z => F z * g z) z) + h * ((starRingEnd ℂ) z / 2 * (fun z => F z * g z) z - (fun z => F z * d z - ↑(w z) * g z) z)) 0
    have p : 0 < ‖z‖ ^ 2 + ε := by positivity
    have q := der_radial (d := -(r z) ^ 3 / 2) z h
      (((((hasDerivAt_id' _).add_const ε).sqrt p.ne').fun_inv (by positivity)).congr_deriv (by simp only [r]; /-> ⊢ -(1 / (2 * √(‖z‖ ^ 2 + ε))) / √(‖z‖ ^ 2 + ε) ^ 2 = -(√(‖z‖ ^ 2 + ε))⁻¹ ^ 3 / 2 -/ ring))
    --> q : HasDerivAt (fun t => ↑(√(‖z + ↑t * h‖ ^ 2 + ε))⁻¹) (↑(-r z ^ 3 / 2) * (z * (starRingEnd ℂ) h + (starRingEnd ℂ) z * h)) 0
    refine (((der_line z h).fun_mul q).mul (K z h)).congr_deriv ?_
    --> ⊢ (h * ↑(√(‖z + ↑0 * h‖ ^ 2 + ε))⁻¹ + (z + ↑0 * h) * (↑(-r z ^ 3 / 2) * (z * (starRingEnd ℂ) h + (starRingEnd ℂ) z * h))) * g (z + ↑0 * h) + (z + ↑0 * h) * ↑(√(‖z + ↑0 * h‖ ^ 2 + ε))⁻¹ * ((starRingEnd ℂ) h * (c z - z / 2 * g z) + h * ((starRingEnd ℂ) z / 2 * g z - d z)) = … + …
    simp only [Complex.ofReal_zero, zero_mul, add_zero, w, Complex.ofReal_mul, Complex.ofReal_sub, Complex.ofReal_pow,
      ← Complex.conj_mul', F, map_mul, Complex.conj_ofReal]
    --> ⊢ (h * ↑(√(‖z‖ ^ 2 + ε))⁻¹ + z * …) * g z + z * ↑(√(‖z‖ ^ 2 + ε))⁻¹ * … = (starRingEnd ℂ) h * (z * ↑(r z) * c z - 1 / 2 * ↑(r z) * (z * ↑(r z)) * (z * ↑(r z)) * g z - z / 2 * (z * ↑(r z) * g z)) + h * ((starRingEnd ℂ) z / 2 * (z * ↑(r z) * g z) - (z * ↑(r z) * d z - ↑(r z) * (↑1 - ↑(1 / 2) * ((starRingEnd ℂ) z * ↑(r z) * (z * ↑(r z)))) * g z))
    simp only [r]; push_cast; ring
  have A := congrArg Complex.re (K.adj D hg hc hd (hF.mul hg.1)
    ((hF.mul hc.1).sub (((((Bdd.const _).mul R).mul hF).mul hF).mul hg.1)) ((hF.mul hd.1).sub (W.c.mul hg.1))).2
  --> A : (ip g fun z => F z * d z - ↑(w z) * g z).re = (ip c fun z => F z * g z).re
  rw [ip_sub_right hg (hF.mul hd.1) (W.c.mul hg.1), ip_mul_self, Complex.sub_re, Complex.ofReal_re] at A
  --> A : (ip g fun x => F x * d x).re - ex w g = (ip c fun z => F z * g z).re
  have CS {p q : ℂ → ℂ} (hp : Tame p) (hq : Tame q) {b : ℝ} (hb : 0 < b) :
      |(ip p fun z => F z * q z).re| ≤ b / 2 * nsq p + b⁻¹ / 2 * nsq q := by
    simp only [nsq, ← integral_const_mul]; rw [← integral_add (hp.sq.const_mul _) (hq.sq.const_mul _)]
    --> ⊢ |(ip p fun z => F z * q z).re| ≤ ∫ (a : ℂ), b / 2 * ‖p a‖ ^ 2 + b⁻¹ / 2 * ‖q a‖ ^ 2
    refine (Complex.abs_re_le_norm _).trans (norm_integral_le_of_norm_le ((hp.sq.const_mul _).add (hq.sq.const_mul _))
      (.of_forall fun z => ?_))
    --> z : ℂ  ⊢ ‖(starRingEnd ℂ) (p z) * (fun z => F z * q z) z‖ ≤ b / 2 * ‖p z‖ ^ 2 + b⁻¹ / 2 * ‖q z‖ ^ 2
    refine (norm_mul_le_of_le (Complex.norm_conj _).le (norm_mul_le_of_le (F1 z) le_rfl)).trans ?_
    --> ⊢ ‖p z‖ * (1 * ‖q z‖) ≤ b / 2 * ‖p z‖ ^ 2 + b⁻¹ / 2 * ‖q z‖ ^ 2
    have : 0 ≤ (b * ‖p z‖ - ‖q z‖) ^ 2 / b / 2 := by positivity
    exact sub_nonneg.1 (this.trans_eq (by field_simp; /-> ⊢ (b * ‖p z‖ - ‖q z‖) ^ 2 = b ^ 2 * ‖p z‖ ^ 2 + ‖q z‖ ^ 2 - b * ‖p z‖ * ‖q z‖ * 2 -/ ring))
  have h1 := (abs_le.1 (CS hg hd hb)).2
  --> h1 : (ip g fun z => F z * d z).re ≤ b / 2 * nsq g + b⁻¹ / 2 * nsq d
  have h2 := (abs_le.1 (CS hc hg (inv_pos.2 hb))).1
  --> h2 : -(b⁻¹ / 2 * nsq c + b⁻¹⁻¹ / 2 * nsq g) ≤ (ip c fun z => F z * g z).re
  have h3 := ex_mono hg hv (W.cmul 2) fun z => (le z).trans (by
    --> z : ℂ  ⊢ (√(‖z‖ ^ 2 + ε))⁻¹ ≤ 2 * w z
    have := mul_le_mul_of_nonneg_left (pow_le_one₀ (n := 2) (norm_nonneg _) (F1 z)) (r0 z).le
    --> this : r z * ‖F z‖ ^ 2 ≤ r z * 1
    show r z ≤ 2 * (r z * _); /-> ⊢ r z ≤ 2 * (r z * (1 - 1 / 2 * ‖F z‖ ^ 2)) -/ linarith)
  --> h3 : ex v g ≤ ex (fun x => 2 * w x) g
  rw [ex_cmul] at h3; rw [inv_inv] at h2; rw [div_eq_mul_inv]; /-> h2 : -(b⁻¹ / 2 * nsq c + b / 2 * nsq g) ≤ (ip c fun z => F z * g z).re;  h3 : ex v g ≤ 2 * ex w g  ⊢ ex v g ≤ 2 * b * nsq g + (nsq c + nsq d) * b⁻¹ -/ linarith
end Be
end
end

-- Module Zed
def Zed.Facts : Prop :=
  (∀ «i» : ℕ, «i» < (3001 : ℕ) → ((-(0.000000001 : ℝ)) ≤ ((Numerics.«gLo» (Numerics.«gMesh» «i») (Numerics.«gMesh» («i» + (1 : ℕ))) (0 : ℕ)) + (∑ «k» ∈ Finset.range (4 : ℕ), (min (0 : ℝ) (Numerics.«gLo» (Numerics.«gMesh» «i») (Numerics.«gMesh» («i» + (1 : ℕ))) («k» + (1 : ℕ)))))))) ∧
  (∀ «i» : ℕ, «i» < (3001 : ℕ) → ((-(0.0000012 : ℝ)) ≤ ((Numerics.«gHi» (Numerics.«gMesh» «i») (Numerics.«gMesh» («i» + (1 : ℕ))) (0 : ℕ)) + (∑ «k» ∈ Finset.range (4 : ℕ), (min (0 : ℝ) (Numerics.«gHi» (Numerics.«gMesh» «i») (Numerics.«gMesh» («i» + (1 : ℕ))) («k» + (1 : ℕ)))))))) ∧
  True
section
/-! Integrals along the field, cosine series of Gaussians, and 1/r as a sum of Gaussians. -/
noncomputable section
namespace Be
open Finset Numerics Real

def zi (h : ℝ → ℝ) : ℝ := ∫ z in (-2.1)..2.1, h z
def cs (p : ℕ) (z : ℝ) : ℝ := cos (p * (π * (z / 4.2 + 1 / 2)))
def ft (ω : ℝ) (s : ℕ) (z : ℝ) : ℝ := cos (ω * π * z / 4.2 - s * π / 2)
def cm (k : ℕ) (z : ℝ) : ℝ := nrm k * cs k z
def mo (h : ℝ → ℝ) (p : ℕ) : ℝ := zi fun z => h z * cs p z
@[fun_prop] theorem cs_cont (p) : Continuous (cs p) := by unfold cs; /-> ⊢ Continuous fun z => cos (↑p * (π * (z / 4.2 + 1 / 2))) -/ fun_prop
@[fun_prop] theorem cm_cont (p) : Continuous (cm p) := by unfold cm; /-> ⊢ Continuous fun z => nrm p * cs p z -/ fun_prop
@[fun_prop] theorem ft_cont (ω s) : Continuous (ft ω s) := by unfold ft; /-> ⊢ Continuous fun z => cos (ω * π * z / 4.2 - ↑s * π / 2) -/ fun_prop
variable {f g h : ℝ → ℝ} {ι : Type*}
theorem zi_congr (e : ∀ z, f z = g z) : zi f = zi g := by rw [funext e]
theorem zi_add (hf : Continuous f) (hg : Continuous g) : zi (fun z => f z + g z) = zi f + zi g :=
  intervalIntegral.integral_add (hf.intervalIntegrable _ _) (hg.intervalIntegrable _ _)
theorem zi_cmul (c : ℝ) : zi (fun z => c * f z) = c * zi f := intervalIntegral.integral_const_mul _ _
theorem zi_div (c : ℝ) : zi (fun z => f z / c) = zi f / c := intervalIntegral.integral_div _ _
theorem zi_sum {s : Finset ι} {f : ι → ℝ → ℝ} (c : ι → ℝ) (hf : ∀ i, Continuous (f i)) :
    zi (fun z => ∑ i ∈ s, c i * f i z) = ∑ i ∈ s, c i * zi (f i) := by
  simp only [← zi_cmul]
  --> ⊢ (zi fun z => ∑ i ∈ s, c i * f i z) = ∑ x ∈ s, zi fun z => c x * f x z
  exact intervalIntegral.integral_finsetSum fun i _ => ((hf i).intervalIntegrable _ _).const_mul _
theorem mo_sum {s : Finset ι} {f : ι → ℝ → ℝ} (c : ι → ℝ) (hf : ∀ i, Continuous (f i)) (p) :
    mo (fun z => ∑ i ∈ s, c i * f i z) p = ∑ i ∈ s, c i * mo (f i) p := by
  simp only [mo, sum_mul, mul_assoc]; /-> ⊢ (zi fun z => ∑ x ∈ s, c x * (f x z * cs p z)) = ∑ i ∈ s, c i * zi fun z => f i z * cs p z -/ exact zi_sum _ fun i => (hf i).mul (cs_cont p)
theorem zi_cos (x φ : ℝ) : zi (fun z => cos (x * π / 4.2 * z + φ)) = snc x * cos φ := by
  unfold snc zi; split_ifs with h
  --> h : x = 0  ⊢ ∫ (z : ℝ) in -2.1..2.1, (fun z => cos (x * π / 4.2 * z + φ)) z = 4.2 * cos φ
  · simp [h]; /-> ⊢ 2.1 + 2.1 = 4.2 ∨ cos φ = 0 -/ norm_num
  --> h : ¬x = 0
  --> ⊢ ∫ (z : ℝ) in -2.1..2.1, (fun z => cos (x * π / 4.2 * z + φ)) z = 4.2 * sin (x * π / 2) / (x * π / 2) * cos φ
  rw [intervalIntegral.integral_comp_mul_add cos (by positivity), integral_cos,
    show x * π / 4.2 * 2.1 = x * π / 2 by ring, show x * π / 4.2 * -2.1 = -(x * π / 2) by ring]
  --> ⊢ (x * π / 4.2)⁻¹ • (sin (x * π / 2 + φ) - sin (-(x * π / 2) + φ)) = 4.2 * sin (x * π / 2) / (x * π / 2) * cos φ
  simp only [sin_add, sin_neg, cos_neg, smul_eq_mul]; field_simp; /-> ⊢ sin (x * π / 2) * cos φ + cos (x * π / 2) * sin φ - (-(sin (x * π / 2) * cos φ) + cos (x * π / 2) * sin φ) = 2 * sin (x * π / 2) * cos φ -/ ring
theorem cos_mul_cos' (a b : ℝ) : cos a * cos b = (cos (a + b) + cos (a - b)) / 2 := by rw [cos_add, cos_sub]; ring
theorem mo_ft (ω s p) : mo (ft ω s) p = ovl ω s p := by
  rw [ovl, ← cos_neg ((p + s) * π / 2), ← zi_cos, ← zi_cos, ← zi_add (by fun_prop) (by fun_prop), ← zi_div]
  --> ⊢ mo (ft ω s) p = zi fun z => (cos ((ω + ↑p) * π / 4.2 * z + (↑p - ↑s) * π / 2) + cos ((ω - ↑p) * π / 4.2 * z + -((↑p + ↑s) * π / 2))) / 2
  refine zi_congr fun z => ?_
  --> z : ℝ  ⊢ ft ω s z * cs p z = …
  rw [ft, cs, cos_mul_cos']; /-> ⊢ (cos (ω * π * z / 4.2 - ↑s * π / 2 + ↑p * (π * (z / 4.2 + 1 / 2))) + cos (ω * π * z / 4.2 - ↑s * π / 2 - ↑p * (π * (z / 4.2 + 1 / 2)))) / 2 = … -/ congr 3 <;> ring
theorem ovl_odd {ω s p} (h : p % 2 ≠ s % 2) : ovl ω s p = 0 := by
  have k (n : ℤ) (h : n % 2 = 1) : cos (n * π / 2) = 0 :=
    cos_eq_zero_iff.2 ⟨n / 2, by congr 2; norm_cast; /-> n : ℤ;  h : n % 2 = 1  ⊢ n = 2 * (n / 2) + 1 -/ omega⟩
  have a := k (p - s) (by omega); have b := k (p + s) (by omega)
  --> a : cos (↑(↑p - ↑s) * π / 2) = 0;  b : cos (↑(↑p + ↑s) * π / 2) = 0
  push_cast at a b; /-> a : cos ((↑p - ↑s) * π / 2) = 0;  b : cos ((↑p + ↑s) * π / 2) = 0 -/ simp [ovl, a, b]
theorem cos_nat_mul (p q : ℕ) (x : ℝ) : cos (p * x) * cos (q * x) = (cos ((p + q : ℕ) * x) + cos (adf p q * x)) / 2 := by
  rw [cos_mul_cos', adf]; congr 2; congr 1; push_cast; /-> ⊢ ↑p * x + ↑q * x = (↑p + ↑q) * x -/ ring
  --> ⊢ cos (↑p * x - ↑q * x) = cos (↑(p - q + (q - p)) * x)
  rcases le_total p q with h | h
  --> h : p ≤ q
  · rw [← cos_neg]; /-> ⊢ cos (-(↑p * x - ↑q * x)) = cos (↑(p - q + (q - p)) * x) -/ simp [h, sub_mul]
  --> h : q ≤ p
  · simp [h, sub_mul]
theorem cs_mul (p q z) : cs p z * cs q z = (cs (p + q) z + cs (adf p q) z) / 2 := cos_nat_mul _ _ _
theorem mo_cs_mul (hh : Continuous h) (p q) : mo (fun z => h z * cs q z) p = (mo h (p + q) + mo h (adf p q)) / 2 := by
  unfold mo; rw [← zi_add (by fun_prop) (by fun_prop), ← zi_div]
  --> ⊢ (zi fun z => (fun z => h z * cs q z) z * cs p z) = zi fun z => (h z * cs (p + q) z + h z * cs (adf p q) z) / 2
  exact zi_congr fun z => by linear_combination h z * cs_mul p q z
theorem zi_cs (p) : mo (fun _ => 1) p = if p = 0 then 4.2 else 0 := by
  rw [show mo (fun _ => 1) p = zi fun z => cos (p * π / 4.2 * z + p * π / 2) from
    zi_congr fun z => by rw [cs, one_mul]; congr 1; ring, zi_cos, snc]
  --> ⊢ (if ↑p = 0 then 4.2 else 4.2 * sin (↑p * π / 2) / (↑p * π / 2)) * cos (↑p * π / 2) = if p = 0 then 4.2 else 0
  by_cases h : p = 0; /-> h : p = 0 -/ simp [h]
  --> h : ¬p = 0
  have := sin_two_mul (p * π / 2)
  --> this : sin (2 * (↑p * π / 2)) = 2 * sin (↑p * π / 2) * cos (↑p * π / 2)
  rw [mul_div_cancel₀ _ two_ne_zero, sin_nat_mul_pi] at this
  --> this : 0 = 2 * sin (↑p * π / 2) * cos (↑p * π / 2)
  simp only [Nat.cast_eq_zero, h, if_false]; /-> ⊢ 4.2 * sin (↑p * π / 2) / (↑p * π / 2) * cos (↑p * π / 2) = 0 -/ linear_combination (-2.1 / (p * π / 2)) * this
theorem mo_cs (p q) : mo (cs q) p = if q = p then nN p else 0 := by
  have := mo_cs_mul (h := fun _ => 1) continuous_const p q
  --> this : mo (fun z => 1 * cs q z) p = (mo (fun x => 1) (p + q) + mo (fun x => 1) (adf p q)) / 2
  simp only [one_mul, zi_cs] at this
  --> this : mo (fun z => cs q z) p = ((if p + q = 0 then 4.2 else 0) + if adf p q = 0 then 4.2 else 0) / 2
  rw [this, nN]; unfold adf; /-> ⊢ ((if p + q = 0 then 4.2 else 0) + if p - q + (q - p) = 0 then 4.2 else 0) / 2 = if q = p then if p = 0 then 4.2 else 2.1 else 0 -/ split_ifs <;> first | omega | norm_num
theorem nN_pos (p) : 0 < nN p := by unfold nN; /-> ⊢ 0 < if p = 0 then 4.2 else 2.1 -/ split_ifs <;> norm_num
theorem zi_cm_cm (hh : Continuous h) (p q) :
    zi (fun z => h z * (cm p z * cm q z)) = nrm p * nrm q * ((mo h (p + q) + mo h (adf p q)) / 2) := by
  rw [← mo_cs_mul hh, mo, ← zi_cmul]; /-> ⊢ (zi fun z => h z * (cm p z * cm q z)) = zi fun z => nrm p * nrm q * (h z * cs q z * cs p z) -/ exact zi_congr fun z => by unfold cm; /-> z : ℝ  ⊢ h z * (nrm p * cs p z * (nrm q * cs q z)) = nrm p * nrm q * (h z * cs q z * cs p z) -/ ring
theorem zi_cm (p q) : zi (fun z => cm p z * cm q z) = if p = q then 1 else 0 := by
  trans nrm p * nrm q * mo (cs p) q
  --> ⊢ (zi fun z => cm p z * cm q z) = nrm p * nrm q * mo (cs p) q
  · rw [mo, ← zi_cmul]; /-> ⊢ (zi fun z => cm p z * cm q z) = zi fun z => nrm p * nrm q * (cs p z * cs q z) -/ exact zi_congr fun z => by unfold cm; /-> z : ℝ  ⊢ nrm p * cs p z * (nrm q * cs q z) = nrm p * nrm q * (cs p z * cs q z) -/ ring
  --> ⊢ nrm p * nrm q * mo (cs p) q = if p = q then 1 else 0
  rw [mo_cs]; split_ifs with h
  --> h : p = q  ⊢ nrm p * nrm q * nN q = 1
  · subst h; have := nN_pos p; rw [nrm, div_mul_div_comm, mul_self_sqrt this.le]; /-> this : 0 < nN p  ⊢ 1 * 1 / nN p * nN p = 1 -/ field_simp
  --> h : ¬p = q  ⊢ nrm p * nrm q * 0 = 0
  · simp

/-- Cosine polynomials of degree below `n` and parity `s`. -/
inductive TP (n s : ℕ) : (ℝ → ℝ) → Prop
  | zero : TP n s fun _ => 0
  | step (c : ℝ) {p f} : p < n → p % 2 = s % 2 → TP n s f → TP n s fun z => c * cs p z + f z
variable {n s n' s' : ℕ}
theorem TP.congr (H : TP n s f) (e : ∀ z, f z = g z) : TP n s g := funext e ▸ H
theorem TP.cont (H : TP n s f) : Continuous f := by induction H <;> fun_prop
theorem TP.add (H : TP n s f) (c : ℝ) (K : TP n s g) : TP n s fun z => c * f z + g z := by
  induction H with
  --> ⊢ TP n s fun z => c * (fun x => 0) z + g z
  | zero => simpa using K
  --> d : ℝ;  a : p✝ < n;  b : p✝ % 2 = s % 2;  a✝ : TP n s f✝;  ih : TP n s fun z => c * f✝ z + g z
  --> ⊢ TP n s fun z => c * (fun z => d * cs p✝ z + f✝ z) z + g z
  | step d a b _ ih => exact (ih.step (c * d) a b).congr fun z => by ring
theorem TP.mul (H : TP n s f) (K : TP n' s' g) : TP (n + n') (s + s') fun z => f z * g z := by
  induction H with
  --> ⊢ TP (n + n') (s + s') fun z => (fun x => 0) z * g z
  | zero => simpa using TP.zero
  | @step c p f a b _ ih =>
    --> c : ℝ;  p : ℕ;  a : p < n;  b : p % 2 = s % 2;  ih : TP (n + n') (s + s') fun z => f z * g z
    --> ⊢ TP (n + n') (s + s') fun z => (fun z => c * cs p z + f z) z * g z
    refine (TP.add (f := fun z => cs p z * g z) ?_ c ih).congr fun z => by ring
    --> ⊢ TP (n + n') (s + s') fun z => cs p z * g z
    clear ih
    induction K with
    --> ⊢ TP (n + n') (s + s') fun z => cs p z * (fun x => 0) z
    | zero => simpa using TP.zero
    | @step d q g a' b' _ ih =>
      --> d : ℝ;  q : ℕ;  a' : q < n';  b' : q % 2 = s' % 2;  ih : TP (n + n') (s + s') fun z => cs p z * g z
      --> ⊢ TP (n + n') (s + s') fun z => cs p z * (fun z => d * cs q z + g z) z
      exact ((ih.step (d / 2) (p := p + q) (by omega) (by omega)).step (d / 2) (p := adf p q) (by unfold adf; /-> ⊢ p - q + (q - p) < n + n' -/ omega)
        (by unfold adf; omega)).congr fun z => by linear_combination -d * cs_mul p q z
theorem mo_step (hf : Continuous f) (c q p) : mo (fun z => c * cs q z + f z) p = (if q = p then c * nN p else 0) + mo f p := by
  have := mo_cs p q
  --> this : mo (cs q) p = if q = p then nN p else 0
  simp only [mo, add_mul, mul_assoc] at *; rw [zi_add (by fun_prop) (by fun_prop), zi_cmul, this]; /-> this : (zi fun z => cs q z * cs p z) = if q = p then nN p else 0  ⊢ ((c * if q = p then nN p else 0) + zi fun z => f z * cs p z) = (if q = p then c * nN p else 0) + zi fun z => f z * cs p z -/ simp
theorem TP.vanish (H : TP n s f) {p} (hp : n ≤ p ∨ p % 2 ≠ s % 2) : mo f p = 0 := by
  induction H with
  --> ⊢ mo (fun x => 0) p = 0
  | zero => simp [mo, zi]
  --> c : ℝ;  a : p✝ < n;  b : p✝ % 2 = s % 2;  H : TP n s f✝;  ih : mo f✝ p = 0
  --> ⊢ mo (fun z => c * cs p✝ z + f✝ z) p = 0
  | step c a b H ih => rw [mo_step H.cont, ih, if_neg (by omega), add_zero]
theorem TP.expand (H : TP n s f) {m} (hm : n ≤ 2 * m) (z) :
    f z = ∑ q ∈ range m, mo f (2 * q + s % 2) / nN (2 * q + s % 2) * cs (2 * q + s % 2) z := by
  induction H with
  --> ⊢ (fun x => 0) z = ∑ q ∈ range m, mo (fun x => 0) (2 * q + s % 2) / nN (2 * q + s % 2) * cs (2 * q + s % 2) z
  | zero => simp [mo, zi]
  | @step c p f a b H ih =>
    --> c : ℝ;  p : ℕ;  a : p < n;  b : p % 2 = s % 2
    --> ih : f z = ∑ q ∈ range m, mo f (2 * q + s % 2) / nN (2 * q + s % 2) * cs (2 * q + s % 2) z
    --> ⊢ (fun z => c * cs p z + f z) z = ∑ q ∈ range m, mo (fun z => c * cs p z + f z) (2 * q + s % 2) / nN (2 * q + s % 2) * cs (2 * q + s % 2) z
    simp only [mo_step H.cont, add_div, add_mul, sum_add_distrib, ← ih]
    --> ⊢ c * cs p z + f z = ∑ x ∈ range m, (if p = 2 * x + s % 2 then c * nN (2 * x + s % 2) else 0) / nN (2 * x + s % 2) * cs (2 * x + s % 2) z + f z
    rw [sum_eq_single_of_mem (p / 2) (mem_range.2 (by omega)) fun q _ h => by rw [if_neg (by omega)]; /-> q : ℕ;  x✝ : q ∈ range m;  h : q ≠ p / 2  ⊢ 0 / nN (2 * q + s % 2) * cs (2 * q + s % 2) z = 0 -/ simp,
      show 2 * (p / 2) + s % 2 = p by omega]
    --> ⊢ c * cs p z + f z = (if p = p then c * nN p else 0) / nN p * cs p z + f z
    simp [(nN_pos p).ne']
theorem TP.pair (H : TP n s f) {m} (hm : n ≤ 2 * m) (hh : Continuous h) :
    zi (fun z => h z * f z) = ∑ q ∈ range m, mo f (2 * q + s % 2) / nN (2 * q + s % 2) * mo h (2 * q + s % 2) := by
  refine Eq.trans (zi_congr fun z => ?_) (zi_sum _ fun q => hh.mul (cs_cont _))
  --> z : ℝ
  --> ⊢ h z * f z = ∑ i ∈ range m, mo f (2 * i + s % 2) / nN (2 * i + s % 2) * (h z * cs (2 * i + s % 2) z)
  rw [H.expand hm z, mul_sum]; /-> ⊢ ∑ i ∈ range m, h z * (… * cs (2 * i + s % 2) z) = ∑ i ∈ range m, mo f (2 * i + s % 2) / nN (2 * i + s % 2) * (h z * cs (2 * i + s % 2) z) -/ exact sum_congr rfl fun _ _ => mul_left_comm _ _ _

def zf (K s : ℕ) (c : ℕ → ℝ) (z : ℝ) : ℝ := ∑ k ∈ range K, c k * cm (2 * k + s) z
@[fun_prop] theorem zf_cont (K s c) : Continuous (zf K s c) := by unfold zf; /-> ⊢ Continuous fun z => ∑ k ∈ range K, c k * cm (2 * k + s) z -/ fun_prop
theorem tp_zf (K c) (hs : s < 2) : TP (2 * K) s (zf K s c) := by
  suffices ∀ L ≤ K, TP (2 * K) s (zf L s c) from this K le_rfl
  intro L; induction L with
  --> ⊢ 0 ≤ K → TP (2 * K) s (zf 0 s c)
  | zero => exact fun _ => .zero
  | succ L ih =>
    --> L : ℕ;  ih : L ≤ K → TP (2 * K) s (zf L s c)  ⊢ L + 1 ≤ K → TP (2 * K) s (zf (L + 1) s c)
    exact fun h => ((ih (by omega)).step (c L * nrm (2 * L + s)) (p := 2 * L + s) (by omega) (by omega)).congr
      fun z => by simp only [zf, sum_range_succ, cm]; /-> h : L + 1 ≤ K;  z : ℝ  ⊢ c L * nrm (2 * L + s) * cs (2 * L + s) z + ∑ k ∈ range L, c k * (nrm (2 * k + s) * cs (2 * k + s) z) = ∑ k ∈ range L, c k * (nrm (2 * k + s) * cs (2 * k + s) z) + c L * (nrm (2 * L + s) * cs (2 * L + s) z) -/ ring
theorem zi_zf (hh : Continuous h) (K s c) :
    zi (fun z => h z * zf K s c z) = ∑ k ∈ range K, c k * zi fun z => h z * cm (2 * k + s) z := by
  rw [← zi_sum _ (by fun_prop)]; /-> ⊢ (zi fun z => h z * zf K s c z) = zi fun z => ∑ i ∈ range K, c i * (h z * cm (2 * i + s) z) -/ simp only [zf, mul_sum, mul_left_comm]
theorem mo_zf (K c p) (hs : s < 2) : mo (zf K s c) p = if p % 2 = s ∧ p / 2 < K then c (p / 2) * (nrm p * nN p) else 0 := by
  unfold zf cm; simp only [← mul_assoc]; rw [mo_sum _ (by fun_prop)]; simp only [mo_cs]
  --> ⊢ (∑ x ∈ range K, c x * nrm (2 * x + s) * if 2 * x + s = p then nN p else 0) = if p % 2 = s ∧ p / 2 < K then c (p / 2) * nrm p * nN p else 0
  split_ifs with h
  --> h : p % 2 = s ∧ p / 2 < K
  --> ⊢ (∑ x ∈ range K, c x * nrm (2 * x + s) * if 2 * x + s = p then nN p else 0) = c (p / 2) * nrm p * nN p
  · rw [sum_eq_single_of_mem (p / 2) (mem_range.2 h.2) fun q _ h => by rw [if_neg (by omega)]; /-> q : ℕ;  x✝ : q ∈ range K;  h : q ≠ p / 2  ⊢ c q * nrm (2 * q + s) * 0 = 0 -/ simp,
      show 2 * (p / 2) + s = p by omega, if_pos rfl]
  --> h : ¬(p % 2 = s ∧ p / 2 < K)
  --> ⊢ (∑ x ∈ range K, c x * nrm (2 * x + s) * if 2 * x + s = p then nN p else 0) = 0
  · exact sum_eq_zero fun q hq => by rw [mem_range] at hq; rw [if_neg (by omega)]; /-> q : ℕ;  hq : q < K  ⊢ c q * nrm (2 * q + s) * 0 = 0 -/ simp
theorem mo_mul_zf (hh : Continuous h) (K s c p) : mo (fun z => h z * zf K s c z) p =
    ∑ k ∈ range K, c k * nrm (2 * k + s) / 2 * (mo h (p + (2 * k + s)) + mo h (adf p (2 * k + s))) := by
  rw [show (fun z => h z * zf K s c z) = fun z => ∑ k ∈ range K, c k * nrm (2 * k + s) * (h z * cs (2 * k + s) z) from
    funext fun z => by rw [zf, mul_sum]; exact sum_congr rfl fun _ _ => by rw [cm]; ring, mo_sum _ (by fun_prop)]
  --> ⊢ ∑ i ∈ range K, c i * nrm (2 * i + s) * mo (fun z => h z * cs (2 * i + s) z) p = …
  exact sum_congr rfl fun _ _ => by rw [mo_cs_mul hh]; /-> x✝ : x✝¹ ∈ range K  ⊢ c x✝¹ * nrm (2 * x✝¹ + s) * ((mo h (p + (2 * x✝¹ + s)) + mo h (adf p (2 * x✝¹ + s))) / 2) = c x✝¹ * nrm (2 * x✝¹ + s) / 2 * (mo h (p + (2 * x✝¹ + s)) + mo h (adf p (2 * x✝¹ + s))) -/ ring
theorem zi_zf_zf (K c c') (hs : s < 2) (hs' : s' < 2) :
    zi (fun z => zf K s c z * zf K s' c' z) = if s = s' then ∑ k ∈ range K, c k * c' k else 0 := by
  rw [zi_zf (by fun_prop)]
  --> ⊢ (∑ k ∈ range K, c' k * zi fun z => zf K s c z * cm (2 * k + s') z) = …
  simp only [mul_comm (zf _ _ _ _), zi_zf (cm_cont _), zi_cm,
    show ∀ a b, 2 * a + s' = 2 * b + s ↔ s = s' ∧ a = b by omega]
  --> ⊢ (∑ x ∈ range K, c' x * ∑ x_1 ∈ range K, c x_1 * if s = s' ∧ x = x_1 then 1 else 0) = …
  by_cases h : s = s'
  --> h : s = s'
  · simp +contextual [h, mul_comm, -mem_range]
  --> h : ¬s = s'
  · simp [h]

def zi2 (k : ℝ → ℝ → ℝ) (f g : ℝ → ℝ) : ℝ := zi fun z => zi (fun y => k z y * g y) * f z
theorem zi_cont {k : ℝ → ℝ → ℝ} (hk : Continuous fun p : ℝ × ℝ => k p.1 p.2) (hg : Continuous g) :
    Continuous fun z => zi fun y => k z y * g y :=
  intervalIntegral.continuous_parametric_intervalIntegral_of_continuous' (hk.mul (hg.comp continuous_snd)) _ _
theorem zi2_sum {t : Finset ι} {k : ι → ℝ → ℝ → ℝ} (c : ι → ℝ) (hk : ∀ i, Continuous fun p : ℝ × ℝ => k i p.1 p.2)
    (hf : Continuous f) (hg : Continuous g) :
    zi2 (fun z y => ∑ i ∈ t, c i * k i z y) f g = ∑ i ∈ t, c i * zi2 (k i) f g := by
  refine Eq.trans (zi_congr fun z => ?_) (zi_sum _ fun i => (zi_cont (hk i) hg).mul hf)
  --> z : ℝ
  --> ⊢ (zi fun y => (fun z y => ∑ i ∈ t, c i * k i z y) z y * g y) * f z = ∑ i ∈ t, c i * ((zi fun y => k i z y * g y) * f z)
  simp only [sum_mul, mul_assoc]
  --> ⊢ (zi fun y => ∑ x ∈ t, c x * (k x z y * g y)) * f z = ∑ i ∈ t, c i * ((zi fun y => k i z y * g y) * f z)
  rw [zi_sum (f := fun i y => k i z y * g y) _ fun i => ((hk i).comp (Continuous.prodMk_right z)).mul hg]
  --> ⊢ (∑ i ∈ t, c i * zi fun y => k i z y * g y) * f z = ∑ i ∈ t, c i * ((zi fun y => k i z y * g y) * f z)
  simp only [sum_mul, mul_assoc]
theorem zi2_mul (k : ℝ → ℝ → ℝ) (a b : ℝ → ℝ) :
    zi2 (fun z y => a z * b y * k z y) f g = zi2 k (fun z => a z * f z) fun z => b z * g z := by
  refine zi_congr fun z => ?_
  --> z : ℝ
  --> ⊢ (zi fun y => (fun z y => a z * b y * k z y) z y * g y) * f z = (zi fun y => k z y * (fun z => b z * g z) y) * (fun z => a z * f z) z
  rw [mul_left_comm, ← mul_assoc, ← zi_cmul]; congr 1; /-> ⊢ … = zi fun z_1 => a z * (k z z_1 * (fun z => b z * g z) z_1) -/ exact zi_congr fun y => by ring
theorem zi2_sep {t : Finset ι} {a : ι → ℝ → ℝ} (c : ι → ℝ) (ha : ∀ i, Continuous (a i))
    (hf : Continuous f) (hg : Continuous g) : zi2 (fun z y => ∑ i ∈ t, c i * (a i z * a i y)) f g =
      ∑ i ∈ t, c i * (zi (fun z => f z * a i z) * zi fun z => g z * a i z) := by
  rw [zi2_sum _ (by fun_prop) hf hg]; refine sum_congr rfl fun i _ => ?_
  --> i : ι;  x✝ : i ∈ t
  --> ⊢ c i * zi2 (fun z y => a i z * a i y) f g = c i * ((zi fun z => f z * a i z) * zi fun z => g z * a i z)
  congr 1; rw [mul_comm, ← zi_cmul]; refine zi_congr fun z => ?_
  --> z : ℝ
  --> ⊢ (zi fun y => (fun z y => a i z * a i y) z y * g y) * f z = (zi fun z => g z * a i z) * (f z * a i z)
  simp only [mul_assoc, zi_cmul, mul_comm (g _)]; /-> ⊢ a i z * ((zi fun z => a i z * g z) * f z) = (zi fun z => a i z * g z) * (f z * a i z) -/ ring
theorem zi2_expand {k : ℝ → ℝ → ℝ} (hk : Continuous fun p : ℝ × ℝ => k p.1 p.2) (H : TP n s f) (K : TP n' s' g) {m}
    (hm : n ≤ 2 * m) (hm' : n' ≤ 2 * m) : zi2 k f g = ∑ p ∈ range m, mo f (2 * p + s % 2) / nN (2 * p + s % 2) *
      ∑ q ∈ range m, mo g (2 * q + s' % 2) / nN (2 * q + s' % 2) * zi2 k (cs (2 * p + s % 2)) (cs (2 * q + s' % 2)) := by
  rw [zi2, H.pair hm (zi_cont hk K.cont)]; refine sum_congr rfl fun p _ => ?_
  --> p : ℕ;  x✝ : p ∈ range m
  --> ⊢ … * mo (fun z => zi fun y => k z y * g y) (2 * p + s % 2) = mo f (2 * p + s % 2) / nN (2 * p + s % 2) * …
  congr 1
  --> ⊢ mo (fun z => zi fun y => k z y * g y) (2 * p + s % 2) = ∑ q ∈ range m, mo g (2 * q + s' % 2) / nN (2 * q + s' % 2) * zi2 k (cs (2 * p + s % 2)) (cs (2 * q + s' % 2))
  simp only [fun z => K.pair hm' (h := fun y => k z y) (hk.comp (Continuous.prodMk_right z))]
  --> ⊢ mo (fun z => ∑ q ∈ range m, … * mo (fun y => k z y) (2 * q + s' % 2)) (2 * p + s % 2) = ∑ q ∈ range m, mo g (2 * q + s' % 2) / nN (2 * q + s' % 2) * …
  exact mo_sum _ (fun q => zi_cont hk (cs_cont _)) _

def th (a r : ℝ) (n : ℕ) (x : ℝ) : ℝ := ∑ P ∈ range n, ghat a r P * cos (P * r * π * x / 4.2)
theorem summable_quad {a : ℝ} (ha : 0 < a) (b : ℂ) : Summable fun n : ℤ => Complex.exp (-π * a * n ^ 2 + 2 * π * b * n) := by
  refine ((summable_jacobiTheta₂_term_iff (-Complex.I * b) (Complex.I * a)).2 (by simpa)).congr fun n => ?_
  rw [jacobiTheta₂_term]; congr 1; linear_combination (π * a * n ^ 2 - 2 * π * b * n) * Complex.I_sq
theorem hs_congr {f g : ι → ℝ} {a b : ℝ} (h : HasSum f a) (e : ∀ i, g i = f i) (e' : b = a) : HasSum g b := e' ▸ h.congr_fun e
theorem poisson {a r : ℝ} (ha : 0 < a) (hr : 0 < r) (x : ℝ) :
    HasSum (fun P : ℕ => ghat a r P * cos (P * r * π * x / 4.2)) (∑' k : ℤ, exp (-a * (x - k * (8.4 / r)) ^ 2)) := by
  unfold ghat
  --> ⊢ HasSum (fun P => ↑(if P = 0 then 1 else 2) * (√(π / a) / (8.4 / r) * rexp (-(↑P * π / (8.4 / r)) ^ 2 / a)) * cos (↑P * r * π * x / 4.2)) …
  obtain ⟨L, hL, rfl⟩ : ∃ L > 0, r = 8.4 / L := ⟨8.4 / r, by positivity, by field_simp⟩
  --> ⊢ HasSum (fun P => ↑(if P = 0 then 1 else 2) * (√(π / a) / (8.4 / (8.4 / L)) * rexp (-(↑P * π / (8.4 / (8.4 / L))) ^ 2 / a)) * cos (↑P * (8.4 / L) * π * x / 4.2)) (∑' (k : ℤ), rexp (-a * (x - ↑k * (8.4 / (8.4 / L))) ^ 2))
  rw [show 8.4 / (8.4 / L) = L by field_simp]
  --> ⊢ HasSum (fun P => ↑(if P = 0 then 1 else 2) * (√(π / a) / L * rexp (-(↑P * π / L) ^ 2 / a)) * cos (↑P * (8.4 / L) * π * x / 4.2)) (∑' (k : ℤ), rexp (-a * (x - ↑k * L) ^ 2))
  have hA : 0 < π / a / L ^ 2 := by positivity
  have S := (summable_quad hA (Complex.I * (x / L : ℝ))).hasSum
  --> S : HasSum (fun n => Complex.exp (-↑π * ↑(π / a / L ^ 2) * ↑n ^ 2 + 2 * ↑π * (Complex.I * ↑(x / L)) * ↑n)) (∑' (b : ℤ), Complex.exp (-↑π * ↑(π / a / L ^ 2) * ↑b ^ 2 + 2 * ↑π * (Complex.I * ↑(x / L)) * ↑b))
  rw [Complex.tsum_exp_neg_quadratic (by exact_mod_cast hA)] at S
  --> S : HasSum … (1 / ↑(π / a / L ^ 2) ^ (1 / 2) * ∑' (n : ℤ), Complex.exp (-↑π / ↑(π / a / L ^ 2) * (↑n + Complex.I * (Complex.I * ↑(x / L))) ^ 2))
  have e (k : ℤ) : Complex.exp (-π / (π / a / L ^ 2 : ℝ) * (k + Complex.I * (Complex.I * (x / L : ℝ))) ^ 2) =
      exp (-a * (x - k * L) ^ 2) := by
    rw [← mul_assoc Complex.I, Complex.I_mul_I]; norm_cast; congr 1; push_cast; field_simp; /-> ⊢ -(L * ↑k + -x) ^ 2 = -(x - L * ↑k) ^ 2 -/ ring
  have e2 : ((π / a / L ^ 2 : ℝ) : ℂ) ^ (1 / 2 : ℂ) = (√(π / a) / L : ℝ) := by
    rw [show (1 / 2 : ℂ) = (1 / 2 : ℝ) by simp, ← Complex.ofReal_cpow hA.le, ← sqrt_eq_rpow, sqrt_div (by positivity), sqrt_sq hL.le]
  simp only [e, e2, ← Complex.ofReal_tsum] at S
  --> S : HasSum … (1 / ↑(√(π / a) / L) * ↑(∑' (a_1 : ℤ), rexp (-a * (x - ↑a_1 * L) ^ 2)))
  have S2 := ((Complex.hasSum_re S).mul_left (√(π / a) / L))
  --> S2 : HasSum (fun i => √(π / a) / L * (Complex.exp (-↑π * ↑(π / a / L ^ 2) * ↑i ^ 2 + 2 * ↑π * (Complex.I * ↑(x / L)) * ↑i)).re) (√(π / a) / L * (1 / ↑(√(π / a) / L) * ↑(∑' (a_1 : ℤ), rexp (-a * (x - ↑a_1 * L) ^ 2))).re)
  rw [← Complex.ofReal_one, ← Complex.ofReal_div, ← Complex.ofReal_mul, Complex.ofReal_re, ← mul_assoc (√_ / L),
    mul_one_div_cancel (by positivity), one_mul] at S2
  --> S2 : HasSum … …
  have e3 (n : ℤ) (A y : ℝ) : (Complex.exp (-π * A * n ^ 2 + 2 * π * (Complex.I * y) * n)).re =
      exp (-π * A * n ^ 2) * cos (2 * π * y * n) := by simp [Complex.exp_re, sq]
  simp only [e3] at S2
  --> S2 : HasSum (fun i => √(π / a) / L * (rexp (-π * (π / a / L ^ 2) * ↑i ^ 2) * cos (2 * π * (x / L) * ↑i))) …
  refine hs_congr (S2.nat_add_neg.sub (hasSum_ite_eq 0 (√(π / a) / L))) (fun P => ?_) ?_
  --> P : ℕ
  --> ⊢ … = √(π / a) / L * (rexp (-π * (π / a / L ^ 2) * ↑↑P ^ 2) * cos (2 * π * (x / L) * ↑↑P)) + √(π / a) / L * (rexp (-π * (π / a / L ^ 2) * ↑(-↑P) ^ 2) * cos (2 * π * (x / L) * ↑(-↑P))) - if P = 0 then √(π / a) / L else 0
  · by_cases h : P = 0; /-> h : P = 0 -/ simp [h]
    --> h : ¬P = 0
    simp only [h, if_false, Int.cast_neg, Int.cast_natCast, neg_sq, mul_neg, cos_neg]
    --> ⊢ ↑2 * … * cos (↑P * (8.4 / L) * π * x / 4.2) = √(π / a) / L * (rexp (-π * (π / a / L ^ 2) * ↑P ^ 2) * cos (2 * π * (x / L) * ↑P)) + √(π / a) / L * (rexp (-π * (π / a / L ^ 2) * ↑P ^ 2) * cos (2 * π * (x / L) * ↑P)) - 0
    rw [show -(P * π / L) ^ 2 / a = -π * (π / a / L ^ 2) * P ^ 2 by ring,
      show P * (8.4 / L) * π * x / 4.2 = 2 * π * (x / L) * P by ring]; push_cast; /-> ⊢ 2 * (√(π / a) / L * …) * cos (2 * π * (x / L) * ↑P) = … + √(π / a) / L * (rexp (-π * (π / a / L ^ 2) * ↑P ^ 2) * cos (2 * π * (x / L) * ↑P)) - 0 -/ ring
  --> ⊢ ∑' (k : ℤ), rexp (-a * (x - ↑k * L) ^ 2) = ∑' (a_1 : ℤ), rexp (-a * (x - ↑a_1 * L) ^ 2) + √(π / a) / L * (rexp (-π * (π / a / L ^ 2) * ↑0 ^ 2) * cos (2 * π * (x / L) * ↑0)) - √(π / a) / L
  · simp
theorem images {a L S x : ℝ} (ha : 0 < a) (hS : S < L) (hx : |x| ≤ S) :
    ∑' k : ℤ, exp (-a * (x - k * L) ^ 2) ≤ exp (-a * x ^ 2) + 2 * (exp (-a * (L - S) ^ 2) / (1 - exp (-a * L ^ 2))) := by
  have hL : 0 < L := by linarith [abs_nonneg x]
  have G := (hasSum_geometric_of_lt_one (exp_pos (-a * L ^ 2)).le (exp_lt_one_iff.2 (by simp; positivity))).mul_left
    (exp (-a * (L - S) ^ 2))
  --> G : HasSum (fun i => rexp (-a * (L - S) ^ 2) * rexp (-a * L ^ 2) ^ i) (rexp (-a * (L - S) ^ 2) * (1 - rexp (-a * L ^ 2))⁻¹)
  have k (y : ℝ) (hy : y ≤ S) : ∃ T ≤ exp (-a * (L - S) ^ 2) / (1 - exp (-a * L ^ 2)),
      HasSum (fun n : ℕ => exp (-a * (y - (n + 1) * L) ^ 2)) T := by
    have le (n : ℕ) : exp (-a * (y - (n + 1) * L) ^ 2) ≤ exp (-a * (L - S) ^ 2) * exp (-a * L ^ 2) ^ n := by
      rw [← exp_nat_mul, ← exp_add, exp_le_exp]
      --> ⊢ -a * (y - (↑n + 1) * L) ^ 2 ≤ -a * (L - S) ^ 2 + ↑n * (-a * L ^ 2)
      have h1 : (n : ℝ) ≤ n * n := by exact_mod_cast Nat.le_mul_self n
      have h2 : (L - S) ^ 2 ≤ (L - y) ^ 2 := pow_le_pow_left₀ (by linarith) (by linarith) 2
      have h3 : 0 ≤ (L - y) * (n * L) := mul_nonneg (by linarith) (by positivity)
      linear_combination a * L ^ 2 * h1 + a * h2 + 2 * a * h3
    have s := (G.summable.of_nonneg_of_le (fun _ => (exp_pos _).le) le).hasSum
    --> s : HasSum (fun x => rexp (-a * (y - (↑x + 1) * L) ^ 2)) (∑' (b : ℕ), rexp (-a * (y - (↑b + 1) * L) ^ 2))
    exact ⟨_, hasSum_le le s G, s⟩
  obtain ⟨T, h1, h2⟩ := k x (abs_le.1 hx).2
  --> T : ℝ;  h1 : T ≤ rexp (-a * (L - S) ^ 2) / (1 - rexp (-a * L ^ 2))
  --> h2 : HasSum (fun n => rexp (-a * (x - (↑n + 1) * L) ^ 2)) T
  obtain ⟨T', h3, h4⟩ := k (-x) (by linarith [(abs_le.1 hx).1])
  --> T' : ℝ;  h3 : T' ≤ rexp (-a * (L - S) ^ 2) / (1 - rexp (-a * L ^ 2))
  --> h4 : HasSum (fun n => rexp (-a * (-x - (↑n + 1) * L) ^ 2)) T'
  rw [(HasSum.of_add_one_of_neg_add_one (m := T) (m' := T') (f := fun k : ℤ => exp (-a * (x - k * L) ^ 2))
    (by simpa using h2) (by convert h4 using 3; push_cast; ring)).tsum_eq]
  --> ⊢ T + rexp (-a * (x - ↑0 * L) ^ 2) + T' ≤ …
  simp only [Int.cast_zero, zero_mul, sub_zero]; /-> ⊢ T + rexp (-a * x ^ 2) + T' ≤ rexp (-a * x ^ 2) + 2 * (rexp (-a * (L - S) ^ 2) / (1 - rexp (-a * L ^ 2))) -/ linarith
theorem th_bounds {a r S : ℝ} (ha : 0 < a) (hr : 0 < r) (h0 : 0 ≤ S) (hS : S < 8.4 / r) (n : ℕ) (x : ℝ) :
    exp (-a * x ^ 2) ≤ th a r n x + gerr a r n S ∧ (|x| ≤ S → th a r n x - gerr a r n S ≤ exp (-a * x ^ 2)) := by
  have A := (hasSum_nat_add_iff' n).2 (poisson ha hr x)
  --> A : HasSum (fun n_1 => ghat a r (n_1 + n) * cos (↑(n_1 + n) * r * π * x / 4.2)) (∑' (k : ℤ), rexp (-a * (x - ↑k * (8.4 / r)) ^ 2) - ∑ i ∈ range n, ghat a r i * cos (↑i * r * π * x / 4.2))
  have B := (hasSum_nat_add_iff' n).2 (poisson ha hr 0)
  --> B : HasSum (fun n_1 => ghat a r (n_1 + n) * cos (↑(n_1 + n) * r * π * 0 / 4.2)) (∑' (k : ℤ), rexp (-a * (0 - ↑k * (8.4 / r)) ^ 2) - ∑ i ∈ range n, ghat a r i * cos (↑i * r * π * 0 / 4.2))
  have I := images (x := 0) ha hS (by simpa)
  --> I : ∑' (k : ℤ), rexp (-a * (0 - ↑k * (8.4 / r)) ^ 2) ≤ rexp (-a * 0 ^ 2) + 2 * (rexp (-a * (8.4 / r - S) ^ 2) / (1 - rexp (-a * (8.4 / r) ^ 2)))
  simp only [mul_zero, zero_div, cos_zero, mul_one] at B
  --> B : HasSum (fun n_1 => ghat a r (n_1 + n)) (… - ∑ x ∈ range n, ghat a r x)
  rw [show exp (-a * 0 ^ 2) = 1 by simp] at I
  --> I : ∑' (k : ℤ), rexp (-a * (0 - ↑k * (8.4 / r)) ^ 2) ≤ 1 + 2 * (rexp (-a * (8.4 / r - S) ^ 2) / (1 - rexp (-a * (8.4 / r) ^ 2)))
  have C := abs_le.1 (A.norm_le_of_bounded B fun P => by
    --> P : ℕ  ⊢ ‖ghat a r (P + n) * cos (↑(P + n) * r * π * x / 4.2)‖ ≤ ghat a r (P + n)
    have : 0 ≤ ghat a r (P + n) := by unfold ghat; /-> ⊢ 0 ≤ ↑(if P + n = 0 then 1 else 2) * (√(π / a) / (8.4 / r) * rexp (-(↑(P + n) * π / (8.4 / r)) ^ 2 / a)) -/ positivity
    rw [norm_mul, norm_of_nonneg this]; /-> ⊢ ghat a r (P + n) * ‖cos (↑(P + n) * r * π * x / 4.2)‖ ≤ ghat a r (P + n) -/ exact mul_le_of_le_one_right this (abs_cos_le_one _))
  --> C : -(∑' (k : ℤ), rexp (-a * (0 - ↑k * (8.4 / r)) ^ 2) - ∑ x ∈ range n, ghat a r x) ≤ ∑' (k : ℤ), rexp (-a * (x - ↑k * (8.4 / r)) ^ 2) - ∑ i ∈ range n, ghat a r i * cos (↑i * r * π * x / 4.2) ∧ ∑' (k : ℤ), rexp (-a * (x - ↑k * (8.4 / r)) ^ 2) - ∑ i ∈ range n, ghat a r i * cos (↑i * r * π * x / 4.2) ≤ ∑' (k : ℤ), rexp (-a * (0 - ↑k * (8.4 / r)) ^ 2) - ∑ x ∈ range n, ghat a r x
  have sm (x : ℝ) : exp (-a * x ^ 2) ≤ ∑' k : ℤ, exp (-a * (x - k * (8.4 / r)) ^ 2) := by
    have hL : 0 < 8.4 / r := by positivity
    generalize 8.4 / r = L at hL
    --> L : ℝ;  hL : 0 < L  ⊢ rexp (-a * x ^ 2) ≤ ∑' (k : ℤ), rexp (-a * (x - ↑k * L) ^ 2)
    refine le_trans (by simp) (Summable.le_tsum ?_ 0 fun _ _ => (exp_pos _).le)
    --> ⊢ Summable fun k => rexp (-a * (x - ↑k * L) ^ 2)
    refine Complex.summable_ofReal.1 (((summable_quad (a := a * L ^ 2 / π) (by positivity) (a * x * L / π)).mul_left
      (Complex.exp (-a * x ^ 2))).congr fun k => ?_)
    --> k : ℤ
    --> ⊢ Complex.exp (-↑a * ↑x ^ 2) * Complex.exp (-↑π * ↑(a * L ^ 2 / π) * ↑k ^ 2 + 2 * ↑π * (↑a * ↑x * ↑L / ↑π) * ↑k) = ↑(rexp (-a * (x - ↑k * L) ^ 2))
    push_cast; rw [← Complex.exp_add]; congr 1; field_simp; /-> ⊢ ↑a * (-↑x ^ 2 + ↑L * ↑k * (-(↑L * ↑k) + ↑x * 2)) = -(↑a * (↑x - ↑L * ↑k) ^ 2) -/ ring
  have := sm 0; rw [show exp (-a * 0 ^ 2) = 1 by simp] at this
  --> this : 1 ≤ ∑' (k : ℤ), rexp (-a * (0 - ↑k * (8.4 / r)) ^ 2)
  unfold th gerr
  --> ⊢ rexp (-a * x ^ 2) ≤ ∑ P ∈ range n, ghat a r P * cos (↑P * r * π * x / 4.2) + (1 + 4 * (rexp (-a * (8.4 / r - S) ^ 2) / (1 - rexp (-a * (8.4 / r) ^ 2))) - ∑ P ∈ range n, ghat a r P) ∧ (|x| ≤ S → ∑ P ∈ range n, ghat a r P * cos (↑P * r * π * x / 4.2) - (1 + 4 * (rexp (-a * (8.4 / r - S) ^ 2) / (1 - rexp (-a * (8.4 / r) ^ 2))) - ∑ P ∈ range n, ghat a r P) ≤ rexp (-a * x ^ 2))
  exact ⟨by linarith [sm x], fun h => by linarith [images ha hS h]⟩
theorem cos_ft (ω z y : ℝ) : cos (ω * π * (z - y) / 4.2) = ∑ s ∈ range 2, ft ω s z * ft ω s y := by
  simp [sum_range_succ, ft, mul_sub, sub_div, cos_sub]
theorem th_nuc (a r n z) : ∑ k ∈ range 10, th a r n (z - znuc k) = ∑ P ∈ range n, ghat a r P * sfac (P * r) * ft (P * r) 0 z := by
  unfold th; rw [sum_comm]; refine sum_congr rfl fun P _ => ?_
  --> P : ℕ;  x✝ : P ∈ range n  ⊢ ∑ x ∈ range 10, ghat a r P * cos (↑P * r * π * (z - znuc x) / 4.2) = …
  have : ∑ k ∈ range 10, sin (P * r * π * znuc k / 4.2) = 0 := by
    have := sum_range_reflect (fun k => sin (P * r * π * znuc k / 4.2)) 10
    --> this : ∑ j ∈ range 10, sin (↑P * r * π * znuc (10 - 1 - j) / 4.2) = ∑ j ∈ range 10, sin (↑P * r * π * znuc j / 4.2)
    rw [sum_congr rfl (g := fun k => -sin (P * r * π * znuc k / 4.2)), sum_neg_distrib] at this
    --> this : -∑ x ∈ range 10, sin (↑P * r * π * znuc x / 4.2) = ∑ j ∈ range 10, sin (↑P * r * π * znuc j / 4.2)
    · linarith
    --> ⊢ ∀ x ∈ range 10, sin (↑P * r * π * znuc (10 - 1 - x) / 4.2) = -sin (↑P * r * π * znuc x / 4.2)
    intro k hk; rw [← sin_neg, znuc, znuc, Nat.cast_sub (by rw [mem_range] at hk; omega)]; congr 1; norm_num; /-> k : ℕ;  hk : k ∈ range 10  ⊢ ↑P * r * π * (7 / 25 * (9 - ↑k) - 63 / 50) / (21 / 5) = -(↑P * r * π * (7 / 25 * ↑k - 63 / 50) / (21 / 5)) -/ ring
  simp only [mul_sub, sub_div, cos_sub, ← mul_sum, sum_add_distrib, this, sfac, ft]; simp; /-> ⊢ ghat a r P * (cos (↑P * r * π * z / 4.2) * ∑ i ∈ range 10, cos (↑P * r * π * znuc i / 4.2)) = (ghat a r P * ∑ k ∈ range 10, cos (↑P * r * π * znuc k / 4.2)) * cos (↑P * r * π * z / 4.2) -/ ring

theorem gA_pos (j) : 0 < gA j := by unfold gA; /-> ⊢ 0 < (7.4 * rexp (0.38 * (↑j - 41.5))) ^ 2 -/ positivity
theorem gC_pos (j) : 0 < gC j := by have := gA_pos j; unfold gC; /-> this : 0 < gA j  ⊢ 0 < 0.999992 * 0.76 * √(gA j / π) -/ positivity
theorem gauss_lo (F : Zed.Facts) {x : ℝ} (hx : 0 < x) : ∑ j ∈ range 100, gC j * exp (-gA j * x ^ 2) ≤ 1 / x + 0.000000001 := by
  have := ((QM.minorant_poles 0 1 (by simp)).add (.sum (J := 100) fun j _ => QM.minorant_gaussian (-gC j) (gA_pos j).le)).le
    (g := gMesh) F.1 (by norm_num) (by simp [gMesh]) hx (by simp [gMesh, hx.le]) (by simp [gMesh])
  --> this : -1e-9 ≤ 0 / x ^ 2 + 1 / x + ∑ j ∈ range 100, -gC j * rexp (-gA j * x ^ 2)
  simp only [neg_mul (gC _), sum_neg_distrib, zero_div] at this; /-> this : -1e-9 ≤ 0 + 1 / x + -∑ x_1 ∈ range 100, gC x_1 * rexp (-gA x_1 * x ^ 2) -/ linarith
theorem gauss_hi (F : Zed.Facts) {x : ℝ} (hx : 0 < x) :
    1 / x ≤ gUp * ∑ j ∈ range 100, gC j * exp (-gA j * x ^ 2) + 0.0000012 + 0.00000000005 * (1 / x ^ 2) := by
  have := ((QM.minorant_poles 0.00000000005 (-1) (by norm_num)).add (.sum (J := 100) fun j _ =>
    QM.minorant_gaussian (gUp * gC j) (gA_pos j).le)).le
    (g := gMesh) F.2.1 (by norm_num) (by simp [gMesh]) hx (by simp [gMesh, hx.le]) (by simp [gMesh])
  --> this : -12e-7 ≤ 5e-11 / x ^ 2 + -1 / x + ∑ j ∈ range 100, gUp * gC j * rexp (-gA j * x ^ 2)
  simp only [mul_assoc, ← mul_sum] at this; /-> this : -12e-7 ≤ 5e-11 / x ^ 2 + -1 / x + gUp * ∑ i ∈ range 100, gC i * rexp (-gA i * x ^ 2) -/ linear_combination this
end Be
end
end

-- Module Orb
section
/-! Orbitals in space, and the kinetic energy of one particle. -/
noncomputable section
namespace Be
open Finset Numerics ComplexConjugate
open scoped Real
abbrev Pt := ℂ × ℝ
variable {f g h : ℝ → ℝ}

def bx : ℝ → ℝ := (Set.Ico (-2.1) 2.1).indicator 1
def bz (f : ℝ → ℝ) (z : ℝ) : ℂ := (bx z * f z : ℝ)
def orb (n m : ℕ) (f : ℝ → ℝ) (x : Pt) : ℂ := Lan n m x.1 * bz f x.2
theorem bx_cases (z) : bx z = 1 ∧ |z| ≤ 2.1 ∨ bx z = 0 ∧ 2.1 ≤ |z| := by
  by_cases h : z ∈ Set.Ico (-2.1) 2.1
  --> h : z ∈ Set.Ico (-2.1) 2.1
  · exact .inl ⟨Set.indicator_of_mem h _, abs_le.2 ⟨h.1, h.2.le⟩⟩
  --> h : z ∉ Set.Ico (-2.1) 2.1
  · exact .inr ⟨Set.indicator_of_notMem h _, not_lt.1 fun k => h ⟨(abs_lt.1 k).1.le, (abs_lt.1 k).2⟩⟩
theorem bx_nonneg (z) : 0 ≤ bx z := by rcases bx_cases z with h | h <;> simp [h.1]
theorem bx_le (z) : bx z ≤ 1 := by rcases bx_cases z with h | h <;> simp [h.1]
theorem bx_meas : Measurable bx := measurable_one.indicator measurableSet_Ico
theorem bx_bdd : BddR bx := .of bx_meas 1 fun z => (abs_of_nonneg (bx_nonneg z)).trans_le (bx_le z)
theorem bx_mul (z) : bx z * f z = (Set.Ico (-2.1) 2.1).indicator f z := by simp [bx, Set.indicator_apply]
theorem bx_bz (z) : bx z * bz f z = bz f z := by rcases bx_cases z with h | h <;> simp [bz, h.1]
theorem bx_orb (n m x) : bx x.2 * orb n m f x = orb n m f x := by rw [orb, mul_left_comm, bx_bz]
theorem int_bx' : ∫ z, bx z * f z = ∫ z in Set.Ico (-2.1) 2.1, f z := by
  simp only [bx_mul, integral_indicator measurableSet_Ico]
theorem int_bx : ∫ z, bx z * f z = zi f := by
  rw [int_bx', zi, intervalIntegral.integral_of_le (by norm_num), integral_Ico_eq_integral_Ioc]
theorem tame_bz (hf : Continuous f) : Tame (bz f) := by
  obtain ⟨C, hC⟩ := (isCompact_Icc (a := (-2.1 : ℝ)) (b := 2.1)).exists_bound_of_continuousOn hf.continuousOn
  --> C : ℝ;  hC : ∀ x ∈ Set.Icc (-2.1) 2.1, ‖f x‖ ≤ C
  refine ⟨BddR.of (bx_meas.mul hf.measurable) |C| fun z => ?_, Integrable.ofReal ?_⟩
  --> z : ℝ  ⊢ |bx z * f z| ≤ |C|
  · rcases bx_cases z with h | h <;> simp [h.1]
    --> h : bx z = 1 ∧ |z| ≤ 2.1  ⊢ |f z| ≤ |C|
    exact (hC z (abs_le.1 h.2)).trans (le_abs_self _)
  --> ⊢ Integrable (fun x => Real.mul✝ (bx x) (f x)) volume
  · show Integrable fun z => bx z * f z
    simp only [bx_mul]
    --> ⊢ Integrable (fun z => (Set.Ico (-2.1) 2.1).indicator f z) volume
    exact (hf.integrableOn_Icc.mono_set Set.Ico_subset_Icc_self).integrable_indicator measurableSet_Ico
theorem tame_orb (n m) (hf : Continuous f) : Tame (orb n m f) := (tame_Lan n m).prod (tame_bz hf)
theorem ip_bz : ip (bz f) (fun z => h z * bz g z) = zi fun z => h z * (f z * g z) := by
  rw [← int_bx, ← integral_complex_ofReal, ip]; congr 1; ext z
  --> z : ℝ  ⊢ (starRingEnd ℂ) (bz f z) * (↑(h z) * bz g z) = ↑(bx z * (h z * (f z * g z)))
  rcases bx_cases z with h | h <;> simp [bz, h.1]; /-> h : bx z = 1 ∧ |z| ≤ 2.1  ⊢ ↑(f z) * (↑(h✝ z) * ↑(g z)) = ↑(h✝ z) * (↑(f z) * ↑(g z)) -/ ring
theorem ip_bz1 : ip (bz f) (bz g) = zi fun z => f z * g z := by simpa using ip_bz (h := fun _ => 1)
theorem ip_orb (n m n' m') : ip (orb n m f) (orb n' m' g) = ((if n = n' ∧ m = m' then zi fun z => f z * g z else 0 : ℝ) : ℂ) := by
  unfold orb; rw [ip_tensor, ip_Lan, ip_bz1]; /-> ⊢ (if n = n' ∧ m = m' then 1 else 0) * ↑(zi fun z => f z * g z) = … -/ split_ifs <;> simp
theorem ip_orb_mon {α : ℝ} (hα : 0 ≤ α) (μ ν n1 m1 n2 m2 : ℕ) :
    ip (orb n1 m1 f) (fun x => mon μ ν x.1 * gs α x.1 * h x.2 * orb n2 m2 g x) =
      (((if n1 + μ + m2 = m1 + ν + n2 then rad1 α μ n1 m1 n2 m2 else 0) * zi fun z => h z * (f z * g z) : ℝ) : ℂ) := by
  rw [Complex.ofReal_mul, ← ip_Lan_mon hα, ← ip_bz, ← ip_tensor]; congr 1; ext x; rw [orb]; /-> x : Pt  ⊢ … * (Lan n2 m2 x.1 * bz g x.2) = mon μ ν x.1 * ↑(gs α x.1) * Lan n2 m2 x.1 * (↑(h x.2) * bz g x.2) -/ ring
theorem orb_zf (n m K s c) : orb n m (zf K s c) = fun x => ∑ k ∈ range K, (c k : ℂ) * orb n m (cm (2 * k + s)) x := by
  ext x; simp only [orb, bz, zf]; push_cast; simp only [mul_sum]; /-> x : Pt  ⊢ ∑ i ∈ range K, Lan n m x.1 * (↑(bx x.2) * (↑(c i) * ↑(cm (2 * i + s) x.2))) = ∑ x_1 ∈ range K, ↑(c x_1) * (Lan n m x.1 * (↑(bx x.2) * ↑(cm (2 * x_1 + s) x.2))) -/ exact sum_congr rfl fun _ _ => by ring

theorem cm_eq (k) : cm k = QM.cosineMode (-2.1) 2.1 k := by
  ext z; rw [cm, QM.cosineMode, cs, nrm, nN]; congr 1
  --> z : ℝ  ⊢ 1 / √(if k = 0 then 4.2 else 2.1) = (if k = 0 then 1 else √2) / √(2.1 - -2.1)
  · split_ifs; /-> h✝ : k = 0  ⊢ 1 / √4.2 = 1 / √(2.1 - -2.1) -/ norm_num
    --> h✝ : ¬k = 0  ⊢ 1 / √2.1 = √2 / √(2.1 - -2.1)
    rw [show (2.1 - -2.1 : ℝ) = 2 * 2.1 by norm_num, Real.sqrt_mul zero_le_two]; /-> ⊢ 1 / √2.1 = √2 / (√2 * √2.1) -/ field_simp
  --> z : ℝ  ⊢ Real.cos (↑k * (π * (z / 4.2 + 1 / 2))) = Real.cos (↑k * (π / (2.1 - -2.1) * (z - -2.1)))
  · congr 2; /-> ⊢ π * (z / 4.2 + 1 / 2) = π / (2.1 - -2.1) * (z - -2.1) -/ ring
theorem ip_bz_sq (hf : Continuous f) {u : ℝ → ℂ} (hu : Bdd u) : ‖ip (bz f) u‖ ^ 2 =
    (∫ z in Set.Ico (-2.1) 2.1, f z * (u z).re) ^ 2 + (∫ z in Set.Ico (-2.1) 2.1, f z * (u z).im) ^ 2 := by
  have a := integral_re ((tame_bz hf).ip hu); have b := integral_im ((tame_bz hf).ip hu)
  --> a : ∫ (x : ℝ), RCLike.re ((starRingEnd ℂ) (bz f x) * u x) = RCLike.re (∫ (x : ℝ), (starRingEnd ℂ) (bz f x) * u x)
  --> b : ∫ (x : ℝ), RCLike.im ((starRingEnd ℂ) (bz f x) * u x) = RCLike.im (∫ (x : ℝ), (starRingEnd ℂ) (bz f x) * u x)
  simp only [RCLike.re_to_complex, RCLike.im_to_complex] at a b
  --> a : ∫ (x : ℝ), ((starRingEnd ℂ) (bz f x) * u x).re = (∫ (x : ℝ), (starRingEnd ℂ) (bz f x) * u x).re
  --> b : ∫ (x : ℝ), ((starRingEnd ℂ) (bz f x) * u x).im = (∫ (x : ℝ), (starRingEnd ℂ) (bz f x) * u x).im
  rw [Complex.sq_norm, Complex.normSq_apply, ip, ← a, ← b, ← int_bx', ← int_bx']; /-> ⊢ ((∫ (x : ℝ), ((starRingEnd ℂ) (bz f x) * u x).re) * ∫ (x : ℝ), ((starRingEnd ℂ) (bz f x) * u x).re) + (∫ (x : ℝ), ((starRingEnd ℂ) (bz f x) * u x).im) * ∫ (x : ℝ), ((starRingEnd ℂ) (bz f x) * u x).im = (∫ (z : ℝ), bx z * (f z * (u z).re)) ^ 2 + (∫ (z : ℝ), bx z * (f z * (u z).im)) ^ 2 -/ simp [bz, sq, mul_assoc]
theorem ex_bx {u : ℝ → ℂ} (hu : Tame u) : ex bx u =
    (∫ z in Set.Ico (-2.1) 2.1, (u z).re ^ 2) + ∫ z in Set.Ico (-2.1) 2.1, (u z).im ^ 2 := by
  rw [ex, int_bx', ← integral_add]
  --> ⊢ ∫ (z : ℝ) in Set.Ico (-2.1) 2.1, ‖u z‖ ^ 2 = ∫ (a : ℝ) in Set.Ico (-2.1) 2.1, (u a).re ^ 2 + (u a).im ^ 2
  · simp only [Complex.sq_norm, Complex.normSq_apply]; /-> ⊢ ∫ (z : ℝ) in Set.Ico (-2.1) 2.1, (u z).re * (u z).re + (u z).im * (u z).im = … -/ simp only [sq]
  --> ⊢ Integrable (fun z => (u z).re ^ 2) (volume.restrict (Set.Ico (-2.1) 2.1))
  exacts [(hu.memLp.re.restrict _).integrable_sq, (hu.memLp.im.restrict _).integrable_sq]
theorem par_cm : Par (fun k => bz (cm k)) bx := by
  refine ⟨fun k => tame_bz (cm_cont k), bx_bdd, fun u hu => ?_⟩
  --> u : ℝ → ℂ;  hu : Tame u  ⊢ HasSum (fun i => ‖ip (bz (cm i)) u‖ ^ 2) (ex bx u)
  have P := (QM.parseval_cosineMode (a := -2.1) (b := 2.1) (by norm_num)).hasSum
  --> P : ∀ (f : ℝ → ℝ), MemLp f 2 (volume.restrict (Set.Ico (-2.1) 2.1)) → HasSum (fun m => (∫ (x : ℝ) in Set.Ico (-2.1) 2.1, QM.cosineMode (-2.1) 2.1 m x * f x) ^ 2) (∫ (x : ℝ) in Set.Ico (-2.1) 2.1, f x ^ 2)
  simp only [ip_bz_sq (cm_cont _) hu.1, ex_bx hu]; simp only [cm_eq]
  --> ⊢ HasSum (fun i => (∫ (z : ℝ) in Set.Ico (-2.1) 2.1, QM.cosineMode (-2.1) 2.1 i z * (u z).re) ^ 2 + (∫ (z : ℝ) in Set.Ico (-2.1) 2.1, QM.cosineMode (-2.1) 2.1 i z * (u z).im) ^ 2) ((∫ (z : ℝ) in Set.Ico (-2.1) 2.1, (u z).re ^ 2) + ∫ (z : ℝ) in Set.Ico (-2.1) 2.1, (u z).im ^ 2)
  exact (P _ (hu.memLp.re.restrict _)).add (P _ (hu.memLp.im.restrict _))

/-- The Landau level and guiding centre of the function with angular momentum `l - 3` and `v` radial nodes. -/
def tn (t : ℤ × ℕ) : ℕ := t.2 + (3 - t.1).toNat
def tm (t : ℤ × ℕ) : ℕ := t.2 + (t.1 - 3).toNat
def tEq : ℤ × ℕ ≃ ℕ × ℕ := ⟨fun t => (tn t, tm t), fun p => (p.2 - p.1 + 3, min p.1 p.2),
  fun t => by ext <;> simp only [tn, tm] <;> omega, fun t => by ext <;> simp only [tn, tm] <;> omega⟩
abbrev Ix := (ℤ × ℕ) × ℕ
def ee (i : Ix) : Pt → ℂ := orb (tn i.1) (tm i.1) (cm i.2)
def Ek (i : Ix) : ℝ := 1500 * tn i.1 + (i.2 * π / 4.2) ^ 2 / 2
theorem par_t : Par (fun t => Lan (tn t) (tm t)) fun _ => 1 :=
  ⟨fun _ => tame_Lan _ _, .const 1, fun f hf => tEq.hasSum_iff.2 (par_Lan.sum f hf)⟩
theorem par_ee : Par ee fun x => bx x.2 := by have := par_t.prod par_cm; simp only [one_mul] at this; /-> this : Par (fun i p => Lan (tn i.1) (tm i.1) p.1 * bz (cm i.2) p.2) fun p => bx p.2 -/ exact this
theorem ip_ee (i j) : ip (ee i) (ee j) = if i = j then 1 else 0 := by
  have : tn i.1 = tn j.1 ∧ tm i.1 = tm j.1 ↔ i.1 = j.1 := by simp only [tn, tm, Prod.ext_iff]; /-> ⊢ i.1.2 + (3 - i.1.1).toNat = j.1.2 + (3 - j.1.1).toNat ∧ i.1.2 + (i.1.1 - 3).toNat = j.1.2 + (j.1.1 - 3).toNat ↔ i.1.1 = j.1.1 ∧ i.1.2 = j.1.2 -/ omega
  simp only [ee, ip_orb, zi_cm, this, ← ite_and, ← Prod.ext_iff]; /-> ⊢ ↑(if i = j then 1 else 0) = if i = j then 1 else 0 -/ split_ifs <;> simp

section
variable {X Y : Type} [MeasureSpace X] [MeasureSpace Y] [SigmaFinite (volume : Measure X)] [SigmaFinite (volume : Measure Y)]
  {F : X × Y → ℂ} {ι κ : Type*}
theorem Tame.ae (hF : Tame F) : ∀ᵐ y, Tame fun x => F (x, y) := hF.2.prod_left_ae.mono fun y h => ⟨hF.1.slice y, h⟩
theorem lift_ae {s : Finset ι} {e : ι → X → ℂ} (he : ∀ i, Tame (e i)) (hF : Tame F) {q : X × Y → ℝ}
    (hq : Integrable q) {c : ι → ℝ} (h : ∀ᵐ y, ∑ i ∈ s, c i * ‖pip (e i) F y‖ ^ 2 ≤ ∫ x, q (x, y)) :
    ∑ i ∈ s, c i * nsq (pip (e i) F) ≤ ∫ p, q p := by
  have I (i) (_ : i ∈ s) := ((he i).pip hF).sq.const_mul (c i)
  --> I : ∀ i ∈ s, Integrable (fun x => c i * ‖pip (e i) F x‖ ^ 2) volume
  simp only [nsq, ← integral_const_mul]
  --> ⊢ ∑ i ∈ s, ∫ (a : Y), c i * ‖pip (e i) F a‖ ^ 2 ≤ ∫ (p : X × Y), q p
  rw [← integral_finsetSum _ I]
  --> ⊢ ∫ (a : Y), ∑ i ∈ s, c i * ‖pip (e i) F a‖ ^ 2 ≤ ∫ (p : X × Y), q p
  exact (integral_mono_ae (integrable_finsetSum _ I) hq.integral_prod_right h).trans (integral_prod_symm _ hq).ge
theorem lift_two {s : Finset ι} (t : Finset κ) {e : ι → X → ℂ} {d : κ → Y → ℂ} {w} (P : Par d w) (hw : ∀ y, w y ≤ 1)
    (he : ∀ i, Tame (e i)) (hF : Tame F) {q : X × Y → ℝ}
    (hq : Integrable q) {c : ι → ℝ} (hc : ∀ i, 0 ≤ c i) (h : ∀ᵐ y, ∑ i ∈ s, c i * ‖pip (e i) F y‖ ^ 2 ≤ ∫ x, q (x, y)) :
    ∑ i ∈ s, ∑ k ∈ t, c i * ‖ip (fun p : X × Y => e i p.1 * d k p.2) F‖ ^ 2 ≤ ∫ p, q p := by
  refine (sum_le_sum fun i _ => ?_).trans (lift_ae he hF hq h)
  --> i : ι;  x✝ : i ∈ s
  --> ⊢ ∑ k ∈ t, c i * ‖ip (fun p => e i p.1 * d k p.2) F‖ ^ 2 ≤ c i * nsq (pip (e i) F)
  simp only [← mul_sum, ip_prod (he _) (P.tame _) hF.1]
  --> ⊢ c i * ∑ i_1 ∈ t, ‖ip (d i_1) (pip (e i) F)‖ ^ 2 ≤ c i * nsq (pip (e i) F)
  refine mul_le_mul_of_nonneg_left ((sum_le_hasSum _ (fun _ _ => by positivity) (P.sum _ ((he i).pip hF))).trans ?_) (hc i)
  --> ⊢ ex w (pip (e i) F) ≤ nsq (pip (e i) F)
  simpa using ex_mono ((he i).pip hF) P.bdd (.const 1) hw
end

theorem kin_bessel {u a b d : Pt → ℂ} (hu : Tame u) (ha : Tame a) (hb : Tame b) (hd : Tame d)
    (D : ∀ z, Der (fun x => u (x, z)) (fun x => a (x, z)) fun x => b (x, z))
    (C : ∀ x, ContDiff ℝ 1 fun z => u (x, z)) (Z : ∀ x z, HasDerivAt (fun z => u (x, z)) (d (x, z)) z)
    (s : Finset (ℤ × ℕ)) (t : Finset ℕ) : ∑ i ∈ s ×ˢ t, Ek i * ‖ip (ee i) u‖ ^ 2 ≤
      ∫ x, (750 * (‖a x‖ ^ 2 + ‖b x‖ ^ 2 - ‖u x‖ ^ 2) + ‖d x‖ ^ 2 / 2) := by
  have I := (ha.sq.fun_add hb.sq).sub' hu.sq
  --> I : Integrable (fun a_1 => ‖a a_1‖ ^ 2 + ‖b a_1‖ ^ 2 - ‖u a_1‖ ^ 2) volume
  have A := lift_two (s := s) t par_cm bx_le par_t.tame hu I (c := fun t => 2 * tn t) (fun _ => by positivity) (by
    --> ⊢ ∀ᵐ (y : ℝ), ∑ i ∈ s, 2 * ↑(tn i) * ‖pip (Lan (tn i) (tm i)) u y‖ ^ 2 ≤ ∫ (x : ℂ), ‖a (x, y)‖ ^ 2 + ‖b (x, y)‖ ^ 2 - ‖u (x, y)‖ ^ 2
    filter_upwards [hu.ae, ha.ae, hb.ae] with z hu ha hb
    --> z : ℝ;  hu : Tame fun x => u (x, z);  ha : Tame fun x => a (x, z);  hb : Tame fun x => b (x, z)
    --> ⊢ ∑ i ∈ s, 2 * ↑(tn i) * ‖pip (Lan (tn i) (tm i)) u z‖ ^ 2 ≤ ∫ (x : ℂ), ‖a (x, z)‖ ^ 2 + ‖b (x, z)‖ ^ 2 - ‖u (x, z)‖ ^ 2
    rw [integral_sub (ha.sq.fun_add hb.sq) hu.sq, integral_add ha.sq hb.sq]
    --> ⊢ … ≤ ((∫ (a_1 : ℂ), ‖a (a_1, z)‖ ^ 2) + ∫ (a : ℂ), ‖b (a, z)‖ ^ 2) - ∫ (a : ℂ), ‖u (a, z)‖ ^ 2
    refine sum_le_hasSum (L := .unconditional _) _ (fun _ _ => by positivity) ?_
    --> ⊢ HasSum (fun i => …) (… - ∫ (a : ℂ), ‖u (a, z)‖ ^ 2)
    have := (tEq.hasSum_iff.2 ((D z).hasSum hu ha hb)).sub (par_t.sum _ hu)
    --> this : HasSum (fun b => ((fun t => (2 * ↑t.1 + 1) * ‖ip (Lan t.1 t.2) fun x => u (x, z)‖ ^ 2) ∘ ⇑tEq) b - ‖ip (Lan (tn b) (tm b)) fun x => u (x, z)‖ ^ 2) (((nsq fun x => a (x, z)) + nsq fun x => b (x, z)) - ex (fun x => 1) fun x => u (x, z))
    simpa [tEq, add_mul, pip, nsq] using this)
  --> A : ∑ i ∈ s, ∑ k ∈ t, 2 * ↑(tn i) * ‖ip (fun p => Lan (tn i) (tm i) p.1 * bz (cm k) p.2) u‖ ^ 2 ≤ ∫ (p : ℂ × ℝ), ‖a p‖ ^ 2 + ‖b p‖ ^ 2 - ‖u p‖ ^ 2
  have sw : MeasurePreserving (Prod.swap : ℝ × ℂ → Pt) := Measure.measurePreserving_swap
  have B := lift_two (s := t) s par_t (fun _ => le_rfl) par_cm.tame (hu.comp sw) (hd.comp sw).sq
    (c := fun k => (k * π / 4.2) ^ 2) (fun _ => by positivity) (by
    --> ⊢ ∀ᵐ (y : ℂ), ∑ i ∈ t, (↑i * π / 4.2) ^ 2 * ‖pip (bz (cm i)) (fun y => u y.swap) y‖ ^ 2 ≤ ∫ (x : ℝ), ‖d (x, y).swap‖ ^ 2
    filter_upwards [(hd.comp sw).ae] with x hd
    --> x : ℂ;  hd : Tame fun x_1 => d (x_1, x).swap
    --> ⊢ ∑ i ∈ t, (↑i * π / 4.2) ^ 2 * ‖pip (bz (cm i)) (fun y => u y.swap) x‖ ^ 2 ≤ ∫ (x_1 : ℝ), ‖d (x_1, x).swap‖ ^ 2
    have k (L : ℂ →L[ℝ] ℝ) := (QM.expands_cosine_interval (a := -2.1) (b := 2.1) (by norm_num) (L.contDiff.comp (C x))).energy t
    --> k : ∀ (L : ℂ →L[ℝ] ℝ), ∑ m ∈ t, (↑m * π / (2.1 - -2.1)) ^ 2 * (∫ (x_1 : ℝ) in Set.Ico (-2.1) 2.1, QM.cosineMode (-2.1) 2.1 m x_1 * (⇑L ∘ fun z => u (x, z)) x_1) ^ 2 ≤ ∫ (x_1 : ℝ) in Set.Ico (-2.1) 2.1, deriv (⇑L ∘ fun z => u (x, z)) x_1 ^ 2
    simp only [fun (L : ℂ →L[ℝ] ℝ) z => (L.hasFDerivAt.comp_hasDerivAt z (Z x z)).deriv, show (2.1 - -2.1 : ℝ) = 4.2 by norm_num] at k
    --> k : ∀ (L : ℂ →L[ℝ] ℝ), ∑ x_1 ∈ t, (↑x_1 * π / 4.2) ^ 2 * (∫ (x_2 : ℝ) in Set.Ico (-2.1) 2.1, QM.cosineMode (-2.1) 2.1 x_1 x_2 * (⇑L ∘ fun z => u (x, z)) x_2) ^ 2 ≤ ∫ (x_1 : ℝ) in Set.Ico (-2.1) 2.1, L (d (x, x_1)) ^ 2
    refine le_trans ?_ (show ex bx _ ≤ nsq _ by simpa using ex_mono hd bx_bdd (.const 1) bx_le)
    --> ⊢ ∑ i ∈ t, (↑i * π / 4.2) ^ 2 * ‖pip (bz (cm i)) (fun y => u y.swap) x‖ ^ 2 ≤ ex bx fun x_1 => d (x, x_1)
    simp only [pip, ip_bz_sq (cm_cont _) ((hu.comp sw).1.slice x), mul_add, sum_add_distrib]; simp only [cm_eq]
    --> ⊢ ∑ x_1 ∈ t, (↑x_1 * π / 4.2) ^ 2 * (∫ (z : ℝ) in Set.Ico (-2.1) 2.1, QM.cosineMode (-2.1) 2.1 x_1 z * (u (z, x).swap).re) ^ 2 + ∑ x_1 ∈ t, (↑x_1 * π / 4.2) ^ 2 * (∫ (z : ℝ) in Set.Ico (-2.1) 2.1, QM.cosineMode (-2.1) 2.1 x_1 z * (u (z, x).swap).im) ^ 2 ≤ ex bx fun x_1 => d (x, x_1)
    exact (add_le_add (k Complex.reCLM) (k Complex.imCLM)).trans (ex_bx hd).ge)
  --> B : ∑ i ∈ t, ∑ k ∈ s, (↑i * π / 4.2) ^ 2 * ‖ip (fun p => bz (cm i) p.1 * Lan (tn k) (tm k) p.2) fun y => u y.swap‖ ^ 2 ≤ ∫ (p : ℝ × ℂ), ‖d p.swap‖ ^ 2
  have e (τ k) : ip (fun p : ℝ × ℂ => bz (cm k) p.1 * Lan (tn τ) (tm τ) p.2) (fun p => u p.swap) = ip (ee (τ, k)) u := by
    refine Eq.trans ?_ (integral_prod_swap _); simp only [ip, ee, orb, mul_comm (bz _ _)]; /-> ⊢ ∫ (x : ℝ × ℂ), (starRingEnd ℂ) (Lan (tn τ) (tm τ) x.2 * bz (cm k) x.1) * u x.swap = ∫ (z : ℝ × ℂ), (starRingEnd ℂ) (Lan (tn τ) (tm τ) z.swap.1 * bz (cm k) z.swap.2) * u z.swap ∂volume.prod volume -/ rfl
  simp only [e] at B
  --> B : ∑ x ∈ t, ∑ x_1 ∈ s, (↑x * π / 4.2) ^ 2 * ‖ip (ee (x_1, x)) u‖ ^ 2 ≤ ∫ (p : ℝ × ℂ), ‖d p.swap‖ ^ 2
  rw [sum_comm, show ∫ p : ℝ × ℂ, ‖d p.swap‖ ^ 2 = ∫ x, ‖d x‖ ^ 2 from integral_prod_swap (fun x => ‖d x‖ ^ 2)] at B
  --> B : ∑ y ∈ s, ∑ x ∈ t, (↑x * π / 4.2) ^ 2 * ‖ip (ee (y, x)) u‖ ^ 2 ≤ ∫ (x : Pt), ‖d x‖ ^ 2
  rw [integral_add (I.const_mul _) (hd.sq.div_const _), integral_const_mul, integral_div]
  --> ⊢ … ≤ (750 * ∫ (a_1 : Pt), ‖a a_1‖ ^ 2 + ‖b a_1‖ ^ 2 - ‖u a_1‖ ^ 2) + (∫ (a : Pt), ‖d a‖ ^ 2) / 2
  refine le_trans (le_of_eq ?_) (add_le_add (mul_le_mul_of_nonneg_left A (by norm_num)) (div_le_div_of_nonneg_right B zero_le_two))
  --> ⊢ … = 750 * ∑ i ∈ s, ∑ k ∈ t, 2 * ↑(tn i) * ‖ip (fun p => Lan (tn i) (tm i) p.1 * bz (cm k) p.2) u‖ ^ 2 + (∑ y ∈ s, ∑ x ∈ t, (↑x * π / 4.2) ^ 2 * ‖ip (ee (y, x)) u‖ ^ 2) / 2
  simp only [sum_product, mul_sum, sum_div, ← sum_add_distrib]
  --> ⊢ ∑ x ∈ s, ∑ y ∈ t, Ek (x, y) * ‖ip (ee (x, y)) u‖ ^ 2 = ∑ x ∈ s, ∑ x_1 ∈ t, (750 * (2 * ↑(tn x) * ‖ip (fun p => Lan (tn x) (tm x) p.1 * bz (cm x_1) p.2) u‖ ^ 2) + (↑x_1 * π / 4.2) ^ 2 * ‖ip (ee (x, x_1)) u‖ ^ 2 / 2)
  refine sum_congr rfl fun _ _ => sum_congr rfl fun _ _ => ?_
  --> x✝³ : ℤ × ℕ;  x✝² : x✝³ ∈ s;  x✝¹ : ℕ;  x✝ : x✝¹ ∈ t
  --> ⊢ Ek (x✝³, x✝¹) * ‖ip (ee (x✝³, x✝¹)) u‖ ^ 2 = 750 * (2 * ↑(tn x✝³) * ‖ip (fun p => Lan (tn x✝³) (tm x✝³) p.1 * bz (cm x✝¹) p.2) u‖ ^ 2) + (↑x✝¹ * π / 4.2) ^ 2 * ‖ip (ee (x✝³, x✝¹)) u‖ ^ 2 / 2
  unfold Ek ee orb; /-> ⊢ (1500 * ↑(tn (x✝³, x✝¹).1) + (↑(x✝³, x✝¹).2 * π / 4.2) ^ 2 / 2) * ‖ip (fun x => Lan (tn (x✝³, x✝¹).1) (tm (x✝³, x✝¹).1) x.1 * bz (cm (x✝³, x✝¹).2) x.2) u‖ ^ 2 = … + (↑x✝¹ * π / 4.2) ^ 2 * ‖ip (fun x => Lan (tn (x✝³, x✝¹).1) (tm (x✝³, x✝¹).1) x.1 * bz (cm (x✝³, x✝¹).2) x.2) u‖ ^ 2 / 2 -/ ring

/-- Separating the transverse and parallel coordinates of two particles. -/
theorem HI.sep {A : ℂ × ℂ → ℂ} {r : ℝ} (H : HI A r) (k : ℝ → ℝ → ℝ) (f g : ℝ → ℝ) {F : Pt × Pt → ℂ} (hF : Integrable F)
    (e : ∀ x y, F (x, y) = A (x.1, y.1) * ((bx x.2 * f x.2 * (bx y.2 * (k x.2 y.2 * g y.2)) : ℝ) : ℂ)) :
    ∫ p, F p = (r * zi2 k f g : ℝ) := by
  erw [integral_prod _ hF]
  --> ⊢ ∫ (x : Pt) (y : Pt), F (x, y) = ↑(r * zi2 k f g)
  have a (x : Pt) : ∫ y, F (x, y) = (∫ w, A (x.1, w)) * (bx x.2 * (zi (fun y => k x.2 y * g y) * f x.2) : ℝ) := by
    simp only [e]
    --> ⊢ ∫ (y : Pt), A (x.1, y.1) * ↑(bx x.2 * f x.2 * (bx y.2 * (k x.2 y.2 * g y.2))) = …
    refine (integral_prod_mul (fun w => A (x.1, w)) fun y => ((bx x.2 * f x.2 * (bx y * (k x.2 y * g y)) : ℝ) : ℂ)).trans ?_
    --> ⊢ (∫ (x_1 : ℂ), A (x.1, x_1) ∂volume) * ∫ (y : ℝ), ↑(bx x.2 * f x.2 * (bx y * (k x.2 y * g y))) ∂volume = …
    rw [integral_complex_ofReal, integral_const_mul, int_bx]; congr 2; /-> ⊢ (bx x.2 * f x.2 * zi fun a => k x.2 a * g a) = bx x.2 * ((zi fun y => k x.2 y * g y) * f x.2) -/ ring
  simp only [a]
  --> ⊢ ∫ (x : Pt), (∫ (w : ℂ), A (x.1, w)) * ↑(bx x.2 * ((zi fun y => k x.2 y * g y) * f x.2)) = ↑(r * zi2 k f g)
  refine (integral_prod_mul (fun x => ∫ w, A (x, w)) fun x => ((bx x * (zi (fun y => k x y * g y) * f x) : ℝ) : ℂ)).trans ?_
  --> ⊢ (∫ (x : ℂ), ∫ (w : ℂ), A (x, w) ∂volume) * ∫ (y : ℝ), ↑(bx y * ((zi fun y_1 => k y y_1 * g y_1) * f y)) ∂volume = ↑(r * zi2 k f g)
  rw [integral_complex_ofReal, int_bx, ← integral_prod _ H.1]; erw [H.2]; /-> ⊢ ↑r * ↑(zi fun x => (zi fun y => k x y * g y) * f x) = ↑(r * zi2 k f g) -/ simp [zi2]
def pot2 (α : ℝ) (k : ℝ → ℝ → ℝ) (p : Pt × Pt) : ℝ := gs α (p.1.1 - p.2.1) * k p.1.2 p.2.2
theorem pot2_bdd {α} {k : ℝ → ℝ → ℝ} (hα : 0 ≤ α) (hk : BddR fun p : ℝ × ℝ => k p.1 p.2) : BddR (pot2 α k) :=
  ((gs_bdd hα).comp (by fun_prop)).mul (hk.comp (e := fun p : Pt × Pt => (p.1.2, p.2.2)) (by fun_prop))
def tens (a b : Pt → ℂ) (p : Pt × Pt) : ℂ := a p.1 * b p.2
theorem ip_pot2 {α} {k : ℝ → ℝ → ℝ} (hα : 0 ≤ α) (hk : BddR fun p : ℝ × ℝ => k p.1 p.2) {f1 f2 f3 f4 : ℝ → ℝ}
    (h1 : Continuous f1) (h2 : Continuous f2) (h3 : Continuous f3) (h4 : Continuous f4) (n1 m1 n2 m2 n3 m3 n4 m4 : ℕ) :
    ip (tens (orb n1 m1 f1) (orb n3 m3 f3)) (fun p => pot2 α k p * tens (orb n2 m2 f2) (orb n4 m4 f4) p) =
      ((if n1 + m2 + (n3 + m4) = m1 + n2 + (m3 + n4) then rad2 α n1 m1 n2 m2 n3 m3 n4 m4 else 0) *
        zi2 k (fun z => f1 z * f2 z) (fun z => f3 z * f4 z) : ℝ) := by
  refine (int_Lan2 hα n1 m1 n2 m2 n3 m3 n4 m4).sep _ _ _ (((tame_orb _ _ h1).prod (tame_orb _ _ h3)).ip
    ((pot2_bdd hα hk).c.mul ((tame_orb _ _ h2).prod (tame_orb _ _ h4)).1)) fun x y => ?_
  --> x y : Pt
  --> ⊢ (starRingEnd ℂ) (tens (orb n1 m1 f1) (orb n3 m3 f3) (x, y)) * (fun p => …) (x, y) = (starRingEnd ℂ) (Lan n1 m1 (x.1, y.1).1) * Lan n2 m2 (x.1, y.1).1 * ((starRingEnd ℂ) (Lan n3 m3 (x.1, y.1).2) * Lan n4 m4 (x.1, y.1).2) * ↑(gs α ((x.1, y.1).1 - (x.1, y.1).2)) * ↑(bx x.2 * (f1 x.2 * f2 x.2) * (bx y.2 * (k x.2 y.2 * (f3 y.2 * f4 y.2))))
  rcases bx_cases x.2 with h | h <;> rcases bx_cases y.2 with h' | h' <;> simp [tens, orb, bz, pot2, h.1, h'.1]; ring
theorem ft_bdd (ω s) : BddR (ft ω s) := .of (ft_cont ω s).measurable 1 fun _ => Real.abs_cos_le_one _
theorem cs_bdd (p) : BddR (cs p) := .of (cs_cont p).measurable 1 fun _ => Real.abs_cos_le_one _
end Be
end
end

-- Module State
section
/-! Means in a state of Fock space. -/
noncomputable section
namespace Be
open Finset ComplexConjugate Function Filter Topology RealInnerProductSpace
abbrev FV := Vec Pt
variable {n : ℕ} {Φ Φ' : FV} {f g : Pt → ℂ} {ι : Type*}

def An (f : Pt → ℂ) : Module.End ℝ FV := remove fun x => conj (f x)
def Hom (n : ℕ) (Φ : FV) : Prop := ∀ k, k ≠ n → Φ.part k = 0
def F1 (n : ℕ) (Φ : FV) (p : Pt × (Fin n → Pt)) : ℂ := Φ.part (n + 1) (Fin.cons p.1 p.2)
def F2 (n : ℕ) (Φ : FV) (p : (Pt × Pt) × (Fin n → Pt)) : ℂ := Φ.part (n + 2) (Fin.cons p.1.1 (Fin.cons p.1.2 p.2))
def Ex (n : ℕ) (W : (Fin n → Pt) → ℝ) (Φ : FV) : ℝ := ex W (Φ.part n) / n.factorial
def E1 (n : ℕ) (v : Pt → ℝ) (Φ : FV) : ℝ := ex (fun p => v p.1) (F1 n Φ) / n.factorial
def E2 (n : ℕ) (v : Pt × Pt → ℝ) (Φ : FV) : ℝ := ex (fun p => v p.1) (F2 n Φ) / n.factorial
theorem Hom.inner (h : Hom n Φ) : ⟪Φ, Φ'⟫ = (ip (Φ.part n) (Φ'.part n)).re / n.factorial :=
  tsum_eq_single n fun k hk => by simp [pairing, ip, h k hk]
theorem Hom.an (h : Hom (n + 1) Φ) (hf : Tame f) : Hom n (An f Φ) := fun k hk => by
  --> ⊢ Vec.part ((An f) Φ) k = 0
  ext z; /-> z : Fin k → Pt  ⊢ Vec.part ((An f) Φ) k z = 0 z -/ simp [An, part_remove _ hf.cj, lower, h (k + 1) (by omega)]
theorem Hom.cr (h : Hom n Φ) (hf : Tame f) : Hom (n + 1) (add f Φ) := by
  rintro (_ | k) hk; /-> hk : 0 ≠ n + 1  ⊢ ((add f) Φ).part 0 = 0 -/ exact part_add_zero _ hf
  --> k : ℕ;  hk : k + 1 ≠ n + 1  ⊢ ((add f) Φ).part (k + 1) = 0
  ext z; /-> z : Fin (k + 1) → Pt  ⊢ ((add f) Φ).part (k + 1) z = 0 z -/ simp [part_add_succ _ hf, raise, tensor, h k (by omega)]
theorem Hom.smul (h : Hom n Φ) (c : ℝ) : Hom n (c • Φ) := fun k hk => by ext z; /-> z : Fin k → Pt  ⊢ Vec.part (c • Φ) k z = 0 z -/ simp [h k hk]
theorem preserving_cons2 : MeasurePreserving fun p : (Pt × Pt) × (Fin n → Pt) =>
    (Fin.cons p.1.1 (Fin.cons p.1.2 p.2) : Fin (n + 2) → Pt) :=
  (preserving_cons.comp ((MeasurePreserving.id volume).prod preserving_cons)).comp volume_preserving_prodAssoc
theorem tame_F1 : Tame (F1 n Φ) := (Φ.tame _).comp preserving_cons
theorem tame_F2 : Tame (F2 n Φ) := (Φ.tame _).comp preserving_cons2
theorem part_An (hf : Tame f) : (An f Φ).part n = pip f (F1 n Φ) := part_remove _ hf.cj
theorem part_An2 (hf : Tame f) (hg : Tame g) : (An g (An f Φ)).part n = pip (tens f g) (F2 n Φ) := by
  ext z; rw [part_An hg]; unfold F1; rw [part_An hf]; /-> z : Fin n → Pt  ⊢ pip g (fun p => pip f (F1 (n + 1) Φ) (Fin.cons p.1 p.2)) z = pip (tens f g) (F2 n Φ) z -/ exact (ip_prod hf hg (tame_F2.1.slice z)).symm
theorem An_sum {s : Finset ι} {f : ι → Pt → ℂ} (hf : ∀ i ∈ s, Tame (f i)) (c : ι → ℝ) :
    An (fun y => ∑ i ∈ s, c i * f i y) Φ = ∑ i ∈ s, c i • An (f i) Φ := by
  simp only [An, map_sum, map_mul, Complex.conj_ofReal]; /-> ⊢ (remove fun x => ∑ x_1 ∈ s, ↑(c x_1) * (starRingEnd ℂ) (f x_1 x)) Φ = ∑ i ∈ s, c i • (remove fun x => (starRingEnd ℂ) (f i x)) Φ -/ exact remove_sum _ (fun i hi => (hf i hi).cj) c
theorem int_comp {X Y : Type} [MeasureSpace X] [MeasureSpace Y] {e : Y → X} (he : MeasurePreserving e) {q : X → ℝ}
    (hq : Integrable q) : ∫ x, q x = ∫ y, q (e y) := by
  rw [← integral_map he.aemeasurable (he.map_eq ▸ hq.1), he.map_eq]
theorem norm_perm (σ : Equiv.Perm (Fin n)) (z) : ‖Φ.part n (z ∘ σ)‖ = ‖Φ.part n z‖ := by
  rw [Φ.anti, parity]; /-> ⊢ ‖↑↑(Equiv.Perm.sign σ) * Vec.part Φ n z‖ = ‖Vec.part Φ n z‖ -/ rcases Int.units_eq_one_or (Equiv.Perm.sign σ) with h | h <;> simp [h]
theorem ex_perm {W : (Fin n → Pt) → ℝ} (hW : BddR W) (σ : Equiv.Perm (Fin n)) :
    ex (fun z => W (z ∘ σ)) (Φ.part n) = ex W (Φ.part n) := by
  rw [ex, ex, int_comp (preserving_perm σ) ((Φ.tame n).ex hW)]; /-> ⊢ ∫ (x : Fin n → Pt), W (x ∘ ⇑σ) * ‖Vec.part Φ n x‖ ^ 2 = ∫ (y : Fin n → Pt), W (y ∘ ⇑σ) * ‖Vec.part Φ n (y ∘ ⇑σ)‖ ^ 2 -/ simp only [norm_perm]
def W1 (v : Pt → ℝ) (x : Fin n → Pt) : ℝ := ∑ i, v (x i)
def W2 (w : Pt × Pt → ℝ) (x : Fin n → Pt) : ℝ := ∑ i, ∑ j ∈ Iio i, w (x i, x j)
theorem BddR.w1 {v} (h : BddR v) : BddR (W1 (n := n) v) := .sum fun _ _ => h.comp (by fun_prop)
theorem BddR.w2 {v} (h : BddR v) : BddR (W2 (n := n) v) := .sum fun _ _ => .sum fun _ _ => h.comp (by fun_prop)
theorem Ex_W1 {v} (hv : BddR v) : Ex (n + 1) (W1 v) Φ = E1 n v Φ := by
  have b (i) : BddR fun x : Fin (n + 1) → Pt => v (x i) := hv.comp (by fun_prop)
  have this (i) : ex (fun x : Fin (n + 1) → Pt => v (x i)) (Φ.part _) = ex (fun p => v p.1) (F1 n Φ) := by
    have := (ex_perm (Φ := Φ) (b 0) (Equiv.swap 0 i)).trans (int_comp preserving_cons ((Φ.tame _).ex (b 0)))
    --> this : ex (fun z => v ((z ∘ ⇑(Equiv.swap 0 i)) 0)) (Vec.part Φ (n + 1)) = ∫ (y : Pt × (Fin n → Pt)), (fun x => v (x 0)) (Fin.cons y.1 y.2) * ‖Vec.part Φ (n + 1) (Fin.cons y.1 y.2)‖ ^ 2
    simp only [comp_apply, Equiv.swap_apply_left] at this; /-> this : ex (fun z => v (z i)) (Vec.part Φ (n + 1)) = ∫ (y : Pt × (Fin n → Pt)), v (Fin.cons y.1 y.2 0) * … -/ exact this
  --> this : ∀ (i : Fin (n + 1)), ex (fun x => v (x i)) (Vec.part Φ (n + 1)) = ex (fun p => v p.1) (F1 n Φ)
  unfold Ex W1 E1; rw [ex_sum (Φ.tame _) fun i _ => b i]
  --> ⊢ (∑ i, ex (fun x => v (x i)) (Vec.part Φ (n + 1))) / ↑(n + 1).factorial = ex (fun p => v p.1) (F1 n Φ) / ↑n.factorial
  simp [this, Nat.factorial_succ, mul_div_mul_left, Nat.cast_add_one_ne_zero]
theorem pairs_const (n : ℕ) (c : ℝ) : ∑ i : Fin n, ∑ _j ∈ Iio i, c = n * (n - 1) / 2 * c := by
  simp only [sum_const, Fin.card_Iio, nsmul_eq_mul]
  induction n with
  | zero => simp
  | succ n ih => rw [Fin.sum_univ_castSucc]; simp [ih]; ring
theorem Ex_W2 {v} (hv : BddR v) : Ex (n + 2) (W2 v) Φ = E2 n v Φ / 2 := by
  have b (i j) : BddR fun x : Fin (n + 2) → Pt => v (x i, x j) := hv.comp (by fun_prop)
  have this (i j) (h : j ∈ Iio i) : ex (fun x : Fin (n + 2) → Pt => v (x i, x j)) (Φ.part _) = ex (fun p => v p.1) (F2 n Φ) := by
    have h0 : 0 ≠ Equiv.swap 0 i j := fun k => (mem_Iio.1 h).ne (by simpa using (congrArg (Equiv.swap 0 i) k).symm)
    have := (ex_perm (Φ := Φ) (b 0 1) (Equiv.swap 0 i * Equiv.swap 1 (Equiv.swap 0 i j))).trans
      (int_comp preserving_cons2 ((Φ.tame _).ex (b 0 1)))
    --> this : ex (fun z => v ((z ∘ ⇑(Equiv.swap 0 i * Equiv.swap 1 ((Equiv.swap 0 i) j))) 0, (z ∘ ⇑(Equiv.swap 0 i * Equiv.swap 1 ((Equiv.swap 0 i) j))) 1)) (Vec.part Φ (n + 2)) = ∫ (y : (Pt × Pt) × (Fin n → Pt)), (fun x => v (x 0, x 1)) (Fin.cons y.1.1 (Fin.cons y.1.2 y.2)) * ‖Vec.part Φ (n + 2) (Fin.cons y.1.1 (Fin.cons y.1.2 y.2))‖ ^ 2
    simp only [comp_apply, Equiv.Perm.mul_apply, Equiv.swap_apply_left, Equiv.swap_apply_self,
      Equiv.swap_apply_of_ne_of_ne Fin.zero_ne_one h0] at this; /-> this : ex (fun z => v (z i, z j)) (Vec.part Φ (n + 2)) = ∫ (y : (Pt × Pt) × (Fin n → Pt)), v (Fin.cons y.1.1 (Fin.cons y.1.2 y.2) 0, Fin.cons y.1.1 (Fin.cons y.1.2 y.2) 1) * … -/ exact this
  --> this : ∀ (i j : Fin (n + 2)), j ∈ Iio i → ex (fun x => v (x i, x j)) (Vec.part Φ (n + 2)) = ex (fun p => v p.1) (F2 n Φ)
  unfold Ex W2 E2; rw [ex_sum (Φ.tame _) fun i _ => .sum fun j _ => b i j]
  --> ⊢ (∑ i, ex (fun x => ∑ i_1 < i, v (x i, x i_1)) (Vec.part Φ (n + 2))) / ↑(n + 2).factorial = ex (fun p => v p.1) (F2 n Φ) / ↑n.factorial / 2
  simp only [ex_sum (Φ.tame _) fun j _ => b _ j]
  --> ⊢ (∑ x, ∑ i < x, ex (fun x_1 => v (x_1 x, x_1 i)) (Vec.part Φ (n + 2))) / ↑(n + 2).factorial = …
  rw [sum_congr rfl fun i _ => sum_congr rfl (this i), pairs_const]
  --> ⊢ ↑(n + 2) * (↑(n + 2) - 1) / 2 * ex (fun p => v p.1) (F2 n Φ) / ↑(n + 2).factorial = …
  simp only [Nat.factorial_succ]; push_cast; field_simp; /-> ⊢ (↑n + 2) * (↑n + 2 - 1) * ex (fun p => v p.1) (F2 n Φ) = ex (fun p => v p.1) (F2 n Φ) * (↑n + 1) * (↑n + 1 + 1) -/ ring
theorem Ex_add {W W'} (h : BddR W) (h' : BddR W') : Ex n (fun x => W x + W' x) Φ = Ex n W Φ + Ex n W' Φ := by
  rw [Ex, ex_add (Φ.tame _) h h', add_div]; /-> ⊢ ex W (Vec.part Φ n) / ↑n.factorial + ex W' (Vec.part Φ n) / ↑n.factorial = Ex n W Φ + Ex n W' Φ -/ rfl
theorem Ex_cmul {W} (c : ℝ) : Ex n (fun x => c * W x) Φ = c * Ex n W Φ := by rw [Ex, ex_cmul, mul_div_assoc]; /-> ⊢ c * (ex W (Vec.part Φ n) / ↑n.factorial) = c * Ex n W Φ -/ rfl
theorem Ex_sum {s : Finset ι} {W : ι → _} (h : ∀ i ∈ s, BddR (W i)) :
    Ex n (fun x => ∑ i ∈ s, W i x) Φ = ∑ i ∈ s, Ex n (W i) Φ := by rw [Ex, ex_sum (Φ.tame _) h, sum_div]; /-> ⊢ ∑ i ∈ s, ex (W i) (Vec.part Φ n) / ↑n.factorial = ∑ i ∈ s, Ex n (W i) Φ -/ rfl
theorem Ex_mono {W W'} (h : BddR W) (h' : BddR W') (le : ∀ x, W x ≤ W' x) : Ex n W Φ ≤ Ex n W' Φ :=
  div_le_div_of_nonneg_right (ex_mono (Φ.tame _) h h' le) (by positivity)
theorem Hom.const (h : Hom n Φ) (c : ℝ) : Ex n (fun _ => c) Φ = c * ⟪Φ, Φ⟫ := by
  rw [h.inner, Ex, ex_const, ip_self, mul_div_assoc]; /-> ⊢ c * (nsq (Vec.part Φ n) / ↑n.factorial) = c * ((↑(nsq (Vec.part Φ n))).re / ↑n.factorial) -/ rfl
theorem Hom.const1 (h : Hom (n + 1) Φ) (c : ℝ) : E1 n (fun _ => c) Φ = (n + 1) * c * ⟪Φ, Φ⟫ := by
  rw [← Ex_W1 (.const c), ← h.const]; congr 1; ext; /-> x✝ : Fin (n + 1) → Pt  ⊢ W1 (fun x => c) x✝ = (↑n + 1) * c -/ simp [W1]
theorem E1_add {W W'} (h : BddR W) (h' : BddR W') : E1 n (fun x => W x + W' x) Φ = E1 n W Φ + E1 n W' Φ := by
  rw [E1, ex_add tame_F1 (h.comp measurable_fst) (h'.comp measurable_fst), add_div]; /-> ⊢ ex (fun y => W y.1) (F1 n Φ) / ↑n.factorial + ex (fun y => W' y.1) (F1 n Φ) / ↑n.factorial = E1 n W Φ + E1 n W' Φ -/ rfl
theorem E1_mono {W W'} (h : BddR W) (h' : BddR W') (le : ∀ x, W x ≤ W' x) : E1 n W Φ ≤ E1 n W' Φ :=
  div_le_div_of_nonneg_right (ex_mono tame_F1 (h.comp measurable_fst) (h'.comp measurable_fst) fun _ => le _) (by positivity)
theorem Hom.count (h : Hom (n + 1) Φ) (s : Finset Ix) : ∑ i ∈ s, ⟪An (ee i) Φ, An (ee i) Φ⟫ ≤ (n + 1) * ⟪Φ, Φ⟫ := by
  have := (E1_mono (n := n) (Φ := Φ) par_ee.bdd (.const 1) fun x => bx_le x.2).trans_eq (h.const1 1)
  --> this : E1 n (fun x => bx x.2) Φ ≤ (↑n + 1) * 1 * ⟪Φ, Φ⟫
  rw [mul_one] at this; refine le_trans (sum_le_hasSum (L := .unconditional _) _ (fun _ _ => real_inner_self_nonneg) ?_) this
  --> this : E1 n (fun x => bx x.2) Φ ≤ (↑n + 1) * ⟪Φ, Φ⟫
  --> ⊢ HasSum (fun i => ⟪(An (ee i)) Φ, (An (ee i)) Φ⟫) (E1 n (fun x => bx x.2) Φ)
  simp only [(h.an (par_ee.tame _)).inner, part_An (par_ee.tame _), ip_self]
  --> ⊢ HasSum (fun i => (↑(nsq (pip (ee i) (F1 n Φ)))).re / ↑n.factorial) (E1 n (fun x => bx x.2) Φ)
  exact (par_ee.part1 tame_F1).div_const _
theorem Hom.tendsto (h : Hom (n + 1) Φ) {v} (hv : BddR v) {M : Ix → Ix → ℝ}
    (hM : ∀ i j, ip (ee i) (fun x => v x * ee j x) = M i j) :
    Tendsto (fun s : Finset Ix => ∑ i ∈ s, ∑ j ∈ s, M i j * ⟪An (ee i) Φ, An (ee j) Φ⟫) atTop
      (𝓝 (E1 n (fun x => bx x.2 * v x) Φ)) := by
  refine ((par_ee.tendsto (tame_F1 (n := n) (Φ := Φ)) ip_ee (fun _ => bx_nonneg _) (fun _ _ => bx_orb _ _ _) hv).div_const _).congr fun s => ?_
  --> s : Finset Ix
  --> ⊢ (∑ i ∈ s, ∑ j ∈ s, ((ip (ee i) fun x => ↑(v x) * ee j x) * ip (pip (ee i) (F1 n Φ)) (pip (ee j) (F1 n Φ))).re) / ↑n.factorial = …
  simp only [hM, Complex.re_ofReal_mul, (h.an (par_ee.tame _)).inner, part_An (par_ee.tame _), sum_div, mul_div_assoc]

section
variable {X Y : Type} [MeasureSpace X] [MeasureSpace Y] [SigmaFinite (volume : Measure X)] [SigmaFinite (volume : Measure Y)]
theorem Par.expand [Countable ι] {e : ι → X → ℂ} {v} (P : Par e v) {F : X × Y → ℂ} (hF : Tame F) {ξ : X → ℂ} (hξ : Tame ξ)
    (hv : ∀ x, v x * ξ x = ξ x) {r : ι → ℝ} (hr : ∀ i, ip (e i) ξ = r i) {g : Y → ℂ} (hg : Tame g) :
    HasSum (fun i => r i * (ip (pip (e i) F) g).re) (ip (pip ξ F) g).re := by
  have := P.part2 hF (hξ.prod hg)
  --> this : HasSum (fun i => (ip (pip (e i) F) (pip (e i) fun p => ξ p.1 * g p.2)).re) (ip F fun p => ↑(v p.1) * (ξ p.1 * g p.2)).re
  have k (i) : pip (e i) (fun p : X × Y => ξ p.1 * g p.2) = fun y => r i * g y := by
    ext y; /-> y : Y  ⊢ pip (e i) (fun p => ξ p.1 * g p.2) y = ↑(r i) * g y -/ simp only [pip, mul_comm _ (g y), ip_cmul_right, hr]
  simp only [k, ip_cmul_right, Complex.re_ofReal_mul, ← mul_assoc, hv] at this
  --> this : HasSum (fun i => r i * (ip (pip (e i) F) g).re) (ip F fun p => ξ p.1 * g p.2).re
  rwa [ip_comm (f := F), ip_prod hξ hg hF.1, ← ip_comm] at this
end
theorem Hom.expand (h : Hom (n + 1) Φ) (hf : Tame f) (hv : ∀ x, bx x.2 * f x = f x) {r : Ix → ℝ}
    (hr : ∀ i, ip (ee i) f = r i) (Φ' : FV) : HasSum (fun i => r i * ⟪An (ee i) Φ, Φ'⟫) ⟪An f Φ, Φ'⟫ := by
  simp only [(h.an (par_ee.tame _)).inner, part_An (par_ee.tame _), (h.an hf).inner, part_An hf, ← mul_div_assoc]
  --> ⊢ HasSum (fun i => r i * (ip (pip (ee i) (F1 n Φ)) (Vec.part Φ' n)).re / ↑n.factorial) ((ip (pip f (F1 n Φ)) (Vec.part Φ' n)).re / ↑n.factorial)
  exact (par_ee.expand tame_F1 hf hv hr (Φ'.tame n)).div_const _

/-- Completing the square in the pair interaction. -/
theorem Hom.pair (h : Hom (n + 2) Φ) {w0 w1 w3 : Pt × Pt → ℝ} (h0 : BddR w0) (h1 : BddR w1) (h3 : BddR w3)
    (le : ∀ p (a b : ℝ), 0 ≤ w0 p * a ^ 2 - 2 * (bx p.1.2 * bx p.2.2 * w1 p) * (a * b) + bx p.1.2 * bx p.2.2 * w3 p * b ^ 2)
    (S : Finset ι) {χ : ι → Pt × Pt → ℂ} (hχ : ∀ s, Tame (χ s)) (hb : ∀ s p, (bx p.1.2 * bx p.2.2 : ℝ) * χ s p = χ s p)
    {v : ι → FV} (hv : ∀ s, Hom n (v s)) {r : ι → Ix × Ix → ℝ}
    (hr : ∀ s ∈ S, ∀ i, ip (tens (ee i.1) (ee i.2)) (fun p => w1 p * χ s p) = r s i) {M : ι → ι → ℝ}
    (hM : ∀ s ∈ S, ∀ t ∈ S, ip (χ s) (fun p => w3 p * χ t p) = M s t) :
    ∃ T, HasSum (fun i : Ix × Ix => ⟪An (ee i.2) (An (ee i.1) Φ), ∑ s ∈ S, r s i • v s⟫) T ∧
      2 * T - ∑ s ∈ S, ∑ t ∈ S, M s t * ⟪v s, v t⟫ ≤ E2 n w0 Φ := by
  have T := par_ee.tame
  --> T : ∀ (i : Ix), Tame (ee i)
  have H := (hasSum_sum fun s (hs : s ∈ S) => (par_ee.prod par_ee).expand (tame_F2 (n := n) (Φ := Φ)) (h1.c.mul_tame (hχ s))
    (fun p => by rw [mul_left_comm, hb]) (hr s hs) ((v s).tame n)).div_const (n.factorial : ℝ)
  --> H : HasSum (fun i => (∑ i_1 ∈ S, r i_1 i * (ip (pip (fun p => ee i.1 p.1 * ee i.2 p.2) (F2 n Φ)) (Vec.part (v i_1) n)).re) / ↑n.factorial) ((∑ i ∈ S, (ip (pip (fun x => ↑(w1 x) * χ i x) (F2 n Φ)) (Vec.part (v i) n)).re) / ↑n.factorial)
  refine ⟨_, H.congr_fun fun i => ?_, ?_⟩
  --> i : Ix × Ix
  --> ⊢ … = (∑ i_1 ∈ S, r i_1 i * (ip (pip (fun p => ee i.1 p.1 * ee i.2 p.2) (F2 n Φ)) (Vec.part (v i_1) n)).re) / ↑n.factorial
  · simp only [inner_sum, real_inner_smul_right]
    --> ⊢ ∑ x ∈ S, r x i * ⟪(An (ee i.2)) ((An (ee i.1)) Φ), v x⟫ = …
    simp only [((h.an (T _)).an (T _)).inner, part_An2 (T _) (T _), sum_div, mul_div_assoc]; /-> ⊢ ∑ x ∈ S, r x i * ((ip (pip (tens (ee i.1) (ee i.2)) (F2 n Φ)) (Vec.part (v x) n)).re / ↑n.factorial) = ∑ x ∈ S, r x i * ((ip … (Vec.part (v x) n)).re / ↑n.factorial) -/ rfl
  --> ⊢ 2 * ((∑ i ∈ S, (ip (pip (fun x => ↑(w1 x) * χ i x) (F2 n Φ)) (Vec.part (v i) n)).re) / ↑n.factorial) - … ≤ E2 n w0 Φ
  have tG (s) (_ : s ∈ S) := (hχ s).prod ((v s).tame n)
  --> tG : ∀ s ∈ S, Tame fun p => χ s p.1 * Vec.part (v s) n p.2
  set G := fun p : (Pt × Pt) × (Fin n → Pt) => ∑ s ∈ S, χ s p.1 * (v s).part n p.2 with hG
  have TG : Tame G := .sum tG
  have e1 : ∑ s ∈ S, ∑ t ∈ S, M s t * ⟪v s, v t⟫ = ex (fun p => w3 p.1) G / n.factorial := by
    rw [ex_tensor (fun s _ => hχ s) (fun s _ => (v s).tame n) h3]; simp only [sum_div]
    --> ⊢ … = ∑ x ∈ S, ∑ i ∈ S, ((ip (χ x) fun x => ↑(w3 x) * χ i x) * ip (Vec.part (v x) n) (Vec.part (v i) n)).re / ↑n.factorial
    exact sum_congr rfl fun s hs => sum_congr rfl fun t ht => by
      --> s : ι;  hs : s ∈ S;  t : ι;  ht : t ∈ S
      --> ⊢ M s t * ⟪v s, v t⟫ = ((ip (χ s) fun x => ↑(w3 x) * χ t x) * ip (Vec.part (v s) n) (Vec.part (v t) n)).re / ↑n.factorial
      rw [hM s hs t ht, (hv s).inner, Complex.re_ofReal_mul, mul_div_assoc]
  have W := (h1.comp (Y := (Pt × Pt) × (Fin n → Pt)) measurable_fst).c
  --> W : Bdd fun x => ↑(w1 x.1)
  have e2 : ∑ s ∈ S, (ip (pip (fun p => w1 p * χ s p) (F2 n Φ)) ((v s).part n)).re = (ip (F2 n Φ) fun p => w1 p.1 * G p).re := by
    simp only [hG, mul_sum]; rw [ip_sum_right tame_F2 fun s hs => W.mul (tG s hs).1, Complex.re_sum]
    --> ⊢ … = ∑ i ∈ S, (ip (F2 n Φ) fun x => ↑(w1 x.1) * (χ i x.1 * Vec.part (v i) n x.2)).re
    refine sum_congr rfl fun s _ => ?_
    --> s : ι;  x✝ : s ∈ S  ⊢ … = (ip (F2 n Φ) fun x => ↑(w1 x.1) * (χ s x.1 * Vec.part (v s) n x.2)).re
    rw [ip_comm, ← ip_prod (h1.c.mul_tame (hχ s)) ((v s).tame n) tame_F2.1, ← ip_comm]; /-> ⊢ (ip (F2 n Φ) fun p => ↑(w1 p.1) * χ s p.1 * Vec.part (v s) n p.2).re = … -/ simp only [mul_assoc]
  rw [e1, e2, E2, ← mul_div_assoc, ← sub_div]; refine div_le_div_of_nonneg_right ?_ (by positivity)
  --> ⊢ 2 * (ip (F2 n Φ) fun p => ↑(w1 p.1) * G p).re - ex (fun p => w3 p.1) G ≤ ex (fun p => w0 p.1) (F2 n Φ)
  have i1 := (tame_F2 (n := n) (Φ := Φ)).ex (h0.comp measurable_fst); have i2 := TG.ex (h3.comp measurable_fst)
  --> i1 : Integrable (fun x => w0 x.1 * ‖F2 n Φ x‖ ^ 2) volume
  --> i2 : Integrable (fun x => w3 x.1 * ‖G x‖ ^ 2) volume
  rw [sub_le_iff_le_add, ip_re tame_F2 (W.mul TG.1), ← integral_const_mul, ex, ex, ← integral_add i1 i2]
  --> ⊢ ∫ (a : (Pt × Pt) × (Fin n → Pt)), 2 * ((starRingEnd ℂ) (F2 n Φ a) * (↑(w1 a.1) * G a)).re ≤ ∫ (a : (Pt × Pt) × (Fin n → Pt)), w0 a.1 * ‖F2 n Φ a‖ ^ 2 + w3 a.1 * ‖G a‖ ^ 2
  refine integral_mono ((tame_F2.ip (W.mul TG.1)).re.const_mul 2) (i1.add i2) fun p => ?_
  --> p : (Pt × Pt) × (Fin n → Pt)
  --> ⊢ 2 * ((starRingEnd ℂ) (F2 n Φ p) * (↑(w1 p.1) * G p)).re ≤ w0 p.1 * ‖F2 n Φ p‖ ^ 2 + w3 p.1 * ‖G p‖ ^ 2
  have b : (bx p.1.1.2 * bx p.1.2.2 : ℝ) * G p = G p := by simp only [hG, mul_sum, ← mul_assoc, hb]
  have b1 := congrArg Complex.re b; have b2 := congrArg Complex.im b
  --> b1 : (↑(bx p.1.1.2 * bx p.1.2.2) * G p).re = (G p).re
  --> b2 : (↑(bx p.1.1.2 * bx p.1.2.2) * G p).im = (G p).im
  rw [Complex.re_ofReal_mul] at b1; rw [Complex.im_ofReal_mul] at b2
  --> b1 : bx p.1.1.2 * bx p.1.2.2 * (G p).re = (G p).re
  --> b2 : bx p.1.1.2 * bx p.1.2.2 * (G p).im = (G p).im
  dsimp only; generalize G p = y at *; generalize F2 n Φ p = x
  --> y : ℂ;  b : ↑(bx p.1.1.2 * bx p.1.2.2) * y = y;  b1 : bx p.1.1.2 * bx p.1.2.2 * y.re = y.re
  --> b2 : bx p.1.1.2 * bx p.1.2.2 * y.im = y.im;  x : ℂ
  --> ⊢ 2 * ((starRingEnd ℂ) x * (↑(w1 p.1) * y)).re ≤ w0 p.1 * ‖x‖ ^ 2 + w3 p.1 * ‖y‖ ^ 2
  simp only [Complex.sq_norm, Complex.normSq_apply, Complex.mul_re, Complex.mul_im, Complex.conj_re, Complex.conj_im,
    Complex.ofReal_re, Complex.ofReal_im]
  --> ⊢ 2 * (x.re * (w1 p.1 * y.re - 0 * y.im) - -x.im * (w1 p.1 * y.im + 0 * y.re)) ≤ w0 p.1 * (x.re * x.re + x.im * x.im) + w3 p.1 * (y.re * y.re + y.im * y.im)
  linear_combination le p.1 x.re y.re + le p.1 x.im y.im + (w3 p.1 * y.re - 2 * w1 p.1 * x.re) * b1 + (w3 p.1 * y.im - 2 * w1 p.1 * x.im) * b2

def opA (u : Pt → ℂ) (y : Pt) : ℂ := 1 / 2 * (lineDeriv ℝ u y (1, 0) + Complex.I * lineDeriv ℝ u y (Complex.I, 0) + y.1 * u y)
def opB (u : Pt → ℂ) (y : Pt) : ℂ := 1 / 2 * (Complex.I * lineDeriv ℝ u y (Complex.I, 0) - lineDeriv ℝ u y (1, 0) + conj y.1 * u y)
def kin1 (u : Pt → ℂ) (y : Pt) : ℝ := 750 * (‖opA u y‖ ^ 2 + ‖opB u y‖ ^ 2) + ‖lineDeriv ℝ u y (0, 1)‖ ^ 2 / 2
def Kin (n : ℕ) (Φ : FV) : ℝ := (∫ x : Fin n → Pt, ∑ i, kin1 (fun y => Φ.part n (update x i y)) (x i)) / n.factorial
theorem kin1_cmul (c : ℂ) (y) : kin1 (fun y => c * f y) y = ‖c‖ ^ 2 * kin1 f y := by
  have this (h) : lineDeriv ℝ (fun y => c * f y) y h = c * lineDeriv ℝ f y h := deriv_const_mul_field _
  have a : opA (fun y => c * f y) y = c * opA f y := by simp only [opA, this]; /-> ⊢ 1 / 2 * (c * lineDeriv ℝ f y (1, 0) + Complex.I * (c * lineDeriv ℝ f y (Complex.I, 0)) + y.1 * (c * f y)) = c * (1 / 2 * (lineDeriv ℝ f y (1, 0) + Complex.I * lineDeriv ℝ f y (Complex.I, 0) + y.1 * f y)) -/ ring
  have b : opB (fun y => c * f y) y = c * opB f y := by simp only [opB, this]; /-> ⊢ 1 / 2 * (Complex.I * (c * lineDeriv ℝ f y (Complex.I, 0)) - c * lineDeriv ℝ f y (1, 0) + (starRingEnd ℂ) y.1 * (c * f y)) = c * (1 / 2 * (Complex.I * lineDeriv ℝ f y (Complex.I, 0) - lineDeriv ℝ f y (1, 0) + (starRingEnd ℂ) y.1 * f y)) -/ ring
  simp only [kin1, a, b, this, norm_mul]; /-> ⊢ 750 * ((‖c‖ * ‖opA f y‖) ^ 2 + (‖c‖ * ‖opB f y‖) ^ 2) + (‖c‖ * ‖lineDeriv ℝ f y (0, 1)‖) ^ 2 / 2 = ‖c‖ ^ 2 * (750 * (‖opA f y‖ ^ 2 + ‖opB f y‖ ^ 2) + ‖lineDeriv ℝ f y (0, 1)‖ ^ 2 / 2) -/ ring
theorem Kin_eq (I : Integrable fun p : Pt × (Fin n → Pt) => kin1 (fun y => F1 n Φ (y, p.2)) p.1) :
    Kin (n + 1) Φ = (∫ p : Pt × (Fin n → Pt), kin1 (fun y => F1 n Φ (y, p.2)) p.1) / n.factorial := by
  have P (i : Fin (n + 1)) : MeasurePreserving fun x : Fin (n + 1) → Pt => (x (Equiv.swap 0 i 0), Fin.tail (x ∘ Equiv.swap 0 i)) :=
    (volume_preserving_piFinSuccAbove (fun _ : Fin (n + 1) => Pt) 0).comp (preserving_perm (Equiv.swap 0 i))
  have e (i) (x : Fin (n + 1) → Pt) : kin1 (fun y => Φ.part (n + 1) (update x i y)) (x i) =
      kin1 (fun y => F1 n Φ (y, Fin.tail (x ∘ Equiv.swap 0 i))) (x (Equiv.swap 0 i 0)) := by
    simp only [F1, (Φ.anti _).cons_tail, kin1_cmul, parity_swap]; /-> ⊢ … = ‖if 0 = i then 1 else -1‖ ^ 2 * kin1 (fun y => Vec.part Φ (n + 1) (update x i y)) (x ((Equiv.swap 0 i) 0)) -/ split_ifs <;> simp
  simp only [Kin, e]
  --> ⊢ (∫ (x : Fin (n + 1) → Pt), ∑ x_1, kin1 (fun y => F1 n Φ (y, Fin.tail (x ∘ ⇑(Equiv.swap 0 x_1)))) (x ((Equiv.swap 0 x_1) 0))) / ↑(n + 1).factorial = …
  rw [integral_finsetSum _ fun i _ => by exact (P i).integrable_comp_of_integrable I, sum_congr rfl fun i _ => (int_comp (P i) I).symm]
  --> ⊢ (∑ i, ∫ (x : Pt × (Fin n → Pt)), kin1 (fun y => F1 n Φ (y, x.2)) x.1) / ↑(n + 1).factorial = …
  simp [Nat.factorial_succ, mul_div_mul_left, Nat.cast_add_one_ne_zero]
theorem der_update {ψ : (Fin n → Pt) → ℂ} {x} (h : DifferentiableAt ℝ ψ x) (i) (v : Pt) :
    HasLineDerivAt ℝ (fun y => ψ (update x i y)) (fderiv ℝ ψ x (Pi.single i v)) (x i) v := by
  have := h.hasFDerivAt.hasLineDerivAt (Pi.single i v)
  --> this : HasLineDerivAt ℝ ψ ((fderiv ℝ ψ x) (Pi.single i v)) x (Pi.single i v)
  unfold HasLineDerivAt at *; convert this using 3 with t; beta_reduce; congr 1
  --> this : HasDerivAt (fun t => ψ (x + t • Pi.single i v)) ((fderiv ℝ ψ x) (Pi.single i v)) 0;  t : ℝ
  --> ⊢ update x i (x i + t • v) = x + t • Pi.single i v
  funext j; /-> j : Fin n  ⊢ update x i (x i + t • v) j = (x + t • Pi.single i v) j -/ by_cases k : j = i <;> simp [k]
theorem tame_cc {E : Type} [NormedAddCommGroup E] [MeasureSpace E] [BorelSpace E] [IsFiniteMeasureOnCompacts (volume : Measure E)]
    {f : E → ℂ} (h : Continuous f) (c : HasCompactSupport f) : Tame f :=
  ⟨⟨h.measurable, c.exists_bound_of_continuous h⟩, h.integrable_of_hasCompactSupport c⟩
theorem Hom.kin (h : Hom (n + 1) Φ) (sm : ContDiff ℝ 1 (Φ.part (n + 1))) (cp : HasCompactSupport (Φ.part (n + 1)))
    (s : Finset (ℤ × ℕ)) (t : Finset ℕ) :
    750 * (n + 1) * ⟪Φ, Φ⟫ + ∑ i ∈ s ×ˢ t, Ek i * ⟪An (ee i) Φ, An (ee i) Φ⟫ ≤ Kin (n + 1) Φ := by
  have D (z : Fin n → Pt) (y v : Pt) : HasLineDerivAt ℝ (fun y => F1 n Φ (y, z))
      (fderiv ℝ (Φ.part (n + 1)) (Fin.cons y z) (Pi.single 0 v)) y v := by
    simpa [F1] using der_update (sm.differentiable one_ne_zero (Fin.cons y z)) 0 v
  have T (v : Pt) : Tame fun p : Pt × (Fin n → Pt) => lineDeriv ℝ (fun y => F1 n Φ (y, p.2)) p.1 v := by
    simp only [(D _ _ _).lineDeriv]
    --> ⊢ Tame fun p => (fderiv ℝ (Vec.part Φ (n + 1)) (Fin.cons p.1 p.2)) (Pi.single 0 v)
    exact (tame_cc ((sm.continuous_fderiv one_ne_zero).clm_apply continuous_const) (cp.fderiv_apply ℝ _)).comp preserving_cons
  have M (m : ℂ → ℂ) (hm : Continuous m) : Tame fun p : Pt × (Fin n → Pt) => m p.1.1 * F1 n Φ p :=
    (tame_cc (f := fun x : Fin (n + 1) → Pt => m (x 0).1 * Φ.part _ x) (Continuous.mul (by fun_prop) sm.continuous)
      cp.mul_left).comp preserving_cons
  have A : Tame fun p : Pt × (Fin n → Pt) => opA (fun y => F1 n Φ (y, p.2)) p.1 :=
    (((T _).add ((T _).const_mul _)).add (M id continuous_id)).const_mul _
  have B : Tame fun p : Pt × (Fin n → Pt) => opB (fun y => F1 n Φ (y, p.2)) p.1 :=
    ((((T _).const_mul _).sub (T _)).add (M _ Complex.continuous_conj)).const_mul _
  have I : Integrable fun p : Pt × (Fin n → Pt) => kin1 (fun y => F1 n Φ (y, p.2)) p.1 :=
    ((A.sq.add B.sq).const_mul _).add ((T _).sq.div_const _)
  have J := (tame_F1 (n := n) (Φ := Φ)).sq.const_mul 750
  --> J : Integrable (fun x => 750 * ‖F1 n Φ x‖ ^ 2) volume
  have := lift_ae (s := s ×ˢ t) (c := Ek) par_ee.tame (tame_F1 (n := n) (Φ := Φ)) (I.sub' J) (by
    --> ⊢ ∀ᵐ (y : Fin n → Pt), ∑ i ∈ s ×ˢ t, Ek i * ‖pip (ee i) (F1 n Φ) y‖ ^ 2 ≤ ∫ (x : Pt), kin1 (fun y_1 => F1 n Φ (y_1, (x, y).2)) (x, y).1 - 750 * ‖F1 n Φ (x, y)‖ ^ 2
    filter_upwards [(tame_F1 (n := n) (Φ := Φ)).ae, A.ae, B.ae, (T (0, 1)).ae] with z hu ha hb hd
    --> z : Fin n → Pt;  hu : Tame fun x => F1 n Φ (x, z);  ha : Tame fun x => opA (fun y => F1 n Φ (y, z)) x
    --> hb : Tame fun x => opB (fun y => F1 n Φ (y, z)) x
    --> hd : Tame fun x => lineDeriv ℝ (fun y => F1 n Φ (y, z)) x (0, 1)
    --> ⊢ ∑ i ∈ s ×ˢ t, Ek i * ‖pip (ee i) (F1 n Φ) z‖ ^ 2 ≤ ∫ (x : Pt), kin1 (fun y => F1 n Φ (y, z)) x - 750 * ‖F1 n Φ (x, z)‖ ^ 2
    have D' (y v) := (D z y v).lineDifferentiableAt.hasLineDerivAt
    --> D' : ∀ (y v : Pt), HasLineDerivAt ℝ (fun y => F1 n Φ (y, z)) (lineDeriv ℝ (fun y => F1 n Φ (y, z)) y v) y v
    refine (kin_bessel hu ha hb hd (fun y x v => ?_) (fun x => ?_) (fun x y => ?_) s t).trans_eq ?_
    --> y : ℝ;  x v : ℂ
    --> ⊢ HasDerivAt (fun t => (fun x => F1 n Φ ((x, y), z)) (x + ↑t * v)) ((starRingEnd ℂ) v * ((fun x => opA (fun y => F1 n Φ (y, z)) (x, y)) x - x / 2 * (fun x => F1 n Φ ((x, y), z)) x) + v * ((starRingEnd ℂ) x / 2 * (fun x => F1 n Φ ((x, y), z)) x - (fun x => opB (fun y => F1 n Φ (y, z)) (x, y)) x)) 0
    · have := D z (x, y) (v, 0)
      --> this : HasLineDerivAt ℝ (fun y => F1 n Φ (y, z)) ((fderiv ℝ (Vec.part Φ (n + 1)) (Fin.cons (x, y) z)) (Pi.single 0 (v, 0))) (x, y) (v, 0)
      simp only [HasLineDerivAt, Prod.smul_mk, Prod.mk_add_mk, smul_zero, add_zero, Complex.real_smul] at this
      --> this : HasDerivAt (fun t => F1 n Φ ((x + ↑t * v, y), z)) … 0
      refine this.congr_deriv ?_
      --> ⊢ (fderiv ℝ (Vec.part Φ (n + 1)) (Fin.cons (x, y) z)) (Pi.single 0 (v, 0)) = … + …
      simp only [opA, opB, (D _ _ _).lineDeriv]
      rw [show ((v, 0) : Pt) = v.re • (1, 0) + v.im • (Complex.I, 0) by simp, Pi.single_add, Pi.single_smul', Pi.single_smul',
        map_add, map_smul, map_smul]
      apply Complex.ext <;> simp <;> ring
    --> x : ℂ  ⊢ ContDiff ℝ 1 fun z_1 => F1 n Φ ((x, z_1), z)
    · exact sm.comp (contDiff_pi.2 (Fin.cases (by simp; fun_prop) fun _ => by simp; /-> x✝ : Fin n  ⊢ ContDiff ℝ 1 fun x => z x✝ -/ fun_prop))
    --> x : ℂ;  y : ℝ
    --> ⊢ HasDerivAt (fun z_1 => F1 n Φ ((x, z_1), z)) (lineDeriv ℝ (fun y => F1 n Φ (y, z)) (x, y) (0, 1)) y
    · have := HasDerivAt.comp_sub_const y y (by rw [sub_self]; /-> ⊢ HasDerivAt ?m.823 ?m.824 0 -/ exact D' (x, y) (0, 1))
      --> this : HasDerivAt (fun x_1 => (fun y => F1 n Φ (y, z)) ((x, y) + (x_1 - y) • (0, 1))) (lineDeriv ℝ (fun y => F1 n Φ (y, z)) (x, y) (0, 1)) y
      simpa using this
    --> ⊢ ∫ (x : Pt), 750 * (‖opA (fun y => F1 n Φ (y, z)) x‖ ^ 2 + ‖opB (fun y => F1 n Φ (y, z)) x‖ ^ 2 - ‖F1 n Φ (x, z)‖ ^ 2) + ‖lineDeriv ℝ (fun y => F1 n Φ (y, z)) x (0, 1)‖ ^ 2 / 2 = …
    · congr 1; ext x; simp only [kin1]; /-> x : Pt  ⊢ … = 750 * (‖opA (fun y => F1 n Φ (y, z)) x‖ ^ 2 + ‖opB (fun y => F1 n Φ (y, z)) x‖ ^ 2) + ‖lineDeriv ℝ (fun y => F1 n Φ (y, z)) x (0, 1)‖ ^ 2 / 2 - 750 * ‖F1 n Φ (x, z)‖ ^ 2 -/ ring)
  --> this : ∑ i ∈ s ×ˢ t, Ek i * nsq (pip (ee i) (F1 n Φ)) ≤ ∫ (p : Pt × (Fin n → Pt)), kin1 (fun y => F1 n Φ (y, p.2)) p.1 - 750 * ‖F1 n Φ p‖ ^ 2
  rw [integral_sub I J, integral_const_mul] at this
  --> this : … ≤ (∫ (a : Pt × (Fin n → Pt)), kin1 (fun y => F1 n Φ (y, a.2)) a.1) - 750 * ∫ (a : Pt × (Fin n → Pt)), ‖F1 n Φ a‖ ^ 2
  rw [Kin_eq I, mul_comm 750, ← h.const1, E1, ex_const]
  --> ⊢ 750 * nsq (F1 n Φ) / ↑n.factorial + … ≤ (∫ (p : Pt × (Fin n → Pt)), kin1 (fun y => F1 n Φ (y, p.2)) p.1) / ↑n.factorial
  simp only [(h.an (par_ee.tame _)).inner, part_An (par_ee.tame _), ip_self, Complex.ofReal_re, ← mul_div_assoc, ← sum_div, ← add_div]
  --> ⊢ (750 * nsq (F1 n Φ) + ∑ i ∈ s ×ˢ t, Ek i * nsq (pip (ee i) (F1 n Φ))) / ↑n.factorial ≤ …
  exact div_le_div_of_nonneg_right (le_sub_iff_add_le'.1 this) (by positivity)
end Be
end
end

-- Module Har
section
/-! The magnetic Hardy inequality, and limits of test functions. -/
noncomputable section
namespace Be
open Finset QM Filter Topology
variable {N : ℕ} {f g : Config N → ℝ}

def vp (r : Space) : Space := !₂[-1500 * r 1 / 2, 1500 * r 0 / 2, 0]
def den (i : Fin N) (f g : Config N → ℝ) (x : Config N) : ℝ :=
  ∑ k, ((pd (unitOf i k) f x - vp (x i) k * g x) ^ 2 + (pd (unitOf i k) g x + vp (x i) k * f x) ^ 2)
def KK (f g : Config N → ℝ) : ℝ := (∑ i, ∫ x, den i f g x) / 2
def mn (W f g : Config N → ℝ) : ℝ := ∫ x, W x * (f x ^ 2 + g x ^ 2)
theorem vp_temp (i : Fin N) (k) : Tempered fun x : Config N => vp (x i) k := by
  fin_cases k <;> simp [vp] <;> fun_prop
theorem rapid_sq (hf : Trial f) (hg : Trial g) : Rapid fun x => f x ^ 2 + g x ^ 2 := ((hf.pow 2).add (hg.pow 2)).rapid
theorem mn_int {W} (hW : Weight W) (hf : Trial f) (hg : Trial g) : Integrable fun x => W x * (f x ^ 2 + g x ^ 2) :=
  (hW.mul_rapid (rapid_sq hf hg)).integrable
theorem den_int1 (hf : Trial f) (hg : Trial g) (v) {A : Config N → ℝ} (hA : Slow A) :
    Integrable fun x => (pd v f x - A x * g x) ^ 2 + (pd v g x + A x * f x) ^ 2 := by fun_prop
theorem den_int (hf : Trial f) (hg : Trial g) (i) : Integrable (den i f g) :=
  integrable_finsetSum _ fun k _ => den_int1 hf hg _ (vp_temp i k).slow
theorem dia (hf : Test f) (hg : Test g) {W} (hW : Weight W) (W0 : ∀ x, 0 ≤ W x) (i : Fin N)
    (H : ∀ φ, Test φ → ∫ x, W x * φ x ^ 2 ≤ 4 * ∫ x, gradSqOf i φ x) : mn W f g ≤ 4 * ∫ x, den i f g x := by
  let φ (ε : ℝ) (x : Config N) := √(f x ^ 2 + g x ^ 2 + ε) - √ε
  have cf := hf.continuous; have cg := hg.continuous
  --> cf : Continuous f;  cg : Continuous g
  have C : Continuous fun ε => ∫ x, W x * φ |ε| x ^ 2 := by
    refine continuous_of_dominated (fun ε => hW.aestronglyMeasurable.mul (Continuous.aestronglyMeasurable (by fun_prop)))
      (fun ε => .of_forall fun x => ?_) (mn_int hW hf.trial hg.trial) (.of_forall fun x => by fun_prop)
    --> ε : ℝ;  x : Config N  ⊢ ‖W x * φ |ε| x ^ 2‖ ≤ W x * (f x ^ 2 + g x ^ 2)
    rw [Real.norm_of_nonneg (mul_nonneg (W0 x) (sq_nonneg _))]; refine mul_le_mul_of_nonneg_left ?_ (W0 x)
    --> ⊢ φ |ε| x ^ 2 ≤ f x ^ 2 + g x ^ 2
    have := mul_le_mul_of_nonneg_left (Real.sqrt_le_sqrt (le_add_of_nonneg_left (by positivity) : |ε| ≤ f x ^ 2 + g x ^ 2 + |ε|))
      (Real.sqrt_nonneg |ε|)
    --> this : √|ε| * √|ε| ≤ √|ε| * √(f x ^ 2 + g x ^ 2 + |ε|)
    simp only [φ]
    --> ⊢ (√(f x ^ 2 + g x ^ 2 + |ε|) - √|ε|) ^ 2 ≤ f x ^ 2 + g x ^ 2
    linear_combination 2 * this + Real.sq_sqrt (by positivity : 0 ≤ f x ^ 2 + g x ^ 2 + |ε|) - Real.sq_sqrt (abs_nonneg ε)
  refine le_of_tendsto ((C.tendsto' 0 _ ?_).mono_left (nhdsWithin_le_nhds (s := Set.Ioi 0))) ?_
  --> ⊢ ∫ (x : Config N), W x * φ |0| x ^ 2 = mn W f g
  · simp [φ, mn, Real.sq_sqrt (add_nonneg (sq_nonneg _) (sq_nonneg _))]
  --> ⊢ ∀ᶠ (c : ℝ) in 𝓝[>] 0, ∫ (x : Config N), W x * φ |c| x ^ 2 ≤ 4 * ∫ (x : Config N), den i f g x
  filter_upwards [self_mem_nhdsWithin] with ε (hε : 0 < ε)
  --> ε : ℝ;  hε : 0 < ε  ⊢ ∫ (x : Config N), W x * φ |ε| x ^ 2 ≤ 4 * ∫ (x : Config N), den i f g x
  have p (x) : 0 < f x ^ 2 + g x ^ 2 + ε := by positivity
  have T : Test (φ ε) := ⟨((((hf.1.pow 2).add (hg.1.pow 2)).add contDiff_const).sqrt fun x => (p x).ne').sub contDiff_const,
    ((hf.pow 2).add (hg.pow 2)).2.comp_left (g := fun t => √(t + ε) - √ε) (by simp)⟩
  rw [abs_of_pos hε]; refine (H _ T).trans (mul_le_mul_of_nonneg_left (integral_mono (T.gradSqOf i).integrable
    (den_int hf.trial hg.trial i) fun x => sum_le_sum fun k _ => ?_) (by norm_num))
  --> x : Config N;  k : Fin 3;  x✝ : k ∈ univ
  --> ⊢ pd (unitOf i k) (φ ε) x ^ 2 ≤ (pd (unitOf i k) f x - (vp (x i)).ofLp k * g x) ^ 2 + (pd (unitOf i k) g x + (vp (x i)).ofLp k * f x) ^ 2
  have e : pd (unitOf i k) (φ ε) x = (f x * pd (unitOf i k) f x + g x * pd (unitOf i k) g x) / √(f x ^ 2 + g x ^ 2 + ε) := by
    rw [pd, ((((((hf.differentiable x).hasFDerivAt.pow 2).fun_add ((hg.differentiable x).hasFDerivAt.pow 2)).add_const ε).sqrt
      (p x).ne').sub_const √ε).fderiv]
    --> ⊢ ((1 / (2 * √(f x ^ 2 + g x ^ 2 + ε))) • ((2 • f x ^ (2 - 1)) • fderiv ℝ f x + (2 • g x ^ (2 - 1)) • fderiv ℝ g x)) (unitOf i k) = …
    simp [pd]; /-> ⊢ (√(f x ^ 2 + g x ^ 2 + ε))⁻¹ * 2⁻¹ * (2 * f x * (fderiv ℝ f x) (unitOf i k)) + (√(f x ^ 2 + g x ^ 2 + ε))⁻¹ * 2⁻¹ * (2 * g x * (fderiv ℝ g x) (unitOf i k)) = (f x * (fderiv ℝ f x) (unitOf i k) + g x * (fderiv ℝ g x) (unitOf i k)) / √(f x ^ 2 + g x ^ 2 + ε) -/ ring
  rw [e, div_pow, Real.sq_sqrt (p x).le, div_le_iff₀ (p x)]
  --> ⊢ (f x * pd (unitOf i k) f x + g x * pd (unitOf i k) g x) ^ 2 ≤ (… + …) * (f x ^ 2 + g x ^ 2 + ε)
  generalize pd (unitOf i k) f x = a, pd (unitOf i k) g x = b, vp (x i) k = A
  --> a b A : ℝ
  --> ⊢ (f x * a + g x * b) ^ 2 ≤ ((a - A * g x) ^ 2 + (b + A * f x) ^ 2) * (f x ^ 2 + g x ^ 2 + ε)
  linear_combination (by positivity : 0 ≤ ((a - A * g x) * g x - (b + A * f x) * f x) ^ 2 + ((a - A * g x) ^ 2 + (b + A * f x) ^ 2) * ε)
def sing (R : ℕ → Space) (x : Config 40) : ℝ :=
  ∑ i, (∑ j ∈ Iio i, 1 / ‖x i - x j‖ ^ 2 + ∑ k ∈ range 10, 1 / ‖x i - R k‖ ^ 2)
theorem sing_weight (R) : Weight (sing R) := by unfold sing; /-> ⊢ Weight fun x => ∑ i, (∑ j < i, 1 / ‖x i - x j‖ ^ 2 + ∑ k ∈ range 10, 1 / ‖x i - R k‖ ^ 2) -/ fun_prop
theorem mn_add {V W} (hV : Weight V) (hW : Weight W) (hf : Trial f) (hg : Trial g) :
    mn (fun x => V x + W x) f g = mn V f g + mn W f g := by
  simp only [mn, add_mul, integral_add (mn_int hV hf hg) (mn_int hW hf hg)]
theorem mn_sum {ι : Type} {s : Finset ι} {W : ι → _} (hW : ∀ i, Weight (W i)) (hf : Trial f) (hg : Trial g) :
    mn (fun x => ∑ i ∈ s, W i x) f g = ∑ i ∈ s, mn (W i) f g := by
  simp only [mn, sum_mul]; /-> ⊢ ∫ (x : Config N), ∑ i ∈ s, W i x * (f x ^ 2 + g x ^ 2) = ∑ i ∈ s, ∫ (x : Config N), W i x * (f x ^ 2 + g x ^ 2) -/ exact integral_finsetSum _ fun i _ => mn_int (hW i) hf hg
theorem sing_le {f g : Config 40 → ℝ} (hf : Test f) (hg : Test g) (R) {V W : Config 40 → ℝ} (hV : Weight V) (hW : Weight W) (c : ℝ)
    (h : ∀ᵐ x, V x ≤ W x + c + 0.0000000002 * sing R x) : mn V f g ≤ mn W f g + c * mn (fun _ => 1) f g + 0.00000008 * KK f g := by
  have a := hf.trial; have b := hg.trial; have S := sing_weight R
  --> a : Trial f;  b : Trial g;  S : Weight (sing R)
  have A : mn (sing R) f g ≤ 200 * ∑ i, ∫ x, den i f g x := by
    unfold sing; rw [mn_sum (by fun_prop) a b, mul_sum]; refine sum_le_sum fun i _ => ?_
    --> i : Fin 40;  x✝ : i ∈ univ
    --> ⊢ mn (fun x => ∑ j < i, 1 / ‖x i - x j‖ ^ 2 + ∑ k ∈ range 10, 1 / ‖x i - R k‖ ^ 2) f g ≤ 200 * ∫ (x : Config 40), den i f g x
    rw [mn_add (by fun_prop) (by fun_prop) a b, mn_sum (by fun_prop) a b, mn_sum (by fun_prop) a b]
    --> ⊢ ∑ i_1 < i, mn (fun x => 1 / ‖x i - x i_1‖ ^ 2) f g + ∑ i_1 ∈ range 10, mn (fun x => 1 / ‖x i - R i_1‖ ^ 2) f g ≤ …
    refine (add_le_add (sum_le_sum fun j hj => dia hf hg (by fun_prop) (fun _ => by positivity) i fun _ h => hardy_pair h (mem_Iio.1 hj).ne')
      (sum_le_sum fun j hj => dia hf hg (by fun_prop) (fun _ => by positivity) i fun _ h => hardy_nucleus h i _)).trans ?_
    --> ⊢ (∑ i_1 < i, 4 * ∫ (x : Config 40), den i f g x) + ∑ i_1 ∈ range 10, 4 * ∫ (x : Config 40), den i f g x ≤ …
    have p : 0 ≤ ∫ x, den i f g x := integral_nonneg fun x => by unfold den; /-> x : Config 40  ⊢ 0 x ≤ ∑ k, ((pd (unitOf i k) f x - (vp (x i)).ofLp k * g x) ^ 2 + (pd (unitOf i k) g x + (vp (x i)).ofLp k * f x) ^ 2) -/ positivity
    have : (i : ℝ) ≤ 40 := by exact_mod_cast i.2.le
    simp; /-> ⊢ ↑↑i * (4 * ∫ (x : Config 40), den i f g x) + 10 * (4 * ∫ (x : Config 40), den i f g x) ≤ … -/ linarith [mul_le_mul_of_nonneg_right this p]
  have B : mn V f g ≤ mn _ f g := integral_mono_ae (mn_int hV a b) (mn_int ((hW.add (.const c)).add (S.const_mul 0.0000000002)) a b)
    (h.mono fun x h => mul_le_mul_of_nonneg_right h (by positivity))
  --> B : mn V f g ≤ mn (fun x => W x + c + 2e-10 * sing R x) f g
  rw [mn_add (hW.add (.const c)) (S.const_mul _) a b, mn_add hW (.const c) a b] at B
  --> B : mn V f g ≤ mn W f g + mn (fun x => c) f g + mn (fun x => 2e-10 * sing R x) f g
  simp only [mn, mul_assoc, integral_const_mul, KK] at *; linarith
theorem mn_tendsto {F G} (hF : Approximates F f) (hG : Approximates G g) {W} (hW : Weight W) :
    Tendsto (fun n => mn W (F n) (G n)) atTop (𝓝 (mn W f g)) := (hF.value.sq.add hG.value.sq).integral_mul hW
theorem conv_slow {F} (hF : Converges F f) {A : Config N → ℝ} (hA : Slow A) : Converges (fun n x => A x * F n x) fun x => A x * f x := by
  refine ⟨fun n => hA.1.mul (hF.1 n), fun k => ?_, hF.3.mono fun x h => h.const_mul _⟩
  --> k : ℕ  ⊢ ∃ C, ∀ (n : ℕ) (x : Config N), (1 + ‖x‖) ^ k * |A x * F n x| ≤ C
  obtain ⟨C, m, hC⟩ := hA.2; obtain ⟨D, hD⟩ := hF.2 (k + m)
  --> C : ℝ;  m : ℕ;  hC : ∀ (x : Config N), |A x| ≤ C * (1 + ‖x‖) ^ m;  D : ℝ
  --> hD : ∀ (n : ℕ) (x : Config N), (1 + ‖x‖) ^ (k + m) * |F n x| ≤ D
  refine ⟨|C| * D, fun n x => le_trans ?_ (mul_le_mul_of_nonneg_left (hD n x) (abs_nonneg C))⟩
  --> n : ℕ;  x : Config N  ⊢ (1 + ‖x‖) ^ k * |A x * F n x| ≤ |C| * ((1 + ‖x‖) ^ (k + m) * |F n x|)
  rw [abs_mul]; grw [hC x, le_abs_self C]; apply le_of_eq; /-> ⊢ (1 + ‖x‖) ^ k * (|C| * (1 + ‖x‖) ^ m * |F n x|) = |C| * ((1 + ‖x‖) ^ (k + m) * |F n x|) -/ ring
theorem KK_tendsto {F G} (hF : Approximates F f) (hG : Approximates G g) :
    Tendsto (fun n => KK (F n) (G n)) atTop (𝓝 (KK f g)) := by
  refine (tendsto_finsetSum _ fun i _ => ?_).div_const 2
  --> i : Fin N;  x✝ : i ∈ univ
  --> ⊢ Tendsto (fun n => ∫ (x : Config N), den i (F n) (G n) x) atTop (𝓝 (∫ (x : Config N), den i f g x))
  simp only [den, sub_eq_add_neg, ← neg_mul]
  --> ⊢ Tendsto (fun n => ∫ (x : Config N), ∑ x_1, ((pd (unitOf i x_1) (F n) x + -(vp (x i)).ofLp x_1 * G n x) ^ 2 + (pd (unitOf i x_1) (G n) x + (vp (x i)).ofLp x_1 * F n x) ^ 2)) atTop (𝓝 (∫ (x : Config N), ∑ x_1, ((pd (unitOf i x_1) f x + -(vp (x i)).ofLp x_1 * g x) ^ 2 + (pd (unitOf i x_1) g x + (vp (x i)).ofLp x_1 * f x) ^ 2)))
  exact (Converges.sum _ fun k _ => ((hF.slope _).add (conv_slow hG.value (vp_temp i k).neg.slow)).sq.add
    ((hG.slope _).add (conv_slow hF.value (vp_temp i k).slow)).sq).integral
end Be
end
end

-- Module Tra
section
/-! From the problem's wave functions to Fock space, and from Coulomb potentials to bounded ones. -/
noncomputable section
namespace Be
open Finset QM Filter Topology Numerics Function RealInnerProductSpace
variable {N : ℕ} {Φ : FV}

def TT : Space ≃L[ℝ] Pt := LinearEquiv.toContinuousLinearEquiv
  { toFun x := (⟨√750 * x 0, -(√750 * x 1)⟩, x 2)
    invFun p := !₂[p.1.re / √750, -p.1.im / √750, p.2]
    map_add' x y := by ext; apply Complex.ext <;> simp <;> ring; /-> ⊢ ({ re := √750 * (x + y).ofLp 0, im := -(√750 * (x + y).ofLp 1) }, (x + y).ofLp 2).2 = (({ re := √750 * x.ofLp 0, im := -(√750 * x.ofLp 1) }, x.ofLp 2) + ({ re := √750 * y.ofLp 0, im := -(√750 * y.ofLp 1) }, y.ofLp 2)).2 -/ simp
    map_smul' c x := by ext; apply Complex.ext <;> simp <;> ring; /-> ⊢ ({ re := √750 * (c • x).ofLp 0, im := -(√750 * (c • x).ofLp 1) }, (c • x).ofLp 2).2 = ((RingHom.id ℝ) c • ({ re := √750 * x.ofLp 0, im := -(√750 * x.ofLp 1) }, x.ofLp 2)).2 -/ simp
    left_inv x := by ext k; /-> k : Fin 3  ⊢ ((fun p => !₂[p.1.re / √750, -p.1.im / √750, p.2]) ((fun x => ({ re := √750 * x.ofLp 0, im := -(√750 * x.ofLp 1) }, x.ofLp 2)) x)).ofLp k = x.ofLp k -/ fin_cases k <;> simp
    right_inv p := by ext; apply Complex.ext <;> simp <;> field_simp; simp }
theorem TT_apply (x) : TT x = (⟨√750 * x 0, -(√750 * x 1)⟩, x 2) := rfl
def TN (N : ℕ) : Config N ≃L[ℝ] (Fin N → Pt) := .piCongrRight fun _ => TT
theorem TN_apply (x i) : TN N x i = TT (x i) := rfl
theorem TN_int (N) : ∃ r : ℝ, 0 < r ∧ ∀ q : (Fin N → Pt) → ℝ, (∫ y, q y) / N.factorial = ∫ x, r ^ 2 * q (TN N x) := by
  have : (volume : Measure Pt).IsAddHaarMeasure := Measure.prod.instIsAddHaarMeasure _ _
  have : (volume : Measure (Fin N → Pt)).IsAddHaarMeasure := @Measure.pi.isAddHaarMeasure (Fin N) (fun _ => Pt) _ _ (fun _ => volume) _ _ _ (fun _ => this) _
  have : (Measure.map (TN N) volume).IsAddHaarMeasure := (TN N).isAddHaarMeasure_map volume
  have h := Measure.isAddLeftInvariant_eq_smul (volume : Measure (Fin N → Pt)) (Measure.map (TN N) volume)
  --> h : volume = volume.addHaarScalarFactor (Measure.map (⇑(TN N)) volume) • Measure.map (⇑(TN N)) volume
  have p := Measure.addHaarScalarFactor_pos_of_isAddHaarMeasure (volume : Measure (Fin N → Pt)) (Measure.map (TN N) volume)
  --> p : 0 < volume.addHaarScalarFactor (Measure.map (⇑(TN N)) volume)
  obtain ⟨c, h, p⟩ : ∃ c : NNReal, (volume : Measure (Fin N → Pt)) = c • Measure.map (TN N) volume ∧ 0 < c := ⟨_, h, p⟩
  refine ⟨√(c / N.factorial), by positivity, fun q => ?_⟩
  --> q : (Fin N → Pt) → ℝ
  --> ⊢ (∫ (y : Fin N → Pt), q y) / ↑N.factorial = ∫ (x : Config N), √(↑c / ↑N.factorial) ^ 2 * q ((TN N) x)
  rw [h, integral_smul_nnreal_measure, integral_const_mul, Real.sq_sqrt (by positivity),
    show ∫ y, q y ∂Measure.map (TN N) volume = _ from (TN N).toHomeomorph.measurableEmbedding.integral_map q]
  --> ⊢ (c • ∫ (x : Config N), q ((TN N).toHomeomorph x) ∂volume) / ↑N.factorial = ↑c / ↑N.factorial * ∫ (a : Config N), q ((TN N) a)
  exact mul_div_right_comm _ _ _
def d2 (p : Pt × Pt) : ℝ := ‖p.1.1 - p.2.1‖ ^ 2 / 750 + (p.1.2 - p.2.2) ^ 2
def GG (p : Pt × Pt) : ℝ := ∑ j ∈ range 100, gC j * Real.exp (-gA j * d2 p)
def VN (x : Pt) : ℝ := 4 * ∑ k ∈ range 10, GG (x, (0, znuc k))
def RN (k : ℕ) : Space := !₂[0, 0, znuc k]
theorem d2_TT (x y) : d2 (TT x, TT y) = ‖x - y‖ ^ 2 := by
  simp [d2, TT_apply, Complex.sq_norm, Complex.normSq_apply, EuclideanSpace.norm_sq_eq, Fin.sum_univ_three]
  --> ⊢ ((√750 * x.ofLp 0 - √750 * y.ofLp 0) * (√750 * x.ofLp 0 - √750 * y.ofLp 0) + (-(√750 * x.ofLp 1) + √750 * y.ofLp 1) * (-(√750 * x.ofLp 1) + √750 * y.ofLp 1)) / 750 = (x.ofLp 0 - y.ofLp 0) ^ 2 + (x.ofLp 1 - y.ofLp 1) ^ 2
  linear_combination ((x 0 - y 0) ^ 2 + (x 1 - y 1) ^ 2) / 750 * Real.sq_sqrt (by norm_num : (0 : ℝ) ≤ 750)
theorem TT_RN (k) : ((0, znuc k) : Pt) = TT (RN k) := by simp [TT_apply, RN]; /-> ⊢ 0 = { re := 0, im := 0 } -/ rfl
theorem nuclei_eq : nuclei = nucleiOf 10 (fun _ => 4) fun k c => if c = 2 then znuc k else 0 := by
  simp [nuclei, nucleiOf, List.range_succ, znuc]; norm_num
theorem Enn_bounds : 1102.267 ≤ nuclearRepulsion nuclei ∧ nuclearRepulsion nuclei ≤ 1102.268 := by
  rw [nuclei_eq, nuclearRepulsion_nucleiOf]
  --> ⊢ 1102.267 ≤ ∑ a ∈ range 10, ∑ b ∈ range a, 4 * 4 / √(∑ k ∈ range 3, ((if k = 2 then znuc a else 0) - if k = 2 then znuc b else 0) ^ 2) ∧ ∑ a ∈ range 10, ∑ b ∈ range a, 4 * 4 / √(∑ k ∈ range 3, ((if k = 2 then znuc a else 0) - if k = 2 then znuc b else 0) ^ 2) ≤ 1102.268
  have this (a b) : √(∑ k ∈ range 3, ((if k = 2 then znuc a else 0) - if k = 2 then znuc b else 0) ^ 2) = |znuc a - znuc b| := by
    simp [sum_range_succ, Real.sqrt_sq_eq_abs]
  simp only [this]; /-> ⊢ 1102.267 ≤ ∑ x ∈ range 10, ∑ x_1 ∈ range x, 4 * 4 / |znuc x - znuc x_1| ∧ ∑ x ∈ range 10, ∑ x_1 ∈ range x, 4 * 4 / |znuc x - znuc x_1| ≤ 1102.268 -/ norm_num [sum_range_succ, znuc]
abbrev mol := molecule 40 0 nuclei
theorem pot_eq (x : Config 40) : mol.potential x =
    ∑ i, (∑ j ∈ Iio i, 1 / ‖x i - x j‖ - 4 * ∑ k ∈ range 10, 1 / ‖x i - RN k‖) + nuclearRepulsion nuclei := by
  refine congrArg (· + _) (sum_congr rfl fun i _ => ?_)
  --> i : Fin 40;  x✝ : i ∈ univ
  --> ⊢ ∑ j < i, 1 / ‖x i - x j‖ - (List.map (fun n => n.1 / ‖x i - n.2‖) nuclei).sum = ∑ j < i, 1 / ‖x i - x j‖ - …
  rw [nuclei_eq, sum_nucleiOf, mul_sum]; /-> ⊢ ∑ j < i, 1 / ‖x i - x j‖ - ∑ a ∈ range 10, (4, !₂[if 0 = 2 then znuc a else 0, if 1 = 2 then znuc a else 0, if 2 = 2 then znuc a else 0]).1 / ‖x i - (4, !₂[if 0 = 2 then znuc a else 0, if 1 = 2 then znuc a else 0, if 2 = 2 then znuc a else 0]).2‖ = ∑ j < i, 1 / ‖x i - x j‖ - ∑ i_1 ∈ range 10, 4 * (1 / ‖x i - RN i_1‖) -/ simp [RN, div_eq_mul_inv]
theorem ae_apart : ∀ᵐ x : Config 40, (∀ i, ∀ j ∈ Iio i, 0 < ‖x i - x j‖) ∧ ∀ i k, 0 < ‖x i - RN k‖ := by
  refine (ae_distinct.mono fun x h i j hj => norm_sub_pos_iff.2 (h i j (mem_Iio.1 hj).ne')).and ?_
  --> ⊢ ∀ᵐ (x : Config 40), ∀ (i : Fin 40) (k : ℕ), 0 < ‖x i - RN k‖
  exact ae_all_iff.2 fun i => ae_all_iff.2 fun k => (ae_particle (volume.ae_ne (RN k)) i).mono fun _ => norm_sub_pos_iff.2
theorem pot_lo (F : Zed.Facts) {v w} (hv : ∀ x, v x ≤ -gUp * VN x) (hw : ∀ p, w p ≤ GG p) :
    ∀ᵐ x, W1 v (TN 40 x) + W2 w (TN 40 x) ≤ mol.potential x + -1102.265 + 0.0000000002 * sing RN x := by
  filter_upwards [ae_apart] with x ⟨h1, h2⟩
  --> x : Config 40;  h1 : ∀ (i j : Fin 40), j ∈ Iio i → 0 < ‖x i - x j‖
  --> h2 : ∀ (i : Fin 40) (k : ℕ), 0 < ‖x i - RN k‖
  have a := sum_le_sum (s := univ) fun i _ => sum_le_sum fun j hj => ((hw (TT (x i), TT (x j))).trans_eq (by rw [GG, d2_TT])).trans (gauss_lo F (h1 i j hj))
  --> a : ∑ i, ∑ i_1 < i, w (TT (x i), TT (x i_1)) ≤ ∑ i, ∑ i_1 < i, (1 / ‖x i - x i_1‖ + 1e-9)
  have b := sum_le_sum (s := univ) fun i _ => sum_le_sum (s := range 10) fun k _ => gauss_hi F (h2 i k)
  --> b : ∑ i, ∑ i_1 ∈ range 10, 1 / ‖x i - RN i_1‖ ≤ ∑ i, ∑ i_1 ∈ range 10, (gUp * ∑ j ∈ range 100, gC j * Real.exp (-gA j * ‖x i - RN i_1‖ ^ 2) + 12e-7 + 5e-11 * (1 / ‖x i - RN i_1‖ ^ 2))
  have c := sum_le_sum (s := univ) fun i _ => hv (TT (x i))
  --> c : ∑ i, v (TT (x i)) ≤ ∑ i, -gUp * VN (TT (x i))
  have d : 0 ≤ ∑ i, ∑ j ∈ Iio i, 1 / ‖x i - x j‖ ^ 2 := by positivity
  simp only [pot_eq, sing, W1, W2, TN_apply, VN, TT_RN, GG, d2_TT, sum_add_distrib, sum_sub_distrib, ← mul_sum, pairs_const] at a b c ⊢
  --> a : … ≤ ∑ x_1, ∑ x_2 < x_1, 1 / ‖x x_1 - x x_2‖ + ↑40 * (↑40 - 1) / 2 * 1e-9
  --> b : … ≤ gUp * ∑ i, ∑ i_1 ∈ range 10, … + ∑ x, ∑ x ∈ range 10, 12e-7 + 5e-11 * ∑ i, ∑ i_1 ∈ range 10, 1 / ‖x i - RN i_1‖ ^ 2
  --> c : ∑ i, v (TT (x i)) ≤ -gUp * (4 * ∑ i, ∑ k ∈ range 10, ∑ x_1 ∈ range 100, gC x_1 * Real.exp (-gA x_1 * ‖x i - RN k‖ ^ 2))
  --> ⊢ ∑ i, v (TT (x i)) + ∑ i, ∑ j < i, w (TT (x i), TT (x j)) ≤ ∑ x_1, ∑ j < x_1, 1 / ‖x x_1 - x j‖ - 4 * ∑ i, ∑ k ∈ range 10, 1 / ‖x i - RN k‖ + nuclearRepulsion nuclei + -1102.265 + 2e-10 * (∑ x_1, ∑ j < x_1, 1 / ‖x x_1 - x j‖ ^ 2 + ∑ x_1, ∑ k ∈ range 10, 1 / ‖x x_1 - RN k‖ ^ 2)
  simp only [sum_const, card_range, card_univ, Fintype.card_fin, nsmul_eq_mul] at b
  --> b : … ≤ … + ↑40 * (↑10 * 12e-7) + …
  push_cast at a b; /-> a : ∑ i, ∑ i_1 < i, w (TT (x i), TT (x i_1)) ≤ ∑ x_1, ∑ x_2 < x_1, 1 / ‖x x_1 - x x_2‖ + 40 * (40 - 1) / 2 * 1e-9;  b : … ≤ … + 40 * (10 * 12e-7) + … -/ linear_combination a + 4 * b + c + 0.0000000002 * d + Enn_bounds.1
theorem pot_hi (F : Zed.Facts) {v w} (hv : ∀ x, -VN x ≤ v x) (hw : ∀ p, gUp * GG p ≤ w p) :
    ∀ᵐ x, mol.potential x ≤ W1 v (TN 40 x) + W2 w (TN 40 x) + 1102.27 + 0.0000000002 * sing RN x := by
  filter_upwards [ae_apart] with x ⟨h1, h2⟩
  --> x : Fin 40 → Space;  h1 : ∀ (i j : Fin 40), j ∈ Iio i → 0 < ‖x i - x j‖
  --> h2 : ∀ (i : Fin 40) (k : ℕ), 0 < ‖x i - RN k‖
  have a := sum_le_sum (s := univ) fun i _ => sum_le_sum fun j hj => gauss_hi F (h1 i j hj)
  --> a : ∑ i, ∑ i_1 < i, 1 / ‖x i - x i_1‖ ≤ ∑ i, ∑ i_1 < i, (gUp * ∑ j ∈ range 100, gC j * Real.exp (-gA j * ‖x i - x i_1‖ ^ 2) + 12e-7 + 5e-11 * (1 / ‖x i - x i_1‖ ^ 2))
  have a' := sum_le_sum (s := univ) fun i _ => sum_le_sum (s := Iio i) fun j _ => hw (TT (x i), TT (x j))
  --> a' : ∑ i, ∑ i_1 < i, gUp * GG (TT (x i), TT (x i_1)) ≤ ∑ i, ∑ i_1 < i, w (TT (x i), TT (x i_1))
  have b := sum_le_sum (s := univ) fun i _ => sum_le_sum (s := range 10) fun k _ => gauss_lo F (h2 i k)
  --> b : ∑ i, ∑ i_1 ∈ range 10, ∑ j ∈ range 100, gC j * Real.exp (-gA j * ‖x i - RN i_1‖ ^ 2) ≤ ∑ i, ∑ i_1 ∈ range 10, (1 / ‖x i - RN i_1‖ + 1e-9)
  have c := sum_le_sum (s := univ) fun i _ => hv (TT (x i))
  --> c : ∑ i, -VN (TT (x i)) ≤ ∑ i, v (TT (x i))
  have d : 0 ≤ ∑ i, ∑ j ∈ Iio i, 1 / ‖x i - x j‖ ^ 2 := by positivity
  have e : 0 ≤ ∑ i, ∑ j ∈ range 10, 1 / ‖x i - RN j‖ ^ 2 := by positivity
  simp only [pot_eq, sing, W1, W2, TN_apply, VN, TT_RN, GG, d2_TT, sum_add_distrib, sum_sub_distrib, sum_neg_distrib, ← mul_sum, pairs_const] at a a' b c ⊢
  --> a : ∑ i, ∑ i_1 < i, 1 / ‖x i - x i_1‖ ≤ gUp * ∑ i, ∑ i_1 < i, … + ↑40 * (↑40 - 1) / 2 * 12e-7 + 5e-11 * ∑ i, ∑ i_1 < i, 1 / ‖x i - x i_1‖ ^ 2
  --> a' : gUp * ∑ i, ∑ i_1 < i, ∑ x_1 ∈ range 100, gC x_1 * Real.exp (-gA x_1 * ‖x i - x i_1‖ ^ 2) ≤ …
  --> b : … ≤ ∑ x_1, ∑ x_2 ∈ range 10, 1 / ‖x x_1 - RN x_2‖ + ∑ x, ∑ x ∈ range 10, 1e-9
  --> c : -(4 * ∑ i, ∑ k ∈ range 10, ∑ x_1 ∈ range 100, gC x_1 * Real.exp (-gA x_1 * ‖x i - RN k‖ ^ 2)) ≤ ∑ i, v (TT (x i))
  --> ⊢ ∑ x_1, ∑ j < x_1, 1 / ‖x x_1 - x j‖ - 4 * ∑ i, ∑ k ∈ range 10, 1 / ‖x i - RN k‖ + nuclearRepulsion nuclei ≤ ∑ i, v (TT (x i)) + ∑ i, ∑ j < i, w (TT (x i), TT (x j)) + 1102.27 + 2e-10 * (∑ x_1, ∑ j < x_1, 1 / ‖x x_1 - x j‖ ^ 2 + ∑ x_1, ∑ k ∈ range 10, 1 / ‖x x_1 - RN k‖ ^ 2)
  simp only [sum_const, card_range, card_univ, Fintype.card_fin, nsmul_eq_mul] at b
  --> b : … ≤ … + ↑40 * (↑10 * 1e-9)
  push_cast at a b; /-> a : ∑ i, ∑ i_1 < i, 1 / ‖x i - x i_1‖ ≤ … + 40 * (40 - 1) / 2 * 12e-7 + …;  b : … ≤ … + 40 * (10 * 1e-9) -/ linear_combination a + a' + 4 * b + c + 0.00000000015 * d + 0.0000000002 * e + Enn_bounds.2

theorem pd_clm {ψ : Config N → ℂ} {x} (h : DifferentiableAt ℝ ψ x) (v) :
    pd v (fun x => (ψ x).re) x = (fderiv ℝ ψ x v).re ∧ pd v (fun x => (ψ x).im) x = (fderiv ℝ ψ x v).im :=
  ⟨congrArg (· v) (Complex.reCLM.hasFDerivAt.comp x h.hasFDerivAt).fderiv,
    congrArg (· v) (Complex.imCLM.hasFDerivAt.comp x h.hasFDerivAt).fderiv⟩
theorem kin_den {ψ : (Fin N → Pt) → ℂ} {x} (h : DifferentiableAt ℝ ψ (TN N x)) (r : ℝ) (i) :
    r ^ 2 * kin1 (fun y => ψ (update (TN N x) i y)) (TN N x i) =
      den i (fun x => (r * ψ (TN N x)).re) (fun x => (r * ψ (TN N x)).im) x / 2 := by
  have D : HasFDerivAt (fun x => r * ψ (TN N x)) _ x := (h.hasFDerivAt.comp x (TN N).hasFDerivAt).const_mul (r : ℂ)
  --> D : HasFDerivAt (fun x => ↑r * ψ ((TN N) x)) (↑r • fderiv ℝ ψ ((TN N) x) ∘SL ↑(TN N)) x
  have e (k) : TN N (unitOf i k) = ![√750, -√750, 1] k • Pi.single i (![((1, 0) : Pt), (Complex.I, 0), (0, 1)] k) := by
    funext j; by_cases h : j = i
    --> j : Fin N;  h : j = i
    --> ⊢ (TN N) (unitOf i k) j = (![√750, -√750, 1] k • Pi.single i (![(1, 0), (Complex.I, 0), (0, 1)] k)) j
    · subst h; /-> h : DifferentiableAt ℝ ψ ((TN N) x)  ⊢ (TN N) (unitOf j k) j = (![√750, -√750, 1] k • Pi.single j (![(1, 0), (Complex.I, 0), (0, 1)] k)) j -/ fin_cases k <;> simp [TN_apply, TT_apply, unitOf, unit, Complex.ext_iff]
    --> j : Fin N;  h : ¬j = i
    --> ⊢ (TN N) (unitOf i k) j = (![√750, -√750, 1] k • Pi.single i (![(1, 0), (Complex.I, 0), (0, 1)] k)) j
    · simp [TN_apply, unitOf, h]
  simp only [den, pd_clm D.differentiableAt, D.fderiv, kin1, opA, opB, (der_update h i _).lineDeriv, update_eq_self]
  simp [Fin.sum_univ_three, e, vp, Complex.sq_norm, Complex.normSq_apply, TN_apply, TT_apply, mul_pow]
  have := Real.sq_sqrt (by norm_num : (0 : ℝ) ≤ 750)
  --> this : √750 ^ 2 = 750  ⊢ (long)
  generalize √750 = s at *
  --> s : ℝ
  --> e : ∀ (k : Fin 3), (TN N) (unitOf i k) = ![s, -s, 1] k • Pi.single i (![(1, 0), (Complex.I, 0), (0, 1)] k)
  --> this : s ^ 2 = 750  ⊢ (long)
  rw [show (1500 : ℝ) = 2 * 750 by norm_num, ← this]; ring
theorem transfer {r : ℝ} (hr : ∀ q : (Fin N → Pt) → ℝ, (∫ y, q y) / N.factorial = ∫ x, r ^ 2 * q (TN N x))
    {f g : Config N → ℝ} (hf : Trial f) (hg : Trial g) (e : ∀ x, r * Φ.part N (TN N x) = ⟨f x, g x⟩)
    (D : ∀ᵐ x, DifferentiableAt ℝ (Φ.part N) (TN N x)) : Kin N Φ = KK f g ∧ ∀ W, Ex N W Φ = mn (fun x => W (TN N x)) f g := by
  constructor
  --> ⊢ Kin N Φ = KK f g
  · rw [Kin, hr, KK, ← integral_finsetSum _ fun i _ => den_int hf hg i, ← integral_div]
    --> ⊢ ∫ (x : Config N), r ^ 2 * ∑ i, kin1 (fun y => Vec.part Φ N (update ((TN N) x) i y)) ((TN N) x i) = ∫ (a : Config N), (∑ i, den i f g a) / 2
    exact integral_congr_ae (D.mono fun x h => by simp only [mul_sum, sum_div, kin_den h, e])
  --> ⊢ ∀ (W : (Fin N → Pt) → ℝ), Ex N W Φ = mn (fun x => W ((TN N) x)) f g
  · intro W; rw [Ex, ex, hr, mn]; congr 1; ext x
    --> W : (Fin N → Pt) → ℝ;  x : Config N
    --> ⊢ r ^ 2 * (W ((TN N) x) * ‖Vec.part Φ N ((TN N) x)‖ ^ 2) = W ((TN N) x) * (f x ^ 2 + g x ^ 2)
    have := congrArg Complex.normSq (e x)
    --> this : Complex.normSq (↑r * Vec.part Φ N ((TN N) x)) = Complex.normSq { re := f x, im := g x }
    rw [Complex.normSq_mul, Complex.normSq_ofReal, Complex.normSq_mk (f x) (g x)] at this
    --> this : r * r * Complex.normSq (Vec.part Φ N ((TN N) x)) = f x * f x + g x * g x
    rw [Complex.sq_norm]; /-> ⊢ r ^ 2 * (W ((TN N) x) * Complex.normSq (Vec.part Φ N ((TN N) x))) = W ((TN N) x) * (f x ^ 2 + g x ^ 2) -/ linear_combination W (TN N x) * this
theorem exists_hom {ψ : (Fin N → Pt) → ℂ} (t : Tame ψ) (a : Anti ψ) : ∃ Φ, Hom N Φ ∧ Φ.part N = ψ := by
  refine ⟨.mk (Pi.single N ψ) (fun n => ?_) ⟨N + 1, fun n h => Pi.single_eq_of_ne (by omega) _⟩,
    fun n h => Pi.single_eq_of_ne (M := fun n => (Fin n → Pt) → ℂ) h _, by simp⟩
  --> n : ℕ  ⊢ Tame (Pi.single N ψ n) ∧ Anti (Pi.single N ψ n)
  by_cases h : n = N
  --> h : n = N
  · subst h; /-> ψ : (Fin n → Pt) → ℂ  ⊢ Tame (Pi.single n ψ n) ∧ Anti (Pi.single n ψ n) -/ simp [t, a]
  --> h : ¬n = N
  · rw [Pi.single_eq_of_ne h]; /-> ⊢ Tame 0 ∧ Anti 0 -/ exact ⟨.zero, by simp [Anti]⟩
theorem KK_nonneg (f g : Config N → ℝ) : 0 ≤ KK f g := by unfold KK den; /-> ⊢ 0 ≤ (∑ i, ∫ (x : Config N), ∑ k, ((pd (unitOf i k) f x - (vp (x i)).ofLp k * g x) ^ 2 + (pd (unitOf i k) g x + (vp (x i)).ofLp k * f x) ^ 2)) / 2 -/ positivity
theorem mn_cmul (W f g : Config N → ℝ) (c : ℝ) : mn W (fun x => c * f x) (fun x => c * g x) = c ^ 2 * mn W f g := by
  simp only [mn, ← integral_const_mul]; congr 1; ext; /-> x✝ : Config N  ⊢ W x✝ * ((c * f x✝) ^ 2 + (c * g x✝) ^ 2) = c ^ 2 * (W x✝ * (f x✝ ^ 2 + g x✝ ^ 2)) -/ ring
theorem KK_cmul {f g : Config N → ℝ} (hf : Test f) (hg : Test g) (c : ℝ) : KK (fun x => c * f x) (fun x => c * g x) = c ^ 2 * KK f g := by
  simp (disch := fun_prop) only [KK, ← mul_div_assoc, mul_sum, ← integral_const_mul, den, pd_const_mul]
  --> ⊢ (∑ x, ∫ (x_1 : Config N), ∑ x_2, ((c * pd (unitOf x x_2) f x_1 - (vp (x_1 x)).ofLp x_2 * (c * g x_1)) ^ 2 + (c * pd (unitOf x x_2) g x_1 + (vp (x_1 x)).ofLp x_2 * (c * f x_1)) ^ 2)) / 2 = (∑ x, ∫ (a : Config N), ∑ i, c ^ 2 * ((pd (unitOf x i) f a - (vp (a x)).ofLp i * g a) ^ 2 + (pd (unitOf x i) g a + (vp (a x)).ofLp i * f a) ^ 2)) / 2
  congr 2; ext i; congr 1; ext x; congr 1; ext k; /-> i : Fin N;  x : Config N;  k : Fin 3  ⊢ (c * pd (unitOf i k) f x - (vp (x i)).ofLp k * (c * g x)) ^ 2 + (c * pd (unitOf i k) g x + (vp (x i)).ofLp k * (c * f x)) ^ 2 = c ^ 2 * ((pd (unitOf i k) f x - (vp (x i)).ofLp k * g x) ^ 2 + (pd (unitOf i k) g x + (vp (x i)).ofLp k * f x) ^ 2) -/ ring

def ES : Set ℝ := {E | ∃ ψ : Config 40 → ℂ, ContDiff ℝ (⊤ : ℕ∞) ψ ∧ HasCompactSupport ψ ∧
    mol.Allowed (fun x => (ψ x).re) ∧ mol.Allowed (fun x => (ψ x).im) ∧ (∫ x, ‖ψ x‖ ^ 2) = 1 ∧
    E = ∫ x, ((∑ i, ∑ k, ‖fderiv ℝ ψ x (Pi.single i (EuclideanSpace.single k 1)) +
      Complex.I * (vp (x i) k : ℝ) * ψ x‖ ^ 2 / (2 * mol.mass i)) + mol.potential x * ‖ψ x‖ ^ 2)}
theorem quantity_eq : quantity = sInf ES - 30000 := by
  show sInf ES + _ = _; norm_num; /-> ⊢ sInf ES + -30000 = sInf ES - 30000 -/ ring
theorem nsq_ri (a : ℂ) : ‖a‖ ^ 2 = a.re ^ 2 + a.im ^ 2 := by rw [Complex.sq_norm, Complex.normSq_apply]; ring
theorem mem_ES {E} : E ∈ ES ↔ ∃ f g : Config 40 → ℝ, Test f ∧ Test g ∧ Pauli 0 f ∧ Pauli 0 g ∧ mn (fun _ => 1) f g = 1 ∧
    E = KK f g + mn mol.potential f g := by
  have T {ψ : Config 40 → ℂ} (s : ContDiff ℝ (⊤ : ℕ∞) ψ) (c : HasCompactSupport ψ) :
      (Test fun x => (ψ x).re) ∧ Test fun x => (ψ x).im :=
    ⟨⟨Complex.reCLM.contDiff.comp s, c.comp_left Complex.zero_re⟩, ⟨Complex.imCLM.contDiff.comp s, c.comp_left Complex.zero_im⟩⟩
  have K {ψ : Config 40 → ℂ} (s : ContDiff ℝ (⊤ : ℕ∞) ψ) (c : HasCompactSupport ψ) :
      ∫ x, ((∑ i, ∑ k, ‖fderiv ℝ ψ x (Pi.single i (EuclideanSpace.single k 1)) +
        Complex.I * (vp (x i) k : ℝ) * ψ x‖ ^ 2 / (2 * mol.mass i)) + mol.potential x * ‖ψ x‖ ^ 2) =
      KK (fun x => (ψ x).re) (fun x => (ψ x).im) + mn mol.potential (fun x => (ψ x).re) fun x => (ψ x).im := by
    have a := (T s c).1.trial; have b := (T s c).2.trial
    --> a : Trial fun x => (ψ x).re;  b : Trial fun x => (ψ x).im
    rw [KK, mn, ← integral_finsetSum _ fun i _ => den_int a b i, ← integral_div,
      ← integral_add ((integrable_finsetSum _ fun i _ => den_int a b i).div_const _) (mn_int (Weight.molecule _ _) a b)]
    --> ⊢ … = ∫ (a : Config 40), (∑ i, den i (fun x => (ψ x).re) (fun x => (ψ x).im) a) / 2 + (molecule 40 0 nuclei).potential a * ((ψ a).re ^ 2 + (ψ a).im ^ 2)
    refine integral_congr_ae (.of_forall fun x => ?_)
    --> x : Config 40  ⊢ (fun x => …) x = (fun a => …) x
    simp only [nsq_ri, den, sum_div, pd_clm (s.differentiable (by simp) x)]
    refine congrArg (· + _) (sum_congr rfl fun i _ => sum_congr rfl fun k _ => ?_)
    --> i : Fin 40;  x✝¹ : i ∈ univ;  k : Fin 3;  x✝ : k ∈ univ
    --> ⊢ ((… + …).re ^ 2 + ((fderiv ℝ ψ x) (Pi.single i (EuclideanSpace.single k 1)) + Complex.I * ↑((vp (x i)).ofLp k) * ψ x).im ^ 2) / (2 * mol.mass i) = ((((fderiv ℝ ψ x) (unitOf i k)).re - (vp (x i)).ofLp k * (ψ x).im) ^ 2 + (((fderiv ℝ ψ x) (unitOf i k)).im + (vp (x i)).ofLp k * (ψ x).re) ^ 2) / 2
    simp [molecule, unitOf, unit]; /-> ⊢ (((fderiv ℝ ψ x) …).re + -((vp (x i)).ofLp k * (ψ x).im)) ^ 2 = (((fderiv ℝ ψ x) …).re - (vp (x i)).ofLp k * (ψ x).im) ^ 2 -/ ring
  constructor
  --> ⊢ E ∈ ES → ∃ f g, Test f ∧ Test g ∧ Pauli 0 f ∧ Pauli 0 g ∧ mn (fun x => 1) f g = 1 ∧ E = KK f g + mn mol.potential f g
  · rintro ⟨ψ, s, c, p, q, n, e⟩
    --> ψ : Config 40 → ℂ;  s : ContDiff ℝ (↑⊤) ψ;  c : HasCompactSupport ψ
    --> p : mol.Allowed fun x => (ψ x).re;  q : mol.Allowed fun x => (ψ x).im
    --> n : ∫ (x : Config 40), ‖ψ x‖ ^ 2 = 1
    --> e : E = ∫ (x : Config 40), ∑ i, ∑ k, ‖(fderiv ℝ ψ x) (Pi.single i (EuclideanSpace.single k 1)) + Complex.I * ↑((vp (x i)).ofLp k) * ψ x‖ ^ 2 / (2 * mol.mass i) + mol.potential x * ‖ψ x‖ ^ 2
    exact ⟨_, _, (T s c).1, (T s c).2, p, q, by simpa only [mn, one_mul, nsq_ri] using n, e.trans (K s c)⟩
  --> ⊢ (∃ f g, …) → E ∈ ES
  · rintro ⟨f, g, hf, hg, p, q, n, e⟩
    --> f g : Config 40 → ℝ;  hf : Test f;  hg : Test g;  p : Pauli 0 f;  q : Pauli 0 g
    --> n : mn (fun x => 1) f g = 1;  e : E = KK f g + mn mol.potential f g
    have s : ContDiff ℝ (⊤ : ℕ∞) fun x => (⟨f x, g x⟩ : ℂ) := Complex.equivRealProdCLM.symm.contDiff.comp (hf.1.prodMk hg.1)
    have c : HasCompactSupport fun x => (⟨f x, g x⟩ : ℂ) := hf.2.comp₂_left hg.2 (m := Complex.mk) rfl
    exact ⟨_, s, c, p, q, by simpa only [mn, one_mul, nsq_ri] using n, e.trans (K s c).symm⟩
theorem BddR.weight {W : (Fin N → Pt) → ℝ} (h : BddR W) : Weight fun x => W (TN N x) := by
  obtain ⟨m, C, hC⟩ := h.comp (TN N).continuous.measurable
  --> m : Measurable fun x => ↑((fun y => W ((TN N) y)) x);  C : ℝ
  --> hC : ∀ (x : Config N), ‖↑((fun y => W ((TN N) y)) x)‖ ≤ C
  exact (Slow.of_bounded (Complex.measurable_re.comp m) C (by simpa using hC)).weight

/-- What the lower bound may assume: a state, and a bound `K` on its kinetic energy. -/
structure St (Φ : FV) (K : ℝ) : Prop where
  hom : Hom 40 Φ
  norm : ⟪Φ, Φ⟫ = 1
  kin : ∀ (s : Finset (ℤ × ℕ)) (t : Finset ℕ), ∑ i ∈ s ×ˢ t, 0.9999999 * Ek i * ⟪An (ee i) Φ, An (ee i) Φ⟫ ≤ K

theorem lower_of (F : Zed.Facts) {v w} (bv : BddR v) (bw : BddR w) (hv : ∀ x, v x ≤ -gUp * VN x) (hw : ∀ p, w p ≤ GG p) {E : ℝ}
    (H : ∀ Φ K, St Φ K → E ≤ K + E1 39 v Φ + E2 38 w Φ / 2) : ∀ e ∈ ES, E + 31102.26 ≤ e := by
  intro e he
  --> e : ℝ;  he : e ∈ ES
  obtain ⟨f, g, hf, hg, p, q, n, rfl⟩ := mem_ES.1 he
  --> f g : Config 40 → ℝ;  hf : Test f;  hg : Test g;  p : Pauli 0 f;  q : Pauli 0 g
  --> n : mn (fun x => 1) f g = 1;  he : KK f g + mn mol.potential f g ∈ ES
  --> ⊢ E + 31102.26 ≤ KK f g + mn mol.potential f g
  obtain ⟨r, r0, hr⟩ := TN_int 40
  --> r : ℝ;  r0 : 0 < r
  --> hr : ∀ (q : (Fin 40 → Pt) → ℝ), (∫ (y : Fin 40 → Pt), q y) / ↑(Nat.factorial 40) = ∫ (x : Config 40), r ^ 2 * q ((TN 40) x)
  let ψ (y : Fin 40 → Pt) : ℂ := (r : ℂ)⁻¹ * ⟨f ((TN 40).symm y), g ((TN 40).symm y)⟩
  have s : ContDiff ℝ 1 ψ := contDiff_const.mul (((Complex.equivRealProdCLM.symm.contDiff.comp (hf.1.prodMk hg.1)).comp
    (TN 40).symm.contDiff).of_le (by simp))
  have c : HasCompactSupport ψ := ((hf.2.comp₂_left hg.2 (m := Complex.mk) rfl).comp_homeomorph (TN 40).symm.toHomeomorph).mul_left
  have an : Anti ψ := fun σ => by
    --> σ : Equiv.Perm (Fin 40)  ⊢ ∀ (z : Fin 40 → Pt), ψ (z ∘ ⇑σ) = parity σ * ψ z
    induction σ using Equiv.Perm.swap_induction_on with
    --> ⊢ ∀ (z : Fin 40 → Pt), ψ (z ∘ ⇑1) = parity 1 * ψ z
    | one => simp [parity]
    | swap_mul σ i j h ih =>
      --> i j : Fin 40;  h : i ≠ j;  ih : ∀ (z : Fin 40 → Pt), ψ (z ∘ ⇑σ) = parity σ * ψ z
      --> ⊢ ∀ (z : Fin 40 → Pt), ψ (z ∘ ⇑(Equiv.swap i j * σ)) = parity (Equiv.swap i j * σ) * ψ z
      intro z
      --> z : Fin 40 → Pt
      rw [Equiv.Perm.coe_mul, ← comp_assoc, ih, parity_mul, parity_swap, if_neg h]
      --> ⊢ parity σ * ψ (z ∘ ⇑(Equiv.swap i j)) = -1 * parity σ * ψ z
      simp only [ψ, show (TN 40).symm (z ∘ Equiv.swap i j) = (TN 40).symm z ∘ Equiv.swap i j from rfl,
        p i j h (by simp), q i j h (by simp), show ∀ a b : ℝ, (⟨-a, -b⟩ : ℂ) = -⟨a, b⟩ from fun _ _ => rfl]; /-> ⊢ parity σ * ((↑r)⁻¹ * -{ re := f ((TN 40).symm z), im := g ((TN 40).symm z) }) = -1 * parity σ * ((↑r)⁻¹ * { re := f ((TN 40).symm z), im := g ((TN 40).symm z) }) -/ ring
  obtain ⟨Φ, hom, e⟩ := exists_hom (tame_cc s.continuous c) an
  --> Φ : FV;  hom : Hom 40 Φ;  e : Vec.part Φ 40 = ψ
  obtain ⟨k1, k2⟩ := transfer hr (Φ := Φ) hf.trial hg.trial (fun x => by rw [e]; /-> x : Config 40  ⊢ ↑r * ψ ((TN 40) x) = { re := f x, im := g x } -/ simp [ψ, r0.ne'])
    (.of_forall fun x => e ▸ s.differentiable one_ne_zero _)
  --> k1 : Kin 40 Φ = KK f g;  k2 : ∀ (W : (Fin 40 → Pt) → ℝ), Ex 40 W Φ = mn (fun x => W ((TN 40) x)) f g
  have nm : ⟪Φ, Φ⟫ = 1 := by rw [← n, ← one_mul ⟪Φ, Φ⟫, ← hom.const, k2]
  have := H Φ (0.9999999 * (KK f g - 30000)) ⟨hom, nm, fun a b => by
    --> a : Finset (ℤ × ℕ);  b : Finset ℕ
    --> ⊢ ∑ i ∈ a ×ˢ b, 0.9999999 * Ek i * ⟪(An (ee i)) Φ, (An (ee i)) Φ⟫ ≤ 0.9999999 * (KK f g - 30000)
    have := hom.kin (n := 39) (e ▸ s) (e ▸ c) a b
    --> this : 750 * (↑39 + 1) * ⟪Φ, Φ⟫ + ∑ i ∈ a ×ˢ b, Ek i * ⟪(An (ee i)) Φ, (An (ee i)) Φ⟫ ≤ Kin (39 + 1) Φ
    simp only [mul_assoc _ (Ek _), ← mul_sum]; rw [nm, k1] at this; push_cast at this; /-> this : 750 * (39 + 1) * 1 + ∑ i ∈ a ×ˢ b, Ek i * ⟪(An (ee i)) Φ, (An (ee i)) Φ⟫ ≤ KK f g  ⊢ 0.9999999 * ∑ i ∈ a ×ˢ b, Ek i * ⟪(An (ee i)) Φ, (An (ee i)) Φ⟫ ≤ 0.9999999 * (KK f g - 30000) -/ linarith⟩
  --> this : E ≤ 0.9999999 * (KK f g - 30000) + E1 39 v Φ + E2 38 w Φ / 2
  rw [add_assoc, ← Ex_W1 bv, ← Ex_W2 bw, ← Ex_add bv.w1 bw.w2, k2] at this
  --> this : E ≤ 0.9999999 * (KK f g - 30000) + mn (fun x => W1 v ((TN 40) x) + W2 w ((TN 40) x)) f g
  have S := sing_le hf hg RN (bv.w1.add bw.w2).weight (Weight.molecule _ _) _ (pot_lo F hv hw)
  --> S : mn (fun x => W1 v ((TN 40) x) + W2 w ((TN 40) x)) f g ≤ mn (molecule 40 0 nuclei).potential f g + -1102.265 * mn (fun x => 1) f g + 8e-8 * KK f g
  rw [n] at S; /-> S : … ≤ … + -1102.265 * 1 + 8e-8 * KK f g -/ linarith [KK_nonneg f g]

def Lip {E : Type} [NormedAddCommGroup E] [NormedSpace ℝ E] (f : E → ℂ) : Prop := (Trial fun x => (f x).re) ∧ Trial fun x => (f x).im

theorem upper_of (F : Zed.Facts) {v w} (bv : BddR v) (bw : BddR w) (hv : ∀ x, -VN x ≤ v x) (hw : ∀ p, gUp * GG p ≤ w p) {E : ℝ}
    (hom : Hom 40 Φ) (L : Lip (Φ.part 40)) (H : 1.0000001 * Kin 40 Φ + E1 39 v Φ + E2 38 w Φ / 2 < E * ⟪Φ, Φ⟫) (pos : 0 < ⟪Φ, Φ⟫) :
    ∃ e ∈ ES, e < E + 1102.27 := by
  obtain ⟨r, r0, hr⟩ := TN_int 40
  --> r : ℝ;  r0 : 0 < r
  --> hr : ∀ (q : (Fin 40 → Pt) → ℝ), (∫ (y : Fin 40 → Pt), q y) / ↑(Nat.factorial 40) = ∫ (x : Config 40), r ^ 2 * q ((TN 40) x)
  have l1 := L.1.comp (.equiv (TN 40)); have l2 := L.2.comp (.equiv (TN 40))
  --> l1 : Trial fun x => (Vec.part Φ 40 ((TN 40) x)).re
  --> l2 : Trial fun x => (Vec.part Φ 40 ((TN 40) x)).im
  obtain ⟨k1, k2⟩ := transfer hr (Φ := Φ) (l1.const_mul r) (l2.const_mul r) (fun x => by simp [Complex.ext_iff]) (by
    --> ⊢ ∀ᵐ (x : Config 40), DifferentiableAt ℝ (Vec.part Φ 40) ((TN 40) x)
    filter_upwards [l1.ae_differentiableAt, l2.ae_differentiableAt] with x a b
    --> x : Config 40;  a : DifferentiableAt ℝ (fun x => (Vec.part Φ 40 ((TN 40) x)).re) x
    --> b : DifferentiableAt ℝ (fun x => (Vec.part Φ 40 ((TN 40) x)).im) x
    exact (TN 40).comp_right_differentiableAt_iff.1 (Complex.equivRealProdCLM.symm.differentiableAt.comp x (a.prodMk b)))
  --> k1 : Kin 40 Φ = KK (fun x => r * (Vec.part Φ 40 ((TN 40) x)).re) fun x => r * (Vec.part Φ 40 ((TN 40) x)).im
  --> k2 : ∀ (W : (Fin 40 → Pt) → ℝ), Ex 40 W Φ = mn (fun x => W ((TN 40) x)) (fun x => r * (Vec.part Φ 40 ((TN 40) x)).re) fun x => r * (Vec.part Φ 40 ((TN 40) x)).im
  have sw (i j : Fin 40) (h : i ≠ j) (x) : Φ.part 40 (TN 40 (x ∘ Equiv.swap i j)) = -Φ.part 40 (TN 40 x) :=
    (Φ.anti 40 (Equiv.swap i j) (TN 40 x)).trans (by simp [parity_swap, h])
  obtain ⟨f, hf, p⟩ := (smoothable_pauli 0).admits (l1.const_mul r) fun i j h _ x => by simp [sw i j h]
  --> f : ℕ → Config 40 → ℝ;  hf : Approximates f fun x => r * (Vec.part Φ 40 ((TN 40) x)).re
  --> p : ∀ (n : ℕ), Pauli 0 (f n)
  obtain ⟨g, hg, q⟩ := (smoothable_pauli 0).admits (l2.const_mul r) fun i j h _ x => by simp [sw i j h]
  --> g : ℕ → Config 40 → ℝ;  hg : Approximates g fun x => r * (Vec.part Φ 40 ((TN 40) x)).im
  --> q : ∀ (n : ℕ), Pauli 0 (g n)
  rw [← one_mul ⟪Φ, Φ⟫, ← hom.const, k2] at H pos
  --> pos : 0 < mn (fun x => 1) (fun x => r * (Vec.part Φ 40 ((TN 40) x)).re) fun x => r * (Vec.part Φ 40 ((TN 40) x)).im
  --> H : … < E * mn (fun x => 1) (fun x => r * (Vec.part Φ 40 ((TN 40) x)).re) fun x => r * (Vec.part Φ 40 ((TN 40) x)).im
  rw [add_assoc, ← Ex_W1 bv, ← Ex_W2 bw, ← Ex_add bv.w1 bw.w2, k2, k1] at H
  --> H : ((1.0000001 * KK … …) + mn (fun x => W1 v ((TN 40) x) + W2 w ((TN 40) x)) (fun x => r * (Vec.part Φ 40 ((TN 40) x)).re) fun x => r * (Vec.part Φ 40 ((TN 40) x)).im) < E * mn (fun x => 1) (fun x => r * (Vec.part Φ 40 ((TN 40) x)).re) fun x => r * (Vec.part Φ 40 ((TN 40) x)).im
  have W := (bv.w1.add (bw.w2 (n := 40))).weight
  --> W : Weight fun x => W1 v ((TN 40) x) + W2 w ((TN 40) x)
  have t1 := mn_tendsto hf hg (.const 1)
  --> t1 : Tendsto (fun n => mn (fun x => 1) (f n) (g n)) atTop (𝓝 (mn (fun x => 1) (fun x => r * (Vec.part Φ 40 ((TN 40) x)).re) fun x => r * (Vec.part Φ 40 ((TN 40) x)).im))
  obtain ⟨n, h1, h2⟩ := (((((KK_tendsto hf hg).const_mul _).add (mn_tendsto hf hg W)).eventually_lt (t1.const_mul E) H).and
    (t1.eventually (lt_mem_nhds pos))).exists
  --> n : ℕ
  --> h1 : 1.0000001 * KK (f n) (g n) + mn (fun x => W1 v ((TN 40) x) + W2 w ((TN 40) x)) (f n) (g n) < E * mn (fun x => 1) (f n) (g n)
  --> h2 : 0 < mn (fun x => 1) (f n) (g n)
  have S := sing_le (hf.test n) (hg.test n) RN (Weight.molecule _ _) W _ (pot_hi F hv hw)
  --> S : mn (molecule 40 0 nuclei).potential (f n) (g n) ≤ mn (fun x => W1 v ((TN 40) x) + W2 w ((TN 40) x)) (f n) (g n) + 1102.27 * mn (fun x => 1) (f n) (g n) + 8e-8 * KK (f n) (g n)
  obtain ⟨c, c0, hc⟩ : ∃ c : ℝ, 0 < c ^ 2 ∧ c ^ 2 * mn (fun _ => 1) (f n) (g n) = 1 :=
    ⟨(√(mn (fun _ => 1) (f n) (g n)))⁻¹, by positivity, by rw [inv_pow, Real.sq_sqrt h2.le, inv_mul_cancel₀ h2.ne']⟩
  --> c : ℝ;  c0 : 0 < c ^ 2;  hc : c ^ 2 * mn (fun x => 1) (f n) (g n) = 1
  refine ⟨_, mem_ES.2 ⟨_, _, (hf.test n).const_mul c, (hg.test n).const_mul c, fun i j h k x => by simp [p n i j h k],
    fun i j h k x => by simp [q n i j h k], (mn_cmul ..).trans hc, rfl⟩, ?_⟩
  --> ⊢ ((KK (fun x => c * f n x) fun x => c * g n x) + mn mol.potential (fun x => c * f n x) fun x => c * g n x) < E + 1102.27
  rw [mn_cmul, KK_cmul (hf.test n) (hg.test n)]
  --> ⊢ c ^ 2 * KK (f n) (g n) + c ^ 2 * mn mol.potential (f n) (g n) < E + 1102.27
  linear_combination c ^ 2 * h1 + c ^ 2 * S + (E + 1102.27) * hc + 0.00000002 * c ^ 2 * KK_nonneg (f n) (g n)

theorem finish {a b : ℝ} (lo : ∀ e ∈ ES, a + 30000 ≤ e) (hi : ∃ e ∈ ES, e < b + 30000) : Claim a ∧ ¬Claim b := by
  obtain ⟨e, he, lt⟩ := hi
  --> e : ℝ;  he : e ∈ ES;  lt : e < b + 30000
  simp only [Claim, quantity_eq, not_le]
  --> ⊢ a ≤ sInf ES - 30000 ∧ sInf ES - 30000 < b
  exact ⟨by linarith [le_csInf ⟨e, he⟩ lo], by linarith [csInf_le ⟨_, lo⟩ he]⟩
end Be
end
end

-- Module Alg
section
/-! Algebra of creation and annihilation operators. -/
noncomputable section
namespace Be
open Finset RealInnerProductSpace Numerics
variable {V : Type} [SeminormedAddCommGroup V] [InnerProductSpace ℝ V] {ι κ : Type}

def ns (v : V) : ℝ := ⟪v, v⟫
theorem ns_nonneg (v : V) : 0 ≤ ns v := real_inner_self_nonneg
theorem ns_add (u v : V) : ns (u + v) = ns u + 2 * ⟪u, v⟫ + ns v := real_inner_add_add_self u v
theorem ns_smul (c : ℝ) (v : V) : ns (c • v) = c ^ 2 * ns v := by
  simp only [ns, real_inner_smul_left, real_inner_smul_right]; /-> ⊢ c * (c * ⟪v, v⟫) = c ^ 2 * ⟪v, v⟫ -/ ring
@[simp] theorem ns_neg (v : V) : ns (-v) = ns v := inner_neg_neg _ _
@[simp] theorem ns_zero : ns (0 : V) = 0 := inner_zero_left _
theorem young (u v : V) {c : ℝ} (h : 0 < c) : -(2 * ⟪u, v⟫) ≤ c * ns u + c⁻¹ * ns v := by
  have := div_nonneg (ns_nonneg (c • u + v)) h.le
  --> this : 0 ≤ ns (c • u + v) / c
  rw [ns_add, ns_smul, real_inner_smul_left] at this
  --> this : 0 ≤ (c ^ 2 * ns u + 2 * (c * ⟪u, v⟫) + ns v) / c
  exact sub_nonneg.1 (this.trans_eq (by field_simp; /-> ⊢ c * (c * ns u + 2 * ⟪u, v⟫) + ns v = c ^ 2 * ns u + ns v - -(c * 2 * ⟪u, v⟫) -/ ring))
theorem ns_add_le (u v : V) {c : ℝ} (h : 0 < c) : ns (u + v) ≤ (1 + c) * ns u + (1 + c⁻¹) * ns v := by
  have := young u (-v) h; rw [inner_neg_right, ns_neg] at this; rw [ns_add]; /-> this : -(2 * -⟪u, v⟫) ≤ c * ns u + c⁻¹ * ns v  ⊢ ns u + 2 * ⟪u, v⟫ + ns v ≤ (1 + c) * ns u + (1 + c⁻¹) * ns v -/ linarith
theorem le_ns_add (u v : V) {c : ℝ} (h : 0 < c) : (1 - c) * ns u - (c⁻¹ - 1) * ns v ≤ ns (u + v) := by
  have := young u v h; rw [ns_add]; /-> this : -(2 * ⟪u, v⟫) ≤ c * ns u + c⁻¹ * ns v  ⊢ (1 - c) * ns u - (c⁻¹ - 1) * ns v ≤ ns u + 2 * ⟪u, v⟫ + ns v -/ linarith
theorem inner_sums (s : Finset ι) (t : Finset κ) (c : ι → ℝ) (d : κ → ℝ) (u : ι → V) (v : κ → V) :
    ⟪∑ i ∈ s, c i • u i, ∑ j ∈ t, d j • v j⟫ = ∑ i ∈ s, ∑ j ∈ t, c i * d j * ⟪u i, v j⟫ := …  -- left out, as it's much like another proof
theorem ns_sum (s : Finset ι) (c : ι → ℝ) (u : ι → V) : ns (∑ i ∈ s, c i • u i) = ∑ i ∈ s, ∑ j ∈ s, c i * c j * ⟪u i, u j⟫ :=
  inner_sums ..
theorem gram_sum (t : Finset κ) (s : Finset ι) (w : κ → ℝ) (c : κ → ι → ℝ) (u : ι → V) :
    ∑ k ∈ t, w k * ns (∑ i ∈ s, c k i • u i) = ∑ i ∈ s, ∑ j ∈ s, (∑ k ∈ t, w k * (c k i * c k j)) * ⟪u i, u j⟫ := by
  simp only [ns_sum, mul_sum, sum_mul, mul_assoc]; rw [sum_comm]; /-> ⊢ ∑ y ∈ s, ∑ x ∈ t, ∑ i ∈ s, w x * (c x y * (c x i * ⟪u y, u i⟫)) = ∑ x ∈ s, ∑ x_1 ∈ s, ∑ x_2 ∈ t, w x_2 * (c x_2 x * (c x_2 x_1 * ⟪u x, u x_1⟫)) -/ exact sum_congr rfl fun _ _ => sum_comm
theorem ns_sum_le (s : Finset ι) (c : ι → ℝ) (u : ι → V) : ns (∑ i ∈ s, c i • u i) ≤ (∑ i ∈ s, c i ^ 2) * ∑ i ∈ s, ns (u i) := by
  simp only [ns, real_inner_self_eq_norm_sq]
  --> ⊢ ‖∑ i ∈ s, c i • u i‖ ^ 2 ≤ (∑ i ∈ s, c i ^ 2) * ∑ i ∈ s, ‖u i‖ ^ 2
  refine (pow_le_pow_left₀ (norm_nonneg _) (norm_sum_le _ _) 2).trans ?_
  --> ⊢ (∑ i ∈ s, ‖c i • u i‖) ^ 2 ≤ (∑ i ∈ s, c i ^ 2) * ∑ i ∈ s, ‖u i‖ ^ 2
  simpa [norm_smul] using sum_mul_sq_le_sq_mul_sq s (fun i => |c i|) fun i => ‖u i‖
theorem psd_vec {n Z} (h : psd n Z) (s : Finset ι) (e : ι → ℕ) (he : ∀ a ∈ s, e a < n) (u : ι → V) :
    0 ≤ ∑ a ∈ s, ∑ b ∈ s, Z (e a) (e b) * ⟪u a, u b⟫ := by
  obtain ⟨L, hL⟩ := QM.psd_factor (QM.psd_add h (QM.psd_transpose h)) fun _ _ _ _ => add_comm _ _
  --> L : ℕ → Fin n → ℝ;  hL : ∀ i < n, ∀ j < n, Z i j + Z j i = ∑ a, L i a * L j a
  have := (sum_nonneg fun k _ => mul_nonneg zero_le_one (ns_nonneg _)).trans_eq (gram_sum univ s (fun _ => 1) (fun k a => L (e a) k) u)
  --> this : 0 ≤ ∑ i ∈ s, ∑ j ∈ s, (∑ k, 1 * (L (e i) k * L (e j) k)) * ⟪u i, u j⟫
  rw [sum_congr rfl fun a ha => sum_congr rfl fun b hb => show _ = Z (e a) (e b) * ⟪u a, u b⟫ + Z (e b) (e a) * ⟪u b, u a⟫ by
    simp only [one_mul]; rw [← hL _ (he a ha) _ (he b hb), add_mul, real_inner_comm (u a)]] at this
  --> this : 0 ≤ ∑ a ∈ s, ∑ b ∈ s, (Z (e a) (e b) * ⟪u a, u b⟫ + Z (e b) (e a) * ⟪u b, u a⟫)
  simp only [sum_add_distrib] at this; rw [sum_comm (f := fun a b => Z (e b) (e a) * _)] at this; /-> this : 0 ≤ ∑ x ∈ s, ∑ x_1 ∈ s, Z (e x) (e x_1) * ⟪u x, u x_1⟫ + ∑ y ∈ s, ∑ x ∈ s, Z (e y) (e x) * ⟪u y, u x⟫ -/ linarith
theorem psd_blocks {K} {n : ℕ → ℕ} {Z : ℕ → ℕ → ℕ → ℝ} (h : ∀ k < K, psd (n k) (Z k)) (s : Finset ι) (key e : ι → ℕ)
    (he : ∀ a ∈ s, key a < K ∧ e a < n (key a)) (c : ι → ℝ) (u : ι → V) :
    0 ≤ ∑ a ∈ s, ∑ b ∈ s, (if key a = key b then c a * c b * Z (key a) (e a) (e b) else 0) * ⟪u a, u b⟫ := by
  rw [← sum_fiberwise_of_maps_to fun a ha => mem_range.2 (he a ha).1]
  --> ⊢ 0 ≤ ∑ j ∈ range K, ∑ i ∈ s with key i = j, ∑ b ∈ s, (if key i = key b then c i * c b * Z (key i) (e i) (e b) else 0) * ⟪u i, u b⟫
  refine sum_nonneg fun k hk => (psd_vec (h k (mem_range.1 hk)) {a ∈ s | key a = k} e (fun a ha => ?_) fun a => c a • u a).trans_eq ?_
  --> k : ℕ;  hk : k ∈ range K;  a : ι;  ha : a ∈ {a ∈ s | key a = k}  ⊢ e a < n k
  · obtain ⟨h, rfl⟩ := mem_filter.1 ha; /-> h : a ∈ s;  hk : key a ∈ range K;  ha : a ∈ {a_1 ∈ s | key a_1 = key a}  ⊢ e a < n (key a) -/ exact (he a h).2
  --> k : ℕ;  hk : k ∈ range K
  --> ⊢ ∑ a ∈ s with key a = k, ∑ b ∈ s with key b = k, Z k (e a) (e b) * ⟪c a • u a, c b • u b⟫ = ∑ i ∈ s with key i = k, …
  refine sum_congr rfl fun a ha => ?_
  --> a : ι;  ha : a ∈ {i ∈ s | key i = k}
  --> ⊢ … = ∑ b ∈ s, (if key a = key b then c a * c b * Z (key a) (e a) (e b) else 0) * ⟪u a, u b⟫
  obtain ⟨-, rfl⟩ := mem_filter.1 ha
  --> hk : key a ∈ range K;  ha : a ∈ {i ∈ s | key i = key a}
  --> ⊢ ∑ b ∈ s with key b = key a, Z (key a) (e a) (e b) * ⟪c a • u a, c b • u b⟫ = …
  rw [sum_filter]; refine sum_congr rfl fun b _ => ?_
  --> b : ι;  x✝ : b ∈ s  ⊢ (if key b = key a then … else 0) = …
  simp only [eq_comm (a := key b), real_inner_smul_left, real_inner_smul_right]; /-> ⊢ (if key a = key b then Z (key a) (e a) (e b) * (c b * (c a * ⟪u a, u b⟫)) else 0) = … -/ split_ifs <;> ring

def dl (p q : ℕ) : ℝ := if p = q then 1 else 0
theorem dl_comm (p q) : dl p q = dl q p := by simp only [dl, eq_comm]
structure CAR (V : Type) [SeminormedAddCommGroup V] [InnerProductSpace ℝ V] where
  Ψ : V
  (a c : ℕ → Module.End ℝ V)
  normal : ⟪Ψ, Ψ⟫ = 1
  adj p u w : ⟪c p u, w⟫ = ⟪u, a p w⟫
  aa p q u : a p (a q u) = -a q (a p u)
  cc p q u : c p (c q u) = -c q (c p u)
  ac p q u : a p (c q u) = dl p q • u - c q (a p u)

namespace CAR
variable (m : CAR V) (p q r s t k : ℕ)
def γ : ℝ := ⟪m.a p m.Ψ, m.a q m.Ψ⟫
def u : V := m.a q (m.a p m.Ψ)
def g : V := m.c q (m.a p m.Ψ)
def Γ : ℝ := ⟪m.u p q, m.u r s⟫
theorem adj' (u w : V) : ⟪w, m.c p u⟫ = ⟪m.a p w, u⟫ := by rw [real_inner_comm, m.adj, real_inner_comm]
theorem inner_c (v w : V) : ⟪m.c p v, m.c q w⟫ = dl p q * ⟪v, w⟫ - ⟪m.a q v, m.a p w⟫ := by
  rw [m.adj, m.ac, inner_sub_right, real_inner_smul_right, m.adj']
theorem γ_comm : m.γ p q = m.γ q p := real_inner_comm _ _
theorem u_swap : m.u p q = -m.u q p := m.aa _ _ _
theorem Γ_comm : m.Γ p q r s = m.Γ r s p q := real_inner_comm _ _
theorem Γ_l : m.Γ p q r s = -m.Γ q p r s := by rw [Γ, u_swap, inner_neg_left]; /-> ⊢ -⟪m.u q p, m.u r s⟫ = -m.Γ q p r s -/ rfl
theorem Γ_r : m.Γ p q r s = -m.Γ p q s r := by rw [Γ_comm, Γ_l, Γ_comm]
theorem G : ⟪m.g p q, m.g r s⟫ = dl q s * m.γ p r - m.Γ p s r q := m.inner_c ..
theorem G1 : ⟪m.g p q, m.Ψ⟫ = m.γ p q := m.adj ..
theorem Q : ⟪m.c p (m.c q m.Ψ), m.c r (m.c s m.Ψ)⟫ = dl p r * dl q s - dl p s * dl q r -
    dl p r * m.γ s q - dl q s * m.γ r p + dl p s * m.γ r q + dl q r * m.γ s p + m.Γ r s p q := by
  rw [m.Γ_l, m.Γ_r]
  --> ⊢ … = … + - -m.Γ s r q p
  simp only [m.adj]
  --> ⊢ ⟪m.Ψ, (m.a q) ((m.a p) ((m.c r) ((m.c s) m.Ψ)))⟫ = …
  simp only [m.ac, map_sub, map_smul, inner_sub_right, real_inner_smul_right, m.adj', m.normal, γ, Γ, u]
  rw [m.aa r s, m.aa p q, inner_neg_neg]; ring
theorem T2 : ⟪m.c r (m.u p q), m.c k (m.u s t)⟫ + ⟪m.c p (m.g r q), m.c s (m.g k t)⟫ =
    dl r k * ⟪m.u p q, m.u s t⟫ + (dl p s * ⟪m.g r q, m.g k t⟫ - dl p t * ⟪m.g r q, m.g k s⟫ -
      dl q s * ⟪m.g r p, m.g k t⟫ + dl q t * ⟪m.g r p, m.g k s⟫) - (dl p s * dl q t - dl p t * dl q s) * m.γ r k := by
  rw [m.inner_c, real_inner_comm (m.a r (m.u s t))]
  --> ⊢ dl r k * ⟪m.u p q, m.u s t⟫ - ⟪(m.a r) (m.u s t), (m.a k) (m.u p q)⟫ + … = …
  have e (p q r) : m.a r (m.u p q) = m.a q (m.u r p) := by simp only [u]; /-> ⊢ (m.a r) ((m.a q) ((m.a p) m.Ψ)) = (m.a q) ((m.a p) ((m.a r) m.Ψ)) -/ rw [m.aa r q, m.aa r p, map_neg, neg_neg]
  rw [e s, e p]
  --> ⊢ dl r k * ⟪m.u p q, m.u s t⟫ - ⟪(m.a t) (m.u r s), (m.a q) (m.u k p)⟫ + … = …
  simp only [g, m.adj]
  --> ⊢ … + ⟪(m.a r) m.Ψ, (m.a q) ((m.a p) ((m.c s) ((m.c t) ((m.a k) m.Ψ))))⟫ = dl r k * ⟪m.u p q, m.u s t⟫ + (dl p s * ⟪(m.a r) m.Ψ, (m.a q) ((m.c t) ((m.a k) m.Ψ))⟫ - dl p t * ⟪(m.a r) m.Ψ, (m.a q) ((m.c s) ((m.a k) m.Ψ))⟫ - dl q s * ⟪(m.a r) m.Ψ, (m.a p) ((m.c t) ((m.a k) m.Ψ))⟫ + dl q t * ⟪(m.a r) m.Ψ, (m.a p) ((m.c s) ((m.a k) m.Ψ))⟫) - …
  simp only [m.ac, map_sub, map_smul, inner_sub_right, real_inner_smul_right, m.adj', γ, u]; ring
theorem T2' : ⟪m.c r (m.u p q), m.a s m.Ψ⟫ + ⟪m.c p (m.g r q), m.c s m.Ψ⟫ = dl p s * ⟪m.g r q, m.Ψ⟫ - dl q s * ⟪m.g r p, m.Ψ⟫ := by
  simp only [g, m.adj]
  --> ⊢ ⟪m.u p q, (m.a r) ((m.a s) m.Ψ)⟫ + ⟪(m.a r) m.Ψ, (m.a q) ((m.a p) ((m.c s) m.Ψ))⟫ = dl p s * ⟪(m.a r) m.Ψ, (m.a q) m.Ψ⟫ - dl q s * ⟪(m.a r) m.Ψ, (m.a p) m.Ψ⟫
  simp only [m.ac, map_sub, map_smul, inner_sub_right, real_inner_smul_right, m.adj', u]
  --> ⊢ ⟪(m.a q) ((m.a p) m.Ψ), (m.a r) ((m.a s) m.Ψ)⟫ + (dl p s * ⟪(m.a r) m.Ψ, (m.a q) m.Ψ⟫ - (dl q s * ⟪(m.a r) m.Ψ, (m.a p) m.Ψ⟫ - ⟪(m.a s) ((m.a r) m.Ψ), (m.a q) ((m.a p) m.Ψ)⟫)) = …
  rw [m.aa r s, inner_neg_right, real_inner_comm (m.a s _)]; /-> ⊢ -… + (dl p s * ⟪(m.a r) m.Ψ, (m.a q) m.Ψ⟫ - (dl q s * ⟪(m.a r) m.Ψ, (m.a p) m.Ψ⟫ - ⟪(m.a s) ((m.a r) m.Ψ), (m.a q) ((m.a p) m.Ψ)⟫)) = … -/ ring
theorem rank (S : Finset ℕ) {θ : ℕ → ℝ} (h : ∀ b ∈ S, 0 < θ b) (v : ℕ → V) :
    ns (∑ b ∈ S, m.c b (v b)) ≤ ∑ b ∈ S, (∑ b ∈ S, θ b) / θ b * ns (v b) := by
  have := ns_sum_le S (fun b => √(θ b)) fun b => (√(θ b))⁻¹ • m.c b (v b)
  --> this : ns (∑ i ∈ S, √(θ i) • (√(θ i))⁻¹ • (m.c i) (v i)) ≤ (∑ i ∈ S, √(θ i) ^ 2) * ∑ i ∈ S, ns ((√(θ i))⁻¹ • (m.c i) (v i))
  rw [sum_congr rfl fun b hb => smul_inv_smul₀ (Real.sqrt_pos.2 (h b hb)).ne' _, sum_congr rfl fun b hb => Real.sq_sqrt (h b hb).le, mul_sum] at this
  --> this : ns (∑ i ∈ S, (m.c i) (v i)) ≤ ∑ i ∈ S, S.sum θ * ns ((√(θ i))⁻¹ • (m.c i) (v i))
  refine this.trans (sum_le_sum fun b hb => ?_)
  --> b : ℕ;  hb : b ∈ S  ⊢ S.sum θ * ns ((√(θ b))⁻¹ • (m.c b) (v b)) ≤ (∑ b ∈ S, θ b) / θ b * ns (v b)
  rw [ns_smul, inv_pow, Real.sq_sqrt (h b hb).le, ← mul_assoc]
  --> ⊢ S.sum θ * (θ b)⁻¹ * ns ((m.c b) (v b)) ≤ (∑ b ∈ S, θ b) / θ b * ns (v b)
  refine mul_le_mul_of_nonneg_left ?_ (div_nonneg (sum_nonneg fun b hb => (h b hb).le) (h b hb).le)
  --> ⊢ ns ((m.c b) (v b)) ≤ ns (v b)
  rw [ns, m.inner_c, dl, if_pos rfl, one_mul]; /-> ⊢ ⟪v b, v b⟫ - ⟪(m.a b) (v b), (m.a b) (v b)⟫ ≤ ns (v b) -/ exact sub_le_self _ real_inner_self_nonneg

/-- The anticommutator bounds a cubic operator by a two-body one. -/
theorem cubic (N M : ℕ) (t : ℕ → ℕ → ℕ → ℝ) (ht : ∀ j a b, t j a b = -t j b a) (w : ℕ → ℝ) :
    ns (∑ j ∈ range N, ∑ a ∈ range M, ∑ b ∈ range M, (t j a b / 2) • m.c j (m.u a b) + ∑ q ∈ range M, w q • m.a q m.Ψ) ≤
      ∑ j ∈ range N, ns (∑ a ∈ range M, ∑ b ∈ range M, (t j a b / 2) • m.u a b) +
      ∑ a ∈ range M, ns (∑ j ∈ range N, ∑ b ∈ range M, t j a b • m.g j b + w a • m.Ψ) -
      (∑ a ∈ range M, ∑ b ∈ range M, ns (∑ j ∈ range N, t j a b • m.a j m.Ψ)) / 2 := by
  let S := (range N ×ˢ range M ×ˢ range M).disjSum (range M)
  let c : (ℕ × ℕ × ℕ) ⊕ ℕ → ℝ := Sum.elim (fun e => t e.1 e.2.1 e.2.2 / 2) w
  let A : (ℕ × ℕ × ℕ) ⊕ ℕ → V := Sum.elim (fun e => m.c e.1 (m.u e.2.1 e.2.2)) fun q => m.a q m.Ψ
  let B : (ℕ × ℕ × ℕ) ⊕ ℕ → V := Sum.elim (fun e => m.c e.2.1 (m.g e.1 e.2.2)) fun q => m.c q m.Ψ
  let O (j : ℕ) : (ℕ × ℕ × ℕ) ⊕ ℕ → V := Sum.elim (fun e => dl e.1 j • m.u e.2.1 e.2.2) fun _ => 0
  let Z (a : ℕ) : (ℕ × ℕ × ℕ) ⊕ ℕ → V := Sum.elim (fun e => dl e.2.1 a • m.g e.1 e.2.2 - dl e.2.2 a • m.g e.1 e.2.1) fun q => dl q a • m.Ψ
  let W (a b : ℕ) : (ℕ × ℕ × ℕ) ⊕ ℕ → V := Sum.elim (fun e => dl e.2.1 a • dl e.2.2 b • m.a e.1 m.Ψ - dl e.2.2 a • dl e.2.1 b • m.a e.1 m.Ψ) fun _ => 0
  have D {n p : ℕ} (h : p < n) (f : ℕ → ℝ) : ∑ j ∈ range n, dl p j * f j = f p := by simp [dl, h]
  have key (e) (he : e ∈ S) (e') : ⟪A e, A e'⟫ + ⟪B e, B e'⟫ = ∑ j ∈ range N, ⟪O j e, O j e'⟫ + ∑ a ∈ range M, ⟪Z a e, Z a e'⟫ -
      (∑ a ∈ range M, ∑ b ∈ range M, ⟪W a b e, W a b e'⟫) / 2 := by
    rcases e with ⟨r, p, q⟩ | p
    --> r p q : ℕ;  he : Sum.inl (r, p, q) ∈ S
    --> ⊢ ⟪A (Sum.inl (r, p, q)), A e'⟫ + ⟪B (Sum.inl (r, p, q)), B e'⟫ = ∑ j ∈ range N, ⟪O j (Sum.inl (r, p, q)), O j e'⟫ + ∑ a ∈ range M, ⟪Z a (Sum.inl (r, p, q)), Z a e'⟫ - (∑ a ∈ range M, ∑ b ∈ range M, ⟪W a b (Sum.inl (r, p, q)), W a b e'⟫) / 2
    · obtain ⟨h1, h2, h3⟩ : r < N ∧ p < M ∧ q < M := by simpa [S] using he
      simp only [O, Z, W, A, B, Sum.elim_inl, inner_sub_left, real_inner_smul_left, sum_sub_distrib, ← mul_sum, D h1, D h2, D h3]
      rcases e' with ⟨k, s, t⟩ | s <;>
        simp only [Sum.elim_inl, Sum.elim_inr, m.T2, m.T2', inner_sub_right, real_inner_smul_right, inner_zero_right, γ, dl_comm] <;> ring
    --> p : ℕ;  he : Sum.inr p ∈ S
    --> ⊢ ⟪A (Sum.inr p), A e'⟫ + ⟪B (Sum.inr p), B e'⟫ = ∑ j ∈ range N, ⟪O j (Sum.inr p), O j e'⟫ + ∑ a ∈ range M, ⟪Z a (Sum.inr p), Z a e'⟫ - (∑ a ∈ range M, ∑ b ∈ range M, ⟪W a b (Sum.inr p), W a b e'⟫) / 2
    · have h : p < M := by simpa [S] using he
      simp only [O, Z, W, A, B, Sum.elim_inr, real_inner_smul_left, D h, inner_zero_left, sum_const_zero]
      --> ⊢ ⟪(m.a p) m.Ψ, Sum.elim (fun e => (m.c e.1) (m.u e.2.1 e.2.2)) (fun q => (m.a q) m.Ψ) e'⟫ + ⟪(m.c p) m.Ψ, Sum.elim (fun e => (m.c e.2.1) (m.g e.1 e.2.2)) (fun q => (m.c q) m.Ψ) e'⟫ = 0 + ⟪m.Ψ, Sum.elim (fun e => dl e.2.1 p • m.g e.1 e.2.2 - dl e.2.2 p • m.g e.1 e.2.1) (fun q => dl q p • m.Ψ) e'⟫ - 0 / 2
      rcases e' with ⟨k, s, t⟩ | s
      --> ht : ∀ (j a b : ℕ), t✝ j a b = -t✝ j b a;  k s t : ℕ
      --> ⊢ ⟪(m.a p) m.Ψ, Sum.elim … (fun q => (m.a q) m.Ψ) (Sum.inl (k, s, t))⟫ + ⟪(m.c p) m.Ψ, Sum.elim … (fun q => (m.c q) m.Ψ) (Sum.inl (k, s, t))⟫ = 0 + ⟪m.Ψ, Sum.elim … (fun q => dl q p • m.Ψ) (Sum.inl (k, s, t))⟫ - 0 / 2
      · rw [real_inner_comm _ (m.a p _), real_inner_comm _ (m.c p _), real_inner_comm _ m.Ψ]
        --> ⊢ ⟪…, (m.a p) m.Ψ⟫ + ⟪…, (m.c p) m.Ψ⟫ = 0 + ⟪…, m.Ψ⟫ - 0 / 2
        simp only [Sum.elim_inl, m.T2', inner_sub_left, real_inner_smul_left]; /-> ⊢ dl s p * ⟪m.g k t, m.Ψ⟫ - dl t p * ⟪m.g k s, m.Ψ⟫ = 0 + (dl s p * ⟪m.g k t, m.Ψ⟫ - dl t p * ⟪m.g k s, m.Ψ⟫) - 0 / 2 -/ ring
      --> s : ℕ
      --> ⊢ ⟪(m.a p) m.Ψ, Sum.elim … (fun q => (m.a q) m.Ψ) (Sum.inr s)⟫ + ⟪(m.c p) m.Ψ, Sum.elim … (fun q => (m.c q) m.Ψ) (Sum.inr s)⟫ = 0 + ⟪m.Ψ, Sum.elim … (fun q => dl q p • m.Ψ) (Sum.inr s)⟫ - 0 / 2
      · simp only [Sum.elim_inr, m.inner_c, real_inner_smul_right, dl_comm, real_inner_comm]; /-> ⊢ ⟪(m.a p) m.Ψ, (m.a s) m.Ψ⟫ + (dl p s * ⟪m.Ψ, m.Ψ⟫ - ⟪(m.a p) m.Ψ, (m.a s) m.Ψ⟫) = 0 + dl p s * ⟪m.Ψ, m.Ψ⟫ - 0 / 2 -/ ring
  have E (t : Finset ℕ) (f : ℕ → _ → _ → ℝ) : ∑ j ∈ t, ∑ e ∈ S, ∑ e' ∈ S, c e * c e' * f j e e' =
      ∑ e ∈ S, ∑ e' ∈ S, c e * c e' * ∑ j ∈ t, f j e e' := by
    simp only [mul_sum]; rw [sum_comm]; /-> ⊢ ∑ y ∈ S, ∑ x ∈ t, ∑ e' ∈ S, c y * c e' * f x y e' = ∑ x ∈ S, ∑ x_1 ∈ S, ∑ i ∈ t, c x * c x_1 * f i x x_1 -/ exact sum_congr rfl fun _ _ => sum_comm
  have main : ns (∑ e ∈ S, c e • A e) + ns (∑ e ∈ S, c e • B e) = ∑ j ∈ range N, ns (∑ e ∈ S, c e • O j e) +
      ∑ a ∈ range M, ns (∑ e ∈ S, c e • Z a e) - (∑ a ∈ range M, ∑ b ∈ range M, ns (∑ e ∈ S, c e • W a b e)) / 2 := by
    simp only [ns_sum, E]; simp only [sum_div S, ← sum_add_distrib (s := S), ← sum_sub_distrib (s := S)]
    --> ⊢ ∑ x ∈ S, ∑ x_1 ∈ S, (c x * c x_1 * ⟪A x, A x_1⟫ + c x * c x_1 * ⟪B x, B x_1⟫) = ∑ x ∈ S, ∑ x_1 ∈ S, (c x * c x_1 * ∑ j ∈ range N, ⟪O j x, O j x_1⟫ + c x * c x_1 * ∑ j ∈ range M, ⟪Z j x, Z j x_1⟫ - (c x * c x_1 * ∑ j ∈ range M, ∑ j_1 ∈ range M, ⟪W j j_1 x, W j j_1 x_1⟫) / 2)
    exact sum_congr rfl fun e he => sum_congr rfl fun e' _ => by linear_combination c e * c e' * key e he e'
  refine le_trans (le_of_eq ?_) (((le_add_of_nonneg_right (ns_nonneg _)).trans_eq main).trans_eq ?_)
  --> ⊢ … = ns (∑ e ∈ S, c e • A e)
  · simp only [S, sum_disjSum, sum_product]; /-> ⊢ … = ns (∑ x ∈ range N, ∑ x_1 ∈ range M, ∑ y ∈ range M, c (Sum.inl (x, x_1, y)) • A (Sum.inl (x, x_1, y)) + ∑ x ∈ range M, c (Sum.inr x) • A (Sum.inr x)) -/ rfl
  --> ⊢ ∑ j ∈ range N, ns (∑ e ∈ S, c e • O j e) + ∑ a ∈ range M, ns (∑ e ∈ S, c e • Z a e) - (∑ a ∈ range M, ∑ b ∈ range M, ns (∑ e ∈ S, c e • W a b e)) / 2 = …
  have H (j a b) (v : V) : (t j a b / 2) • v - (t j b a / 2) • v = t j a b • v := by rw [← sub_smul, ht j b a]; congr 1; /-> ⊢ t j a b / 2 - -t j a b / 2 = t j a b -/ ring
  refine congrArg₂ _ (congrArg₂ _ (sum_congr rfl fun j hj => congrArg ns ?_) (sum_congr rfl fun a ha => congrArg ns ?_))
    (congrArg (· / 2) (sum_congr rfl fun a ha => sum_congr rfl fun b hb => congrArg ns ?_))
  --> j : ℕ;  hj : j ∈ range N
  --> ⊢ ∑ e ∈ S, c e • O j e = ∑ a ∈ range M, ∑ b ∈ range M, (t j a b / 2) • m.u a b
  · simp [S, c, O, sum_product, dl, hj]
  --> a : ℕ;  ha : a ∈ range M
  --> ⊢ ∑ e ∈ S, c e • Z a e = ∑ j ∈ range N, ∑ b ∈ range M, t j a b • m.g j b + w a • m.Ψ
  · simp only [S, c, Z, sum_disjSum, sum_product, Sum.elim_inl, Sum.elim_inr, smul_sub, sum_sub_distrib, dl, ite_smul, smul_ite, one_smul,
      zero_smul, smul_zero, sum_ite_irrel, sum_const_zero, sum_ite_eq', ha, if_true]
    --> ⊢ ∑ x ∈ range N, ∑ x_1 ∈ range M, (t x a x_1 / 2) • m.g x x_1 - ∑ x ∈ range N, ∑ x_1 ∈ range M, (t x x_1 a / 2) • m.g x x_1 + w a • m.Ψ = …
    simp only [← sum_sub_distrib, H]
  --> a : ℕ;  ha : a ∈ range M;  b : ℕ;  hb : b ∈ range M
  --> ⊢ ∑ e ∈ S, c e • W a b e = ∑ j ∈ range N, t j a b • (m.a j) m.Ψ
  · simp only [S, c, W, sum_disjSum, sum_product, Sum.elim_inl, Sum.elim_inr, smul_sub, sum_sub_distrib, dl, ite_smul, smul_ite, one_smul,
      zero_smul, smul_zero, sum_ite_irrel, sum_const_zero, sum_ite_eq', ha, hb, if_true, add_zero]
    --> ⊢ ∑ x ∈ range N, (t x a b / 2) • (m.a x) m.Ψ - ∑ x ∈ range N, (t x b a / 2) • (m.a x) m.Ψ = …
    simp only [← sum_sub_distrib, H]

/-- The cost of removing the coupling to one orbital `f`. -/
theorem couple {N M : ℕ} (hM : M ≤ N) (f : ℕ) (t : ℕ → ℕ → ℕ → ℝ) (ht : ∀ j a b, t j a b = -t j b a) (w : ℕ → ℝ)
    {θ : ℕ → ℝ} (hθ : ∀ b ∈ range M, 0 < θ b) {ω η : ℝ} (hω : 0 < ω) (hη : 0 < η) :
    0 ≤ 2 * ∑ j ∈ range N, ⟪m.u f j, ∑ a ∈ range M, ∑ b ∈ range M, (t j a b / 2) • m.u a b⟫ + 2 * ∑ q ∈ range M, w q * m.γ f q +
      ω⁻¹ * m.γ f f + ω * ∑ j ∈ range N, ns (∑ a ∈ range M, ∑ b ∈ range M, (t j a b / 2) • m.u a b) +
      (1 + η) * (ω * ∑ a ∈ range M, ns (∑ j ∈ range M, ∑ b ∈ range M, t j a b • m.g j b + w a • m.Ψ)) -
      0.475 * (ω * ∑ a ∈ range M, ∑ b ∈ range M, ns (∑ j ∈ range M, t j a b • m.a j m.Ψ)) +
      ω * ∑ a ∈ range M, ∑ b ∈ range M, ((1 + η⁻¹) * ((∑ b ∈ range M, θ b) / θ b) + 9.5) * ns (∑ j ∈ Ico M N, t j a b • m.a j m.Ψ) := by
  have h1 := m.cubic N M t ht w
  --> h1 : ns (∑ j ∈ range N, ∑ a ∈ range M, ∑ b ∈ range M, (t j a b / 2) • (m.c j) (m.u a b) + ∑ q ∈ range M, w q • (m.a q) m.Ψ) ≤ ∑ j ∈ range N, ns (∑ a ∈ range M, ∑ b ∈ range M, (t j a b / 2) • m.u a b) + ∑ a ∈ range M, ns (∑ j ∈ range N, ∑ b ∈ range M, t j a b • m.g j b + w a • m.Ψ) - (∑ a ∈ range M, ∑ b ∈ range M, ns (∑ j ∈ range N, t j a b • (m.a j) m.Ψ)) / 2
  have h2 := young (m.a f m.Ψ) (∑ j ∈ range N, ∑ a ∈ range M, ∑ b ∈ range M, (t j a b / 2) • m.c j (m.u a b) + ∑ q ∈ range M, w q • m.a q m.Ψ) (inv_pos.2 hω)
  --> h2 : -(2 * ⟪(m.a f) m.Ψ, ∑ j ∈ range N, ∑ a ∈ range M, ∑ b ∈ range M, (t j a b / 2) • (m.c j) (m.u a b) + ∑ q ∈ range M, w q • (m.a q) m.Ψ⟫) ≤ ω⁻¹ * ns ((m.a f) m.Ψ) + ω⁻¹⁻¹ * ns (∑ j ∈ range N, ∑ a ∈ range M, ∑ b ∈ range M, (t j a b / 2) • (m.c j) (m.u a b) + ∑ q ∈ range M, w q • (m.a q) m.Ψ)
  have h3 := sum_le_sum (s := range M) fun a _ => ns_add_le (∑ j ∈ range M, ∑ b ∈ range M, t j a b • m.g j b + w a • m.Ψ)
    (∑ j ∈ Ico M N, ∑ b ∈ range M, t j a b • m.g j b) hη
  --> h3 : ∑ i ∈ range M, ns (∑ j ∈ range M, ∑ b ∈ range M, t j i b • m.g j b + w i • m.Ψ + ∑ j ∈ Ico M N, ∑ b ∈ range M, t j i b • m.g j b) ≤ ∑ i ∈ range M, ((1 + η) * ns (∑ j ∈ range M, ∑ b ∈ range M, t j i b • m.g j b + w i • m.Ψ) + (1 + η⁻¹) * ns (∑ j ∈ Ico M N, ∑ b ∈ range M, t j i b • m.g j b))
  have h4 := sum_le_sum (s := range M) fun a _ => sum_le_sum (s := range M) fun b _ =>
    le_ns_add (∑ j ∈ range M, t j a b • m.a j m.Ψ) (∑ j ∈ Ico M N, t j a b • m.a j m.Ψ) (c := 20⁻¹) (by norm_num)
  --> h4 : ∑ i ∈ range M, ∑ i_1 ∈ range M, ((1 - 20⁻¹) * ns (∑ j ∈ range M, t j i i_1 • (m.a j) m.Ψ) - (20⁻¹⁻¹ - 1) * ns (∑ j ∈ Ico M N, t j i i_1 • (m.a j) m.Ψ)) ≤ ∑ i ∈ range M, ∑ i_1 ∈ range M, ns (∑ j ∈ range M, t j i i_1 • (m.a j) m.Ψ + ∑ j ∈ Ico M N, t j i i_1 • (m.a j) m.Ψ)
  have h5 := sum_le_sum (s := range M) fun a _ => (congrArg ns (show ∑ j ∈ Ico M N, ∑ b ∈ range M, t j a b • m.g j b = _ by
    rw [sum_comm]; simp only [map_sum, map_smul, g])).trans_le (m.rank _ hθ fun b => ∑ j ∈ Ico M N, t j a b • m.a j m.Ψ)
  --> h5 : ∑ i ∈ range M, ns (∑ j ∈ Ico M N, ∑ b ∈ range M, t j i b • m.g j b) ≤ ∑ i ∈ range M, ∑ b ∈ range M, (∑ b ∈ range M, θ b) / θ b * ns (∑ j ∈ Ico M N, t j i b • (m.a j) m.Ψ)
  simp only [add_right_comm _ (w _ • m.Ψ), sum_range_add_sum_Ico _ hM, sum_add_distrib, sum_sub_distrib, ← mul_sum] at h3 h4
  --> h3 : ∑ x ∈ range M, ns (∑ j ∈ range N, ∑ b ∈ range M, t j x b • m.g j b + w x • m.Ψ) ≤ (1 + η) * ∑ i ∈ range M, … + (1 + η⁻¹) * ∑ i ∈ range M, …
  --> h4 : (1 - 20⁻¹) * ∑ i ∈ range M, ∑ i_1 ∈ range M, … - (20⁻¹⁻¹ - 1) * ∑ i ∈ range M, ∑ i_1 ∈ range M, … ≤ ∑ x ∈ range M, ∑ x_1 ∈ range M, ns (∑ j ∈ range N, t j x x_1 • (m.a j) m.Ψ)
  simp only [inner_add_right, inner_sum, real_inner_smul_right, m.adj', inv_inv, ← u.eq_1, γ] at h2 ⊢
  --> h2 : -(2 * (∑ x ∈ range N, ∑ x_1 ∈ range M, ∑ x_2 ∈ range M, t x x_1 x_2 / 2 * ⟪m.u f x, m.u x_1 x_2⟫ + ∑ x ∈ range M, w x * ⟪(m.a f) m.Ψ, (m.a x) m.Ψ⟫)) ≤ ω⁻¹ * ns ((m.a f) m.Ψ) + ω * …
  --> ⊢ 0 ≤ 2 * ∑ x ∈ range N, ∑ x_1 ∈ range M, ∑ x_2 ∈ range M, t x x_1 x_2 / 2 * ⟪m.u f x, m.u x_1 x_2⟫ + 2 * ∑ q ∈ range M, w q * ⟪(m.a f) m.Ψ, (m.a q) m.Ψ⟫ + ω⁻¹ * ⟪(m.a f) m.Ψ, (m.a f) m.Ψ⟫ + … + … - … + …
  simp only [add_mul _ (9.5 : ℝ), sum_add_distrib, mul_assoc (1 + η⁻¹), ← mul_sum]
  --> ⊢ 0 ≤ … + ω * ((1 + η⁻¹) * ∑ i ∈ range M, ∑ i_1 ∈ range M, (∑ b ∈ range M, θ b) / θ i_1 * ns (∑ j ∈ Ico M N, t j i i_1 • (m.a j) m.Ψ) + 9.5 * ∑ i ∈ range M, ∑ i_1 ∈ range M, ns (∑ j ∈ Ico M N, t j i i_1 • (m.a j) m.Ψ))
  rw [ns.eq_1 (m.a f m.Ψ)] at h2
  --> h2 : … ≤ ω⁻¹ * ⟪(m.a f) m.Ψ, (m.a f) m.Ψ⟫ + …
  linear_combination h2 + ω * h1 + ω * h3 + ω / 2 * h4 + ω * (1 + η⁻¹) * h5
end CAR

/-! Sums over pairs. -/
def sq2 (n : ℕ) : Finset (ℕ × ℕ) := range n ×ˢ range n
def lt2 (n : ℕ) : Finset (ℕ × ℕ) := {x ∈ sq2 n | x.1 < x.2}
@[simp] theorem mem_sq2 {n x} : x ∈ sq2 n ↔ x.1 < n ∧ x.2 < n := by simp [sq2]
@[simp] theorem mem_lt2 {n x} : x ∈ lt2 n ↔ x.1 < x.2 ∧ x.2 < n := by simp [lt2]; /-> ⊢ (x.1 < n ∧ x.2 < n) ∧ x.1 < x.2 ↔ x.1 < x.2 ∧ x.2 < n -/ omega
section
variable {A : Type} [AddCommGroup A] [Module ℝ A]
theorem sum_sq2 (n) (f : ℕ × ℕ → A) : ∑ x ∈ sq2 n, f x = ∑ i ∈ range n, ∑ j ∈ range n, f (i, j) := sum_product ..
theorem eq_zero_of_neg {v : A} (h : v = -v) : v = 0 := by linear_combination (norm := module) (1 / 2 : ℝ) • h
theorem sum_lt2 (n) (f : ℕ → ℕ → A) (h : ∀ i, f i i = 0) : ∑ i ∈ range n, ∑ j ∈ range n, f i j = ∑ x ∈ lt2 n, (f x.1 x.2 + f x.2 x.1) := by
  rw [sum_add_distrib]; simp only [lt2, sum_filter, sum_sq2]
  --> ⊢ ∑ i ∈ range n, ∑ j ∈ range n, f i j = (∑ x ∈ range n, ∑ x_1 ∈ range n, if x < x_1 then f x x_1 else 0) + ∑ x ∈ range n, ∑ x_1 ∈ range n, if x < x_1 then f x_1 x else 0
  rw [sum_comm (f := fun i j => if i < j then f j i else 0)]; simp only [← sum_add_distrib]
  --> ⊢ ∑ i ∈ range n, ∑ j ∈ range n, f i j = ∑ x ∈ range n, ∑ x_1 ∈ range n, ((if x < x_1 then f x x_1 else 0) + if x_1 < x then f x x_1 else 0)
  refine sum_congr rfl fun i _ => sum_congr rfl fun j _ => ?_
  --> i : ℕ;  x✝¹ : i ∈ range n;  j : ℕ;  x✝ : j ∈ range n
  --> ⊢ f i j = (if i < j then f i j else 0) + if j < i then f i j else 0
  rcases lt_trichotomy i j with k | rfl | k; simp [k, k.not_gt]; simp [h]; /-> k : j < i -/ simp [k, k.not_gt]
theorem sum_anti (n) (c : ℕ → ℕ → ℝ) {v : ℕ → ℕ → A} (h : ∀ i j, v i j = -v j i) :
    ∑ i ∈ range n, ∑ j ∈ range n, c i j • v i j = ∑ x ∈ lt2 n, (c x.1 x.2 - c x.2 x.1) • v x.1 x.2 := by
  rw [sum_lt2 _ _ fun i => by rw [eq_zero_of_neg (h i i), smul_zero]]
  --> ⊢ ∑ x ∈ lt2 n, (c x.1 x.2 • v x.1 x.2 + c x.2 x.1 • v x.2 x.1) = …
  exact sum_congr rfl fun x _ => by rw [h x.2]; /-> x : ℕ × ℕ;  x✝ : x ∈ lt2 n  ⊢ c x.1 x.2 • v x.1 x.2 + c x.2 x.1 • -v x.1 x.2 = (c x.1 x.2 - c x.2 x.1) • v x.1 x.2 -/ module
end
theorem CAR.sum_Γ (m : CAR V) (n n') (h : ℕ → ℕ → ℕ → ℕ → ℝ) :
    ∑ p ∈ range n, ∑ q ∈ range n, ∑ r ∈ range n', ∑ s ∈ range n', h p q r s * m.Γ p q r s = ∑ x ∈ lt2 n, ∑ y ∈ lt2 n',
      (h x.1 x.2 y.1 y.2 - h x.1 x.2 y.2 y.1 - (h x.2 x.1 y.1 y.2 - h x.2 x.1 y.2 y.1)) * m.Γ x.1 x.2 y.1 y.2 := by
  have this (p q) := sum_anti n' (h p q) (m.Γ_r p q)
  --> this : ∀ (p q : ℕ), ∑ i ∈ range n', ∑ j ∈ range n', h p q i j • m.Γ p q i j = ∑ x ∈ lt2 n', (h p q x.1 x.2 - h p q x.2 x.1) • m.Γ p q x.1 x.2
  simp only [smul_eq_mul] at this; simp only [this]
  --> this : ∀ (p q : ℕ), ∑ x ∈ range n', ∑ x_1 ∈ range n', h p q x x_1 * m.Γ p q x x_1 = ∑ x ∈ lt2 n', (h p q x.1 x.2 - h p q x.2 x.1) * m.Γ p q x.1 x.2
  --> ⊢ ∑ x ∈ range n, ∑ x_1 ∈ range n, ∑ x_2 ∈ lt2 n', (h x x_1 x_2.1 x_2.2 - h x x_1 x_2.2 x_2.1) * m.Γ x x_1 x_2.1 x_2.2 = …
  rw [sum_lt2 _ _ fun i => sum_eq_zero fun _ _ => by rw [eq_zero_of_neg (m.Γ_l i i _ _), mul_zero]]
  --> ⊢ ∑ x ∈ lt2 n, (∑ x_1 ∈ lt2 n', (h x.1 x.2 x_1.1 x_1.2 - h x.1 x.2 x_1.2 x_1.1) * m.Γ x.1 x.2 x_1.1 x_1.2 + ∑ x_1 ∈ lt2 n', (h x.2 x.1 x_1.1 x_1.2 - h x.2 x.1 x_1.2 x_1.1) * m.Γ x.2 x.1 x_1.1 x_1.2) = …
  simp only [← sum_add_distrib]; /-> ⊢ ∑ x ∈ lt2 n, ∑ x_1 ∈ lt2 n', (… + …) = … -/ exact sum_congr rfl fun x _ => sum_congr rfl fun y _ => by rw [m.Γ_l x.2]; /-> x : ℕ × ℕ;  x✝¹ : x ∈ lt2 n;  y : ℕ × ℕ;  x✝ : y ∈ lt2 n'  ⊢ (h x.1 x.2 y.1 y.2 - h x.1 x.2 y.2 y.1) * m.Γ x.1 x.2 y.1 y.2 + … * -m.Γ x.1 x.2 y.1 y.2 = (h x.1 x.2 y.1 y.2 - h x.1 x.2 y.2 y.1 - (h x.2 x.1 y.1 y.2 - h x.2 x.1 y.2 y.1)) * m.Γ x.1 x.2 y.1 y.2 -/ ring
/-- A symmetric matrix can be replaced by its triangle. -/
theorem sum_half (s : Finset ι) (o : ι → ℕ) (h g : ι → ι → ℝ) (hh : ∀ i j, h i j = h j i) (hg : ∀ i j, g i j = g j i) :
    ∑ i ∈ s, ∑ j ∈ s, h i j * g i j = ∑ i ∈ s, ∑ j ∈ s, (if o i < o j then 0 else (if o i = o j then 1 else 2) * h i j) * g i j := by
  have := sum_comm (s := s) (t := s) (f := fun i j => if o i < o j then h i j * g i j else 0)
  --> this : (∑ x ∈ s, ∑ y ∈ s, if o x < o y then h x y * g x y else 0) = ∑ y ∈ s, ∑ x ∈ s, if o x < o y then h x y * g x y else 0
  rw [← add_right_cancel_iff (a := ∑ j ∈ s, ∑ i ∈ s, if o i < o j then h i j * g i j else 0)]
  --> ⊢ (∑ i ∈ s, ∑ j ∈ s, h i j * g i j + ∑ j ∈ s, ∑ i ∈ s, if o i < o j then h i j * g i j else 0) = … + ∑ j ∈ s, ∑ i ∈ s, if o i < o j then h i j * g i j else 0
  conv_rhs => rw [← this]
  --> ⊢ … = … + ∑ x ∈ s, ∑ y ∈ s, if o x < o y then h x y * g x y else 0
  simp only [← sum_add_distrib]; refine sum_congr rfl fun i _ => sum_congr rfl fun j _ => ?_
  --> i : ι;  x✝¹ : i ∈ s;  j : ι;  x✝ : j ∈ s
  --> ⊢ (h i j * g i j + if o j < o i then h j i * g j i else 0) = … + if o i < o j then h i j * g i j else 0
  rw [hh j, hg j]; /-> ⊢ (h i j * g i j + if o j < o i then h i j * g i j else 0) = … -/ split_ifs <;> first | omega | ring
theorem sum_enum {A : Type} [AddCommMonoid A] {s : Finset ι} {P : ι → Prop} [DecidablePred P] {n : ℕ} (el : ℕ → ι) (pos : ι → ℕ)
    (h1 : ∀ i ∈ s, P i → pos i < n ∧ el (pos i) = i) (h2 : ∀ y < n, el y ∈ s ∧ P (el y) ∧ pos (el y) = y) (f : ι → A) :
    ∑ y ∈ range n, f (el y) = ∑ i ∈ s, if P i then f i else 0 := by
  rw [← sum_filter]
  --> ⊢ ∑ y ∈ range n, f (el y) = ∑ a ∈ s with P a, f a
  refine sum_nbij' el pos ?_ ?_ ?_ ?_ fun _ _ => rfl <;> simp +contextual [h1, h2]

/-- Gram and Schmidt's orthonormalisation. -/
theorem gramSchmidt {n K : ℕ} (C L U : ℕ → ℕ → ℝ)
    (hL : ∀ i < n, ∀ j ≤ i, L i j = ∑ k ∈ range K, C i k * C j k - ∑ l ∈ range j, L i l * L j l / L l l)
    (hU : ∀ i < n, ∀ k, U i k = (C i k - ∑ l ∈ range i, L i l / √(L l l) * U l k) / √(L i i)) (pos : ∀ i < n, 0 < L i i) :
    ∀ i < n, ∀ j < n, ∑ k ∈ range K, U i k * U j k = if i = j then 1 else 0 := by
  have E (j) (hj : j < n) (x : ℕ → ℝ) : ∑ k ∈ range K, x k * U j k =
      (∑ k ∈ range K, x k * C j k - ∑ l ∈ range j, L j l / √(L l l) * ∑ k ∈ range K, x k * U l k) / √(L j j) := by
    simp only [hU j hj, ← mul_div_assoc, ← sum_div, mul_sub, sum_sub_distrib, mul_sum]; rw [sum_comm]; /-> ⊢ (∑ x_1 ∈ range K, x x_1 * C j x_1 - ∑ y ∈ range j, ∑ x_1 ∈ range K, x x_1 * (L j y / √(L y y) * U y x_1)) / √(L j j) = (∑ k ∈ range K, x k * C j k - ∑ x_1 ∈ range j, ∑ i ∈ range K, L j x_1 / √(L x_1 x_1) * (x i * U x_1 i)) / √(L j j) -/ simp only [mul_left_comm]
  have A (i) (hi : i < n) (j) : j ≤ i → ∑ k ∈ range K, C i k * U j k = L i j / √(L j j) := by
    induction j using Nat.strong_induction_on with | _ j ih
    --> ih : ∀ m < j, m ≤ i → ∑ k ∈ range K, C i k * U m k = L i m / √(L m m)
    intro h; rw [E j (by omega), hL i hi j h]; congr 2; refine sum_congr rfl fun l hl => ?_
    --> h : j ≤ i;  l : ℕ;  hl : l ∈ range j
    --> ⊢ L j l / √(L l l) * ∑ k ∈ range K, C i k * U l k = L i l * L j l / L l l
    rw [mem_range] at hl; /-> hl : l < j -/ rw [ih l hl (by omega), div_mul_div_comm, Real.mul_self_sqrt (pos l (by omega)).le, mul_comm]
  suffices ∀ s, ∀ i < n, ∀ j < n, i + j = s → ∑ k ∈ range K, U i k * U j k = if i = j then 1 else 0 from fun i hi j hj => this _ i hi j hj rfl
  --> ⊢ ∀ (s i : ℕ), i < n → ∀ j < n, i + j = s → ∑ k ∈ range K, U i k * U j k = if i = j then 1 else 0
  intro s; induction s using Nat.strong_induction_on with | _ s ih
  --> s : ℕ
  --> ih : ∀ m < s, ∀ i < n, ∀ j < n, i + j = m → ∑ k ∈ range K, U i k * U j k = if i = j then 1 else 0
  --> ⊢ ∀ i < n, ∀ j < n, i + j = s → ∑ k ∈ range K, U i k * U j k = if i = j then 1 else 0
  have B (i) (hi : i < n) (j) (hj : j < n) (e : i + j = s) (h : i ≤ j) : ∑ k ∈ range K, U i k * U j k = if i = j then 1 else 0 := by
    rw [E j hj]; simp only [mul_comm (U i _) (C _ _)]
    --> ⊢ (∑ x ∈ range K, C j x * U i x - ∑ l ∈ range j, L j l / √(L l l) * ∑ k ∈ range K, U i k * U l k) / √(L j j) = if i = j then 1 else 0
    rw [A j hj i h, sum_congr rfl fun l hl => by rw [ih (i + l) (by rw [mem_range] at hl; omega) i hi l ((mem_range.1 hl).trans hj) rfl]]
    --> ⊢ (L j i / √(L i i) - ∑ l ∈ range j, L j l / √(L l l) * if i = l then 1 else 0) / √(L j j) = if i = j then 1 else 0
    rcases h.lt_or_eq with h | rfl
    --> h : i < j
    · simp [h, h.ne]
    --> hj : i < n;  e : i + i = s;  h : i ≤ i
    --> ⊢ (L i i / √(L i i) - ∑ l ∈ range i, L i l / √(L l l) * if i = l then 1 else 0) / √(L i i) = if i = i then 1 else 0
    · simp [(Real.sqrt_pos.2 (pos i hi)).ne']
  intro i hi j hj e
  --> i : ℕ;  hi : i < n;  j : ℕ;  hj : j < n;  e : i + j = s
  rcases le_total i j with h | h
  --> h : i ≤ j
  · exact B i hi j hj e h
  --> h : j ≤ i
  · simpa only [mul_comm, eq_comm (a := j)] using B j hj i hi (by omega) h
end Be
end
end

-- Module Car
section
/-! Orthonormal orbitals satisfy the anticommutation relations. -/
noncomputable section
namespace Be
open Finset Numerics RealInnerProductSpace
theorem exists_car {n : ℕ} {φ : ℕ → Pt → ℂ} (T : ∀ i, Tame (φ i)) (O : ∀ i < n, ∀ j < n, ip (φ i) (φ j) = dl i j)
    (H : ∀ i < n, ∀ j, ip (orb (j + 100) 0 (cm 0)) (φ i) = 0) {Φ : FV} (h : ⟪Φ, Φ⟫ = 1) :
    ∃ m : CAR FV, m.Ψ = Φ ∧ ∀ i < n, m.a i = An (φ i) ∧ m.c i = add (φ i) := by
  let ψ (i) := if i < n then φ i else orb (i + 100) 0 (cm 0)
  have t (i) : Tame (ψ i) := by simp only [ψ]; split_ifs; /-> h✝ : i < n  ⊢ Tame (φ i) -/ exacts [T i, tame_orb _ _ (cm_cont 0)]
  have o (i j) : ip (ψ i) (ψ j) = dl i j := by
    simp only [ψ]; split_ifs with a b b
    --> a : i < n;  b : j < n  ⊢ ip (φ i) (φ j) = ↑(dl i j)
    · exact O i a j b
    --> a : i < n;  b : ¬j < n  ⊢ ip (φ i) (orb (j + 100) 0 (cm 0)) = ↑(dl i j)
    · rw [ip_comm, H i a, dl, if_neg (by omega)]; /-> ⊢ (starRingEnd ℂ) 0 = ↑0 -/ simp
    --> a : ¬i < n;  b : j < n  ⊢ ip (orb (i + 100) 0 (cm 0)) (φ j) = ↑(dl i j)
    · rw [H j b, dl, if_neg (by omega)]; /-> ⊢ 0 = ↑0 -/ simp
    --> a : ¬i < n;  b : ¬j < n  ⊢ ip (orb (i + 100) 0 (cm 0)) (orb (j + 100) 0 (cm 0)) = ↑(dl i j)
    · simp [ip_orb, zi_cm, dl]
  exact ⟨⟨Φ, fun i => An (ψ i), fun i => add (ψ i), h, fun p _ _ => inner_add _ _ (t p), fun _ _ _ => remove_remove ..,
    fun _ _ _ => add_add .., fun p q _ => remove_add _ (t q) (t p).cj (o p q)⟩, rfl, fun i hi => by simp [ψ, hi]⟩
theorem ip_rsum {X ι : Type} [MeasureSpace X] {f g : X → ℂ} (hf : Tame f) (hg : Bdd g) {s : Finset ι} {v : ι → X → ℝ}
    (hv : ∀ i, BddR (v i)) (c : ι → ℝ) {r : ι → ℝ} (h : ∀ i ∈ s, ip f (fun x => v i x * g x) = r i) :
    ip f (fun x => (∑ i ∈ s, c i * v i x : ℝ) * g x) = (∑ i ∈ s, c i * r i : ℝ) := by
  push_cast; simp only [sum_mul, mul_assoc]
  --> ⊢ (ip f fun x => ∑ x_1 ∈ s, ↑(c x_1) * (↑(v x_1 x) * g x)) = ∑ x ∈ s, ↑(c x) * ↑(r x)
  rw [ip_sum_right hf fun i _ => (Bdd.const _).mul ((hv i).c.mul hg)]
  --> ⊢ (∑ i ∈ s, ip f fun x => ↑(c i) * (↑(v i x) * g x)) = ∑ x ∈ s, ↑(c x) * ↑(r x)
  exact sum_congr rfl fun i hi => by rw [ip_cmul_right, h i hi]
theorem exp_d2 (a : ℝ) (p : Pt × Pt) : Real.exp (-a * d2 p) = gs (a / 750) (p.1.1 - p.2.1) * Real.exp (-a * (p.1.2 - p.2.2) ^ 2) := by
  rw [gs, ← Real.exp_add, d2]; congr 1; /-> ⊢ -a * (‖p.1.1 - p.2.1‖ ^ 2 / 750 + (p.1.2 - p.2.2) ^ 2) = -(a / 750) * ‖p.1.1 - p.2.1‖ ^ 2 + -a * (p.1.2 - p.2.2) ^ 2 -/ ring
theorem al_pos (j) : 0 < gA j / 750 := div_pos (gA_pos j) (by norm_num)
theorem Tame.tens {f g} (hf : Tame f) (hg : Tame g) : Tame (tens f g) := hf.prod hg
theorem gerr_nonneg {a r S : ℝ} (ha : 0 < a) (hr : 0 < r) (h0 : 0 ≤ S) (hS : S < 8.4 / r) (n : ℕ) : 0 ≤ gerr a r n S := by
  obtain ⟨p, q⟩ := th_bounds ha hr h0 hS n 0; /-> p : Real.exp (-a * 0 ^ 2) ≤ th a r n 0 + gerr a r n S;  q : |0| ≤ S → th a r n 0 - gerr a r n S ≤ Real.exp (-a * 0 ^ 2) -/ linarith [q (by simpa)]
end Be
end
end

-- Module Bas
def Bas.Facts : Prop :=
  (((40 : ℕ) ≤ Numerics.«MP») ∧ (Numerics.«MP» ≤ Numerics.«NB»)) ∧
  (∀ «i» : ℕ, «i» < Numerics.«NB» → (((Numerics.«ol» «i») < (49 : ℕ)) ∧ (((Numerics.«ov» «i») < (4 : ℕ)) ∧ (((Numerics.«op» «i») < (2 : ℕ)) ∧ (((Numerics.«og» «i») < (Numerics.«nG»)) ∧ ((Numerics.«ot» «i») < … (the rest restates the numerics in Lean)
section
/-! The orbitals of the lower bound. -/
noncomputable section
namespace Be
open Finset Numerics RealInnerProductSpace
def τo (i : ℕ) : ℤ × ℕ := (ol i, ov i)
def fz (i : ℕ) : ℝ → ℝ := zf 44 (op i) (ocf i)
def φo (i : ℕ) : Pt → ℂ := orb (tn (τo i)) (tm (τo i)) (fz i)
@[fun_prop] theorem fz_cont (i) : Continuous (fz i) := zf_cont ..
theorem tame_φo (i) : Tame (φo i) := tame_orb _ _ (fz_cont i)
theorem tn_nat (l v : ℕ) : tn (l, v) = v + (3 - l) := by simp only [tn]; /-> ⊢ v + (3 - ↑l).toNat = v + (3 - l) -/ omega
theorem tm_nat (l v : ℕ) : tm (l, v) = v + (l - 3) := by simp only [tm]; /-> ⊢ v + (↑l - 3).toNat = v + (l - 3) -/ omega
theorem An_φo (i) (Φ : FV) : An (φo i) Φ = ∑ k ∈ range 44, ocf i k • An (ee (τo i, 2 * k + op i)) Φ := by
  rw [φo, fz, orb_zf, An_sum fun _ _ => tame_orb _ _ (cm_cont _)]; /-> ⊢ ∑ i_1 ∈ range 44, ocf i i_1 • (An (orb (tn (τo i)) (tm (τo i)) (cm (2 * i_1 + op i)))) Φ = … -/ rfl
variable (F : Bas.Facts) {i j : ℕ}
include F
theorem bB (h : i < NB) : ol i < 49 ∧ ov i < 4 ∧ op i < 2 := by have := F.2.1 i h; /-> this : ol i < 49 ∧ ov i < 4 ∧ op i < 2 ∧ og i < nG ∧ ot i < gn (og i) -/ omega
theorem bP (h : i < MP) : i < NB ∧ ov i = 0 ∧ 3 ≤ ol i ∧ ol i < 34 ∧ op i < 2 := by
  have := F.2.2.1 i h; have := F.1; have := bB F (i := i); /-> this✝¹ : ov i = 0 ∧ 3 ≤ ol i ∧ ol i < 34;  this✝ : 40 ≤ MP ∧ MP ≤ NB;  this : i < NB → ol i < 49 ∧ ov i < 4 ∧ op i < 2 -/ omega
theorem ocf_on (hi : i < NB) (hj : j < NB) : (if τo i = τo j ∧ op i = op j then ∑ k ∈ range 44, ocf i k * ocf j k else 0) = dl i j := by
  split_ifs with h
  swap; rw [dl, if_neg]; rintro rfl; /-> hj : i < NB;  h : ¬(τo i = τo i ∧ op i = op i)  ⊢ False -/ simp at h
  --> h : τo i = τo j ∧ op i = op j  ⊢ ∑ k ∈ range 44, ocf i k * ocf j k = dl i j
  simp only [τo, Prod.ext_iff] at h
  --> h : (↑(ol i) = ↑(ol j) ∧ ov i = ov j) ∧ op i = op j
  have a := F.2.1 i hi; have b := F.2.1 j hj
  --> a : ol i < 49 ∧ ov i < 4 ∧ op i < 2 ∧ og i < nG ∧ ot i < gn (og i)
  --> b : ol j < 49 ∧ ov j < 4 ∧ op j < 2 ∧ og j < nG ∧ ot j < gn (og j)
  obtain ⟨e, k⟩ := (F.2.2.2.1 i hi j hj).resolve_left (by omega)
  --> e : og i = og j;  k : ot i ≠ ot j ∨ i = j
  simp only [ocf, ← e] at b ⊢
  --> b : ol j < 49 ∧ ov j < 4 ∧ op j < 2 ∧ og i < nG ∧ ot j < gn (og i)
  --> ⊢ ∑ k ∈ range 44, oU (og i) (ot i) k * oU (og i) (ot j) k = dl i j
  rw [gramSchmidt (n := gn (og i)) (K := 44) (oraw (og i)) (fun a b => oL (og i) b a) (oU (og i)) (fun i hi j hj => by rw [oL, if_pos ⟨hi, by omega⟩])
    (fun i hi k => by rw [oU, if_pos hi]) (F.2.2.2.2.1 _ a.2.2.2.1) _ a.2.2.2.2 _ b.2.2.2.2]
  --> ⊢ (if ot i = ot j then 1 else 0) = dl i j
  exact if_congr ⟨by omega, congrArg _⟩ rfl rfl
theorem ip_φo (hi : i < NB) (hj : j < NB) : ip (φo i) (φo j) = dl i j := by
  rw [φo, φo, ip_orb, fz, fz, zi_zf_zf _ _ _ (bB F hi).2.2 (bB F hj).2.2, ← ite_and, ← ocf_on F hi hj]
  --> ⊢ ↑(if (tn (τo i) = tn (τo j) ∧ tm (τo i) = tm (τo j)) ∧ op i = op j then ∑ k ∈ range 44, ocf i k * ocf j k else 0) = ↑(if τo i = τo j ∧ op i = op j then ∑ k ∈ range 44, ocf i k * ocf j k else 0)
  exact congrArg _ (if_congr (by simp only [tn, tm, Prod.ext_iff]; omega) rfl rfl)
/-- `m` is the state `Φ`, with these orbitals. -/
structure Link (Φ : FV) (m : CAR FV) : Prop where
  hom : Hom 40 Φ
  Ψ : m.Ψ = Φ
  a : ∀ i < NB, m.a i = An (φo i)
  c : ∀ i < NB, m.c i = add (φo i)
theorem exists_link {Φ K} (h : St Φ K) : ∃ m, Link Φ m := by
  obtain ⟨m, a, b⟩ := exists_car tame_φo (fun i hi j => ip_φo F hi) (fun i hi j => by
    --> i : ℕ;  hi : i < NB;  j : ℕ  ⊢ ip (orb (j + 100) 0 (cm 0)) (φo i) = 0
    have := bB F hi; rw [φo, ip_orb, τo, tn_nat, if_neg (by omega)]; rfl) h.norm
  --> m : CAR FV;  a : m.Ψ = Φ;  b : ∀ i < NB, m.a i = An (φo i) ∧ m.c i = add (φo i)
  exact ⟨m, h.hom, a, fun i h => (b i h).1, fun i h => (b i h).2⟩

/-! The orbitals in the complete basis. -/
def cφ (i : ℕ) (e : Ix) : ℝ := ∑ k ∈ range 44, if e = (τo i, 2 * k + op i) then ocf i k else 0
def Big (S : Finset Ix) : Prop := ∀ i < NB, ∀ k < 44, (τo i, 2 * k + op i) ∈ S
omit F in
theorem eventually_big : ∀ᶠ S in Filter.atTop, Big S :=
  (Filter.eventually_ge_atTop ((range NB ×ˢ range 44).image fun x => (τo x.1, 2 * x.2 + op x.1))).mono
    fun _ h i hi k hk => h (mem_image.2 ⟨(i, k), by simp [hi, hk], rfl⟩)
omit F in
theorem Big.sum {S} (h : Big S) (hi : i < NB) {A : Type} [AddCommGroup A] [Module ℝ A] (x : Ix → A) :
    ∑ e ∈ S, cφ i e • x e = ∑ k ∈ range 44, ocf i k • x (τo i, 2 * k + op i) := by
  simp only [cφ, sum_smul]; rw [sum_comm]; /-> ⊢ ∑ y ∈ range 44, ∑ x_1 ∈ S, (if x_1 = (τo i, 2 * y + op i) then ocf i y else 0) • x x_1 = … -/ exact sum_congr rfl fun k hk => by simp [h i hi k (mem_range.1 hk)]
omit F in
theorem cφ_tau (ω : ℤ × ℕ → ℝ) (i e) : ω e.1 * cφ i e = ω (τo i) * cφ i e := by
  simp only [cφ, mul_sum]; /-> ⊢ (∑ i_1 ∈ range 44, ω e.1 * if e = (τo i, 2 * i_1 + op i) then ocf i i_1 else 0) = ∑ i_1 ∈ range 44, ω (τo i) * if e = (τo i, 2 * i_1 + op i) then ocf i i_1 else 0 -/ exact sum_congr rfl fun k _ => by split_ifs with h <;> simp [h]
theorem Big.orth {S} (h : Big S) (hi : i < NB) (hj : j < NB) : ∑ e ∈ S, cφ i e * cφ j e = dl i j := by
  refine (h.sum hi (cφ j)).trans ?_
  --> ⊢ ∑ k ∈ range 44, ocf i k • cφ j (τo i, 2 * k + op i) = dl i j
  have a := bB F hi; have b := bB F hj
  --> a : ol i < 49 ∧ ov i < 4 ∧ op i < 2;  b : ol j < 49 ∧ ov j < 4 ∧ op j < 2
  simp only [← ocf_on F hi hj, cφ, Prod.mk.injEq, show ∀ a b, 2 * a + op i = 2 * b + op j ↔ op i = op j ∧ a = b by omega, ← and_assoc]
  --> ⊢ (∑ x ∈ range 44, ocf i x • ∑ x_1 ∈ range 44, if (τo i = τo j ∧ op i = op j) ∧ x = x_1 then ocf j x_1 else 0) = if τo i = τo j ∧ op i = op j then ∑ k ∈ range 44, ocf i k * ocf j k else 0
  by_cases h : τo i = τo j ∧ op i = op j <;> simp +contextual [h, -mem_range]
end Be
end
end

-- Module Ker
def Ker.Facts : Prop :=
  (∀ «l» : ℕ, «l» < (49 : ℕ) → (∀ «v» : ℕ, «v» < (4 : ℕ) → (((0 : ℝ) ≤ (Numerics.«Lam» «l» «v»)) ∧ ((0 : ℝ) ≤ (Numerics.«Lm2» «l» «v»))))) ∧
  (∀ «i» : ℕ, «i» < Numerics.«NB» → ((Numerics.«tex» (Numerics.«ol» «i») (Numerics.«ov» «i»)) ≠ (0 : ℕ))) ∧
  (∀ «l» : ℕ, «l» < (49 : … (the rest restates the numerics in Lean)
section
/-! Integrals of the short-range repulsion. -/
noncomputable section
namespace Be
open Finset Numerics RealInnerProductSpace
open scoped Real
def χz (a : ℕ) : ℝ → ℝ := zf 22 (op a) (ocf a)
@[fun_prop] theorem χz_cont (i) : Continuous (χz i) := zf_cont ..
def χ2 (s : ℕ × ℕ) : Pt × Pt → ℂ := tens (orb 0 (ol s.1 - 3) (χz s.1)) (orb 0 (ol s.2 - 3) (χz s.2))
theorem tame_χ2 (s) : Tame (χ2 s) := (tame_orb _ _ (χz_cont _)).tens (tame_orb _ _ (χz_cont _))
def GN (w : ℕ) (z y : ℝ) : ℝ := ∑ P ∈ range 889, kW w P * (cs P z * cs P y)
def GD (w : ℕ) (z y : ℝ) : ℝ := ∑ P ∈ range 889 ×ˢ range 2, kW w P.1 * (ft P.1 P.2 z * ft P.1 P.2 y)
def G3 (w : ℕ) (z y : ℝ) : ℝ := 3 * GN w z y + 6 * errW w - GD w z y
theorem GN_cont (w) : Continuous fun p : ℝ × ℝ => GN w p.1 p.2 := by unfold GN; /-> ⊢ Continuous fun p => ∑ P ∈ range 889, kW w P * (cs P p.1 * cs P p.2) -/ fun_prop
theorem GD_cont (w) : Continuous fun p : ℝ × ℝ => GD w p.1 p.2 := by unfold GD; /-> ⊢ Continuous fun p => ∑ P ∈ range 889 ×ˢ range 2, kW w P.1 * (ft (↑P.1) P.2 p.1 * ft (↑P.1) P.2 p.2) -/ fun_prop
theorem G3_cont (w) : Continuous fun p : ℝ × ℝ => G3 w p.1 p.2 := (((GN_cont w).const_mul _).add_const _).sub (GD_cont w)
theorem GN_bdd (w) : BddR fun p : ℝ × ℝ => GN w p.1 p.2 :=
  BddR.sum fun _ _ => (((cs_bdd _).comp measurable_fst).mul ((cs_bdd _).comp measurable_snd)).cmul _
theorem G3_bdd (w) : BddR fun p : ℝ × ℝ => G3 w p.1 p.2 := (((GN_bdd w).cmul _).add (.const _)).sub
  (BddR.sum fun _ _ => (((ft_bdd _ _).comp measurable_fst).mul ((ft_bdd _ _).comp measurable_snd)).cmul _)
theorem G3_le (w) {z y : ℝ} (hz : |z| ≤ 2.1) (hy : |y| ≤ 2.1) (a b : ℝ) :
    0 ≤ (Real.exp (-gA (42 + w) * (z - y) ^ 2) + 2 * errW w) * a ^ 2 - 2 * GN w z y * (a * b) + G3 w z y * b ^ 2 := by
  rw [abs_le] at hz hy
  --> hz : -2.1 ≤ z ∧ z ≤ 2.1;  hy : -2.1 ≤ y ∧ y ≤ 2.1
  obtain ⟨s, s1, s2, s3⟩ : ∃ s, |s| ≤ 4.2 ∧ (z - y) ^ 2 ≤ s ^ 2 ∧ ∀ P : ℕ,
      Real.cos (P * (π * (z / 4.2 + 1 / 2)) + P * (π * (y / 4.2 + 1 / 2))) = Real.cos (P * 1 * π * s / 4.2) := by
    rcases le_total (z + y) 0 with h | h
    --> h : z + y ≤ 0
    · exact ⟨z + y + 4.2, abs_le.2 ⟨by linarith, by linarith⟩, sq_le_sq' (by linarith) (by linarith), fun P => by congr 1; /-> P : ℕ  ⊢ ↑P * (π * (z / 4.2 + 1 / 2)) + ↑P * (π * (y / 4.2 + 1 / 2)) = ↑P * 1 * π * (z + y + 4.2) / 4.2 -/ ring⟩
    --> h : 0 ≤ z + y
    · exact ⟨4.2 - z - y, abs_le.2 ⟨by linarith, by linarith⟩, sq_le_sq' (by linarith) (by linarith), fun P => by
        --> P : ℕ  ⊢ … = Real.cos (↑P * 1 * π * (4.2 - z - y) / 4.2)
        rw [← Real.cos_nat_mul_two_pi_sub _ P]; congr 1; /-> ⊢ ↑P * (2 * π) - … = ↑P * 1 * π * (4.2 - z - y) / 4.2 -/ ring⟩
  have e1 : GN w z y = th (gA (42 + w)) 1 889 s + th (gA (42 + w)) 1 889 (z - y) := by
    rw [GN, th, th, ← sum_add_distrib]; refine sum_congr rfl fun P h => ?_
    --> P : ℕ;  h : P ∈ range 889
    --> ⊢ kW w P * (cs P z * cs P y) = ghat (gA (42 + w)) 1 P * Real.cos (↑P * 1 * π * s / 4.2) + ghat (gA (42 + w)) 1 P * Real.cos (↑P * 1 * π * (z - y) / 4.2)
    rw [kW, if_pos (mem_range.1 h), cs, cs, cos_mul_cos', s3,
      show P * (π * (z / 4.2 + 1 / 2)) - P * (π * (y / 4.2 + 1 / 2)) = P * 1 * π * (z - y) / 4.2 by ring]; /-> ⊢ 2 * ghat (gA (42 + w)) 1 P * ((Real.cos (↑P * 1 * π * s / 4.2) + …) / 2) = ghat (gA (42 + w)) 1 P * Real.cos (↑P * 1 * π * s / 4.2) + ghat (gA (42 + w)) 1 P * Real.cos (↑P * 1 * π * (z - y) / 4.2) -/ ring
  have e2 : GD w z y = 2 * th (gA (42 + w)) 1 889 (z - y) := by
    rw [GD, th, sum_product, mul_sum]; refine sum_congr rfl fun P h => ?_
    --> P : ℕ;  h : P ∈ range 889
    --> ⊢ ∑ y_1 ∈ range 2, kW w (P, y_1).1 * (ft ↑(P, y_1).1 (P, y_1).2 z * ft ↑(P, y_1).1 (P, y_1).2 y) = 2 * (ghat (gA (42 + w)) 1 P * Real.cos (↑P * 1 * π * (z - y) / 4.2))
    rw [mul_one, cos_ft]; /-> ⊢ … = 2 * (ghat (gA (42 + w)) 1 P * ∑ s ∈ range 2, ft (↑P) s z * ft (↑P) s y) -/ simp only [kW, if_pos (mem_range.1 h), mul_sum, mul_assoc]
  have B := th_bounds (gA_pos (42 + w)) one_pos (S := 4.2) (by norm_num) (by norm_num) 889
  --> B : ∀ (x : ℝ), rexp (-gA (42 + w) * x ^ 2) ≤ th (gA (42 + w)) 1 889 x + gerr (gA (42 + w)) 1 889 4.2 ∧ (|x| ≤ 4.2 → th (gA (42 + w)) 1 889 x - gerr (gA (42 + w)) 1 889 4.2 ≤ rexp (-gA (42 + w) * x ^ 2))
  have m : Real.exp (-gA (42 + w) * s ^ 2) ≤ Real.exp (-gA (42 + w) * (z - y) ^ 2) :=
    Real.exp_le_exp.2 (mul_le_mul_of_nonpos_left s2 (by simp [(gA_pos _).le]))
  have p1 := (B s).1; have p2 := (B s).2 s1; have p3 := (B (z - y)).1
  --> p1 : rexp (-gA (42 + w) * s ^ 2) ≤ th (gA (42 + w)) 1 889 s + gerr (gA (42 + w)) 1 889 4.2
  --> p2 : th (gA (42 + w)) 1 889 s - gerr (gA (42 + w)) 1 889 4.2 ≤ rexp (-gA (42 + w) * s ^ 2)
  --> p3 : rexp (-gA (42 + w) * (z - y) ^ 2) ≤ th (gA (42 + w)) 1 889 (z - y) + gerr (gA (42 + w)) 1 889 4.2
  have p4 := (B (z - y)).2 (abs_le.2 ⟨by linarith, by linarith⟩)
  --> p4 : th (gA (42 + w)) 1 889 (z - y) - gerr (gA (42 + w)) 1 889 4.2 ≤ rexp (-gA (42 + w) * (z - y) ^ 2)
  rw [G3, e1, e2, errW]
  --> ⊢ 0 ≤ (rexp (-gA (42 + w) * (z - y) ^ 2) + 2 * gerr (gA (42 + w)) 1 889 4.2) * a ^ 2 - 2 * (th (gA (42 + w)) 1 889 s + th (gA (42 + w)) 1 889 (z - y)) * (a * b) + (3 * (th (gA (42 + w)) 1 889 s + th (gA (42 + w)) 1 889 (z - y)) + 6 * gerr (gA (42 + w)) 1 889 4.2 - 2 * th (gA (42 + w)) 1 889 (z - y)) * b ^ 2
  linear_combination (a - b) ^ 2 * m + (a - 2 * b) ^ 2 * (Real.exp_pos (-gA (42 + w) * s ^ 2)).le +
    (a + b) ^ 2 / 2 * (p2 + p4) + (a - b) ^ 2 / 2 * (p1 + p3) + b ^ 2 * (3 * p1 + p3)

theorem zi2_GN (w) {f g} (hf : Continuous f) (hg : Continuous g) : zi2 (GN w) f g = ∑ P ∈ range 889, kW w P * (mo f P * mo g P) :=
  zi2_sep _ cs_cont hf hg
theorem sum_dg (w p q) : ∑ P ∈ range 889, kW w P * (mo (cs p) P * mo (cs q) P) = dgW w p q := by
  rw [sum_eq_single p (fun P _ h => by simp [mo_cs, h.symm]) fun h => by rw [kW, if_neg (by simpa using h), zero_mul]]
  --> ⊢ kW w p * (mo (cs p) p * mo (cs q) p) = dgW w p q
  simp [mo_cs, dgW, eq_comm]
def GX (w x : ℕ) (z y : ℝ) : ℝ := if x < 7 then GN w z y * GN x z y else G3 w z y
theorem zi2_GX (w x p q) : zi2 (GX w x) (cs p) (cs q) = MG w x p q := by
  unfold GX MG; by_cases h : x < 7 <;> simp only [h, if_true, if_false]
  --> h : x < 7
  --> ⊢ zi2 (fun z y => GN w z y * GN x z y) (cs p) (cs q) = ∑ P ∈ range 889, if p = q ∨ P ≤ p + q then kW w P * ((dgW x (P + p) (P + q) + dgW x (P + p) (adf P q) + (dgW x (adf P p) (P + q) + dgW x (adf P p) (adf P q))) / 4) else 0
  · simp only [GN.eq_1 w, sum_mul, mul_assoc (kW w _)]
    --> ⊢ zi2 (fun z y => ∑ x_1 ∈ range 889, kW w x_1 * (cs x_1 z * cs x_1 y * GN x z y)) (cs p) (cs q) = …
    rw [zi2_sum (k := fun P z y => cs P z * cs P y * GN x z y) _ (fun P => Continuous.mul (by fun_prop) (GN_cont x)) (cs_cont p) (cs_cont q)]
    --> ⊢ ∑ i ∈ range 889, kW w i * zi2 (fun z y => cs i z * cs i y * GN x z y) (cs p) (cs q) = …
    refine sum_congr rfl fun P _ => ?_
    --> P : ℕ;  x✝ : P ∈ range 889  ⊢ kW w P * zi2 (fun z y => cs P z * cs P y * GN x z y) (cs p) (cs q) = …
    have e (p Q) : mo (fun z => cs P z * cs p z) Q = (mo (cs (P + p)) Q + mo (cs (adf P p)) Q) / 2 := by
      unfold mo; rw [← zi_add (by fun_prop) (by fun_prop), ← zi_div]; /-> ⊢ (zi fun z => (fun z => cs P z * cs p z) z * cs Q z) = zi fun z => (cs (P + p) z * cs Q z + cs (adf P p) z * cs Q z) / 2 -/ exact zi_congr fun z => by simp only [cs_mul P p]; /-> z : ℝ  ⊢ (cs (P + p) z + cs (adf P p) z) / 2 * cs Q z = (cs (P + p) z * cs Q z + cs (adf P p) z * cs Q z) / 2 -/ ring
    trans kW w P * ((dgW x (P + p) (P + q) + dgW x (P + p) (adf P q) + (dgW x (adf P p) (P + q) + dgW x (adf P p) (adf P q))) / 4)
    --> ⊢ kW w P * zi2 (fun z y => cs P z * cs P y * GN x z y) (cs p) (cs q) = kW w P * ((dgW x (P + p) (P + q) + dgW x (P + p) (adf P q) + (dgW x (adf P p) (P + q) + dgW x (adf P p) (adf P q))) / 4)
    · rw [zi2_mul, zi2_GN _ (by fun_prop) (by fun_prop)]; simp only [← sum_dg, ← sum_add_distrib, sum_div, e]
      --> ⊢ kW w P * ∑ x_1 ∈ range 889, kW x x_1 * ((mo (cs (P + p)) x_1 + mo (cs (adf P p)) x_1) / 2 * ((mo (cs (P + q)) x_1 + mo (cs (adf P q)) x_1) / 2)) = kW w P * ∑ i ∈ range 889, (kW x i * (mo (cs (P + p)) i * mo (cs (P + q)) i) + kW x i * (mo (cs (P + p)) i * mo (cs (adf P q)) i) + (kW x i * (mo (cs (adf P p)) i * mo (cs (P + q)) i) + kW x i * (mo (cs (adf P p)) i * mo (cs (adf P q)) i))) / 4
      exact congrArg _ (sum_congr rfl fun _ _ => by ring)
    --> ⊢ … = if p = q ∨ P ≤ p + q then kW w P * ((dgW x (P + p) (P + q) + dgW x (P + p) (adf P q) + (dgW x (adf P p) (P + q) + dgW x (adf P p) (adf P q))) / 4) else 0
    · split_ifs with k; /-> k : p = q ∨ P ≤ p + q  ⊢ kW w P * ((dgW x (P + p) (P + q) + dgW x (P + p) (adf P q) + (dgW x (adf P p) (P + q) + dgW x (adf P p) (adf P q))) / 4) = kW w P * ((dgW x (P + p) (P + q) + dgW x (P + p) (adf P q) + (dgW x (adf P p) (P + q) + dgW x (adf P p) (adf P q))) / 4) -/ rfl
      --> k : ¬(p = q ∨ P ≤ p + q)
      --> ⊢ kW w P * ((dgW x (P + p) (P + q) + dgW x (P + p) (adf P q) + (dgW x (adf P p) (P + q) + dgW x (adf P p) (adf P q))) / 4) = 0
      unfold dgW adf; rw [if_neg (by omega), if_neg (by omega), if_neg (by omega), if_neg (by omega)]; /-> ⊢ kW w P * ((0 + 0 + (0 + 0)) / 4) = 0 -/ simp
  --> h : ¬x < 7
  --> ⊢ zi2 (fun z y => G3 w z y) (cs p) (cs q) = (3 * dgW w p q + 6 * errW w * if p = 0 ∧ q = 0 then 17.64 else 0) - ∑ P ∈ range 889, ∑ s ∈ range 2, kW w P * (ovT s p P * ovT s q P)
  · have := zi2_sum (t := univ) (k := ![GN w, fun z y => ∑ _P ∈ range 1, 1 * (cs 0 z * cs 0 y), GD w]) ![3, 6 * errW w, -1]
      (fun i => by fin_cases i; exact GN_cont w; simp; fun_prop; exact GD_cont w) (cs_cont p) (cs_cont q)
    --> this : zi2 (fun z y => ∑ i, ![3, 6 * errW w, -1] i * ![GN w, fun z y => ∑ _P ∈ range 1, 1 * (cs 0 z * cs 0 y), GD w] i z y) (cs p) (cs q) = ∑ i, ![3, 6 * errW w, -1] i * zi2 (![GN w, fun z y => ∑ _P ∈ range 1, 1 * (cs 0 z * cs 0 y), GD w] i) (cs p) (cs q)
    simp only [Fin.sum_univ_three, Matrix.cons_val] at this
    --> this : zi2 (fun z y => 3 * GN w z y + 6 * errW w * … + -1 * GD w z y) (cs p) (cs q) = 3 * zi2 (GN w) (cs p) (cs q) + 6 * errW w * zi2 (fun z y => …) (cs p) (cs q) + -1 * zi2 (GD w) (cs p) (cs q)
    refine Eq.trans (by congr 1; ext; simp [G3, cs, sub_eq_add_neg]) (this.trans ?_)
    --> ⊢ 3 * zi2 (GN w) (cs p) (cs q) + 6 * errW w * zi2 (fun z y => ∑ _P ∈ range 1, 1 * (cs 0 z * cs 0 y)) (cs p) (cs q) + -1 * zi2 (GD w) (cs p) (cs q) = …
    rw [zi2_GN _ (cs_cont _) (cs_cont _), sum_dg]; unfold GD
    --> ⊢ 3 * dgW w p q + … + -1 * zi2 (fun z y => ∑ P ∈ range 889 ×ˢ range 2, kW w P.1 * (ft (↑P.1) P.2 z * ft (↑P.1) P.2 y)) (cs p) (cs q) = …
    rw [zi2_sep _ (fun _ => cs_cont _) (cs_cont _) (cs_cont _), zi2_sep _ (fun _ => ft_cont _ _) (cs_cont _) (cs_cont _), sum_product]
    --> ⊢ 3 * dgW w p q + 6 * errW w * ∑ i ∈ range 1, 1 * ((zi fun z => cs p z * cs 0 z) * zi fun z => cs q z * cs 0 z) + -1 * ∑ x ∈ range 889, ∑ y ∈ range 2, kW w (x, y).1 * ((zi fun z => cs p z * ft ↑(x, y).1 (x, y).2 z) * zi fun z => cs q z * ft ↑(x, y).1 (x, y).2 z) = …
    simp only [mul_comm (cs _ _) (ft _ _ _), ← mo.eq_1, mo_ft, mo_cs, ovT, sum_range_one, neg_one_mul, ← sub_eq_add_neg]
    --> ⊢ 3 * dgW w p q + 6 * errW w * (1 * ((if p = 0 then nN 0 else 0) * if q = 0 then nN 0 else 0)) - ∑ x ∈ range 889, ∑ x_1 ∈ range 2, kW w x * (ovl (↑x) x_1 p * ovl (↑x) x_1 q) = … - ∑ x ∈ range 889, ∑ x_1 ∈ range 2, kW w x * (ovl (↑x) x_1 p * ovl (↑x) x_1 q)
    by_cases a : p = 0 <;> by_cases b : q = 0 <;> norm_num [a, b, nN]
theorem MG_odd {w x p q} (h : p % 2 ≠ q % 2) : MG w x p q = 0 := by
  unfold MG dgW adf; by_cases k : x < 7 <;> simp only [k, if_true, if_false]
  --> k : x < 7  ⊢ (long)
  · exact sum_eq_zero fun P _ => by split_ifs <;> first | omega | simp
  --> k : ¬x < 7
  --> ⊢ ((3 * if p = q then kW w p * (nN p * nN p) else 0) + 6 * errW w * if p = 0 ∧ q = 0 then 17.64 else 0) - ∑ P ∈ range 889, ∑ s ∈ range 2, kW w P * (ovT s p P * ovT s q P) = 0
  · rw [if_neg (by omega), if_neg (by omega), sum_eq_zero fun P _ => sum_eq_zero fun s _ => ?_]; /-> ⊢ 3 * 0 + 6 * errW w * 0 - 0 = 0 -/ simp
    --> P : ℕ;  x✝¹ : P ∈ range 889;  s : ℕ;  x✝ : s ∈ range 2
    rcases (by omega : p % 2 ≠ s % 2 ∨ q % 2 ≠ s % 2) with h | h <;> simp [ovT, ovl_odd h]
def ZZ (w x a b c d : ℕ) : ℝ := zi2 (GX w x) (fun z => χz a z * χz c z) fun z => χz b z * χz d z
theorem ZZ_eq (w x) {a b c d} (ha : op a < 2) (hb : op b < 2) (hc : op c < 2) (hd : op d < 2) : ZZ w x a b c d =
    if (op a + op c) % 2 = (op b + op d) % 2 then ∑ p ∈ range 44, rcT a c p * ∑ q ∈ range 44, rcT b d q * MGT w x ((op b + op d) % 2) p q else 0 := by
  have r {a c} (ha : op a < 2) (q) : mo (fun z => χz a z * χz c z) (2 * q + (op a + op c) % 2) / nN (2 * q + (op a + op c) % 2) = rcT a c q := by
    unfold χz; rw [mo_mul_zf (zf_cont ..)]; simp only [mo_zf _ _ _ ha]; rfl
  rw [ZZ, zi2_expand (f := fun z => χz a z * χz c z) (g := fun z => χz b z * χz d z) (m := 44)
    (by unfold GX; split_ifs; /-> h✝ : x < 7  ⊢ Continuous fun p => GN w p.1 p.2 * GN x p.1 p.2 -/ exacts [(GN_cont w).mul (GN_cont x), G3_cont w])
    ((tp_zf 22 _ ha).mul (tp_zf 22 _ hc)) ((tp_zf 22 _ hb).mul (tp_zf 22 _ hd)) le_rfl le_rfl]
  --> ⊢ ∑ p ∈ range 44, mo (fun z => χz a z * χz c z) (2 * p + (op a + op c) % 2) / nN (2 * p + (op a + op c) % 2) * ∑ q ∈ range 44, mo (fun z => χz b z * χz d z) (2 * q + (op b + op d) % 2) / nN (2 * q + (op b + op d) % 2) * zi2 (GX w x) (cs (2 * p + (op a + op c) % 2)) (cs (2 * q + (op b + op d) % 2)) = …
  simp only [r ha, r hb, zi2_GX]; split_ifs with h
  --> h : (op a + op c) % 2 = (op b + op d) % 2
  --> ⊢ ∑ x_1 ∈ range 44, rcT a c x_1 * ∑ x_2 ∈ range 44, rcT b d x_2 * MG w x (2 * x_1 + (op a + op c) % 2) (2 * x_2 + (op b + op d) % 2) = …
  · rw [h]; /-> ⊢ ∑ x_1 ∈ range 44, rcT a c x_1 * ∑ x_2 ∈ range 44, rcT b d x_2 * MG w x (2 * x_1 + (op b + op d) % 2) (2 * x_2 + (op b + op d) % 2) = … -/ rfl
  --> h : ¬(op a + op c) % 2 = (op b + op d) % 2
  --> ⊢ ∑ x_1 ∈ range 44, rcT a c x_1 * ∑ x_2 ∈ range 44, rcT b d x_2 * MG w x (2 * x_1 + (op a + op c) % 2) (2 * x_2 + (op b + op d) % 2) = 0
  · exact sum_eq_zero fun p _ => mul_eq_zero_of_right _ (sum_eq_zero fun q _ => by rw [MG_odd (by omega), mul_zero])

def wN (p : Pt × Pt) : ℝ := ∑ w ∈ range 7, gC (42 + w) * pot2 (gA (42 + w) / 750) (GN w) p
def w3 (p : Pt × Pt) : ℝ := ∑ w ∈ range 7, gC (42 + w) * pot2 (gA (42 + w) / 750) (G3 w) p
def w0 (p : Pt × Pt) : ℝ := ∑ w ∈ range 7, gC (42 + w) * pot2 (gA (42 + w) / 750) (fun z y => Real.exp (-gA (42 + w) * (z - y) ^ 2) + 2 * errW w) p
theorem wN_bdd : BddR wN := BddR.sum fun _ _ => (pot2_bdd (al_pos _).le (GN_bdd _)).cmul _
theorem w3_bdd : BddR w3 := BddR.sum fun _ _ => (pot2_bdd (al_pos _).le (G3_bdd _)).cmul _
theorem w0_bdd : BddR w0 := BddR.sum fun w _ => (pot2_bdd (al_pos _).le ((BddR.of (v := fun p : ℝ × ℝ => Real.exp (-gA (42 + w) * (p.1 - p.2) ^ 2)) (by fun_prop) 1 fun _ => by
  --> ⊢ |rexp (-gA (42 + w) * (x✝.1 - x✝.2) ^ 2)| ≤ 1
  have := gA_pos (42 + w); rw [Real.abs_exp, Real.exp_le_one_iff, neg_mul, neg_nonpos]; positivity).add (.const _))).cmul _
theorem w_le (p : Pt × Pt) (a b : ℝ) : 0 ≤ w0 p * a ^ 2 - 2 * (bx p.1.2 * bx p.2.2 * wN p) * (a * b) + bx p.1.2 * bx p.2.2 * w3 p * b ^ 2 := by
  simp only [w0, wN, w3, mul_sum, sum_mul, ← sum_sub_distrib, ← sum_add_distrib, pot2]
  --> ⊢ 0 ≤ ∑ x ∈ range 7, (gC (42 + x) * (gs (gA (42 + x) / 750) (p.1.1 - p.2.1) * (rexp (-gA (42 + x) * (p.1.2 - p.2.2) ^ 2) + 2 * errW x)) * a ^ 2 - 2 * (bx p.1.2 * bx p.2.2 * (gC (42 + x) * (gs (gA (42 + x) / 750) (p.1.1 - p.2.1) * GN x p.1.2 p.2.2))) * (a * b) + bx p.1.2 * bx p.2.2 * (gC (42 + x) * (gs (gA (42 + x) / 750) (p.1.1 - p.2.1) * G3 x p.1.2 p.2.2)) * b ^ 2)
  refine sum_nonneg fun w _ => ?_
  --> w : ℕ;  x✝ : w ∈ range 7
  --> ⊢ 0 ≤ gC (42 + w) * (gs (gA (42 + w) / 750) (p.1.1 - p.2.1) * (rexp (-gA (42 + w) * (p.1.2 - p.2.2) ^ 2) + 2 * errW w)) * a ^ 2 - 2 * (bx p.1.2 * bx p.2.2 * (gC (42 + w) * (gs (gA (42 + w) / 750) (p.1.1 - p.2.1) * GN w p.1.2 p.2.2))) * (a * b) + bx p.1.2 * bx p.2.2 * (gC (42 + w) * (gs (gA (42 + w) / 750) (p.1.1 - p.2.1) * G3 w p.1.2 p.2.2)) * b ^ 2
  have c := gC_pos (42 + w); have g := gs_pos (gA (42 + w) / 750) (p.1.1 - p.2.1)
  --> c : 0 < gC (42 + w);  g : 0 < gs (gA (42 + w) / 750) (p.1.1 - p.2.1)
  have e : 0 ≤ errW w := gerr_nonneg (gA_pos _) one_pos (by norm_num) (by norm_num) _
  rcases bx_cases p.1.2 with h | h <;> rcases bx_cases p.2.2 with k | k <;> rw [h.1, k.1]
  --> h : bx p.1.2 = 1 ∧ |p.1.2| ≤ 2.1;  k : bx p.2.2 = 1 ∧ |p.2.2| ≤ 2.1
  --> ⊢ 0 ≤ … - 2 * (1 * 1 * …) * (a * b) + 1 * 1 * … * b ^ 2
  · linear_combination gC (42 + w) * gs (gA (42 + w) / 750) (p.1.1 - p.2.1) * G3_le w h.2 k.2 a b
  --> h : bx p.1.2 = 1 ∧ |p.1.2| ≤ 2.1;  k : bx p.2.2 = 0 ∧ 2.1 ≤ |p.2.2|
  --> ⊢ 0 ≤ … - 2 * (1 * 0 * …) * (a * b) + 1 * 0 * … * b ^ 2
  all_goals (simp only [mul_zero, zero_mul, add_zero, sub_zero]; positivity)

def TW (w : ℕ) (t u : ℤ × ℕ) (s : ℕ × ℕ) : ℝ := gC (42 + w) *
  if tn t + (ol s.1 - 3) + (tn u + (ol s.2 - 3)) = tm t + 0 + (tm u + 0) then
    rad2 (gA (42 + w) / 750) (tn t) (tm t) 0 (ol s.1 - 3) (tn u) (tm u) 0 (ol s.2 - 3) else 0
def amp (t u : ℤ × ℕ) (f g : ℝ → ℝ) (s : ℕ × ℕ) : ℝ :=
  ∑ w ∈ range 7, TW w t u s * zi2 (GN w) (fun z => f z * χz s.1 z) fun z => g z * χz s.2 z
theorem ip_amp (t u s) {f g} (hf : Continuous f) (hg : Continuous g) :
    ip (tens (orb (tn t) (tm t) f) (orb (tn u) (tm u) g)) (fun p => wN p * χ2 s p) = amp t u f g s := by
  simp only [amp, TW, mul_assoc]
  --> ⊢ … = ↑(∑ w ∈ range 7, gC (42 + w) * ((if tn t + (ol s.1 - 3) + (tn u + (ol s.2 - 3)) = tm t + 0 + (tm u + 0) then rad2 (gA (42 + w) / 750) (tn t) (tm t) 0 (ol s.1 - 3) (tn u) (tm u) 0 (ol s.2 - 3) else 0) * zi2 (GN w) (fun z => f z * χz s.1 z) fun z => g z * χz s.2 z))
  exact ip_rsum ((tame_orb _ _ hf).tens (tame_orb _ _ hg)) (tame_χ2 s).1 (fun _ => pot2_bdd (al_pos _).le (GN_bdd _)) _
    fun w _ => ip_pot2 (al_pos _).le (GN_bdd _) hf (χz_cont _) hg (χz_cont _) ..
def OK (s : ℕ × ℕ) : Prop := 3 ≤ ol s.1 ∧ 3 ≤ ol s.2 ∧ ol s.1 + ol s.2 < 49
theorem momW_eq (w a c d) : momW w a c d = mom2 (gA (42 + w) / 750) a c d := rfl
theorem radWW_eq (w x a c b d) : radWW w x a c b d = rad0 (gA (42 + w) / 750 + gA (42 + x) / 750) a c b d := rfl
theorem TW_zero {w s} {t u : ℤ × ℕ} (h : OK s) (k : t.1 + u.1 ≠ ol s.1 + ol s.2) : TW w t u s = 0 := by
  rw [TW, if_neg (by unfold OK at h; unfold tn tm; omega), mul_zero]
theorem TW_eq {w s} {l v k u : ℕ} (h : OK s) (e : l + k = ol s.1 + ol s.2) : TW w (l, v) (k, u) s = KT (ol s.1 - 3) (ol s.2 - 3) w l v u := by
  unfold OK at h; simp only [TW, KT, tn_nat, tm_nat]
  --> h : 3 ≤ ol s.1 ∧ 3 ≤ ol s.2 ∧ ol s.1 + ol s.2 < 49  ⊢ (long)
  rw [if_pos (by omega), if_pos (by omega), show ol s.1 - 3 + (ol s.2 - 3) + 6 - l = k by omega]
  --> ⊢ gC (42 + w) * rad2 (gA (42 + w) / 750) (v + (3 - l)) (v + (l - 3)) 0 (ol s.1 - 3) (u + (3 - k)) (u + (k - 3)) 0 (ol s.2 - 3) = gC (42 + w) * radW w (v + (3 - l)) (v + (l - 3)) (ol s.1 - 3) (u + (3 - k)) (u + (k - 3)) (ol s.2 - 3)
  simp only [rad2, radW, hcT, momW_eq, Nat.zero_min, zero_add, sum_range_one, Nat.sub_zero, add_zero]
theorem rad2_zero (α a b c d) : rad2 α 0 a 0 c 0 b 0 d = rad0 α a c b d := by simp [rad2, rad0, hcT]
def C0 (i j a b : ℕ) : ℝ := if key i j = key a b then
  ∑ q ∈ range 66, kv (ol a - 3) (ol b - 3) (ol i) (ov i) (ov j) (2 * q + (op i + op a) % 2) * rho i a q * rho j b q else 0
theorem amp_eq {i j a b} (h : OK (a, b)) (hi : op i < 2) (hj : op j < 2) (ha : op a < 2) (hb : op b < 2) :
    amp (τo i) (τo j) (fz i) (fz j) (a, b) = C0 i j a b := by
  have A : TP _ _ fun z => fz i z * χz a z := (tp_zf 44 _ hi).mul (tp_zf 22 _ ha)
  --> A : TP (2 * 44 + 2 * 22) (op i + op a) fun z => fz i z * χz a z
  have B : TP _ _ fun z => fz j z * χz b z := (tp_zf 44 _ hj).mul (tp_zf 22 _ hb)
  --> B : TP (2 * 44 + 2 * 22) (op j + op b) fun z => fz j z * χz b z
  have r {i a} (hi : op i < 2) (q) : mo (fun z => fz i z * χz a z) (2 * q + (op i + op a) % 2) = rho i a q := by
    unfold χz fz; rw [mo_mul_zf (zf_cont ..)]; simp only [mo_zf _ _ _ hi]; rfl
  simp only [amp, C0, zi2_GN _ A.cont B.cont]; split_ifs with k <;> unfold key at k
  --> k : 2 * (ol i + ol j) + (op i + op j) % 2 = 2 * (ol a + ol b) + (op a + op b) % 2
  --> ⊢ ∑ x ∈ range 7, TW x (τo i) (τo j) (a, b) * ∑ P ∈ range 889, kW x P * (mo (fun z => fz i z * χz a z) P * mo (fun z => fz j z * χz b z) P) = ∑ q ∈ range 66, kv (ol a - 3) (ol b - 3) (ol i) (ov i) (ov j) (2 * q + (op i + op a) % 2) * rho i a q * rho j b q
  · simp only [kv, sum_mul]; rw [sum_comm]; refine sum_congr rfl fun w _ => ?_
    --> w : ℕ;  x✝ : w ∈ range 7
    --> ⊢ TW w (τo i) (τo j) (a, b) * ∑ P ∈ range 889, kW w P * … = ∑ x ∈ range 66, KT (ol a - 3) (ol b - 3) w (ol i) (ov i) (ov j) * kW w (2 * x + (op i + op a) % 2) * rho i a x * rho j b x
    rw [mul_sum]; symm
    --> ⊢ … = ∑ i_1 ∈ range 889, TW w (τo i) (τo j) (a, b) * (kW w i_1 * (mo (fun z => fz i z * χz a z) i_1 * mo (fun z => fz j z * χz b z) i_1))
    refine sum_of_injOn (fun q => 2 * q + (op i + op a) % 2) (fun _ _ _ _ h => by simpa using h)
      (fun q h => by simp at h ⊢; omega) (fun P _ h => ?_) fun q _ => ?_
    --> P : ℕ;  x✝ : P ∈ range 889;  h : P ∉ (fun q => 2 * q + (op i + op a) % 2) '' ↑(range 66)
    --> ⊢ TW w (τo i) (τo j) (a, b) * (kW w P * (mo (fun z => fz i z * χz a z) P * mo (fun z => fz j z * χz b z) P)) = 0
    · rw [A.vanish (by contrapose! h; exact ⟨P / 2, by simp; omega, by beta_reduce; omega⟩)]; /-> ⊢ TW w (τo i) (τo j) (a, b) * (kW w P * (0 * mo (fun z => fz j z * χz b z) P)) = 0 -/ simp
    --> q : ℕ;  x✝ : q ∈ range 66
    --> ⊢ … * kW w (2 * q + (op i + op a) % 2) * rho i a q * rho j b q = TW w (τo i) (τo j) (a, b) * (kW w (2 * q + (op i + op a) % 2) * (mo (fun z => fz i z * χz a z) (2 * q + (op i + op a) % 2) * mo (fun z => fz j z * χz b z) (2 * q + (op i + op a) % 2)))
    · rw [r hi, ← r hj, show (op j + op b) % 2 = (op i + op a) % 2 by omega, τo, τo, TW_eq h (by simp only; omega)]; /-> ⊢ … * … = KT (ol (a, b).1 - 3) (ol (a, b).2 - 3) w (ol i) (ov i) (ov j) * (kW w (2 * q + (op i + op a) % 2) * (rho i a q * mo (fun z => fz j z * χz b z) (2 * q + (op i + op a) % 2))) -/ ring
  --> k : ¬2 * (ol i + ol j) + (op i + op j) % 2 = 2 * (ol a + ol b) + (op a + op b) % 2
  --> ⊢ ∑ x ∈ range 7, TW x (τo i) (τo j) (a, b) * ∑ P ∈ range 889, kW x P * (mo (fun z => fz i z * χz a z) P * mo (fun z => fz j z * χz b z) P) = 0
  · refine sum_eq_zero fun w _ => ?_
    --> w : ℕ;  x✝ : w ∈ range 7  ⊢ TW w (τo i) (τo j) (a, b) * ∑ P ∈ range 889, kW w P * … = 0
    by_cases e : ol i + ol j = ol a + ol b
    --> e : ol i + ol j = ol a + ol b
    · refine mul_eq_zero_of_right _ (sum_eq_zero fun P _ => ?_)
      --> P : ℕ;  x✝ : P ∈ range 889
      by_cases p : P % 2 = (op i + op a) % 2
      --> p : P % 2 = (op i + op a) % 2
      · rw [B.vanish (by omega)]; /-> ⊢ kW w P * (mo (fun z => fz i z * χz a z) P * 0) = 0 -/ simp
      --> p : ¬P % 2 = (op i + op a) % 2
      · rw [A.vanish (by omega)]; /-> ⊢ kW w P * (0 * mo (fun z => fz j z * χz b z) P) = 0 -/ simp
    --> e : ¬ol i + ol j = ol a + ol b
    · rw [TW_zero h (by simp only [τo]; omega), zero_mul]

theorem ip_bz2 {k : ℝ → ℝ → ℝ} (hk : BddR fun p : ℝ × ℝ => k p.1 p.2) {f1 f2 f3 f4 : ℝ → ℝ}
    (h1 : Continuous f1) (h2 : Continuous f2) (h3 : Continuous f3) (h4 : Continuous f4) :
    ip (fun p : ℝ × ℝ => bz f1 p.1 * bz f3 p.2) (fun p => k p.1 p.2 * (bz f2 p.1 * bz f4 p.2)) =
      zi2 k (fun z => f1 z * f2 z) fun z => f3 z * f4 z := by
  refine (integral_prod _ (((tame_bz h1).prod (tame_bz h3)).ip (hk.c.mul ((tame_bz h2).prod (tame_bz h4)).1))).trans ?_
  --> ⊢ ∫ (x : ℝ) (y : ℝ), (starRingEnd ℂ) (bz f1 (x, y).1 * bz f3 (x, y).2) * (↑(k (x, y).1 (x, y).2) * (bz f2 (x, y).1 * bz f4 (x, y).2)) = …
  simp only [zi2, ← int_bx, ← integral_mul_const, ← integral_const_mul, ← integral_complex_ofReal]
  --> ⊢ ∫ (x : ℝ) (y : ℝ), (starRingEnd ℂ) (bz f1 x * bz f3 y) * (↑(k x y) * (bz f2 x * bz f4 y)) = ∫ (x : ℝ) (x_1 : ℝ), ↑(bx x * (bx x_1 * (k x x_1 * (f3 x_1 * f4 x_1)) * (f1 x * f2 x)))
  congr 1; ext x; congr 1; ext y
  --> x y : ℝ  ⊢ … = ↑(bx x * (bx y * (k x y * (f3 y * f4 y)) * (f1 x * f2 x)))
  rcases bx_cases x with h | h <;> rcases bx_cases y with h' | h' <;> simp [bz, h.1, h'.1]; /-> h : bx x = 1 ∧ |x| ≤ 2.1;  h' : bx y = 1 ∧ |y| ≤ 2.1  ⊢ ↑(f1 x) * ↑(f3 y) * (↑(k x y) * (↑(f2 x) * ↑(f4 y))) = ↑(k x y) * (↑(f3 y) * ↑(f4 y)) * (↑(f1 x) * ↑(f2 x)) -/ ring
theorem ip_move {X : Type} [MeasureSpace X] (f g : X → ℂ) (v w : X → ℝ) :
    ip (fun x => v x * f x) (fun x => w x * g x) = ip f fun x => (v x * w x : ℝ) * g x := by
  unfold ip; congr 1; ext; simp; /-> x✝ : X  ⊢ ↑(v x✝) * (starRingEnd ℂ) (f x✝) * (↑(w x✝) * g x✝) = (starRingEnd ℂ) (f x✝) * (↑(v x✝) * ↑(w x✝) * g x✝) -/ ring
theorem bx_χ2 (s p) : (bx p.1.2 * bx p.2.2 : ℝ) * χ2 s p = χ2 s p := by
  rw [χ2, tens, Complex.ofReal_mul, mul_mul_mul_comm, bx_orb, bx_orb]
def ra (s : ℕ × ℕ) (i : Ix × Ix) : ℝ := amp i.1.1 i.2.1 (cm i.1.2) (cm i.2.2) s
theorem ip_χ2 {α} {k : ℝ → ℝ → ℝ} (hα : 0 ≤ α) (hk : BddR fun p : ℝ × ℝ => k p.1 p.2) {s t} (hs : OK s) (ht : OK t) :
    ip (χ2 s) (fun p => pot2 α k p * χ2 t p) = ((if ol s.1 + ol s.2 = ol t.1 + ol t.2 then rad0 α (ol s.1 - 3) (ol t.1 - 3) (ol s.2 - 3) (ol t.2 - 3) else 0) *
      zi2 k (fun z => χz s.1 z * χz t.1 z) (fun z => χz s.2 z * χz t.2 z) : ℝ) := by
  unfold χ2; rw [ip_pot2 hα hk (χz_cont _) (χz_cont _) (χz_cont _) (χz_cont _), rad2_zero]
  --> ⊢ ↑((if 0 + (ol t.1 - 3) + (0 + (ol t.2 - 3)) = ol s.1 - 3 + 0 + (ol s.2 - 3 + 0) then … else 0) * …) = ↑((if ol s.1 + ol s.2 = ol t.1 + ol t.2 then rad0 α (ol s.1 - 3) (ol t.1 - 3) (ol s.2 - 3) (ol t.2 - 3) else 0) * zi2 k (fun z => χz s.1 z * χz t.1 z) fun z => χz s.2 z * χz t.2 z)
  congr 2; /-> ⊢ … = if ol s.1 + ol s.2 = ol t.1 + ol t.2 then … else 0 -/ exact if_congr (by unfold OK at *; omega) rfl rfl
theorem hasSum_tau (t u s s') : HasSum (fun i : Ix × Ix => if (i.1.1, i.2.1) = (t, u) then ra s i * ra s' i else 0)
    (∑ w ∈ range 7, ∑ x ∈ range 7, TW w t u s * TW x t u s' * ZZ w x s.1 s.2 s'.1 s'.2) := by
  have inj : Function.Injective fun k : ℕ × ℕ => (((t, k.1), (u, k.2)) : Ix × Ix) := fun _ _ h => by simpa [Prod.ext_iff] using h
  refine (inj.hasSum_iff fun i h => if_neg fun e => h ⟨(i.1.2, i.2.2), by cases e; rfl⟩).1 ?_
  --> ⊢ HasSum (… ∘ fun k => ((t, k.1), u, k.2)) …
  simp only [Function.comp_def, if_true, ra, amp, sum_mul_sum, mul_mul_mul_comm (TW _ _ _ _) (zi2 _ _ _)]
  --> ⊢ HasSum (fun x => ∑ x_1 ∈ range 7, ∑ x_2 ∈ range 7, TW x_1 t u s * TW x_2 t u s' * ((zi2 (GN x_1) (fun z => cm x.1 z * χz s.1 z) fun z => cm x.2 z * χz s.2 z) * zi2 (GN x_2) (fun z => cm x.1 z * χz s'.1 z) fun z => cm x.2 z * χz s'.2 z)) …
  refine hasSum_sum fun w _ => hasSum_sum fun x hx => HasSum.mul_left _ ?_
  --> w : ℕ;  x✝ : w ∈ range 7;  x : ℕ;  hx : x ∈ range 7
  --> ⊢ HasSum (fun x_1 => (zi2 (GN w) (fun z => cm x_1.1 z * χz s.1 z) fun z => cm x_1.2 z * χz s.2 z) * zi2 (GN x) (fun z => cm x_1.1 z * χz s'.1 z) fun z => cm x_1.2 z * χz s'.2 z) (ZZ w x s.1 s.2 s'.1 s'.2)
  have T (w) (s : ℕ × ℕ) := (GN_bdd w).c.mul_tame ((tame_bz (χz_cont s.1)).prod (tame_bz (χz_cont s.2)))
  --> T : ∀ (w : ℕ) (s : ℕ × ℕ), Tame fun x => ↑(GN w x.1 x.2) * (bz (χz s.1) x.1 * bz (χz s.2) x.2)
  have := (par_cm.prod par_cm).polar (T w s) (T x s')
  have b (p : ℝ × ℝ) (c : ℂ) (f g) : (bx p.1 * bx p.2 : ℝ) * (c * (bz f p.1 * bz g p.2)) = c * (bz f p.1 * bz g p.2) := by
    rw [mul_left_comm, Complex.ofReal_mul, mul_mul_mul_comm, bx_bz, bx_bz]
  simp only [b, ip_bz2 (GN_bdd _) (cm_cont _) (χz_cont _) (cm_cont _) (χz_cont _), Complex.conj_ofReal, Complex.re_ofReal_mul, Complex.ofReal_re] at this
  --> this : HasSum (fun i => (zi2 (GN w) (fun z => cm i.1 z * χz s.1 z) fun z => cm i.2 z * χz s.2 z) * zi2 (GN x) (fun z => cm i.1 z * χz s'.1 z) fun z => cm i.2 z * χz s'.2 z) (ip (fun x => ↑(GN w x.1 x.2) * (bz (χz s.1) x.1 * bz (χz s.2) x.2)) fun x_1 => ↑(GN x x_1.1 x_1.2) * (bz (χz s'.1) x_1.1 * bz (χz s'.2) x_1.2)).re
  rw [ip_move, ip_bz2 (k := fun z y => GN w z y * GN x z y) ((GN_bdd w).mul (GN_bdd x)) (χz_cont _) (χz_cont _) (χz_cont _) (χz_cont _)] at this
  --> this : HasSum … (↑(zi2 (fun z y => GN w z y * GN x z y) (fun z => χz s.1 z * χz s'.1 z) fun z => χz s.2 z * χz s'.2 z)).re
  unfold ZZ GX; simp only [mem_range.1 hx, if_true]; /-> ⊢ HasSum … (zi2 (fun z y => GN w z y * GN x z y) (fun z => χz s.1 z * χz s'.1 z) fun z => χz s.2 z * χz s'.2 z) -/ exact this

def Listed (t : ℤ × ℕ) : Prop := 0 ≤ t.1 ∧ t.1 < 49 ∧ t.2 < 4
instance (t) : Decidable (Listed t) := by unfold Listed; /-> ⊢ Decidable (0 ≤ t.1 ∧ t.1 < 49 ∧ t.2 < 4) -/ infer_instance
def lam (t u : ℤ × ℕ) : ℝ := if Listed t ∧ Listed u then lamN t.1.toNat t.2 u.1.toNat u.2 / 1000 else 0.015
def Kc (s t : ℕ × ℕ) : ℝ := if ol s.1 + ol s.2 = ol t.1 + ol t.2 then
  ∑ w ∈ range 7, ∑ x ∈ range 8, TTf (ol s.1 - 3) (ol s.2 - 3) (ol t.1 - 3) (ol t.2 - 3) w x * ZZ w x s.1 s.2 t.1 t.2 else 0
theorem closure {s t} (hs : OK s) (ht : OK t) : ∃ M : ℝ, ip (χ2 s) (fun p => w3 p * χ2 t p) = M ∧
    HasSum (fun i : Ix × Ix => lam i.1.1 i.2.1 * (ra s i * ra t i)) (Kc s t - M) := by
  refine ⟨_, ip_rsum (tame_χ2 s) (tame_χ2 t).1 (fun _ => pot2_bdd (al_pos _).le (G3_bdd _)) _ fun w _ => ip_χ2 (al_pos _).le (G3_bdd _) hs ht, ?_⟩
  --> ⊢ HasSum … (Kc s t - ∑ i ∈ range 7, gC (42 + i) * ((if ol s.1 + ol s.2 = ol t.1 + ol t.2 then rad0 (gA (42 + i) / 750) (ol s.1 - 3) (ol t.1 - 3) (ol s.2 - 3) (ol t.2 - 3) else 0) * zi2 (G3 i) (fun z => χz s.1 z * χz t.1 z) fun z => χz s.2 z * χz t.2 z))
  have A := (par_ee.prod par_ee).polar (wN_bdd.c.mul_tame (tame_χ2 s)) (wN_bdd.c.mul_tame (tame_χ2 t))
  --> A : HasSum (fun i => ((starRingEnd ℂ) (ip (fun p => ee i.1 p.1 * ee i.2 p.2) fun x => ↑(wN x) * χ2 s x) * ip (fun p => ee i.1 p.1 * ee i.2 p.2) fun x => ↑(wN x) * χ2 t x).re) (ip (fun x => ↑(wN x) * χ2 s x) fun x => ↑(bx x.1.2 * bx x.2.2) * (↑(wN x) * χ2 t x)).re
  have e (s) (i : Ix × Ix) : ip (fun p : Pt × Pt => ee i.1 p.1 * ee i.2 p.2) (fun p => wN p * χ2 s p) = ra s i := ip_amp _ _ _ (cm_cont _) (cm_cont _)
  simp only [e, mul_left_comm _ (wN _ : ℂ), bx_χ2, Complex.conj_ofReal, Complex.re_ofReal_mul, Complex.ofReal_re] at A
  --> A : HasSum (fun i => ra s i * ra t i) (ip (fun x => ↑(wN x) * χ2 s x) fun x => ↑(wN x) * χ2 t x).re
  have e2 (p) : wN p * wN p = ∑ w ∈ range 7 ×ˢ range 7, gC (42 + w.1) * gC (42 + w.2) *
      pot2 (gA (42 + w.1) / 750 + gA (42 + w.2) / 750) (GX w.1 w.2) p := by
    rw [wN, sum_mul_sum, sum_product]
    --> ⊢ ∑ i ∈ range 7, ∑ j ∈ range 7, gC (42 + i) * pot2 (gA (42 + i) / 750) (GN i) p * (gC (42 + j) * pot2 (gA (42 + j) / 750) (GN j) p) = ∑ x ∈ range 7, ∑ y ∈ range 7, gC (42 + (x, y).1) * gC (42 + (x, y).2) * pot2 (gA (42 + (x, y).1) / 750 + gA (42 + (x, y).2) / 750) (GX (x, y).1 (x, y).2) p
    exact sum_congr rfl fun _ _ => sum_congr rfl fun _ h => by simp only [pot2, gs_add, GX, mem_range.1 h, if_true]; /-> x✝² : ℕ;  x✝¹ : x✝² ∈ range 7;  x✝ : ℕ;  h : x✝ ∈ range 7  ⊢ gC (42 + x✝²) * (gs (gA (42 + x✝²) / 750) (p.1.1 - p.2.1) * GN x✝² p.1.2 p.2.2) * (gC (42 + x✝) * (gs (gA (42 + x✝) / 750) (p.1.1 - p.2.1) * GN x✝ p.1.2 p.2.2)) = gC (42 + x✝²) * gC (42 + x✝) * (gs (gA (42 + x✝²) / 750) (p.1.1 - p.2.1) * gs (gA (42 + x✝) / 750) (p.1.1 - p.2.1) * (GN x✝² p.1.2 p.2.2 * GN x✝ p.1.2 p.2.2)) -/ ring
  have GB (w x) : BddR fun p : ℝ × ℝ => GX w x p.1 p.2 := by unfold GX; split_ifs; /-> h✝ : x < 7  ⊢ BddR fun p => GN w p.1 p.2 * GN x p.1 p.2 -/ exacts [(GN_bdd w).mul (GN_bdd x), G3_bdd w]
  have ap (w x) := (add_pos (al_pos w) (al_pos x)).le
  --> ap : ∀ (w x : ℕ), 0 ≤ gA w / 750 + gA x / 750
  rw [ip_move] at A; simp only [e2] at A
  --> A : HasSum (fun i => ra s i * ra t i) (ip (χ2 s) fun x => ↑(∑ w ∈ range 7 ×ˢ range 7, gC (42 + w.1) * gC (42 + w.2) * pot2 (gA (42 + w.1) / 750 + gA (42 + w.2) / 750) (GX w.1 w.2) x) * χ2 t x).re
  rw [ip_rsum (tame_χ2 s) (tame_χ2 t).1 (fun _ => pot2_bdd (ap _ _) (GB _ _)) _ fun w _ => ip_χ2 (ap _ _) (GB _ _) hs ht, Complex.ofReal_re] at A
  --> A : HasSum (fun i => ra s i * ra t i) (∑ i ∈ range 7 ×ˢ range 7, gC (42 + i.1) * gC (42 + i.2) * ((if ol s.1 + ol s.2 = ol t.1 + ol t.2 then rad0 (gA (42 + i.1) / 750 + gA (42 + i.2) / 750) (ol s.1 - 3) (ol t.1 - 3) (ol s.2 - 3) (ol t.2 - 3) else 0) * zi2 (GX i.1 i.2) (fun z => χz s.1 z * χz t.1 z) fun z => χz s.2 z * χz t.2 z))
  obtain ⟨L, hL⟩ : ∃ L, ol s.1 - 3 + (ol s.2 - 3) = L := ⟨_, rfl⟩
  have hs' := hs; unfold OK at hs'
  --> hs' : 3 ≤ ol s.1 ∧ 3 ≤ ol s.2 ∧ ol s.1 + ol s.2 < 49
  have B := hasSum_sum (s := range (L + 7) ×ˢ range 4 ×ˢ range 4) fun y _ =>
    (hasSum_tau ((y.1 : ℕ), y.2.1) ((L + 6 - y.1 : ℕ), y.2.2) s t).mul_left (lamN y.1 y.2.1 (L + 6 - y.1) y.2.2 / 1000 - 0.015 : ℝ)
  refine hs_congr ((A.mul_left 0.015).add B) (fun i => ?_) ?_
  --> i : Ix × Ix
  --> ⊢ lam i.1.1 i.2.1 * (ra s i * ra t i) = 15e-3 * (ra s i * ra t i) + ∑ i_1 ∈ range (L + 7) ×ˢ range 4 ×ˢ range 4, (↑(lamN i_1.1 i_1.2.1 (L + 6 - i_1.1) i_1.2.2) / 1000 - 15e-3) * if (i.1.1, i.2.1) = ((↑i_1.1, i_1.2.1), ↑(L + 6 - i_1.1), i_1.2.2) then ra s i * ra t i else 0
  · by_cases z : i.1.1.1 + i.2.1.1 = ol s.1 + ol s.2
    swap; /-> z : ¬i.1.1.1 + i.2.1.1 = ↑(ol s.1) + ↑(ol s.2) -/ · simp [show ra s i = 0 by simp [ra, amp, TW_zero hs z]]
    --> z : i.1.1.1 + i.2.1.1 = ↑(ol s.1) + ↑(ol s.2)
    rw [lam]; split_ifs with h <;> unfold Listed at h
    --> h : (0 ≤ i.1.1.1 ∧ i.1.1.1 < 49 ∧ i.1.1.2 < 4) ∧ 0 ≤ i.2.1.1 ∧ i.2.1.1 < 49 ∧ i.2.1.2 < 4
    --> ⊢ ↑(lamN i.1.1.1.toNat i.1.1.2 i.2.1.1.toNat i.2.1.2) / 1000 * (ra s i * ra t i) = …
    · rw [sum_eq_single_of_mem (i.1.1.1.toNat, i.1.1.2, i.2.1.2) (by simp only [mem_product, mem_range]; /-> ⊢ i.1.1.1.toNat < L + 7 ∧ i.1.1.2 < 4 ∧ i.2.1.2 < 4 -/ omega)
        fun y _ k => by rw [if_neg (by simp only [Ne, Prod.ext_iff] at k ⊢; omega), mul_zero]]
      dsimp only; rw [if_pos (by simp only [Prod.ext_iff, and_true]; omega), show L + 6 - i.1.1.1.toNat = i.2.1.1.toNat by omega]; /-> ⊢ … = 15e-3 * (ra s i * ra t i) + (↑(lamN i.1.1.1.toNat i.1.1.2 i.2.1.1.toNat i.2.1.2) / 1000 - 15e-3) * (ra s i * ra t i) -/ ring
    --> h : ¬((0 ≤ i.1.1.1 ∧ i.1.1.1 < 49 ∧ i.1.1.2 < 4) ∧ 0 ≤ i.2.1.1 ∧ i.2.1.1 < 49 ∧ i.2.1.2 < 4)
    --> ⊢ 15e-3 * (ra s i * ra t i) = …
    · rw [sum_eq_zero fun y k => by rw [if_neg (by simp only [mem_product, mem_range, Prod.ext_iff] at k ⊢; omega), mul_zero], add_zero]
  simp only [mul_sum (range 7)]; rw [sum_comm (s := range (L + 7) ×ˢ _)]; simp only [sum_comm (s := range (L + 7) ×ˢ _)]
  rw [Kc, sum_product]; split_ifs with h
  --> h : ol s.1 + ol s.2 = ol t.1 + ol t.2  ⊢ (long)
  · rw [mul_sum, ← sum_sub_distrib, ← sum_add_distrib]; refine sum_congr rfl fun w _ => ?_
    --> w : ℕ;  x✝ : w ∈ range 7  ⊢ (long)
    rw [sum_range_succ _ 7, sub_eq_iff_eq_add, mul_sum, ← sum_add_distrib]; refine congrArg₂ _ (sum_congr rfl fun x hx => ?_) ?_
    --> x : ℕ;  hx : x ∈ range 7  ⊢ (long)
    · rw [TTf, if_pos (mem_range.1 hx), add_mul, hL]; refine congrArg₂ _ (by simp only [ZZ, radWW_eq]; ring) ?_
      --> ⊢ (∑ l ∈ range (L + 7), ∑ v ∈ range 4, ∑ u ∈ range 4, KL (ol s.1 - 3) (ol s.2 - 3) w l v u * KT (ol t.1 - 3) (ol t.2 - 3) x l v u) * ZZ w x s.1 s.2 t.1 t.2 = ∑ x_1 ∈ range (L + 7) ×ˢ range 4 ×ˢ range 4, (↑(lamN x_1.1 x_1.2.1 (L + 6 - x_1.1) x_1.2.2) / 1000 - 15e-3) * (TW w (↑x_1.1, x_1.2.1) (↑(L + 6 - x_1.1), x_1.2.2) s * TW x (↑x_1.1, x_1.2.1) (↑(L + 6 - x_1.1), x_1.2.2) t * ZZ w x s.1 s.2 t.1 t.2)
      simp only [sum_product, sum_mul]; refine sum_congr rfl fun l hl => sum_congr rfl fun v _ => sum_congr rfl fun u _ => ?_
      --> l : ℕ;  hl : l ∈ range (L + 7);  v : ℕ;  x✝¹ : v ∈ range 4;  u : ℕ;  x✝ : u ∈ range 4
      --> ⊢ … * ZZ w x s.1 s.2 t.1 t.2 = (↑(lamN l v (L + 6 - l) u) / 1000 - 15e-3) * (TW w (↑l, v) (↑(L + 6 - l), u) s * TW x (↑l, v) (↑(L + 6 - l), u) t * ZZ w x s.1 s.2 t.1 t.2)
      rw [mem_range] at hl; rw [TW_eq hs (by omega), TW_eq ht (by omega)]
      --> hl : l < L + 7
      --> ⊢ … = … * (KT (ol s.1 - 3) (ol s.2 - 3) w l v u * KT (ol t.1 - 3) (ol t.2 - 3) x l v u * ZZ w x s.1 s.2 t.1 t.2)
      rw [KL, hL, if_pos (by omega), lamR]; /-> ⊢ … * … * … * ZZ w x s.1 s.2 t.1 t.2 = (↑(lamN l v (L + 6 - l) u) / 1000 - 15e-3) * (KT (ol s.1 - 3) (ol s.2 - 3) w l v u * KT (ol t.1 - 3) (ol t.2 - 3) x l v u * ZZ w x s.1 s.2 t.1 t.2) -/ ring
    --> ⊢ TTf (ol s.1 - 3) (ol s.2 - 3) (ol t.1 - 3) (ol t.2 - 3) w 7 * ZZ w 7 s.1 s.2 t.1 t.2 = gC (42 + w) * (rad0 (gA (42 + w) / 750) (ol s.1 - 3) (ol t.1 - 3) (ol s.2 - 3) (ol t.2 - 3) * zi2 (G3 w) (fun z => χz s.1 z * χz t.1 z) fun z => χz s.2 z * χz t.2 z)
    · unfold TTf ZZ GX; simp only [lt_irrefl, if_false, mul_assoc]
  --> h : ¬ol s.1 + ol s.2 = ol t.1 + ol t.2  ⊢ (long)
  · have this (w x a b) : TW w a b s * TW x a b t = 0 := by
      by_cases z : a.1 + b.1 = ol s.1 + ol s.2
      --> z : a.1 + b.1 = ↑(ol s.1) + ↑(ol s.2)
      · rw [TW_zero ht (by omega), mul_zero]
      --> z : ¬a.1 + b.1 = ↑(ol s.1) + ↑(ol s.2)
      · rw [TW_zero hs z, zero_mul]
    simp only [this, zero_mul, mul_zero, sum_const_zero, add_zero, sub_zero]
end Be
end
end

-- Module Ust
def Ust.Facts : Prop :=
  (∀ «d» : ℕ, «d» < (5 : ℕ) → (∀ «s» : ℕ, «s» < (2 : ℕ) → (Numerics.psd (33 : ℕ) fun «a» «b» : ℕ => ((Nat.cast (if («a» = «b») then (1 : ℕ) else (0 : ℕ)) : ℝ) - (∑ «j» ∈ Finset.range (6 : ℕ), (∑ «v» ∈ Finset.range (4 : ℕ), (∑ «P» ∈ Finset.range (64 : ℕ), ((Numerics.«umd» «d» … (the rest restates the numerics in Lean)
section
/-! The middle range of the repulsion: Onsager's inequality, with an uncertainty relation for the fluctuations. -/
noncomputable section
namespace Be
open Finset Numerics RealInnerProductSpace ComplexConjugate
variable {Φ : FV} {m : CAR FV} {i j : ℕ}

theorem gauss_features {ι : Type} (t : Finset ι) (c : ι → ℝ) (z : ι → ℂ) (α : ℝ) :
    HasSum (fun k : ℕ × ℕ => α ^ k.1 / k.1.factorial * (α ^ k.2 / k.2.factorial) * ‖∑ i ∈ t, mon k.1 k.2 (z i) * gs α (z i) * c i‖ ^ 2)
      (∑ i ∈ t, ∑ j ∈ t, c i * c j * gs α (z i - z j)) := by
  have E0 {f g : ℕ → ℂ} {a b : ℂ} (hf : HasSum f a) (hg : HasSum g b) : HasSum (fun k : ℕ × ℕ => f k.1 * g k.2) (a * b) :=
    HasSum.mul (f := f) (g := g) hf hg (summable_mul_of_summable_norm (f := f) (g := g) hf.summable.norm hg.summable.norm)
  have E (x y : ℂ) := E0 (NormedSpace.expSeries_div_hasSum_exp x) (NormedSpace.expSeries_div_hasSum_exp y)
  --> E : ∀ (x y : ℂ), HasSum (fun k => x ^ k.1 / ↑k.1.factorial * (y ^ k.2 / ↑k.2.factorial)) (NormedSpace.exp x * NormedSpace.exp y)
  have := hasSum_sum (s := t) fun i _ => hasSum_sum (s := t) fun j _ =>
    (E (α * conj (z i) * z j) (α * z i * conj (z j))).mul_left (c i * c j * gs α (z i) * gs α (z j) : ℂ)
  --> this : HasSum (fun b => ∑ i ∈ t, ∑ i_1 ∈ t, ↑(c i) * ↑(c i_1) * ↑(gs α (z i)) * ↑(gs α (z i_1)) * ((↑α * (starRingEnd ℂ) (z i) * z i_1) ^ b.1 / ↑b.1.factorial * ((↑α * z i * (starRingEnd ℂ) (z i_1)) ^ b.2 / ↑b.2.factorial))) (∑ i ∈ t, ∑ i_1 ∈ t, ↑(c i) * ↑(c i_1) * ↑(gs α (z i)) * ↑(gs α (z i_1)) * (NormedSpace.exp (↑α * (starRingEnd ℂ) (z i) * z i_1) * NormedSpace.exp (↑α * z i * (starRingEnd ℂ) (z i_1))))
  have e (i j) : (c i * c j * gs α (z i) * gs α (z j) : ℂ) * (NormedSpace.exp (α * conj (z i) * z j) * NormedSpace.exp (α * z i * conj (z j))) =
      (c i * c j * gs α (z i - z j) : ℝ) := by
    simp only [gs, ← Complex.exp_eq_exp_ℂ]; push_cast; simp only [mul_assoc, ← Complex.exp_add, ← Complex.conj_mul', map_sub]; congr 3; /-> ⊢ -↑α * ((starRingEnd ℂ) (z i) * z i) + -↑α * ((starRingEnd ℂ) (z j) * z j) + (↑α * ((starRingEnd ℂ) (z i) * z j) + ↑α * (z i * (starRingEnd ℂ) (z j))) = -↑α * (((starRingEnd ℂ) (z i) - (starRingEnd ℂ) (z j)) * (z i - z j)) -/ ring
  simp only [e, ← Complex.ofReal_sum] at this
  --> this : HasSum … ↑(∑ i ∈ t, ∑ i_1 ∈ t, c i * c i_1 * gs α (z i - z i_1))
  refine Complex.hasSum_ofReal.1 (this.congr_fun fun k => ?_)
  --> k : ℕ × ℕ
  --> ⊢ ↑(… * …) = ∑ i ∈ t, ∑ i_1 ∈ t, ↑(c i) * ↑(c i_1) * ↑(gs α (z i)) * ↑(gs α (z i_1)) * ((↑α * (starRingEnd ℂ) (z i) * z i_1) ^ k.1 / ↑k.1.factorial * ((↑α * z i * (starRingEnd ℂ) (z i_1)) ^ k.2 / ↑k.2.factorial))
  push_cast; rw [← Complex.conj_mul', map_sum, sum_mul_sum]; simp only [mul_sum]
  --> ⊢ ∑ x ∈ t, ∑ i ∈ t, ↑α ^ k.1 / ↑k.1.factorial * (↑α ^ k.2 / ↑k.2.factorial) * ((starRingEnd ℂ) (mon k.1 k.2 (z x) * ↑(gs α (z x)) * ↑(c x)) * (mon k.1 k.2 (z i) * ↑(gs α (z i)) * ↑(c i))) = …
  exact sum_congr rfl fun _ _ => sum_congr rfl fun _ _ => by simp only [mon, map_mul, map_pow, Complex.conj_conj, Complex.conj_ofReal]; /-> x✝³ : ι;  x✝² : x✝³ ∈ t;  x✝¹ : ι;  x✝ : x✝¹ ∈ t  ⊢ … * ((starRingEnd ℂ) (z x✝³) ^ k.1 * z x✝³ ^ k.2 * ↑(gs α (z x✝³)) * ↑(c x✝³) * (z x✝¹ ^ k.1 * (starRingEnd ℂ) (z x✝¹) ^ k.2 * ↑(gs α (z x✝¹)) * ↑(c x✝¹))) = ↑(c x✝³) * ↑(c x✝¹) * ↑(gs α (z x✝³)) * ↑(gs α (z x✝¹)) * ((↑α * (starRingEnd ℂ) (z x✝³) * z x✝¹) ^ k.1 / ↑k.1.factorial * ((↑α * z x✝³ * (starRingEnd ℂ) (z x✝¹)) ^ k.2 / ↑k.2.factorial)) -/ ring

def BB : Finset (ℕ × ℕ) := range 9 ×ˢ range 2
def RR : Finset (ℕ × ℕ × ℕ) := range 6 ×ˢ range 4 ×ˢ range 64
def Fe (b : ℕ × ℕ) (r : ℕ × ℕ × ℕ) (x : Pt) : ℂ := fw (adf b.1 4) r.1 r.2.1 r.2.2 *
  (mon (r.2.1 + (b.1 - 4)) (r.2.1 + (4 - b.1)) x.1 * gs (gA (36 + r.1) / 750) x.1 * (bx x.2 * ft r.2.2 b.2 x.2 : ℝ))
theorem Fe_bdd (b r) : Bdd (Fe b r) := (Bdd.const _).mul (((pg_mon _ _).tame (al_pos _)).prod (tame_bz (ft_cont _ _))).1
def K1 (p : Pt × Pt) : ℝ := ∑ j ∈ range 6, gC (36 + j) * (bx p.1.2 * bx p.2.2 * gs (gA (36 + j) / 750) (p.1.1 - p.2.1) * th (gA (36 + j)) 1 64 (p.1.2 - p.2.2))
theorem K1_bdd : BddR K1 := BddR.sum fun _ _ => ((((bx_bdd.comp (by fun_prop)).mul (bx_bdd.comp (by fun_prop))).mul
  ((gs_bdd (al_pos _).le).comp (by fun_prop))).mul (BddR.sum fun _ _ => (BddR.of (by fun_prop) 1 fun _ => Real.abs_cos_le_one _).cmul _)).cmul _
theorem Fe_le {ι : Type} (t : Finset ι) (x : ι → Pt) : ∑ b ∈ BB, ∑ r ∈ RR, ‖∑ i ∈ t, Fe b r (x i)‖ ^ 2 ≤ ∑ i ∈ t, ∑ j ∈ t, K1 (x i, x j) := by
  simp only [K1, th, mul_one, cos_ft, mul_sum, BB, RR, sum_product]
  --> ⊢ ∑ x_1 ∈ range 9, ∑ y ∈ range 2, ∑ x_2 ∈ range 6, ∑ x_3 ∈ range 4, ∑ y_1 ∈ range 64, ‖∑ i ∈ t, Fe (x_1, y) (x_2, x_3, y_1) (x i)‖ ^ 2 ≤ ∑ x_1 ∈ t, ∑ j ∈ t, ∑ x_2 ∈ range 6, ∑ x_3 ∈ range 64, ∑ i ∈ range 2, gC (36 + x_2) * (bx (x x_1).2 * bx (x j).2 * gs (gA (36 + x_2) / 750) ((x x_1).1 - (x j).1) * (ghat (gA (36 + x_2)) 1 x_3 * (ft (↑x_3) i (x x_1).2 * ft (↑x_3) i (x j).2)))
  simp only [sum_comm (t := range 6)]; refine sum_le_sum fun j _ => ?_
  --> j : ℕ;  x✝ : j ∈ range 6
  --> ⊢ ∑ x_1 ∈ range 9, ∑ x_2 ∈ range 2, ∑ x_3 ∈ range 4, ∑ y ∈ range 64, ‖∑ i ∈ t, Fe (x_1, x_2) (j, x_3, y) (x i)‖ ^ 2 ≤ ∑ x_1 ∈ t, ∑ x_2 ∈ t, ∑ x_3 ∈ range 64, ∑ i ∈ range 2, gC (36 + j) * (bx (x x_1).2 * bx (x x_2).2 * gs (gA (36 + j) / 750) ((x x_1).1 - (x x_2).1) * (ghat (gA (36 + j)) 1 x_3 * (ft (↑x_3) i (x x_1).2 * ft (↑x_3) i (x x_2).2)))
  simp only [sum_comm (t := range 64)]; refine sum_le_sum fun P _ => ?_
  --> P : ℕ;  x✝ : P ∈ range 64
  --> ⊢ ∑ x_1 ∈ range 9, ∑ x_2 ∈ range 2, ∑ x_3 ∈ range 4, ‖∑ i ∈ t, Fe (x_1, x_2) (j, x_3, P) (x i)‖ ^ 2 ≤ ∑ x_1 ∈ t, ∑ x_2 ∈ t, ∑ i ∈ range 2, gC (36 + j) * (… * (ghat (gA (36 + j)) 1 P * (ft (↑P) i (x x_1).2 * ft (↑P) i (x x_2).2)))
  simp only [sum_comm (t := range 2)]; refine sum_le_sum fun s _ => ?_
  --> s : ℕ;  x✝ : s ∈ range 2
  --> ⊢ ∑ x_1 ∈ range 9, ∑ x_2 ∈ range 4, ‖∑ i ∈ t, Fe (x_1, s) (j, x_2, P) (x i)‖ ^ 2 ≤ ∑ x_1 ∈ t, ∑ x_2 ∈ t, gC (36 + j) * (… * (ghat (gA (36 + j)) 1 P * (ft (↑P) s (x x_1).2 * ft (↑P) s (x x_2).2)))
  have a := gA_pos (36 + j); have c := gC_pos (36 + j)
  --> a : 0 < gA (36 + j);  c : 0 < gC (36 + j)
  have g : 0 ≤ ghat (gA (36 + j)) 1 P := by unfold ghat; /-> ⊢ 0 ≤ ↑(if P = 0 then 1 else 2) * (√(Real.pi / gA (36 + j)) / (8.4 / 1) * Real.exp (-(↑P * Real.pi / (8.4 / 1)) ^ 2 / gA (36 + j))) -/ positivity
  have := sum_le_hasSum ((range 9 ×ˢ range 4).image fun y => (y.2 + (y.1 - 4), y.2 + (4 - y.1))) (fun _ _ => by positivity)
    ((gauss_features t (fun i => bx (x i).2 * ft P s (x i).2) (fun i => (x i).1) (gA (36 + j) / 750)).mul_left (gC (36 + j) * ghat (gA (36 + j)) 1 P))
  rw [sum_image fun _ _ _ _ h => by simp only [Prod.ext_iff] at h ⊢; omega, sum_product] at this
  refine le_trans (le_of_eq (sum_congr rfl fun e _ => sum_congr rfl fun v _ => ?_)) (this.trans_eq ?_)
  --> e : ℕ;  x✝¹ : e ∈ range 9;  v : ℕ;  x✝ : v ∈ range 4  ⊢ (long)
  · simp only [Fe, ← mul_sum, norm_mul, mul_pow, Complex.norm_real, Real.norm_eq_abs, sq_abs, fw]
    rw [Real.sq_sqrt (by positivity), adf]
    rcases le_total e 4 with h | h <;> simp only [Nat.sub_eq_zero_of_le h, zero_add, add_zero] <;> ring
  --> ⊢ gC (36 + j) * ghat (gA (36 + j)) 1 P * ∑ i ∈ t, ∑ j_1 ∈ t, bx (x i).2 * ft (↑P) s (x i).2 * (bx (x j_1).2 * ft (↑P) s (x j_1).2) * gs (gA (36 + j) / 750) ((x i).1 - (x j_1).1) = …
  · simp only [mul_sum]; /-> ⊢ ∑ x_1 ∈ t, ∑ i ∈ t, … * (bx (x x_1).2 * ft (↑P) s (x x_1).2 * (bx (x i).2 * ft (↑P) s (x i).2) * gs (gA (36 + j) / 750) ((x x_1).1 - (x i).1)) = … -/ exact sum_congr rfl fun _ _ => sum_congr rfl fun _ _ => by ring

theorem nzl_pos {a} (h : a < nzl i j) : a < 33 ∧ j < i ∧ j < MP ∧ (i < MP ∨ j < 40) ∧ adf (ol i) (ol j) < 5 := by
  unfold nzl at h; /-> h : a < if j < i ∧ j < MP ∧ (i < MP ∨ j < 40) ∧ adf (ol i) (ol j) < 5 then min 33 (nzd j i) else 0 -/ split_ifs at h <;> omega
theorem zz_anti (i j a) : zz i j a = -zz j i a := by
  unfold zz; split_ifs with p q <;> try simp
  --> p : a < nzl i j;  q : a < nzl j i  ⊢ zdat j a i = -zdat i a j
  have := nzl_pos p; have := nzl_pos q; /-> this✝ : a < 33 ∧ j < i ∧ j < MP ∧ (i < MP ∨ j < 40) ∧ adf (ol i) (ol j) < 5;  this : a < 33 ∧ i < j ∧ i < MP ∧ (j < MP ∨ i < 40) ∧ adf (ol j) (ol i) < 5 -/ omega
theorem zz_zero {a} (h : nz i j ≤ a) : zz i j a = 0 := by unfold nz at h; /-> h : nzl i j + nzl j i ≤ a -/ rw [zz, if_neg (by omega), if_neg (by omega)]
theorem nz_le (i j) : nz i j ≤ 33 := by unfold nz nzl; /-> ⊢ ((if j < i ∧ j < MP ∧ (i < MP ∨ j < 40) ∧ adf (ol i) (ol j) < 5 then min 33 (nzd j i) else 0) + if i < j ∧ i < MP ∧ (j < MP ∨ i < 40) ∧ adf (ol j) (ol i) < 5 then min 33 (nzd i j) else 0) ≤ 33 -/ split_ifs <;> omega
theorem nz_pos (h : nz i j ≠ 0) : adf (ol i) (ol j) < 5 ∧ (i < MP ∨ j < 40) ∧ (j < MP ∨ i < 40) := by
  unfold nz nzl adf at *; /-> h : ((if j < i ∧ j < MP ∧ (i < MP ∨ j < 40) ∧ ol i - ol j + (ol j - ol i) < 5 then min 33 (nzd j i) else 0) + if i < j ∧ i < MP ∧ (j < MP ∨ i < 40) ∧ ol j - ol i + (ol i - ol j) < 5 then min 33 (nzd i j) else 0) ≠ 0  ⊢ ol i - ol j + (ol j - ol i) < 5 ∧ (i < MP ∨ j < 40) ∧ (j < MP ∨ i < 40) -/ split_ifs at h <;> omega
def zb (b : ℕ × ℕ) (a i j : ℕ) : ℝ := if ol i + 4 = ol j + b.1 ∧ (op i + op j) % 2 = b.2 then zz i j a else 0
theorem sum_zb (a i j) (f : ℕ × ℕ → ℝ) : ∑ b ∈ BB, zb b a i j * f b = zz i j a * f (ol i + 4 - ol j, (op i + op j) % 2) := by
  by_cases h : nz i j = 0; /-> h : nz i j = 0 -/ simp [zb, zz_zero (h.le.trans a.zero_le)]
  --> h : ¬nz i j = 0
  have := (nz_pos h).1; unfold adf at this
  --> this : ol i - ol j + (ol j - ol i) < 5
  rw [sum_eq_single_of_mem (ol i + 4 - ol j, (op i + op j) % 2) (by simp only [BB, mem_product, mem_range]; /-> ⊢ ol i + 4 - ol j < 9 ∧ (op i + op j) % 2 < 2 -/ omega)
    fun b _ k => by rw [zb, if_neg (by simp only [Ne, Prod.ext_iff] at k; omega), zero_mul], zb, if_pos (by dsimp only; /-> ⊢ ol i + 4 = ol j + (ol i + 4 - ol j) ∧ (op i + op j) % 2 = (op i + op j) % 2 -/ omega)]
def um (b : ℕ × ℕ) (r : ℕ × ℕ × ℕ) (a : ℕ) : ℝ := umd (adf b.1 4) b.2 a r.1 r.2.1 r.2.2
theorem um_le (U : Ust.Facts) {b} (hb : b ∈ BB) {V : Type} [SeminormedAddCommGroup V] [InnerProductSpace ℝ V] (v : ℕ → V) :
    ∑ r ∈ RR, ns (∑ a ∈ range 33, um b r a • v a) ≤ ∑ a ∈ range 33, ns (v a) := by
  simp only [BB, mem_product, mem_range] at hb
  --> hb : b.1 < 9 ∧ b.2 < 2
  have p := psd_vec (U.1 (adf b.1 4) (by unfold adf; omega) b.2 hb.2) (range 33) id (by simp) v
  --> p : 0 ≤ ∑ a ∈ range 33, ∑ b_1 ∈ range 33, (↑(if id a = id b_1 then 1 else 0) - ∑ j ∈ range 6, ∑ v ∈ range 4, ∑ P ∈ range 64, umd (adf b.1 4) b.2 (id a) j v P * umd (adf b.1 4) b.2 (id b_1) j v P) * ⟪v a, v b_1⟫
  have q := gram_sum RR (range 33) (fun _ => 1) (um b) v
  --> q : ∑ k ∈ RR, 1 * ns (∑ i ∈ range 33, um b k i • v i) = ∑ i ∈ range 33, ∑ j ∈ range 33, (∑ k ∈ RR, 1 * (um b k i * um b k j)) * ⟪v i, v j⟫
  simp only [one_mul] at q; rw [q]
  --> q : ∑ x ∈ RR, ns (∑ i ∈ range 33, um b x i • v i) = ∑ x ∈ range 33, ∑ x_1 ∈ range 33, (∑ x_2 ∈ RR, um b x_2 x * um b x_2 x_1) * ⟪v x, v x_1⟫
  --> ⊢ ∑ x ∈ range 33, ∑ x_1 ∈ range 33, (∑ x_2 ∈ RR, um b x_2 x * um b x_2 x_1) * ⟪v x, v x_1⟫ ≤ ∑ a ∈ range 33, ns (v a)
  simp only [id, sub_mul, sum_sub_distrib, sub_nonneg] at p
  --> p : ∑ x ∈ range 33, ∑ x_1 ∈ range 33, (∑ x_2 ∈ range 6, ∑ x_3 ∈ range 4, ∑ x_4 ∈ range 64, umd (adf b.1 4) b.2 x x_2 x_3 x_4 * umd (adf b.1 4) b.2 x_1 x_2 x_3 x_4) * ⟪v x, v x_1⟫ ≤ ∑ x ∈ range 33, ∑ x_1 ∈ range 33, ↑(if x = x_1 then 1 else 0) * ⟪v x, v x_1⟫
  simp only [RR, sum_product, um]; /-> ⊢ ∑ x ∈ range 33, ∑ x_1 ∈ range 33, (∑ x_2 ∈ range 6, ∑ x_3 ∈ range 4, ∑ x_4 ∈ range 64, umd (adf b.1 4) b.2 x x_2 x_3 x_4 * umd (adf b.1 4) b.2 x_1 x_2 x_3 x_4) * ⟪v x, v x_1⟫ ≤ ∑ a ∈ range 33, ns (v a) -/ exact p.trans_eq (sum_congr rfl fun a h => by simp [ns, h, -mem_range])
def zr (b : ℕ × ℕ) (r : ℕ × ℕ × ℕ) (i j : ℕ) : ℝ := ∑ a ∈ range 33, um b r a * zb b a i j
def ZN (m : CAR FV) : ℝ := ∑ b ∈ BB, ∑ a ∈ range 33, ns (∑ i ∈ range NB, ∑ j ∈ range NB, zb b a i j • m.g j i)
def ξU (j : ℕ) (x : Pt) : ℂ := ∑ y ∈ BB ×ˢ RR ×ˢ range NB, zr y.1 y.2.1 y.2.2 j * (conj (Fe y.1 y.2.1 x) * φo y.2.2 x)
theorem tame_ξU (j) : Tame (ξU j) := .sum fun _ _ => ((Fe_bdd _ _).cj.mul_tame (tame_φo _)).const_mul _
def cr (r : ℕ × ℕ × ℕ) : ℝ := if r.2.1 < 3 then cref r.1 r.2.1 r.2.2 else 0
def vH (x : Pt) : ℝ := ∑ r ∈ RR, cr r * (Fe (4, 0) r x).re
theorem Bdd.re {X : Type} [MeasureSpace X] {f : X → ℂ} (h : Bdd f) : BddR fun x => (f x).re :=
  .of (Complex.measurable_re.comp h.1) _ fun x => (Complex.abs_re_le_norm _).trans (h.2.choose_spec x)
theorem vH_bdd : BddR vH := BddR.sum fun _ _ => (Fe_bdd _ _).re.cmul _

theorem uncertainty (L : Link Φ m) {f : Pt → ℂ} (hf : Bdd f) (hi : i < NB) (hj : j < NB) :
    ⟪total f Φ, m.g j i⟫ - ⟪An (fun x => conj (f x) * φo i x) Φ, m.a j Φ⟫ =
      ⟪total (fun x => conj (f x)) Φ, m.g i j⟫ - ⟪An (fun x => f x * φo j x) Φ, m.a i Φ⟫ := by
  have k {f : Pt → ℂ} (hf : Bdd f) {i} (hi : i < NB) (j) : ⟪total f Φ, m.g j i⟫ - ⟪An (fun x => conj (f x) * φo i x) Φ, m.a j Φ⟫ =
      ⟪total f (m.a i Φ), m.a j Φ⟫ := by
    simp only [CAR.g, m.adj', L.Ψ, L.a i hi, An, total_remove _ hf (tame_φo i).cj, inner_sub_left, map_mul, Complex.conj_conj]
  have := k hf.cj hj i; simp only [Complex.conj_conj] at this
  --> this : ⟪(total fun x => (starRingEnd ℂ) (f x)) Φ, m.g i j⟫ - ⟪(An fun x => f x * φo j x) Φ, (m.a i) Φ⟫ = ⟪(total fun x => (starRingEnd ℂ) (f x)) ((m.a j) Φ), (m.a i) Φ⟫
  rw [k hf hi, this, inner_total _ _ hf, real_inner_comm]
theorem onsager (U : Ust.Facts) (L : Link Φ m) : 2 * E1 39 vH Φ - ∑ r ∈ RR, cr r ^ 2 + 2 * ∑ j ∈ range NB, ⟪An (ξU j) Φ, m.a j Φ⟫ - ZN m ≤
    Ex 40 (fun x => ∑ i, ∑ j, K1 (x i, x j)) Φ := by
  let Z (b r) := ∑ i ∈ range NB, ∑ j ∈ range NB, zr b r i j • m.g j i
  let c (b : ℕ × ℕ) (r) := if b = (4, 0) then cr r else 0
  have B (b r) := (Fe_bdd b r).total (n := 40)
  --> B : ∀ (b : ℕ × ℕ) (r : ℕ × ℕ × ℕ), Bdd fun z => ∑ j, Fe b r (z j)
  have h1 : ∑ b ∈ BB, ∑ r ∈ RR, ns (total (Fe b r) Φ) ≤ Ex 40 (fun x => ∑ i, ∑ j, K1 (x i, x j)) Φ := by
    refine le_trans (le_of_eq ?_) (Ex_mono (.sum fun b _ => .sum fun r _ => (B b r).nsq)
      (.sum fun _ _ => .sum fun _ _ => K1_bdd.comp (by fun_prop)) (Fe_le univ))
    --> ⊢ … = Ex 40 (fun x => ∑ i ∈ BB, ∑ i_1 ∈ RR, ‖∑ j, Fe i i_1 (x j)‖ ^ 2) Φ
    rw [Ex_sum fun b _ => .sum fun r _ => (B b r).nsq]; refine sum_congr rfl fun b _ => ?_
    --> b : ℕ × ℕ;  x✝ : b ∈ BB
    --> ⊢ ∑ r ∈ RR, ns ((total (Fe b r)) Φ) = Ex 40 (fun x => ∑ i ∈ RR, ‖∑ j, Fe b i (x j)‖ ^ 2) Φ
    rw [Ex_sum fun r _ => (B b r).nsq]; refine sum_congr rfl fun r _ => ?_
    --> r : ℕ × ℕ × ℕ;  x✝ : r ∈ RR  ⊢ ns ((total (Fe b r)) Φ) = Ex 40 (fun x => ‖∑ j, Fe b r (x j)‖ ^ 2) Φ
    rw [ns, inner_total _ _ (Fe_bdd _ _), L.hom.inner, Ex, ← Complex.ofReal_re (ex _ _), ← ip_mul_self]
    --> ⊢ (ip (Vec.part Φ 40) (((total fun x => (starRingEnd ℂ) (Fe b r x)) ((total (Fe b r)) Φ)).part 40)).re / ↑(Nat.factorial 40) = (ip (Vec.part Φ 40) fun x => ↑(‖∑ j, Fe b r (x j)‖ ^ 2) * Vec.part Φ 40 x).re / ↑(Nat.factorial 40)
    refine congrArg (fun f => (ip _ f).re / _) (funext fun x => ?_)
    --> x : Fin 40 → Pt
    --> ⊢ ((total fun x => (starRingEnd ℂ) (Fe b r x)) ((total (Fe b r)) Φ)).part 40 x = ↑(‖∑ j, Fe b r (x j)‖ ^ 2) * Vec.part Φ 40 x
    rw [part_total _ (Fe_bdd _ _).cj, part_total _ (Fe_bdd _ _), ← map_sum, ← mul_assoc, Complex.conj_mul', Complex.ofReal_pow]
  have h2 : ∑ b ∈ BB, ∑ r ∈ RR, ns (Z b r) ≤ ZN m := sum_le_sum fun b hb => le_trans (le_of_eq (by
    --> b : ℕ × ℕ;  hb : b ∈ BB
    --> ⊢ ∑ r ∈ RR, ns (Z b r) = ∑ r ∈ RR, ns (∑ a ∈ range 33, um b r a • ∑ i ∈ range NB, ∑ j ∈ range NB, zb b a i j • m.g j i)
    simp only [Z, zr, sum_smul, smul_sum, smul_smul, sum_comm (t := range 33)])) (um_le U hb _)
  have zs (b) (hb : b ∈ BB) (r i j) : zr (8 - b.1, b.2) r j i = -zr b r i j := by
    simp only [BB, mem_product, mem_range] at hb
    --> hb : b.1 < 9 ∧ b.2 < 2
    simp only [zr, um, zb, ← sum_neg_distrib, show adf (8 - b.1) 4 = adf b.1 4 by unfold adf; /-> ⊢ 8 - b.1 - 4 + (4 - (8 - b.1)) = b.1 - 4 + (4 - b.1) -/ omega]
    --> ⊢ (∑ a ∈ range 33, umd (adf b.1 4) b.2 a r.1 r.2.1 r.2.2 * if ol j + 4 = ol i + (8 - b.1) ∧ (op j + op i) % 2 = b.2 then zz j i a else 0) = ∑ x ∈ range 33, -(umd (adf b.1 4) b.2 x r.1 r.2.1 r.2.2 * if ol i + 4 = ol j + b.1 ∧ (op i + op j) % 2 = b.2 then zz i j x else 0)
    exact sum_congr rfl fun a _ => by rw [zz_anti j]; /-> a : ℕ;  x✝ : a ∈ range 33  ⊢ (… * if … then -zz i j a else 0) = -(umd (adf b.1 4) b.2 a r.1 r.2.1 r.2.2 * if … then zz i j a else 0) -/ split_ifs <;> first | omega | simp
  have h3 := sum_le_sum (s := BB) fun b _ => sum_le_sum (s := RR) fun r _ => young (-total (Fe b r) Φ) (c b r • Φ + Z b r) one_pos
  --> h3 : ∑ i ∈ BB, ∑ i_1 ∈ RR, -(2 * ⟪-(total (Fe i i_1)) Φ, c i i_1 • Φ + Z i i_1⟫) ≤ ∑ i ∈ BB, ∑ i_1 ∈ RR, (1 * ns (-(total (Fe i i_1)) Φ) + 1⁻¹ * ns (c i i_1 • Φ + Z i i_1))
  have h4 (b r) : ns (c b r • Φ + Z b r) = c b r ^ 2 + ns (Z b r) := by
    have : c b r * ⟪Z b r, m.Ψ⟫ = 0 := by
      simp only [c]; split_ifs with h; swap; /-> h : ¬b = (4, 0)  ⊢ 0 * ⟪Z b r, m.Ψ⟫ = 0 -/ simp
      --> h : b = (4, 0)  ⊢ cr r * ⟪Z b r, m.Ψ⟫ = 0
      subst h; refine mul_eq_zero_of_right _ (eq_zero_of_neg ?_)
      --> ⊢ ⟪Z (4, 0) r, m.Ψ⟫ = -⟪Z (4, 0) r, m.Ψ⟫
      simp only [Z, sum_inner, real_inner_smul_left, m.G1, ← sum_neg_distrib]; rw [sum_comm]
      --> ⊢ ∑ y ∈ range NB, ∑ x ∈ range NB, zr (4, 0) r x y * m.γ y x = ∑ x ∈ range NB, ∑ x_1 ∈ range NB, -(zr (4, 0) r x x_1 * m.γ x_1 x)
      exact sum_congr rfl fun i _ => sum_congr rfl fun j _ => by rw [← neg_mul, ← zs _ (by simp [BB]), m.γ_comm]; /-> i : ℕ;  x✝¹ : i ∈ range NB;  j : ℕ;  x✝ : j ∈ range NB  ⊢ zr (4, 0) r j i * m.γ j i = zr (8 - (4, 0).1, (4, 0).2) r j i * m.γ j i -/ rfl
    rw [ns_add, ns_smul, real_inner_smul_left, ← L.Ψ, real_inner_comm, this, ns, m.normal]; /-> ⊢ c b r ^ 2 * 1 + 2 * 0 + ns (Z b r) = c b r ^ 2 + ns (Z b r) -/ ring
  have h5 : ∑ b ∈ BB, ∑ r ∈ RR, c b r * ⟪total (Fe b r) Φ, Φ⟫ = E1 39 vH Φ := by
    rw [sum_eq_single_of_mem (4, 0) (by simp [BB]) fun b _ h => by simp [c, h], ← Ex_W1 vH_bdd,
      show W1 (n := 40) vH = fun x => ∑ r ∈ RR, cr r * (∑ i, Fe (4, 0) r (x i)).re by
        ext x; simp only [W1, vH, Complex.re_sum, mul_sum]; exact sum_comm, Ex_sum fun r _ => (B _ r).re.cmul _]
    --> ⊢ ∑ r ∈ RR, c (4, 0) r * ⟪(total (Fe (4, 0) r)) Φ, Φ⟫ = ∑ i ∈ RR, Ex 40 (fun x => cr i * (∑ j, Fe (4, 0) i (x j)).re) Φ
    refine sum_congr rfl fun r _ => ?_
    --> r : ℕ × ℕ × ℕ;  x✝ : r ∈ RR
    --> ⊢ c (4, 0) r * ⟪(total (Fe (4, 0) r)) Φ, Φ⟫ = Ex 40 (fun x => cr r * (∑ j, Fe (4, 0) r (x j)).re) Φ
    rw [Ex_cmul, real_inner_comm, L.hom.inner, ip_re (Φ.tame _) (Vec.tame _ _).1]
    --> ⊢ c (4, 0) r * ((∫ (x : Fin 40 → Pt), ((starRingEnd ℂ) (Vec.part Φ 40 x) * ((total (Fe (4, 0) r)) Φ).part 40 x).re) / ↑(Nat.factorial 40)) = cr r * Ex 40 (fun x => (∑ j, Fe (4, 0) r (x j)).re) Φ
    refine congrArg₂ _ (if_pos rfl) (congrArg (· / _) (integral_congr_ae (.of_forall fun x => ?_)))
    --> x : Fin 40 → Pt  ⊢ (fun x => …) x = (fun x => … x * ‖Vec.part Φ 40 x‖ ^ 2) x
    dsimp only; /-> ⊢ … = (∑ j, Fe (4, 0) r (x j)).re * ‖Vec.part Φ 40 x‖ ^ 2 -/ rw [part_total _ (Fe_bdd _ _), mul_left_comm, Complex.conj_mul', ← Complex.ofReal_pow, Complex.re_mul_ofReal]
  have h6 : ∑ b ∈ BB, ∑ r ∈ RR, c b r ^ 2 = ∑ r ∈ RR, cr r ^ 2 := by
    rw [sum_eq_single_of_mem (4, 0) (by simp [BB]) fun b _ h => by simp [c, h]]; /-> ⊢ ∑ r ∈ RR, c (4, 0) r ^ 2 = ∑ r ∈ RR, cr r ^ 2 -/ simp [c]
  have h7 : ∑ b ∈ BB, ∑ r ∈ RR, ⟪total (Fe b r) Φ, Z b r⟫ - ∑ j ∈ range NB, ⟪An (ξU j) Φ, m.a j Φ⟫ = 0 := by
    unfold ξU; simp only [fun (s : Finset ((ℕ × ℕ) × (ℕ × ℕ × ℕ) × ℕ)) => An_sum (Φ := Φ) (s := s) fun y _ => (Fe_bdd y.1 y.2.1).cj.mul_tame (tame_φo y.2.2),
      sum_inner, real_inner_smul_left]
    --> ⊢ … - ∑ x ∈ range NB, ∑ x_1 ∈ BB ×ˢ RR ×ˢ range NB, zr x_1.1 x_1.2.1 x_1.2.2 x * ⟪(An fun x => (starRingEnd ℂ) (Fe x_1.1 x_1.2.1 x) * φo x_1.2.2 x) Φ, (m.a x) Φ⟫ = 0
    rw [sum_comm (s := range NB)]; simp only [Z, sum_product, inner_sum, real_inner_smul_right, ← sum_sub_distrib, ← mul_sub]
    --> ⊢ ∑ x ∈ BB, ∑ x_1 ∈ RR, ∑ x_2 ∈ range NB, ∑ x_3 ∈ range NB, zr x x_1 x_2 x_3 * (⟪(total (Fe x x_1)) Φ, m.g x_3 x_2⟫ - ⟪(An fun x_4 => (starRingEnd ℂ) (Fe x x_1 x_4) * φo x_2 x_4) Φ, (m.a x_3) Φ⟫) = 0
    apply eq_zero_of_neg; simp only [← sum_neg_distrib]
    --> ⊢ … = ∑ x ∈ BB, ∑ x_1 ∈ RR, ∑ x_2 ∈ range NB, ∑ x_3 ∈ range NB, -(zr x x_1 x_2 x_3 * (⟪(total (Fe x x_1)) Φ, m.g x_3 x_2⟫ - ⟪(An fun x_4 => (starRingEnd ℂ) (Fe x x_1 x_4) * φo x_2 x_4) Φ, (m.a x_3) Φ⟫))
    have I (b) (hb : b ∈ BB) : (8 - b.1, b.2) ∈ BB ∧ (8 - (8 - b.1), b.2) = b := by
      simp only [BB, mem_product, mem_range, Prod.ext_iff, and_true] at hb ⊢; /-> hb : b.1 < 9 ∧ b.2 < 2  ⊢ (8 - b.1 < 9 ∧ b.2 < 2) ∧ 8 - (8 - b.1) = b.1 -/ omega
    refine sum_nbij' (fun b => (8 - b.1, b.2)) (fun b => (8 - b.1, b.2)) (fun b h => (I b h).1) (fun b h => (I b h).1)
      (fun b h => (I b h).2) (fun b h => (I b h).2) fun b hb => sum_congr rfl fun r _ => ?_
    --> b : ℕ × ℕ;  hb : b ∈ BB;  r : ℕ × ℕ × ℕ;  x✝ : r ∈ RR
    --> ⊢ ∑ x ∈ range NB, ∑ x_1 ∈ range NB, zr b r x x_1 * (⟪(total (Fe b r)) Φ, m.g x_1 x⟫ - ⟪(An fun x_2 => (starRingEnd ℂ) (Fe b r x_2) * φo x x_2) Φ, (m.a x_1) Φ⟫) = ∑ x ∈ range NB, ∑ x_1 ∈ range NB, -(zr (8 - b.1, b.2) r x x_1 * (⟪(total (Fe (8 - b.1, b.2) r)) Φ, m.g x_1 x⟫ - ⟪(An fun x_2 => (starRingEnd ℂ) (Fe (8 - b.1, b.2) r x_2) * φo x x_2) Φ, (m.a x_1) Φ⟫))
    have e : Fe (8 - b.1, b.2) r = fun x => conj (Fe b r x) := by
      simp only [BB, mem_product, mem_range] at hb; ext x
      --> hb : b.1 < 9 ∧ b.2 < 2;  x : Pt  ⊢ Fe (8 - b.1, b.2) r x = (starRingEnd ℂ) (Fe b r x)
      simp only [Fe, adf, map_mul, Complex.conj_ofReal, conj_mon, show 8 - b.1 - 4 = 4 - b.1 by omega, show 4 - (8 - b.1) = b.1 - 4 by omega, add_comm]
    rw [sum_comm]; refine sum_congr rfl fun j hj => sum_congr rfl fun i hi => ?_
    --> j : ℕ;  hj : j ∈ range NB;  i : ℕ;  hi : i ∈ range NB
    --> ⊢ zr b r i j * (⟪(total (Fe b r)) Φ, m.g j i⟫ - ⟪(An fun x => (starRingEnd ℂ) (Fe b r x) * φo i x) Φ, (m.a j) Φ⟫) = -(zr (8 - b.1, b.2) r j i * (⟪(total (Fe (8 - b.1, b.2) r)) Φ, m.g i j⟫ - ⟪(An fun x => (starRingEnd ℂ) (Fe (8 - b.1, b.2) r x) * φo j x) Φ, (m.a i) Φ⟫))
    rw [zs b hb, e, uncertainty L (Fe_bdd b r) (mem_range.1 hi) (mem_range.1 hj)]; /-> ⊢ zr b r i j * (⟪(total fun x => (starRingEnd ℂ) (Fe b r x)) Φ, m.g i j⟫ - ⟪(An fun x => Fe b r x * φo j x) Φ, (m.a i) Φ⟫) = -(-zr b r i j * (⟪(total fun x => (starRingEnd ℂ) (Fe b r x)) Φ, m.g i j⟫ - ⟪(An fun x => (starRingEnd ℂ) ((fun x => (starRingEnd ℂ) (Fe b r x)) x) * φo j x) Φ, (m.a i) Φ⟫)) -/ simp
  simp only [inner_neg_left, mul_neg, neg_neg] at h3
  --> h3 : ∑ x ∈ BB, ∑ x_1 ∈ RR, 2 * ⟪(total (Fe x x_1)) Φ, c x x_1 • Φ + Z x x_1⟫ ≤ …
  simp only [h4, ns_neg, inv_one, one_mul, inner_add_right, real_inner_smul_right, sum_add_distrib, ← mul_sum] at h3
  --> h3 : 2 * (∑ x ∈ BB, ∑ x_1 ∈ RR, c x x_1 * ⟪(total (Fe x x_1)) Φ, Φ⟫ + ∑ x ∈ BB, ∑ x_1 ∈ RR, ⟪(total (Fe x x_1)) Φ, Z x x_1⟫) ≤ ∑ x ∈ BB, ∑ x_1 ∈ RR, ns ((total (Fe x x_1)) Φ) + (∑ x ∈ BB, ∑ x_1 ∈ RR, c x x_1 ^ 2 + ∑ x ∈ BB, ∑ x_1 ∈ RR, ns (Z x x_1))
  linarith

def aU (b : ℕ × ℕ) (r : ℕ × ℕ × ℕ) (i : ℕ) (e : Ix) : ℝ := fw (adf b.1 4) r.1 r.2.1 r.2.2 *
  ((if e.1.1 + b.1 = ol i + 4 then rad1 (gA (36 + r.1) / 750) (r.2.1 + (4 - b.1)) (tn e.1) (tm e.1) (tn (τo i)) (tm (τo i)) else 0) *
    (nrm e.2 * ∑ k ∈ range 44, ycf i k * (ovl r.2.2 b.2 (e.2 + (2 * k + op i)) + ovl r.2.2 b.2 (adf e.2 (2 * k + op i)))))
def Xi (j : ℕ) (e : Ix) : ℝ := ∑ i ∈ range NB, ∑ r ∈ RR, ∑ a ∈ range 33, ∑ b ∈ BB, zb b a i j * (um b r a * aU b r i e)
theorem ip_ξU (j e) : ip (ee e) (ξU j) = Xi j e := by
  have k (b r i) : ip (ee e) (fun x => conj (Fe b r x) * φo i x) = aU b r i e := by
    have e1 (x : Pt) : conj (Fe b r x) * φo i x = fw (adf b.1 4) r.1 r.2.1 r.2.2 *
        (mon (r.2.1 + (4 - b.1)) (r.2.1 + (b.1 - 4)) x.1 * gs (gA (36 + r.1) / 750) x.1 * ft r.2.2 b.2 x.2 * (bx x.2 * φo i x)) := by
      simp only [Fe, map_mul, Complex.conj_ofReal, conj_mon]; push_cast; /-> ⊢ ↑(fw (adf b.1 4) r.1 r.2.1 r.2.2) * (… * (↑(bx x.2) * ↑(ft (↑r.2.2) b.2 x.2))) * φo i x = ↑(fw (adf b.1 4) r.1 r.2.1 r.2.2) * (mon (r.2.1 + (4 - b.1)) (r.2.1 + (b.1 - 4)) x.1 * ↑(gs (gA (36 + r.1) / 750) x.1) * ↑(ft (↑r.2.2) b.2 x.2) * (↑(bx x.2) * φo i x)) -/ ring
    simp only [e1]; simp only [φo, bx_orb, ip_cmul_right]
    --> ⊢ (↑(fw (adf b.1 4) r.1 r.2.1 r.2.2) * ip (ee e) fun x => mon (r.2.1 + (4 - b.1)) (r.2.1 + (b.1 - 4)) x.1 * ↑(gs (gA (36 + r.1) / 750) x.1) * ↑(ft (↑r.2.2) b.2 x.2) * orb (tn (τo i)) (tm (τo i)) (fz i) x) = ↑(aU b r i e)
    rw [ee, ip_orb_mon (al_pos _).le, aU, ← Complex.ofReal_mul]; refine congrArg _ (congrArg _ (congrArg₂ _ ?_ ?_))
    --> ⊢ (if tn e.1 + (r.2.1 + (4 - b.1)) + tm (τo i) = tm e.1 + (r.2.1 + (b.1 - 4)) + tn (τo i) then rad1 (gA (36 + r.1) / 750) (r.2.1 + (4 - b.1)) (tn e.1) (tm e.1) (tn (τo i)) (tm (τo i)) else 0) = if e.1.1 + ↑b.1 = ↑(ol i) + 4 then rad1 (gA (36 + r.1) / 750) (r.2.1 + (4 - b.1)) (tn e.1) (tm e.1) (tn (τo i)) (tm (τo i)) else 0
    · exact if_congr (by simp only [tn, tm, τo]; omega) rfl rfl
    --> ⊢ (zi fun z => ft (↑r.2.2) b.2 z * (cm e.2 z * fz i z)) = nrm e.2 * ∑ k ∈ range 44, ycf i k * (ovl (↑r.2.2) b.2 (e.2 + (2 * k + op i)) + ovl (↑r.2.2) b.2 (adf e.2 (2 * k + op i)))
    · simp only [← mo_ft, ycf]; rw [← mo_mul_zf (ft_cont _ _), mo, ← zi_cmul]; /-> ⊢ … = zi fun z => nrm e.2 * (ft (↑r.2.2) b.2 z * zf 44 (op i) (ocf i) z * cs e.2 z) -/ exact zi_congr fun z => by rw [cm, fz]; /-> z : ℝ  ⊢ ft (↑r.2.2) b.2 z * (nrm e.2 * cs e.2 z * zf 44 (op i) (ocf i) z) = … -/ ring
  unfold ξU; rw [ip_sum_right (par_ee.tame e) fun _ _ => (((Fe_bdd _ _).cj.mul_tame (tame_φo _)).const_mul _).1]
  --> ⊢ (∑ i ∈ BB ×ˢ RR ×ˢ range NB, ip (ee e) fun x => ↑(zr i.1 i.2.1 i.2.2 j) * ((starRingEnd ℂ) (Fe i.1 i.2.1 x) * φo i.2.2 x)) = ↑(Xi j e)
  simp only [ip_cmul_right, k, ← Complex.ofReal_mul, ← Complex.ofReal_sum]; refine congrArg Complex.ofReal ?_
  --> ⊢ ∑ i ∈ BB ×ˢ RR ×ˢ range NB, zr i.1 i.2.1 i.2.2 j * aU i.1 i.2.1 i.2.2 e = Xi j e
  simp only [Xi, sum_product, zr, sum_mul, sum_comm (t := BB)]; refine sum_congr rfl fun b _ => ?_
  --> b : ℕ × ℕ;  x✝ : b ∈ BB
  --> ⊢ ∑ x ∈ RR, ∑ x_1 ∈ range NB, ∑ x_2 ∈ range 33, um b x x_2 * zb b x_2 x_1 j * aU b x x_1 e = ∑ x ∈ range NB, ∑ x_1 ∈ RR, ∑ x_2 ∈ range 33, zb b x_2 x j * (um b x_1 x_2 * aU b x_1 x e)
  rw [sum_comm]; /-> ⊢ ∑ y ∈ range NB, ∑ x ∈ RR, ∑ x_1 ∈ range 33, um b x x_1 * zb b x_1 y j * aU b x y e = … -/ exact sum_congr rfl fun _ _ => sum_congr rfl fun _ _ => sum_congr rfl fun _ _ => by ring
theorem bx_ξU (j x) : bx x.2 * ξU j x = ξU j x := by simp only [ξU, mul_sum, mul_left_comm (bx _ : ℂ), φo, bx_orb]
theorem Xi_zero {e : Ix} (h : e.1.1 ≠ ol j ∨ e.2 % 2 ≠ op j % 2) : Xi j e = 0 := by
  refine sum_eq_zero fun i _ => sum_eq_zero fun r _ => sum_eq_zero fun a _ => ?_
  --> i : ℕ;  x✝² : i ∈ range NB;  r : ℕ × ℕ × ℕ;  x✝¹ : r ∈ RR;  a : ℕ;  x✝ : a ∈ range 33
  --> ⊢ ∑ b ∈ BB, zb b a i j * (um b r a * aU b r i e) = 0
  rw [sum_zb]; by_cases z : nz i j = 0; /-> z : nz i j = 0  ⊢ zz i j a * (um (ol i + 4 - ol j, (op i + op j) % 2) r a * aU (ol i + 4 - ol j, (op i + op j) % 2) r i e) = 0 -/ simp [zz_zero (z.le.trans a.zero_le)]
  --> z : ¬nz i j = 0
  --> ⊢ zz i j a * (um (ol i + 4 - ol j, (op i + op j) % 2) r a * aU (ol i + 4 - ol j, (op i + op j) % 2) r i e) = 0
  have := (nz_pos z).1; unfold adf at this
  --> this : ol i - ol j + (ol j - ol i) < 5
  rcases h with h | h
  --> h : e.1.1 ≠ ↑(ol j)
  · rw [aU, if_neg (by dsimp only; omega)]; /-> ⊢ zz i j a * (… * (fw (adf ….1 4) r.1 r.2.1 r.2.2 * (0 * (nrm e.2 * ∑ k ∈ range 44, ycf i k * (ovl ↑r.2.2 (ol i + 4 - ol j, (op i + op j) % 2).2 (e.2 + (2 * k + op i)) + ovl ↑r.2.2 (ol i + 4 - ol j, (op i + op j) % 2).2 (adf e.2 (2 * k + op i))))))) = 0 -/ simp
  --> h : e.2 % 2 ≠ op j % 2
  · rw [aU, sum_eq_zero fun k _ => by rw [ovl_odd (by dsimp only; omega), ovl_odd (by dsimp only [adf]; omega)]; simp]; /-> ⊢ zz i j a * (… * (fw (adf ….1 4) r.1 r.2.1 r.2.2 * ((if e.1.1 + ↑(ol i + 4 - ol j, (op i + op j) % 2).1 = ↑(ol i) + 4 then rad1 (gA (36 + r.1) / 750) (r.2.1 + (4 - (ol i + 4 - ol j, (op i + op j) % 2).1)) (tn e.1) (tm e.1) (tn (τo i)) (tm (τo i)) else 0) * (nrm e.2 * 0)))) = 0 -/ simp
theorem Xi_eq (U : Ust.Facts) (hj : j < NB) (u k : ℕ) : Xi j ((ol j, u), 2 * k + op j) = XiT j u k := by
  rw [XiT, mul_sum]; refine sum_congr rfl fun i hi => ?_
  --> i : ℕ;  hi : i ∈ range NB
  --> ⊢ ∑ r ∈ RR, ∑ a ∈ range 33, ∑ b ∈ BB, zb b a i j * (um b r a * aU b r i ((↑(ol j), u), 2 * k + op j)) = nrm (2 * k + op j) * if nz i j = 0 then 0 else xiOne i (urow j i) (op i) u (2 * k + op j)
  simp only [sum_zb]; split_ifs with z; /-> z : nz i j = 0  ⊢ ∑ x ∈ RR, ∑ x_1 ∈ range 33, zz i j x_1 * (um (ol i + 4 - ol j, (op i + op j) % 2) x x_1 * aU (ol i + 4 - ol j, (op i + op j) % 2) x i ((↑(ol j), u), 2 * k + op j)) = nrm (2 * k + op j) * 0 -/ simp [zz_zero (z.le.trans (Nat.zero_le _))]
  --> z : ¬nz i j = 0
  --> ⊢ ∑ x ∈ RR, ∑ x_1 ∈ range 33, zz i j x_1 * (um (ol i + 4 - ol j, (op i + op j) % 2) x x_1 * aU (ol i + 4 - ol j, (op i + op j) % 2) x i ((↑(ol j), u), 2 * k + op j)) = nrm (2 * k + op j) * …
  obtain ⟨e1, e2, e3, e4, e5⟩ := (U.2.2.1 j hj i (mem_range.1 hi)).resolve_left z
  --> e1 : ui (urow j i) = i;  e2 : uj (urow j i) = j;  e3 : fl (uf (urow j i)) = ol i
  --> e4 : fv (uf (urow j i)) = ov i;  e5 : fk (uf (urow j i)) = ol j
  have := (nz_pos z).1; unfold adf at this
  --> this : ol i - ol j + (ol j - ol i) < 5
  have N (f : ℕ → ℝ) : ∑ a ∈ range (nz i j), zz i j a * f a = ∑ a ∈ range 33, zz i j a * f a :=
    sum_subset (range_mono (nz_le i j)) fun a _ h => by rw [zz_zero (by simpa using h), zero_mul]
  simp only [xiOne, GU, zrow, e1, e2, N]
  --> ⊢ … = nrm (2 * k + op j) * ∑ x ∈ range 44, ycf i x * (∑ a ∈ range 33, zz i j a * FM (uf (urow j i)) u ((op i + op j) % 2) ((2 * k + op j + (2 * x + op i)) / 2) a + ∑ a ∈ range 33, zz i j a * FM (uf (urow j i)) u ((op i + op j) % 2) (adf (2 * k + op j) (2 * x + op i) / 2) a)
  simp only [FM, FR, UZ, ovT, e3, e4, e5, aU, um, τo, tn_nat, tm_nat, RR, sum_product,
    show (ol j : ℤ) + (ol i + 4 - ol j : ℕ) = ol i + 4 by omega, if_true, show 4 - (ol i + 4 - ol j) = ol j - ol i by omega,
    show adf (ol i + 4 - ol j) 4 = adf (ol i) (ol j) by unfold adf; /-> ⊢ ol i + 4 - ol j - 4 + (4 - (ol i + 4 - ol j)) = ol i - ol j + (ol j - ol i) -/ omega,
    show ∀ l, 2 * ((2 * k + op j + (2 * l + op i)) / 2) + (op i + op j) % 2 = 2 * k + op j + (2 * l + op i) by omega,
    show ∀ l, 2 * (adf (2 * k + op j) (2 * l + op i) / 2) + (op i + op j) % 2 = adf (2 * k + op j) (2 * l + op i) by unfold adf; /-> ⊢ ∀ (l : ℕ), 2 * ((2 * k + op j - (2 * l + op i) + (2 * l + op i - (2 * k + op j))) / 2) + (op i + op j) % 2 = 2 * k + op j - (2 * l + op i) + (2 * l + op i - (2 * k + op j)) -/ omega,
    mul_sum, ← sum_add_distrib]
  simp only [sum_comm (t := range 44)]; refine sum_congr rfl fun _ _ => ?_
  --> x✝ : x✝¹ ∈ range 44  ⊢ (long)
  simp only [sum_comm (t := range 33)]
  exact sum_congr rfl fun _ _ => sum_congr rfl fun _ _ => sum_congr rfl fun _ _ => sum_congr rfl fun _ _ => by ring
theorem bessel_ee {f} (hf : Tame f) (S : Finset Ix) : ∑ e ∈ S, ‖ip (ee e) f‖ ^ 2 ≤ nsq f :=
  (sum_le_hasSum _ (fun _ _ => by positivity) (par_ee.sum f hf)).trans (by simpa using ex_mono hf par_ee.bdd (.const 1) fun x => bx_le x.2)
theorem Xi_le (F : Bas.Facts) (U : Ust.Facts) (c : ℕ → ℝ) (S : Finset Ix) : ∑ e ∈ S, (∑ j ∈ range NB, c j * Xi j e) ^ 2 ≤
    7.6 * ∑ b ∈ BB, ∑ i ∈ range NB, ∑ a ∈ range 33, (∑ j ∈ range NB, zb b a i j * c j) ^ 2 := by
  let y (b r i) := ∑ j ∈ range NB, zr b r i j * c j
  let Y (b r) (x : Pt) : ℂ := ∑ i ∈ range NB, y b r i * φo i x
  have TY (b r) : Tame (Y b r) := .sum fun _ _ => (tame_φo _).const_mul _
  have T : Tame fun x => ∑ j ∈ range NB, c j * ξU j x := .sum fun _ _ => (tame_ξU _).const_mul _
  have h := bessel_ee T S
  --> h : ∑ e ∈ S, ‖ip (ee e) fun x => ∑ j ∈ range NB, ↑(c j) * ξU j x‖ ^ 2 ≤ nsq fun x => ∑ j ∈ range NB, ↑(c j) * ξU j x
  simp only [ip_sum_right (par_ee.tame _) fun j _ => ((tame_ξU j).const_mul (c j)).1, ip_cmul_right, ip_ξU, ← Complex.ofReal_mul,
    ← Complex.ofReal_sum, Complex.norm_real, Real.norm_eq_abs, sq_abs] at h
  --> h : ∑ x ∈ S, (∑ i ∈ range NB, c i * Xi i x) ^ 2 ≤ nsq fun x => ∑ j ∈ range NB, ↑(c j) * ξU j x
  refine h.trans ((integral_mono T.sq ((integrable_finsetSum (BB ×ˢ RR) fun p _ => (TY p.1 p.2).sq).const_mul 7.6) fun x => ?_).trans ?_)
  --> x : Pt  ⊢ ‖∑ j ∈ range NB, ↑(c j) * ξU j x‖ ^ 2 ≤ 7.6 * ∑ i ∈ BB ×ˢ RR, ‖Y i.1 i.2 x‖ ^ 2
  · have e : ∑ j ∈ range NB, c j * ξU j x = ∑ p ∈ BB ×ˢ RR, conj (Fe p.1 p.2 x) * Y p.1 p.2 x := by
      simp only [ξU, mul_sum]; rw [sum_comm]; simp only [sum_product, Y, y]; push_cast; simp only [mul_sum, sum_mul]
      --> ⊢ ∑ x_1 ∈ BB, ∑ x_2 ∈ RR, ∑ x_3 ∈ range NB, ∑ x_4 ∈ range NB, ↑(c x_4) * (↑(zr x_1 x_2 x_3 x_4) * ((starRingEnd ℂ) (Fe x_1 x_2 x) * φo x_3 x)) = ∑ x_1 ∈ BB, ∑ x_2 ∈ RR, ∑ x_3 ∈ range NB, ∑ i ∈ range NB, (starRingEnd ℂ) (Fe x_1 x_2 x) * (↑(zr x_1 x_2 x_3 i) * ↑(c i) * φo x_3 x)
      exact sum_congr rfl fun _ _ => sum_congr rfl fun _ _ => sum_congr rfl fun _ _ => sum_congr rfl fun _ _ => by ring
    dsimp only; rw [e]; refine (pow_le_pow_left₀ (norm_nonneg _) (norm_sum_le _ _) 2).trans ?_
    --> ⊢ (∑ i ∈ BB ×ˢ RR, ‖(starRingEnd ℂ) (Fe i.1 i.2 x) * Y i.1 i.2 x‖) ^ 2 ≤ 7.6 * ∑ i ∈ BB ×ˢ RR, ‖Y i.1 i.2 x‖ ^ 2
    simp only [norm_mul, Complex.norm_conj]
    --> ⊢ (∑ x_1 ∈ BB ×ˢ RR, ‖Fe x_1.1 x_1.2 x‖ * ‖Y x_1.1 x_1.2 x‖) ^ 2 ≤ 7.6 * ∑ i ∈ BB ×ˢ RR, ‖Y i.1 i.2 x‖ ^ 2
    refine (sum_mul_sq_le_sq_mul_sq _ _ _).trans (mul_le_mul_of_nonneg_right ?_ (by positivity))
    --> ⊢ ∑ i ∈ BB ×ˢ RR, ‖Fe i.1 i.2 x‖ ^ 2 ≤ 7.6
    have := Fe_le {()} fun _ => x
    --> this : ∑ b ∈ BB, ∑ r ∈ RR, ‖∑ i ∈ {()}, Fe b r x‖ ^ 2 ≤ ∑ i ∈ {()}, ∑ j ∈ {()}, K1 (x, x)
    simp only [sum_singleton] at this; rw [sum_product]; refine this.trans ?_
    --> this : ∑ x_1 ∈ BB, ∑ x_2 ∈ RR, ‖Fe x_1 x_2 x‖ ^ 2 ≤ K1 (x, x)  ⊢ K1 (x, x) ≤ 7.6
    rcases bx_cases x.2 with h | h
    --> h : bx x.2 = 1 ∧ |x.2| ≤ 2.1
    · simpa [K1, h.1, gs, th] using U.2.1
    --> h : bx x.2 = 0 ∧ 2.1 ≤ |x.2|
    · simp [K1, h.1]; /-> ⊢ 0 ≤ 7.6 -/ norm_num
  --> ⊢ ∫ (x : Pt), 7.6 * ∑ i ∈ BB ×ˢ RR, ‖Y i.1 i.2 x‖ ^ 2 ≤ …
  rw [integral_const_mul, integral_finsetSum _ fun p _ => (TY p.1 p.2).sq, sum_product]
  --> ⊢ 7.6 * ∑ x ∈ BB, ∑ y ∈ RR, ∫ (a : Pt), ‖Y (x, y).1 (x, y).2 a‖ ^ 2 ≤ …
  refine mul_le_mul_of_nonneg_left (sum_le_sum fun b hb => ?_) (by norm_num)
  --> b : ℕ × ℕ;  hb : b ∈ BB  ⊢ ∑ y ∈ RR, ∫ (a : Pt), ‖Y (b, y).1 (b, y).2 a‖ ^ 2 ≤ …
  have e (r) : ∫ x, ‖Y b r x‖ ^ 2 = ∑ i ∈ range NB, y b r i ^ 2 := by
    apply Complex.ofReal_injective
    --> ⊢ ↑(∫ (x : Pt), ‖Y b r x‖ ^ 2) = ↑(∑ i ∈ range NB, y b r i ^ 2)
    rw [← nsq, ← ip_self, ip_sum_sum (fun _ _ => (tame_φo _).const_mul _) fun _ _ => ((tame_φo _).const_mul _).1, Complex.ofReal_sum]
    --> ⊢ (∑ i ∈ range NB, ∑ j ∈ range NB, ip (fun x => ↑(y b r i) * φo i x) fun x => ↑(y b r j) * φo j x) = ∑ i ∈ range NB, ↑(y b r i ^ 2)
    refine sum_congr rfl fun i hi => ?_
    --> i : ℕ;  hi : i ∈ range NB
    --> ⊢ (∑ j ∈ range NB, ip (fun x => ↑(y b r i) * φo i x) fun x => ↑(y b r j) * φo j x) = ↑(y b r i ^ 2)
    rw [sum_congr rfl fun j hj => by rw [ip_cmul_left, ip_cmul_right, ip_φo F (mem_range.1 hi) (mem_range.1 hj)]]
    --> ⊢ ∑ j ∈ range NB, (starRingEnd ℂ) ↑(y b r i) * (↑(y b r j) * ↑(dl i j)) = ↑(y b r i ^ 2)
    simp [dl, apply_ite Complex.ofReal, hi, -mem_range, sq]
  simp only [e]; rw [sum_comm]; refine sum_le_sum fun i _ => ?_
  --> i : ℕ;  x✝ : i ∈ range NB
  --> ⊢ ∑ x ∈ RR, y b x i ^ 2 ≤ ∑ a ∈ range 33, (∑ j ∈ range NB, zb b a i j * c j) ^ 2
  have := um_le U hb fun a => ∑ j ∈ range NB, zb b a i j * c j
  --> this : ∑ r ∈ RR, ns (∑ a ∈ range 33, um b r a • ∑ j ∈ range NB, zb b a i j * c j) ≤ ∑ a ∈ range 33, ns (∑ j ∈ range NB, zb b a i j * c j)
  simp only [show ∀ x : ℝ, ns x = x ^ 2 by simp [ns]] at this
  --> this : ∑ x ∈ RR, (∑ a ∈ range 33, um b x a • ∑ j ∈ range NB, zb b a i j * c j) ^ 2 ≤ ∑ x ∈ range 33, (∑ j ∈ range NB, zb b x i j * c j) ^ 2
  refine le_trans (le_of_eq ?_) this
  --> ⊢ ∑ x ∈ RR, y b x i ^ 2 = ∑ x ∈ RR, (∑ a ∈ range 33, um b x a • ∑ j ∈ range NB, zb b a i j * c j) ^ 2
  simp only [y, zr, smul_eq_mul, sum_mul, mul_sum, mul_assoc, sum_comm (t := range 33)]
end Be
end
end

-- Module Pot
def Pot.Facts : Prop :=
  (∀ «r» : ℕ, «r» < (58 : ℕ) → ((«r» < (13 : ℕ)) ∨ ((Numerics.«paz» (min ((18 : ℕ) + «r») (31 : ℕ))) ≤ (Numerics.«gA» (((18 : ℕ) + «r») + (24 : ℕ)))))) ∧
  (∀ «i» : ℕ, «i» < (3200 : ℕ) → ((Numerics.«dfun» (Numerics.«dmesh» «i»)) ≤ ((110 : ℝ) + ((145 : ℝ) / (Real.sqrt ((Numerics.«dmesh» («i» + (1 : ℕ))) + (0.0000000000000000001 : ℝ))))))) ∧
  ((Numerics.«dfun» (Numerics.«dmesh» (3200 : ℕ))) ≤ (110 : ℝ)) ∧
  True
section
/-! The one-body potential of the lower bound, its matrix elements, and a radial bound on it. -/
noncomputable section
namespace Be
open Finset Numerics RealInnerProductSpace ComplexConjugate
open scoped Real
def prof (g : ℕ) (z : ℝ) : ℝ := ∑ P ∈ range (pn g), pc g P * ft (P * pfr g : ℕ) 0 z
@[fun_prop] theorem prof_cont (g) : Continuous (prof g) := by unfold prof; /-> ⊢ Continuous fun z => ∑ P ∈ range (pn g), pc g P * ft (↑(P * pfr g)) 0 z -/ fun_prop
theorem prof_bdd (g) : BddR (prof g) := BddR.sum fun _ _ => (ft_bdd _ _).cmul _
theorem ft0 (ω z) : ft ω 0 z = Real.cos (ω * (π * z / 4.2)) := by rw [ft]; congr 1; push_cast; /-> ⊢ ω * π * z / 4.2 - 0 * π / 2 = ω * (π * z / 4.2) -/ ring
theorem cs_even (q z) : cs (2 * q) z = (-1) ^ q * ft (2 * q : ℕ) 0 z := by
  rw [ft0, cs, ← Real.cos_add_nat_mul_pi]; congr 1; push_cast; /-> ⊢ 2 * ↑q * (π * (z / 4.2 + 1 / 2)) = 2 * ↑q * (π * z / 4.2) + ↑q * π -/ ring
theorem mo_odd {h : ℝ → ℝ} (e : ∀ z, h (-z) = h z) {p} (hp : p % 2 = 1) : mo h p = 0 := by
  apply eq_zero_of_neg; rw [mo, zi, ← intervalIntegral.integral_neg]
  --> ⊢ ∫ (z : ℝ) in -2.1..2.1, h z * cs p z = ∫ (x : ℝ) in -2.1..2.1, -(h x * cs p x)
  have := intervalIntegral.integral_comp_neg (a := -2.1) (b := 2.1) fun z => h z * cs p z
  --> this : ∫ (x : ℝ) in -2.1..2.1, h (-x) * cs p (-x) = ∫ (x : ℝ) in -2.1..- -2.1, h x * cs p x
  rw [neg_neg] at this; rw [← this]; congr 1; ext z
  --> this : ∫ (x : ℝ) in -2.1..2.1, h (-x) * cs p (-x) = ∫ (x : ℝ) in -2.1..2.1, h x * cs p x;  z : ℝ
  --> ⊢ h (-z) * cs p (-z) = -(h z * cs p z)
  rw [e, cs, show p * (π * (-z / 4.2 + 1 / 2)) = p * π - p * (π * (z / 4.2 + 1 / 2)) by ring, Real.cos_nat_mul_pi_sub,
    (Nat.odd_iff.2 hp).neg_one_pow, cs]; /-> ⊢ h z * (-1 * Real.cos (↑p * (π * (z / 4.2 + 1 / 2)))) = -(h z * Real.cos (↑p * (π * (z / 4.2 + 1 / 2)))) -/ ring
theorem prof_even (g z) : prof g (-z) = prof g z := by simp [prof, ft0, neg_div]
theorem zi_prof (g) (Q : ℕ) {h} (hh : Continuous h) : zi (fun z => prof g z * h z * ft Q 0 z) = ∑ P ∈ range (pn g), pc g P *
    ((zi (fun z => h z * ft (P * pfr g + Q : ℕ) 0 z) + zi fun z => h z * ft (adf (P * pfr g) Q) 0 z) / 2) := by
  simp only [prof, sum_mul, mul_assoc]; rw [zi_sum _ (by fun_prop)]; refine sum_congr rfl fun P _ => congrArg _ ?_
  --> P : ℕ;  x✝ : P ∈ range (pn g)  ⊢ (zi fun z => ft (↑(P * pfr g)) 0 z * (h z * ft (↑Q) 0 z)) = … / 2
  rw [← zi_add (by fun_prop) (by fun_prop), ← zi_div]
  --> ⊢ … = zi fun z => (h z * ft (↑(P * pfr g + Q)) 0 z + h z * ft (↑(adf (P * pfr g) Q)) 0 z) / 2
  exact zi_congr fun z => by simp only [ft0]; /-> z : ℝ  ⊢ Real.cos (↑(P * pfr g) * (π * z / 4.2)) * (h z * Real.cos (↑Q * (π * z / 4.2))) = (h z * Real.cos (↑(P * pfr g + Q) * (π * z / 4.2)) + h z * Real.cos (↑(adf (P * pfr g) Q) * (π * z / 4.2))) / 2 -/ linear_combination h z * cos_nat_mul (P * pfr g) Q (π * z / 4.2)
theorem pm_eq (g) (Q : ℕ) : zi (fun z => prof g z * ft Q 0 z) = pm g Q := by
  have e (ω) : zi (fun z => ft ω 0 z) = snc ω := ((zi_congr fun z => by rw [ft0]; congr 1; ring).trans (zi_cos ω 0)).trans (by simp)
  have := zi_prof g Q (continuous_const (y := 1)); simp only [mul_one, one_mul, e, add_div] at this; /-> this : (zi fun z => prof g z * ft (↑Q) 0 z) = ∑ x ∈ range (pn g), pc g x * (snc ↑(x * pfr g + Q) / 2 + snc ↑(adf (x * pfr g) Q) / 2) -/ exact this
theorem mo_prof (g q) : mo (prof g) (2 * q) = (-1) ^ q * pm g (2 * q) := by
  rw [← pm_eq, ← zi_cmul]; /-> ⊢ mo (prof g) (2 * q) = zi fun z => (-1) ^ q * (prof g z * ft (↑(2 * q)) 0 z) -/ exact zi_congr fun z => by rw [cs_even]; /-> z : ℝ  ⊢ prof g z * ((-1) ^ q * ft (↑(2 * q)) 0 z) = (-1) ^ q * (prof g z * ft (↑(2 * q)) 0 z) -/ ring
theorem mo_prof2 (g h q) : mo (fun z => prof g z * prof h z) (2 * q) = pmm q g h := by
  trans (-1) ^ q * zi fun z => prof g z * prof h z * ft (2 * q : ℕ) 0 z
  --> ⊢ mo (fun z => prof g z * prof h z) (2 * q) = (-1) ^ q * zi fun z => prof g z * prof h z * ft (↑(2 * q)) 0 z
  · rw [← zi_cmul]; /-> ⊢ mo (fun z => prof g z * prof h z) (2 * q) = zi fun z => (-1) ^ q * (prof g z * prof h z * ft (↑(2 * q)) 0 z) -/ exact zi_congr fun z => by rw [cs_even]; /-> z : ℝ  ⊢ (fun z => prof g z * prof h z) z * ((-1) ^ q * ft (↑(2 * q)) 0 z) = … -/ ring
  --> ⊢ ((-1) ^ q * zi fun z => prof g z * prof h z * ft (↑(2 * q)) 0 z) = pmm q g h
  rw [zi_prof _ _ (prof_cont h)]; simp only [pm_eq, pmm, mul_sum]; /-> ⊢ ∑ i ∈ range (pn g), (-1) ^ q * (pc g i * ((pm h (i * pfr g + 2 * q) + pm h (adf (i * pfr g) (2 * q))) / 2)) = ∑ i ∈ range (pn g), (-1) ^ q / 2 * (pc g i * (pm h (i * pfr g + 2 * q) + pm h (adf (i * pfr g) (2 * q)))) -/ exact sum_congr rfl fun _ _ => by ring

def pot1 (α : ℝ) (ν : ℕ) (h : ℝ → ℝ) (x : Pt) : ℝ := (‖x.1‖ ^ 2) ^ ν * gs α x.1 * h x.2
theorem pot1_bdd {α h} (hα : 0 < α) (ν) (hh : BddR h) : BddR (pot1 α ν h) :=
  ((((pg_mon ν ν).tame hα).1.comp measurable_fst).mul (hh.comp measurable_snd)).congr fun x => by simp [pot1, mon_self]
def el1 (α : ℝ) (ν : ℕ) (h : ℝ → ℝ) (e f : Ix) : ℝ := (if e.1.1 = f.1.1 then rad1 α ν (tn e.1) (tm e.1) (tn f.1) (tm f.1) else 0) *
  (nrm e.2 * nrm f.2 * ((mo h (e.2 + f.2) + mo h (adf e.2 f.2)) / 2))
/-- The bounded potential `v` has the matrix `M`. -/
structure Mat (v : Pt → ℝ) (M : Ix → Ix → ℝ) : Prop where
  bdd : BddR v
  el : ∀ e f, ip (ee e) (fun x => v x * ee f x) = M e f
theorem mat_pot1 {α h} (hα : 0 < α) (ν) (hb : BddR h) (hh : Continuous h) : Mat (pot1 α ν h) (el1 α ν h) := by
  refine ⟨pot1_bdd hα ν hb, fun e f => ?_⟩
  --> e f : Ix  ⊢ (ip (ee e) fun x => ↑(pot1 α ν h x) * ee f x) = ↑(el1 α ν h e f)
  simp only [pot1, Complex.ofReal_mul, ← mon_self]; unfold ee; rw [ip_orb_mon hα.le, zi_cm_cm hh, el1]
  --> ⊢ ↑((if tn e.1 + ν + tm f.1 = tm e.1 + ν + tn f.1 then rad1 α ν (tn e.1) (tm e.1) (tn f.1) (tm f.1) else 0) * (nrm e.2 * nrm f.2 * ((mo h (e.2 + f.2) + mo h (adf e.2 f.2)) / 2))) = ↑((if e.1.1 = f.1.1 then rad1 α ν (tn e.1) (tm e.1) (tn f.1) (tm f.1) else 0) * (nrm e.2 * nrm f.2 * ((mo h (e.2 + f.2) + mo h (adf e.2 f.2)) / 2)))
  congr 2; /-> ⊢ … = if e.1.1 = f.1.1 then … else 0 -/ exact if_congr (by unfold tn tm; omega) rfl rfl
theorem Mat.sum {ι : Type} {s : Finset ι} {v : ι → _} {M : ι → _} (c : ι → ℝ) (h : ∀ i, Mat (v i) (M i)) :
    Mat (fun x => ∑ i ∈ s, c i * v i x) fun e f => ∑ i ∈ s, c i * M i e f :=
  ⟨BddR.sum fun i _ => (h i).1.cmul _, fun e f => ip_rsum (par_ee.tame e) (par_ee.tame f).1 (fun i => (h i).1) c fun i _ => (h i).2 e f⟩
theorem pal_pos (r) : 0 < pal r := al_pos _
def vt (r : ℕ) : Pt → ℝ := pot1 (pal r) (pnu r) (prof (min r 31))
def vv (n : ℕ) (c : ℕ → ℝ) (x : Pt) : ℝ := ∑ r ∈ range n, c r * vt r x
def Vm (n : ℕ) (c : ℕ → ℝ) (e f : Ix) : ℝ := ∑ r ∈ range n, c r * el1 (pal r) (pnu r) (prof (min r 31)) e f
theorem mat_vv (n c) : Mat (vv n c) (Vm n c) := Mat.sum c fun _ => mat_pot1 (pal_pos _) _ (prof_bdd _) (prof_cont _)
def V2m (e f : Ix) : ℝ := ∑ r ∈ range 35, pw r * ∑ t ∈ range 35, pw t *
  el1 (pal r + pal t) (pnu r + pnu t) (fun z => prof (min r 31) z * prof (min t 31) z) e f
theorem mat_v2 : Mat (fun x => vv 35 pw x * vv 35 pw x) V2m := by
  have := Mat.sum (s := range 35) pw fun r => Mat.sum (s := range 35) pw fun t => mat_pot1 (add_pos (pal_pos r) (pal_pos t)) (pnu r + pnu t)
    ((prof_bdd (min r 31)).mul (prof_bdd (min t 31))) ((prof_cont _).mul (prof_cont _))
  --> this : Mat (fun x => ∑ i ∈ range 35, pw i * ∑ i_1 ∈ range 35, pw i_1 * pot1 (pal i + pal i_1) (pnu i + pnu i_1) (fun x => prof (min i 31) x * prof (min i_1 31) x) x) fun e f => ∑ i ∈ range 35, pw i * ∑ i_1 ∈ range 35, pw i_1 * el1 (pal i + pal i_1) (pnu i + pnu i_1) (fun x => prof (min i 31) x * prof (min i_1 31) x) e f
  refine Eq.subst (motive := fun v => Mat v V2m) (funext fun x => ?_) this
  --> x : Pt
  --> ⊢ ∑ i ∈ range 35, pw i * ∑ i_1 ∈ range 35, pw i_1 * pot1 (pal i + pal i_1) (pnu i + pnu i_1) (fun x => prof (min i 31) x * prof (min i_1 31) x) x = vv 35 pw x * vv 35 pw x
  rw [vv, sum_mul_sum]; simp only [mul_sum]; /-> ⊢ ∑ x_1 ∈ range 35, ∑ i ∈ range 35, pw x_1 * (pw i * pot1 (pal x_1 + pal i) (pnu x_1 + pnu i) (fun x => prof (min x_1 31) x * prof (min i 31) x) x) = ∑ i ∈ range 35, ∑ j ∈ range 35, pw i * vt i x * (pw j * vt j x) -/ exact sum_congr rfl fun _ _ => sum_congr rfl fun _ _ => by simp only [vt, pot1, gs_add]; /-> x✝³ : ℕ;  x✝² : x✝³ ∈ range 35;  x✝¹ : ℕ;  x✝ : x✝¹ ∈ range 35  ⊢ pw x✝³ * (pw x✝¹ * ((‖x.1‖ ^ 2) ^ (pnu x✝³ + pnu x✝¹) * (gs (pal x✝³) x.1 * gs (pal x✝¹) x.1) * (prof (min x✝³ 31) x.2 * prof (min x✝¹ 31) x.2))) = pw x✝³ * ((‖x.1‖ ^ 2) ^ pnu x✝³ * gs (pal x✝³) x.1 * prof (min x✝³ 31) x.2) * (pw x✝¹ * ((‖x.1‖ ^ 2) ^ pnu x✝¹ * gs (pal x✝¹) x.1 * prof (min x✝¹ 31) x.2)) -/ ring
theorem Vm_zero {n c} {e f : Ix} (h : (e.1.1, e.2 % 2) ≠ (f.1.1, f.2 % 2)) : Vm n c e f = 0 := sum_eq_zero fun r _ => by
  --> ⊢ c r * el1 (pal r) (pnu r) (prof (min r 31)) e f = 0
  rw [el1]; split_ifs with k; swap; /-> k : ¬e.1.1 = f.1.1  ⊢ c r * (0 * (nrm e.2 * nrm f.2 * ((mo (prof (min r 31)) (e.2 + f.2) + mo (prof (min r 31)) (adf e.2 f.2)) / 2))) = 0 -/ simp
  --> k : e.1.1 = f.1.1
  --> ⊢ c r * (rad1 (pal r) (pnu r) (tn e.1) (tm e.1) (tn f.1) (tm f.1) * (nrm e.2 * nrm f.2 * ((mo (prof (min r 31)) (e.2 + f.2) + mo (prof (min r 31)) (adf e.2 f.2)) / 2))) = 0
  simp only [Ne, Prod.ext_iff] at h
  --> h : ¬(e.1.1 = f.1.1 ∧ e.2 % 2 = f.2 % 2)
  rw [mo_odd (prof_even _) (by omega), mo_odd (prof_even _) (by unfold adf; omega)]; /-> ⊢ c r * (rad1 (pal r) (pnu r) (tn e.1) (tm e.1) (tn f.1) (tm f.1) * (nrm e.2 * nrm f.2 * ((0 + 0) / 2))) = 0 -/ simp

theorem sum_nucc (a r n z) : ∑ P ∈ range (n + 1), nucc a r (n + 1) P * ft (P * r) 0 z =
    ∑ k ∈ range 10, (th a r (n + 1) (z - znuc k) + gerr a r (n + 1) 0) := by
  simp only [nucc, add_mul, sum_add_distrib, th_nuc]; /-> ⊢ ∑ x ∈ range (n + 1), ghat a r x * sfac (↑x * r) * ft (↑x * r) 0 z + ∑ x ∈ range (n + 1), (if x = 0 then 10 * gerr a r (n + 1) 0 else 0) * ft (↑x * r) 0 z = ∑ x ∈ range (n + 1), ghat a r x * sfac (↑x * r) * ft (↑x * r) 0 z + ∑ x ∈ range 10, gerr a r (n + 1) 0 -/ simp [ft]
theorem paz_pos (g) : 0 < paz g := by unfold paz; split_ifs; exact gA_pos _; /-> h✝ : ¬g < 31  ⊢ 0 < 1210000 -/ norm_num
theorem gUp_pos : 0 < gUp := by norm_num [gUp]
theorem prof_sharp {g} (h : 18 ≤ g) (z) : ∑ k ∈ range 10, Real.exp (-paz g * (z - znuc k) ^ 2) ≤ prof g z ∧ prof g z ≤ combMax g := by
  have B (x) := (th_bounds (paz_pos g) two_pos le_rfl (by norm_num) (pn g) x).1
  --> B : ∀ (x : ℝ), rexp (-paz g * x ^ 2) ≤ th (paz g) 2 (pn g) x + gerr (paz g) 2 (pn g) 0
  have e : prof g z = ∑ k ∈ range 10, (th (paz g) 2 (pn g) (z - znuc k) + gerr (paz g) 2 (pn g) 0) := by
    have n : pn g = pnd g + 1 := if_neg (by omega)
    rw [n, ← sum_nucc, ← n]; /-> ⊢ prof g z = ∑ P ∈ range (pn g), nucc (paz g) 2 (pn g) P * ft (↑P * 2) 0 z -/ exact sum_congr rfl fun P hP => by simp [pc, pfr, h.not_gt, (mem_range.1 hP).not_ge]
  rw [e]; refine ⟨sum_le_sum fun _ _ => B _, (sum_le_sum_of_subset_of_nonneg (range_mono (by norm_num : 10 ≤ 15))
    fun _ _ _ => (Real.exp_pos _).le.trans (B _)).trans ?_⟩
  --> ⊢ ∑ i ∈ range 15, (th (paz g) 2 (pn g) (z - znuc i) + gerr (paz g) 2 (pn g) 0) ≤ combMax g
  rw [sum_add_distrib]; refine add_le_add ?_ (by simp)
  --> ⊢ ∑ x ∈ range 15, th (paz g) 2 (pn g) (z - znuc x) ≤ ∑ P ∈ range (pn g), ghat (paz g) 2 P * (|∑ k ∈ range 15, Real.cos (↑P * 2 * π * znuc k / 4.2)| + |∑ k ∈ range 15, Real.sin (↑P * 2 * π * znuc k / 4.2)|)
  unfold th; rw [sum_comm]; refine sum_le_sum fun P _ => ?_
  --> P : ℕ;  x✝ : P ∈ range (pn g)
  --> ⊢ ∑ x ∈ range 15, ghat (paz g) 2 P * Real.cos (↑P * 2 * π * (z - znuc x) / 4.2) ≤ …
  have := paz_pos g
  --> this : 0 < paz g
  simp only [← mul_sum, mul_sub, sub_div, Real.cos_sub, sum_add_distrib]
  --> ⊢ ghat (paz g) 2 P * (Real.cos (↑P * 2 * π * z / 4.2) * ∑ i ∈ range 15, Real.cos (↑P * 2 * π * znuc i / 4.2) + Real.sin (↑P * 2 * π * z / 4.2) * ∑ i ∈ range 15, Real.sin (↑P * 2 * π * znuc i / 4.2)) ≤ …
  have k {a b : ℝ} (h : |a| ≤ 1) : a * b ≤ |b| := (le_abs_self _).trans (by rw [abs_mul]; /-> a b : ℝ;  h : |a| ≤ 1  ⊢ |a| * |b| ≤ |b| -/ exact mul_le_of_le_one_left (abs_nonneg _) h)
  exact mul_le_mul_of_nonneg_left (add_le_add (k (Real.abs_cos_le_one _)) (k (Real.abs_sin_le_one _))) (by unfold ghat; /-> ⊢ 0 ≤ ↑(if P = 0 then 1 else 2) * (√(π / paz g) / (8.4 / 2) * rexp (-(↑P * π / (8.4 / 2)) ^ 2 / paz g)) -/ positivity)
theorem vt_sharp {r} (h : 18 ≤ r) (x) : pw r * vt r x = -(4 * gUp * gC (r + 24) * gs (gA (r + 24) / 750) x.1 * prof (min r 31) x.2) := by
  simp [pw, vt, pot1, pal, pnu, h.not_gt, mul_assoc]
theorem vt_neg {r} (h : 18 ≤ r) (x) : pw r * vt r x ≤ 0 := by
  have : 0 ≤ prof (min r 31) x.2 := le_trans (by positivity) (prof_sharp (by omega) _).1
  have := gUp_pos; have := gC_pos (r + 24); have := gs_pos (gA (r + 24) / 750) x.1
  --> this✝¹ : 0 < gUp;  this✝ : 0 < gC (r + 24);  this : 0 < gs (gA (r + 24) / 750) x.1
  rw [vt_sharp h, neg_nonpos]; /-> ⊢ 0 ≤ 4 * gUp * gC (r + 24) * gs (gA (r + 24) / 750) x.1 * prof (min r 31) x.2 -/ positivity
theorem vt_ge (r x) : -(dB r * gs (dal r) x.1) ≤ pw r * vt r x := by
  by_cases h : r < 18
  --> h : r < 18
  · have a : |prof r x.2| ≤ ∑ P ∈ range (pn r), |pc r P| := (abs_sum_le_sum_abs _ _).trans (sum_le_sum fun _ _ => by
      --> x✝ : x✝¹ ∈ range (pn r)  ⊢ |pc r x✝¹ * ft (↑(x✝¹ * pfr r)) 0 x.2| ≤ |pc r x✝¹|
      rw [abs_mul]; /-> ⊢ |pc r x✝¹| * |ft (↑(x✝¹ * pfr r)) 0 x.2| ≤ |pc r x✝¹| -/ exact mul_le_of_le_one_right (abs_nonneg _) (Real.abs_cos_le_one _))
    have p := pal_pos r; have g := gs_pos (pal r) x.1
    --> p : 0 < pal r;  g : 0 < gs (pal r) x.1
    have b : (‖x.1‖ ^ 2) ^ pnu r * gs (pal r) x.1 ≤ (pnu r).factorial / (pal r / 2) ^ pnu r * gs (pal r / 2) x.1 := by
      rw [show gs (pal r / 2) x.1 = Real.exp (pal r / 2 * ‖x.1‖ ^ 2) * gs (pal r) x.1 by simp only [gs, ← Real.exp_add]; congr 1; /-> ⊢ -(pal r / 2) * ‖x.1‖ ^ 2 = pal r / 2 * ‖x.1‖ ^ 2 + -pal r * ‖x.1‖ ^ 2 -/ ring]
      --> ⊢ … ≤ … * (rexp (pal r / 2 * ‖x.1‖ ^ 2) * gs (pal r) x.1)
      grw [← Real.pow_div_factorial_le_exp _ (by positivity) (pnu r)]; apply le_of_eq; rw [mul_pow]; /-> ⊢ … = … * ((pal r / 2) ^ pnu r * (‖x.1‖ ^ 2) ^ pnu r / ↑(pnu r).factorial * gs (pal r) x.1) -/ field_simp
    simp only [dB, dal, pw, h, if_true, one_mul, vt, pot1, show min r 31 = r by omega]
    --> ⊢ -((∑ P ∈ range (pn r), |pc r P|) * (↑(pnu r).factorial / (pal r / 2) ^ pnu r) * gs (pal r / 2) x.1) ≤ (‖x.1‖ ^ 2) ^ pnu r * gs (pal r) x.1 * prof r x.2
    refine neg_le_of_abs_le ?_
    --> ⊢ |…| ≤ (∑ P ∈ range (pn r), |pc r P|) * (↑(pnu r).factorial / (pal r / 2) ^ pnu r) * gs (pal r / 2) x.1
    rw [abs_mul, abs_of_nonneg (by positivity), mul_comm, mul_assoc]; /-> ⊢ |prof r x.2| * ((‖x.1‖ ^ 2) ^ pnu r * gs (pal r) x.1) ≤ (∑ P ∈ range (pn r), |pc r P|) * (↑(pnu r).factorial / (pal r / 2) ^ pnu r * gs (pal r / 2) x.1) -/ exact mul_le_mul a b (by positivity) (by positivity)
  --> h : ¬r < 18
  · have a := (prof_sharp (g := min r 31) (by omega) x.2).2.trans (le_abs_self _)
    --> a : prof (min r 31) x.2 ≤ |combMax (min r 31)|
    have := gUp_pos; have := gC_pos (r + 24); have := gs_pos (gA (r + 24) / 750) x.1
    --> this✝¹ : 0 < gUp;  this✝ : 0 < gC (r + 24);  this : 0 < gs (gA (r + 24) / 750) x.1
    simp only [vt_sharp (not_lt.1 h), dB, dal, pal, h, if_false]
    --> ⊢ -(4 * gUp * gC (r + 24) * |combMax (min r 31)| * gs (gA (r + 24) / 750) x.1) ≤ -(4 * gUp * gC (r + 24) * gs (gA (r + 24) / 750) x.1 * prof (min r 31) x.2)
    linear_combination 4 * gUp * gC (r + 24) * gs (gA (r + 24) / 750) x.1 * a
theorem dB_nonneg (r) : 0 ≤ dB r := by have := gUp_pos; have := gC_pos (r + 24); have := pal_pos r; unfold dB; /-> this✝¹ : 0 < gUp;  this✝ : 0 < gC (r + 24);  this : 0 < pal r  ⊢ 0 ≤ if r < 18 then (∑ P ∈ range (pn r), |pc r P|) * (↑(pnu r).factorial / (pal r / 2) ^ pnu r) else 4 * gUp * gC (r + 24) * |combMax (min r 31)| -/ positivity
theorem dal_pos (r) : 0 < dal r := by have := pal_pos r; unfold dal; /-> this : 0 < pal r  ⊢ 0 < if r < 18 then pal r / 2 else pal r -/ positivity
def dd (z : ℂ) : ℝ := ∑ r ∈ range 76, (if r < 35 then 1 else 1.25) * dB r * gs (dal r) z
theorem dd_bdd : BddR dd := BddR.sum fun _ _ => (gs_bdd (dal_pos _).le).cmul _
theorem dd_nonneg (z) : 0 ≤ dd z := sum_nonneg fun r _ => by have := dB_nonneg r; have := gs_pos (dal r) z; /-> this✝ : 0 ≤ dB r;  this : 0 < gs (dal r) z  ⊢ 0 ≤ (if r < 35 then 1 else 1.25) * dB r * gs (dal r) z -/ positivity
theorem dd_le (P : Pot.Facts) (z) : 145⁻¹ * (dd z - 110) ≤ (√(‖z‖ ^ 2 + 0.0000000000000000001))⁻¹ := by
  have mono {s} (h : s ≤ ‖z‖ ^ 2) : dd z ≤ dfun s := sum_le_sum fun r _ => mul_le_mul_of_nonneg_left
    (Real.exp_le_exp.2 (mul_le_mul_of_nonpos_left h (neg_nonpos.2 (dal_pos r).le))) (by have := dB_nonneg r; /-> s : ℝ;  h : s ≤ ‖z‖ ^ 2;  r : ℕ;  x✝ : r ∈ range 76;  this : 0 ≤ dB r  ⊢ 0 ≤ (if r < 35 then 1 else 1.25) * dB r -/ positivity)
  rcases le_total (dmesh 3200) (‖z‖ ^ 2) with h | h
  --> h : dmesh 3200 ≤ ‖z‖ ^ 2
  · exact le_trans (by linarith [mono h, P.2.2.1]) (inv_nonneg.2 (Real.sqrt_nonneg _))
  --> h : ‖z‖ ^ 2 ≤ dmesh 3200
  obtain ⟨i, hi, a, b⟩ := QM.exists_mesh_cell dmesh (m := 3200) (by norm_num) ⟨by simp [dmesh], h⟩
  --> i : ℕ;  hi : i < 3200;  a : dmesh i ≤ ‖z‖ ^ 2;  b : ‖z‖ ^ 2 ≤ dmesh (i + 1)
  refine le_trans ?_ (inv_anti₀ (by positivity) (Real.sqrt_le_sqrt (add_le_add b le_rfl)))
  --> ⊢ 145⁻¹ * (dd z - 110) ≤ (√(dmesh (i + 1) + 1e-19))⁻¹
  linear_combination 145⁻¹ * (mono a + P.2.1 i hi)

theorem vT_le (P : Pot.Facts) (x : Pt) (hx : bx x.2 = 1) :
    vv 76 pw x ≤ vH x - gUp * (4 * ∑ k ∈ range 10, ∑ j ∈ range 64, gC (36 + j) * Real.exp (-gA (36 + j) * d2 (x, 0, znuc k))) := by
  have u := gUp_pos
  --> u : 0 < gUp
  rw [sum_comm, vv, sum_range_add _ 18 58, sum_range_add _ 6 58, mul_add, mul_add, ← sub_sub, sub_eq_add_neg (vH x - _)]
  --> ⊢ ∑ x_1 ∈ range 18, pw x_1 * vt x_1 x + ∑ x_1 ∈ range 58, pw (18 + x_1) * vt (18 + x_1) x ≤ vH x - gUp * (4 * ∑ x_1 ∈ range 6, ∑ x_2 ∈ range 10, gC (36 + x_1) * rexp (-gA (36 + x_1) * d2 (x, 0, znuc x_2))) + -(gUp * (4 * ∑ x_1 ∈ range 58, ∑ x_2 ∈ range 10, gC (36 + (6 + x_1)) * rexp (-gA (36 + (6 + x_1)) * d2 (x, 0, znuc x_2))))
  simp only [exp_d2, sub_zero, ← mul_sum]; refine add_le_add ?_ ?_
  --> ⊢ ∑ x_1 ∈ range 18, pw x_1 * vt x_1 x ≤ vH x - gUp * (4 * ∑ x_1 ∈ range 6, gC (36 + x_1) * (gs (gA (36 + x_1) / 750) x.1 * ∑ i ∈ range 10, rexp (-gA (36 + x_1) * (x.2 - znuc i) ^ 2)))
  · rw [vH, RR, sum_product, mul_sum, mul_sum, ← sum_sub_distrib]
    --> ⊢ ∑ x_1 ∈ range 18, pw x_1 * vt x_1 x ≤ ∑ x_1 ∈ range 6, (∑ y ∈ range 4 ×ˢ range 64, cr (x_1, y) * (Fe (4, 0) (x_1, y) x).re - gUp * (4 * (gC (36 + x_1) * …)))
    have e := QM.sum_range_div_mod 6 3 fun j v => pw (3 * j + v) * vt (3 * j + v) x
    --> e : ∑ p ∈ range (6 * 3), pw (3 * (p / 3) + p % 3) * vt (3 * (p / 3) + p % 3) x = ∑ i ∈ range 6, ∑ j ∈ range 3, pw (3 * i + j) * vt (3 * i + j) x
    simp only [Nat.div_add_mod] at e; rw [e]; refine sum_le_sum fun j hj => ?_
    --> e : ∑ x_1 ∈ range (6 * 3), pw x_1 * vt x_1 x = ∑ i ∈ range 6, ∑ j ∈ range 3, pw (3 * i + j) * vt (3 * i + j) x
    --> j : ℕ;  hj : j ∈ range 6
    --> ⊢ ∑ j_1 ∈ range 3, pw (3 * j + j_1) * vt (3 * j + j_1) x ≤ ∑ y ∈ range 4 ×ˢ range 64, cr (j, y) * (Fe (4, 0) (j, y) x).re - gUp * (4 * (gC (36 + j) * (gs (gA (36 + j) / 750) x.1 * ∑ i ∈ range 10, rexp (-gA (36 + j) * (x.2 - znuc i) ^ 2))))
    rw [mem_range] at hj
    --> hj : j < 6
    have a (v) (hv : v ∈ range 3) : pw (3 * j + v) * vt (3 * j + v) x = ∑ P ∈ range 64, cr (j, v, P) * (Fe (4, 0) (j, v, P) x).re -
        if v = 0 then 4 * gUp * gC (36 + j) * gs (gA (36 + j) / 750) x.1 * ∑ P ∈ range 64, nucc (gA (36 + j)) 1 64 P * ft (P * 1) 0 x.2 else 0 := by
      rw [mem_range] at hv
      --> hv : v < 3
      simp only [pw, vt, pot1, pal, pnu, prof, pc, pn, pfr, cr, Fe, adf, hv, show min (3 * j + v) 31 = 3 * j + v by omega, show 3 * j + v < 18 by omega,
        show (3 * j + v) / 3 = j by omega, show (3 * j + v) % 3 = v by omega, if_true, Nat.sub_self, add_zero, mon_self, ← Complex.ofReal_mul, Complex.ofReal_re, hx, mul_one, mul_sum]
      --> ⊢ ∑ i ∈ range 64, 1 * ((‖x.1‖ ^ 2) ^ v * gs (gA (36 + j) / 750) x.1 * ((if 64 ≤ i then 0 else cref j v i * fw 0 j v i - if v = 0 then 4 * gUp * gC (36 + j) * nucc (gA (36 + j)) 1 64 i else 0) * ft (↑i) 0 x.2)) = ∑ x_1 ∈ range 64, cref j v x_1 * (fw 0 j v x_1 * ((‖x.1‖ ^ 2) ^ v * gs (gA (36 + j) / 750) x.1 * (1 * ft (↑x_1) 0 x.2))) - if v = 0 then ∑ i ∈ range 64, … * (nucc (gA (36 + j)) 1 64 i * ft (↑i) 0 x.2) else 0
      split_ifs with h <;> simp only [sub_zero, ← sum_sub_distrib] <;> refine sum_congr rfl fun P hP => ?_ <;> rw [if_neg (mem_range.1 hP).not_ge]
      --> h : v = 0;  P : ℕ;  hP : P ∈ range 64
      --> ⊢ 1 * (… * ((cref j v P * fw 0 j v P - 4 * gUp * gC (36 + j) * nucc (gA (36 + j)) 1 64 P) * ft (↑P) 0 x.2)) = cref j v P * (fw 0 j v P * (… * (1 * ft (↑P) 0 x.2))) - … * (nucc (gA (36 + j)) 1 64 P * ft (↑P) 0 x.2)
      · subst h; /-> hv : 0 < 3  ⊢ 1 * ((‖x.1‖ ^ 2) ^ 0 * gs (gA (36 + j) / 750) x.1 * ((cref j 0 P * fw 0 j 0 P - …) * ft (↑P) 0 x.2)) = cref j 0 P * (fw 0 j 0 P * ((‖x.1‖ ^ 2) ^ 0 * gs (gA (36 + j) / 750) x.1 * (1 * ft (↑P) 0 x.2))) - … -/ ring
      --> h : ¬v = 0;  P : ℕ;  hP : P ∈ range 64
      --> ⊢ 1 * (… * (cref j v P * fw 0 j v P * ft (↑P) 0 x.2)) = cref j v P * (fw 0 j v P * (… * (1 * ft (↑P) 0 x.2)))
      · ring
    rw [sum_congr rfl a, sum_sub_distrib, sum_ite_eq', if_pos (by simp), sum_product, sum_range_succ _ 3, sum_nucc _ _ 63]
    --> ⊢ ∑ x_1 ∈ range 3, ∑ P ∈ range 64, cr (j, x_1, P) * (Fe (4, 0) (j, x_1, P) x).re - 4 * gUp * gC (36 + j) * gs (gA (36 + j) / 750) x.1 * ∑ k ∈ range 10, (th (gA (36 + j)) 1 (63 + 1) (x.2 - znuc k) + gerr (gA (36 + j)) 1 (63 + 1) 0) ≤ ∑ x_1 ∈ range 3, ∑ y ∈ range 64, cr (j, x_1, y) * (Fe (4, 0) (j, x_1, y) x).re + ∑ y ∈ range 64, cr (j, 3, y) * (Fe (4, 0) (j, 3, y) x).re - …
    simp only [show ∀ P, cr (j, 3, P) = 0 from fun _ => if_neg (lt_irrefl 3), zero_mul, sum_const_zero, add_zero]
    --> ⊢ … ≤ ∑ x_1 ∈ range 3, ∑ P ∈ range 64, cr (j, x_1, P) * (Fe (4, 0) (j, x_1, P) x).re - …
    have b := sum_le_sum (s := range 10) fun k _ => (th_bounds (gA_pos (36 + j)) one_pos le_rfl (by norm_num) 64 (x.2 - znuc k)).1
    --> b : ∑ i ∈ range 10, rexp (-gA (36 + j) * (x.2 - znuc i) ^ 2) ≤ ∑ i ∈ range 10, (th (gA (36 + j)) 1 64 (x.2 - znuc i) + gerr (gA (36 + j)) 1 64 0)
    have := gC_pos (36 + j); have := gs_pos (gA (36 + j) / 750) x.1
    --> this✝ : 0 < gC (36 + j);  this : 0 < gs (gA (36 + j) / 750) x.1
    linear_combination 4 * gUp * gC (36 + j) * gs (gA (36 + j) / 750) x.1 * b
  --> ⊢ … ≤ -(gUp * (4 * ∑ x_1 ∈ range 58, gC (36 + (6 + x_1)) * (gs (gA (36 + (6 + x_1)) / 750) x.1 * ∑ i ∈ range 10, rexp (-gA (36 + (6 + x_1)) * (x.2 - znuc i) ^ 2))))
  · rw [mul_sum, mul_sum, ← sum_neg_distrib]; refine sum_le_sum fun r hr => ?_
    --> r : ℕ;  hr : r ∈ range 58
    --> ⊢ pw (18 + r) * vt (18 + r) x ≤ -(gUp * (4 * (gC (36 + (6 + r)) * (gs (gA (36 + (6 + r)) / 750) x.1 * ∑ i ∈ range 10, rexp (-gA (36 + (6 + r)) * (x.2 - znuc i) ^ 2)))))
    have pz : paz (min (18 + r) 31) ≤ gA (18 + r + 24) :=
      (P.1 r (mem_range.1 hr)).elim (fun h => by rw [min_eq_left (by omega), paz, if_pos (by omega)]) id
    rw [vt_sharp (by omega), show 36 + (6 + r) = 18 + r + 24 by omega]
    --> ⊢ -(4 * gUp * gC (18 + r + 24) * gs (gA (18 + r + 24) / 750) x.1 * prof (min (18 + r) 31) x.2) ≤ -(gUp * (4 * (gC (18 + r + 24) * (gs (gA (18 + r + 24) / 750) x.1 * ∑ i ∈ range 10, rexp (-gA (18 + r + 24) * (x.2 - znuc i) ^ 2)))))
    have b := (sum_le_sum (s := range 10) fun k _ => Real.exp_le_exp.2 (mul_le_mul_of_nonneg_right (neg_le_neg pz)
      (sq_nonneg (x.2 - znuc k)))).trans (prof_sharp (by omega) x.2).1
    --> b : ∑ i ∈ range 10, rexp (-gA (18 + r + 24) * (x.2 - znuc i) ^ 2) ≤ prof (min (18 + r) 31) x.2
    have := gC_pos (18 + r + 24); have := gs_pos (gA (18 + r + 24) / 750) x.1
    --> this✝ : 0 < gC (18 + r + 24);  this : 0 < gs (gA (18 + r + 24) / 750) x.1
    linear_combination 4 * gUp * gC (18 + r + 24) * gs (gA (18 + r + 24) / 750) x.1 * b

def comb (S : Finset Ix) (c : Ix → ℝ) (x : Pt) : ℂ := ∑ e ∈ S, c e * ee e x
variable {S T : Finset Ix} {c : Ix → ℝ}
theorem tame_comb : Tame (comb S c) := .sum fun _ _ => (par_ee.tame _).const_mul _
theorem Mat.row {v M} (h : Mat v M) (e) : ip (ee e) (fun x => v x * comb S c x) = (∑ f ∈ S, M e f * c f : ℝ) := by
  simp only [comb, mul_sum, mul_left_comm (v _ : ℂ)]
  --> ⊢ (ip (ee e) fun x => ∑ x_1 ∈ S, ↑(c x_1) * (↑(v x) * ee x_1 x)) = ↑(∑ f ∈ S, M e f * c f)
  rw [ip_sum_right (par_ee.tame e) fun f _ => (Bdd.const _).mul (h.1.c.mul (par_ee.tame f).1)]
  --> ⊢ (∑ i ∈ S, ip (ee e) fun x => ↑(c i) * (↑(v x) * ee i x)) = ↑(∑ f ∈ S, M e f * c f)
  simp only [ip_cmul_right, h.2]; /-> ⊢ ∑ x ∈ S, ↑(c x) * ↑(M e x) = ↑(∑ f ∈ S, M e f * c f) -/ simp [mul_comm]
theorem Mat.bil {v M} (h : Mat v M) : ip (comb T c) (fun x => v x * comb S c x) = (∑ e ∈ T, c e * ∑ f ∈ S, M e f * c f : ℝ) := by
  refine (ip_sum_left (h.1.c.mul tame_comb.1) fun e _ => (par_ee.tame e).const_mul _).trans ?_
  --> ⊢ (∑ i ∈ T, ip (fun x => ↑(c i) * ee i x) fun x => ↑(v x) * comb S c x) = ↑(∑ e ∈ T, c e * ∑ f ∈ S, M e f * c f)
  simp only [ip_cmul_left, h.row]; /-> ⊢ ∑ x ∈ T, (starRingEnd ℂ) ↑(c x) * ↑(∑ f ∈ S, M x f * c f) = ↑(∑ e ∈ T, c e * ∑ f ∈ S, M e f * c f) -/ simp
theorem Mat.quad {v M} (h : Mat v M) : ex v (comb S c) = ∑ e ∈ S, ∑ f ∈ S, c e * M e f * c f := by
  apply Complex.ofReal_injective; rw [← ip_mul_self, h.bil]; /-> ⊢ ↑(∑ e ∈ S, c e * ∑ f ∈ S, M e f * c f) = ↑(∑ e ∈ S, ∑ f ∈ S, c e * M e f * c f) -/ simp only [mul_sum, mul_assoc]
theorem nsq_comb : nsq (comb S c) = ∑ e ∈ S, c e ^ 2 := by
  have : Mat (fun _ => 1) fun e f => if e = f then 1 else 0 := ⟨.const 1, fun e f => by simp [ip_ee, apply_ite Complex.ofReal]⟩
  --> this : Mat (fun x => 1) fun e f => if e = f then 1 else 0
  simpa +contextual [sq] using this.quad (S := S) (c := c)
theorem quad_fibers {ι κ : Type} [DecidableEq κ] (S : Finset ι) (k : ι → κ) (f : ι → ι → ℝ) (h : ∀ i j, k i ≠ k j → f i j = 0) :
    ∑ i ∈ S, ∑ j ∈ S, f i j = ∑ a ∈ S.image k, ∑ i ∈ S with k i = a, ∑ j ∈ S with k j = a, f i j := by
  rw [← sum_fiberwise_of_maps_to fun i => mem_image_of_mem k]
  --> ⊢ ∑ j ∈ image k S, ∑ i ∈ S with k i = j, ∑ j ∈ S, f i j = …
  refine sum_congr rfl fun a _ => sum_congr rfl fun i hi => (sum_filter_of_ne fun j _ n => ?_).symm
  --> a : κ;  x✝¹ : a ∈ image k S;  i : ι;  hi : i ∈ {i ∈ S | k i = a};  j : ι;  x✝ : j ∈ S;  n : f i j ≠ 0
  --> ⊢ k j = a
  rw [← (mem_filter.1 hi).2]; by_contra e; /-> e : ¬k j = k i  ⊢ False -/ exact n (h i j (Ne.symm e))
theorem barta_comb (P : Pot.Facts) {b : ℝ} (hb : 0 < b) :
    ex (fun x => dd x.1) (comb S c) ≤ ∑ e ∈ S, (110 + 145 * (2 * b + (2 * tn e.1 + 1) / b)) * c e ^ 2 := by
  have V := (dd_bdd.sub (.const 110)).cmul 145⁻¹
  --> V : BddR fun x => 145⁻¹ * (dd x - 110)
  suffices ex (fun x : Pt => 145⁻¹ * (dd x.1 - 110)) (comb S c) ≤ ∑ e ∈ S, (2 * b + (2 * tn e.1 + 1) / b) * c e ^ 2 by
    --> this : ex (fun x => 145⁻¹ * (dd x.1 - 110)) (comb S c) ≤ ∑ e ∈ S, (2 * b + (2 * ↑(tn e.1) + 1) / b) * c e ^ 2
    rw [ex_cmul, ex_sub tame_comb (dd_bdd.comp measurable_fst) (.const _), ex_const, nsq_comb] at this
    --> this : 145⁻¹ * (ex (fun y => dd y.1) (comb S c) - 110 * ∑ e ∈ S, c e ^ 2) ≤ …
    simp only [add_mul (110 : ℝ), mul_assoc (145 : ℝ), sum_add_distrib, ← mul_sum]; /-> ⊢ ex (fun x => dd x.1) (comb S c) ≤ 110 * ∑ i ∈ S, c i ^ 2 + 145 * ∑ i ∈ S, (2 * b + (2 * ↑(tn i.1) + 1) / b) * c i ^ 2 -/ linarith
  have t (e : Ix) := (par_t.tame e.1).const_mul (c e)
  --> t : ∀ (e : Ix), Tame fun x => ↑(c e) * Lan (tn e.1) (tm e.1) x
  rw [show comb S c = fun x => ∑ e ∈ S, c e * Lan (tn e.1) (tm e.1) x.1 * bz (cm e.2) x.2 by simp only [mul_assoc]; /-> ⊢ comb S c = fun x => ∑ x_1 ∈ S, ↑(c x_1) * (Lan (tn x_1.1) (tm x_1.1) x.1 * bz (cm x_1.2) x.2) -/ rfl,
    ex_tensor (fun e _ => t e) (fun e _ => par_cm.tame e.2) V, quad_fibers S Prod.snd _ fun i j h => by simp [ip_bz1, zi_cm, h],
    ← sum_fiberwise_of_maps_to (s := S) fun i => mem_image_of_mem Prod.snd]
  --> ⊢ ∑ a ∈ image Prod.snd S, ∑ i ∈ S with i.2 = a, ∑ j ∈ S with j.2 = a, ((ip (fun x => ↑(c i) * Lan (tn i.1) (tm i.1) x) fun x => ↑(145⁻¹ * (dd x - 110)) * (↑(c j) * Lan (tn j.1) (tm j.1) x)) * ip (bz (cm i.2)) (bz (cm j.2))).re ≤ ∑ j ∈ image Prod.snd S, ∑ i ∈ S with i.2 = j, (2 * b + (2 * ↑(tn i.1) + 1) / b) * c i ^ 2
  refine sum_le_sum fun k _ => ?_
  --> k : ℕ;  x✝ : k ∈ image Prod.snd S
  --> ⊢ ∑ i ∈ S with i.2 = k, ∑ j ∈ S with j.2 = k, … ≤ ∑ i ∈ S with i.2 = k, …
  have hk : ∀ e ∈ S.filter (·.2 = k), e.2 = k := fun e h => (mem_filter.1 h).2
  generalize S.filter (·.2 = k) = T at hk
  --> T : Finset Ix;  hk : ∀ e ∈ T, e.2 = k  ⊢ ∑ i ∈ T, ∑ j ∈ T, … ≤ ∑ i ∈ T, …
  have D : Der (fun z => ∑ e ∈ T, c e * Lan (tn e.1) (tm e.1) z) (fun z => ∑ e ∈ T, c e * (sr (tn e.1) * Lan (tn e.1 - 1) (tm e.1) z))
      fun z => ∑ e ∈ T, c e * (sr (tn e.1 + 1) * Lan (tn e.1 + 1) (tm e.1) z) := fun z h =>
    (HasDerivAt.fun_sum fun e _ => (der_Lan _ _ z h).const_mul _).congr_deriv (by
      --> z h : ℂ  ⊢ (long)
      simp only [mul_sum, ← sum_sub_distrib, ← sum_add_distrib]; exact sum_congr rfl fun _ _ => by ring)
  have t0 := Tame.sum (s := T) fun e _ => t e
  --> t0 : Tame fun x => ∑ i ∈ T, ↑(c i) * Lan (tn i.1) (tm i.1) x
  have t1 := Tame.sum (s := T) fun e _ => ((tame_Lan (tn e.1 - 1) (tm e.1)).const_mul (sr (tn e.1))).const_mul (c e)
  --> t1 : Tame fun x => ∑ i ∈ T, ↑(c i) * (sr (tn i.1) * Lan (tn i.1 - 1) (tm i.1) x)
  have t2 := Tame.sum (s := T) fun e _ => ((tame_Lan (tn e.1 + 1) (tm e.1)).const_mul (sr (tn e.1 + 1))).const_mul (c e)
  --> t2 : Tame fun x => ∑ i ∈ T, ↑(c i) * (sr (tn i.1 + 1) * Lan (tn i.1 + 1) (tm i.1) x)
  have co (w : ℤ × ℕ → ℝ) : HasSum (fun τ => w τ * ‖ip (Lan (tn τ) (tm τ)) fun z => ∑ e ∈ T, c e * Lan (tn e.1) (tm e.1) z‖ ^ 2) (∑ e ∈ T, w e.1 * c e ^ 2) := by
    have H : HasSum (fun τ : ℤ × ℕ => ∑ e ∈ T, if τ = e.1 then w e.1 * c e ^ 2 else 0) (∑ e ∈ T, w e.1 * c e ^ 2) :=
      hasSum_sum fun e _ => hasSum_ite_eq e.1 (w e.1 * c e ^ 2)
    refine H.congr_fun fun τ => ?_
    --> τ : ℤ × ℕ  ⊢ … = ∑ e ∈ T, if τ = e.1 then w e.1 * c e ^ 2 else 0
    rw [ip_sum_right (tame_Lan _ _) fun e _ => (t e).1, sum_congr rfl (g := fun e => if e = (τ, k) then (c e : ℂ) else 0),
      sum_congr rfl (g := fun e => if e = (τ, k) then w e.1 * c e ^ 2 else 0)]
    --> ⊢ w τ * ‖∑ e ∈ T, if e = (τ, k) then ↑(c e) else 0‖ ^ 2 = ∑ e ∈ T, if e = (τ, k) then w e.1 * c e ^ 2 else 0
    · simp only [sum_ite_eq']; /-> ⊢ w τ * ‖if (τ, k) ∈ T then ↑(c (τ, k)) else 0‖ ^ 2 = if (τ, k) ∈ T then w τ * c (τ, k) ^ 2 else 0 -/ split_ifs <;> simp
    --> ⊢ ∀ x ∈ T, (if τ = x.1 then w x.1 * c x ^ 2 else 0) = if x = (τ, k) then w x.1 * c x ^ 2 else 0
    · exact fun e h => if_congr (by have := hk e h; simp only [Prod.ext_iff]; omega) rfl rfl
    --> ⊢ ∀ x ∈ T, (ip (Lan (tn τ) (tm τ)) fun x_1 => ↑(c x) * Lan (tn x.1) (tm x.1) x_1) = if x = (τ, k) then ↑(c x) else 0
    · intro e h; rw [ip_cmul_right, ip_Lan, mul_ite, mul_one, mul_zero]
      --> e : (ℤ × ℕ) × ℕ;  h : e ∈ T
      --> ⊢ (if tn τ = tn e.1 ∧ tm τ = tm e.1 then ↑(c e) else 0) = if e = (τ, k) then ↑(c e) else 0
      exact if_congr (by have := hk e h; simp only [Prod.ext_iff, tn, tm]; omega) rfl rfl
  have n1 := (par_t.sum _ t0).unique (by simpa only [one_mul] using co fun _ => 1)
  --> n1 : (ex (fun x => 1) fun x => ∑ i ∈ T, ↑(c i) * Lan (tn i.1) (tm i.1) x) = ∑ x ∈ T, c x ^ 2
  have n2 := (tEq.hasSum_iff.2 (D.hasSum t0 t1 t2)).unique (co fun τ => 2 * tn τ + 1)
  --> n2 : ((nsq fun z => ∑ e ∈ T, ↑(c e) * (sr (tn e.1) * Lan (tn e.1 - 1) (tm e.1) z)) + nsq fun z => ∑ e ∈ T, ↑(c e) * (sr (tn e.1 + 1) * Lan (tn e.1 + 1) (tm e.1) z)) = ∑ e ∈ T, (2 * ↑(tn e.1) + 1) * c e ^ 2
  have B := D.barta t0 t1 t2 (by norm_num) hb V (dd_le P)
  --> B : (ex (fun x => 145⁻¹ * (dd x - 110)) fun z => ∑ e ∈ T, ↑(c e) * Lan (tn e.1) (tm e.1) z) ≤ (2 * b * nsq fun z => ∑ e ∈ T, ↑(c e) * Lan (tn e.1) (tm e.1) z) + ((nsq fun z => ∑ e ∈ T, ↑(c e) * (sr (tn e.1) * Lan (tn e.1 - 1) (tm e.1) z)) + nsq fun z => ∑ e ∈ T, ↑(c e) * (sr (tn e.1 + 1) * Lan (tn e.1 + 1) (tm e.1) z)) / b
  rw [ex_const, one_mul] at n1; rw [n1, n2, ex_fsum (fun e _ => t e) V] at B
  --> n1 : (nsq fun x => ∑ i ∈ T, ↑(c i) * Lan (tn i.1) (tm i.1) x) = ∑ x ∈ T, c x ^ 2
  --> B : ∑ i ∈ T, ∑ j ∈ T, (ip (fun x => ↑(c i) * Lan (tn i.1) (tm i.1) x) fun x => ↑(145⁻¹ * (dd x - 110)) * (↑(c j) * Lan (tn j.1) (tm j.1) x)).re ≤ 2 * b * ∑ x ∈ T, c x ^ 2 + (∑ e ∈ T, (2 * ↑(tn e.1) + 1) * c e ^ 2) / b
  refine le_trans (le_of_eq (sum_congr rfl fun e he => sum_congr rfl fun f hf => ?_)) (B.trans_eq ?_)
  --> e : Ix;  he : e ∈ T;  f : Ix;  hf : f ∈ T
  --> ⊢ ((ip (fun x => ↑(c e) * Lan (tn e.1) (tm e.1) x) fun x => ↑(145⁻¹ * (dd x - 110)) * (↑(c f) * Lan (tn f.1) (tm f.1) x)) * ip (bz (cm e.2)) (bz (cm f.2))).re = (ip (fun x => ↑(c e) * Lan (tn e.1) (tm e.1) x) fun x => ↑(145⁻¹ * (dd x - 110)) * (↑(c f) * Lan (tn f.1) (tm f.1) x)).re
  · rw [ip_bz1, zi_cm, hk e he, hk f hf, if_pos rfl, Complex.ofReal_one, mul_one]
  --> ⊢ 2 * b * ∑ x ∈ T, c x ^ 2 + (∑ e ∈ T, (2 * ↑(tn e.1) + 1) * c e ^ 2) / b = …
  · rw [mul_sum, sum_div, ← sum_add_distrib]; /-> ⊢ ∑ x ∈ T, (2 * b * c x ^ 2 + (2 * ↑(tn x.1) + 1) * c x ^ 2 / b) = … -/ exact sum_congr rfl fun _ _ => by ring
theorem ex_add_le {f g : Pt → ℂ} (hf : Tame f) (hg : Tame g) {v} (hv : BddR v) (h : ∀ x, 0 ≤ v x) {η : ℝ} (hη : 0 < η) :
    ex v (fun x => f x + g x) ≤ (1 + η) * ex v f + (1 + η⁻¹) * ex v g := by
  have a := (hf.ex hv).const_mul (1 + η); have b := (hg.ex hv).const_mul (1 + η⁻¹)
  --> a : Integrable (fun x => (1 + η) * (v x * ‖f x‖ ^ 2)) volume
  --> b : Integrable (fun x => (1 + η⁻¹) * (v x * ‖g x‖ ^ 2)) volume
  simp only [ex, ← integral_const_mul]; rw [← integral_add a b]
  --> ⊢ ∫ (x : Pt), v x * ‖f x + g x‖ ^ 2 ≤ ∫ (a : Pt), (1 + η) * (v a * ‖f a‖ ^ 2) + (1 + η⁻¹) * (v a * ‖g a‖ ^ 2)
  refine integral_mono ((hf.add hg).ex hv) (a.add b) fun x => ?_
  --> x : Pt  ⊢ v x * ‖f x + g x‖ ^ 2 ≤ (1 + η) * (v x * ‖f x‖ ^ 2) + (1 + η⁻¹) * (v x * ‖g x‖ ^ 2)
  have := mul_le_mul_of_nonneg_left (ns_add_le (f x) (g x) hη) (h x)
  --> this : v x * ns (f x + g x) ≤ v x * ((1 + η) * ns (f x) + (1 + η⁻¹) * ns (g x))
  simp only [ns, real_inner_self_eq_norm_sq] at this; /-> this : v x * ‖f x + g x‖ ^ 2 ≤ v x * ((1 + η) * ‖f x‖ ^ 2 + (1 + η⁻¹) * ‖g x‖ ^ 2) -/ linear_combination this
end Be
end
end

-- Module Zz
section
/-! One- and two-body forms, and the squares of the operators that stand in for the density fluctuations. -/
noncomputable section
namespace Be
open Finset Numerics RealInnerProductSpace
variable (m : CAR FV)
def Q1 (h : ℕ → ℕ → ℝ) : ℝ := ∑ i ∈ range NB, ∑ j ∈ range NB, (if sec i = sec j then h i j else 0) * m.γ i j
def Q2 (h : ℕ → ℕ → ℕ → ℕ → ℝ) : ℝ :=
  ∑ x ∈ lt2 MP, ∑ y ∈ lt2 MP, (if key x.1 x.2 = key y.1 y.2 then h x.1 x.2 y.1 y.2 else 0) * m.Γ x.1 x.2 y.1 y.2
theorem key_comm (i j) : key i j = key j i := by unfold key; /-> ⊢ 2 * (ol i + ol j) + (op i + op j) % 2 = 2 * (ol j + ol i) + (op j + op i) % 2 -/ omega
theorem ite_sub0 (p : Prop) [Decidable p] (a b : ℝ) : (if p then a - b else 0) = (if p then a else 0) - if p then b else 0 := by split_ifs <;> simp
theorem Q1_add (f g : ℕ → ℕ → ℝ) : Q1 m (fun i j => f i j + g i j) = Q1 m f + Q1 m g := by simp only [Q1, ite_add_zero, add_mul, sum_add_distrib]
theorem Q1_sub (f g : ℕ → ℕ → ℝ) : Q1 m (fun i j => f i j - g i j) = Q1 m f - Q1 m g := by simp only [Q1, ite_sub0, sub_mul, sum_sub_distrib]
theorem Q1_mul (c : ℝ) (g : ℕ → ℕ → ℝ) : Q1 m (fun i j => c * g i j) = c * Q1 m g := by simp [Q1, mul_sum, mul_assoc]
theorem Q2_add (f g : ℕ → ℕ → ℕ → ℕ → ℝ) : Q2 m (fun i j k l => f i j k l + g i j k l) = Q2 m f + Q2 m g := by simp only [Q2, ite_add_zero, add_mul, sum_add_distrib]
theorem Q2_sub (f g : ℕ → ℕ → ℕ → ℕ → ℝ) : Q2 m (fun i j k l => f i j k l - g i j k l) = Q2 m f - Q2 m g := by simp only [Q2, ite_sub0, sub_mul, sum_sub_distrib]
theorem Q2_mul (c : ℝ) (g : ℕ → ℕ → ℕ → ℕ → ℝ) : Q2 m (fun i j k l => c * g i j k l) = c * Q2 m g := by simp [Q2, mul_sum, mul_assoc]
theorem sum2_congr {ι κ A : Type} [AddCommMonoid A] {s : Finset ι} {t : Finset κ} {f g : ι → κ → A} (h : ∀ i ∈ s, ∀ j ∈ t, f i j = g i j) :
    ∑ i ∈ s, ∑ j ∈ t, f i j = ∑ i ∈ s, ∑ j ∈ t, g i j := sum_congr rfl fun i hi => sum_congr rfl (h i hi)
theorem sumr_congr {A : Type} [AddCommMonoid A] {n k : ℕ} {f g : ℕ → ℕ → A} (h : ∀ i < n, ∀ j < k, f i j = g i j) :
    ∑ i ∈ range n, ∑ j ∈ range k, f i j = ∑ i ∈ range n, ∑ j ∈ range k, g i j := sum2_congr (by simpa using h)
theorem sum_P (F : Bas.Facts) {A : Type} [AddCommMonoid A] (f : ℕ → A) : ∑ i ∈ range MP, f i = ∑ i ∈ range NB, if i < MP then f i else 0 := by
  rw [← sum_filter]; congr 1; ext; have := F.1; simp; /-> a✝ : ℕ;  this : 40 ≤ MP ∧ MP ≤ NB  ⊢ a✝ < MP → a✝ < NB -/ omega
theorem sum_F {A : Type} [AddCommMonoid A] (f : ℕ → A) : ∑ i ∈ Ico MP NB, f i = ∑ i ∈ range NB, if MP ≤ i then f i else 0 := by
  rw [← sum_filter]; congr 1; ext; simp; /-> a✝ : ℕ  ⊢ MP ≤ a✝ ∧ a✝ < NB ↔ a✝ < NB ∧ MP ≤ a✝ -/ omega
theorem Q1_P (F : Bas.Facts) (h : ℕ → ℕ → ℝ) : Q1 m (fun i j => if i < MP ∧ j < MP then h i j else 0) =
    ∑ i ∈ range MP, ∑ j ∈ range MP, (if sec i = sec j then h i j else 0) * m.γ i j := by
  simp only [sum_P F, Q1, ite_sum_zero]; /-> ⊢ ∑ x ∈ range NB, ∑ x_1 ∈ range NB, (if sec x = sec x_1 then if x < MP ∧ x_1 < MP then h x x_1 else 0 else 0) * m.γ x x_1 = ∑ x ∈ range NB, ∑ x_1 ∈ range NB, if x < MP then if x_1 < MP then (if sec x = sec x_1 then h x x_1 else 0) * m.γ x x_1 else 0 else 0 -/ exact sumr_congr fun i _ j _ => by split_ifs <;> first | omega | simp
theorem Q1_F (h : ℕ → ℕ → ℝ) : Q1 m (fun i j => if MP ≤ i ∧ MP ≤ j then h i j else 0) =
    ∑ i ∈ Ico MP NB, ∑ j ∈ Ico MP NB, (if sec i = sec j then h i j else 0) * m.γ i j := by
  simp only [sum_F, Q1, ite_sum_zero]; /-> ⊢ ∑ x ∈ range NB, ∑ x_1 ∈ range NB, (if sec x = sec x_1 then if MP ≤ x ∧ MP ≤ x_1 then h x x_1 else 0 else 0) * m.γ x x_1 = ∑ x ∈ range NB, ∑ x_1 ∈ range NB, if MP ≤ x then if MP ≤ x_1 then (if sec x = sec x_1 then h x x_1 else 0) * m.γ x x_1 else 0 else 0 -/ exact sumr_congr fun i _ j _ => by split_ifs <;> first | omega | simp
theorem sum_nz (i j) (f : ℕ → ℝ) : ∑ a ∈ range (nzT i j), zz i j a * f a = ∑ a ∈ range 33, zz i j a * f a :=
  sum_subset (range_mono (nz_le i j)) fun a _ h => by rw [zz_zero (by simpa [nzT] using h), zero_mul]
theorem Z4_eq (i j a b) : Z4 i j a b = ∑ α ∈ range 33, zz i a α * zz j b α :=
  sum_subset (range_mono ((min_le_left _ _).trans (nz_le i a))) fun α _ h => by
    --> ⊢ zT i a α * zT j b α = 0
    rcases min_le_iff.1 (not_lt.1 (mt mem_range.2 h)) with h | h <;> simp [zT, zz_zero h]
theorem zb_zb (α i a k b) (w : ℕ × ℕ → ℝ) : ∑ β ∈ BB, zb β α i a * (w β * zb β α k b) =
    if key i b = key a k then zz i a α * (w (ol i + 4 - ol a, (op i + op a) % 2) * zz k b α) else 0 := by
  rw [sum_zb]; by_cases z : nz i a = 0; /-> z : nz i a = 0  ⊢ zz i a α * (… * zb (ol i + 4 - ol a, (op i + op a) % 2) α k b) = if key i b = key a k then zz i a α * (w (ol i + 4 - ol a, (op i + op a) % 2) * zz k b α) else 0 -/ simp [zz_zero (z.le.trans α.zero_le)]
  --> z : ¬nz i a = 0
  --> ⊢ zz i a α * (… * zb (ol i + 4 - ol a, (op i + op a) % 2) α k b) = if key i b = key a k then zz i a α * (w (ol i + 4 - ol a, (op i + op a) % 2) * zz k b α) else 0
  have := (nz_pos z).1; unfold adf at this; unfold zb key; dsimp only; /-> this : ol i - ol a + (ol a - ol i) < 5  ⊢ zz i a α * (… * if ol k + 4 = ol b + (ol i + 4 - ol a) ∧ (op k + op b) % 2 = (op i + op a) % 2 then zz k b α else 0) = if 2 * (ol i + ol b) + (op i + op b) % 2 = 2 * (ol a + ol k) + (op a + op k) % 2 then … else 0 -/ split_ifs <;> first | omega | simp
theorem zb_rows (F : Bas.Facts) {V : Type} [SeminormedAddCommGroup V] [InnerProductSpace ℝ V] (v : ℕ → V) (w : ℕ × ℕ → ℕ → ℕ → ℝ) (n : ℕ)
    {A : Finset ℕ} (hA : A ⊆ range NB) : ∑ β ∈ BB, ∑ i ∈ range n, ∑ α ∈ range 33, w β α i * ns (∑ j ∈ A, zb β α i j • v j) =
    ∑ j ∈ A, ∑ k ∈ A, (if sec j = sec k then ∑ i ∈ range n, ∑ α ∈ range (nzT i j),
      zz i j α * (w (ol i + 4 - ol j, (op i + op j) % 2) α i * zz i k α) else 0) * ⟪v j, v k⟫ := by
  simp only [gram_sum]; simp only [sum_comm (s := range n) (t := A), sum_comm (s := BB) (t := A), ← sum_mul]
  --> ⊢ ∑ x ∈ A, ∑ x_1 ∈ A, (∑ i ∈ BB, ∑ i_1 ∈ range n, ∑ k ∈ range 33, w i k i_1 * (zb i k i_1 x * zb i k i_1 x_1)) * ⟪v x, v x_1⟫ = …
  refine sum2_congr fun j hj k hk => congrArg (· * _) ?_
  --> j : ℕ;  hj : j ∈ A;  k : ℕ;  hk : k ∈ A
  --> ⊢ ∑ i ∈ BB, ∑ i_1 ∈ range n, ∑ k_1 ∈ range 33, w i k_1 i_1 * (zb i k_1 i_1 j * zb i k_1 i_1 k) = if sec j = sec k then … else 0
  have := bB F (mem_range.1 (hA hj)); have := bB F (mem_range.1 (hA hk))
  --> this✝ : ol j < 49 ∧ ov j < 4 ∧ op j < 2;  this : ol k < 49 ∧ ov k < 4 ∧ op k < 2
  simp only [sum_comm (s := BB), mul_left_comm (w _ _ _), zb_zb, sum_nz, ite_sum_zero]
  --> ⊢ (∑ x ∈ range n, ∑ x_1 ∈ range 33, if key x k = key j x then zz x j x_1 * (w (ol x + 4 - ol j, (op x + op j) % 2) x_1 x * zz x k x_1) else 0) = ∑ x ∈ range n, ∑ x_1 ∈ range 33, if sec j = sec k then zz x j x_1 * (w (ol x + 4 - ol j, (op x + op j) % 2) x_1 x * zz x k x_1) else 0
  exact sumr_congr fun i _ α _ => if_congr (by unfold key sec; omega) rfl rfl
/-- The G condition, in terms of the density matrices. -/
theorem G_form (F : Bas.Facts) (R : ℕ → ℕ → ℕ → ℕ → ℝ) :
    ∑ x ∈ sq2 MP, ∑ y ∈ sq2 MP, (if code x.1 x.2 = code y.1 y.2 then R x.1 x.2 y.1 y.2 else 0) * ⟪m.g x.1 x.2, m.g y.1 y.2⟫ =
    Q1 m (fun i j => if i < MP ∧ j < MP then ∑ b ∈ range MP, R i b j b else 0) -
      Q2 m fun p q r s => R p s r q - R p r s q - (R q s r p - R q r s p) := by
  simp only [m.G, mul_sub, sum_sub_distrib, sum_sq2]; refine congrArg₂ _ ?_ ?_
  --> ⊢ ∑ x ∈ range MP, ∑ x_1 ∈ range MP, ∑ x_2 ∈ range MP, ∑ x_3 ∈ range MP, (if code x x_1 = code x_2 x_3 then R x x_1 x_2 x_3 else 0) * (dl x_1 x_3 * m.γ x x_2) = Q1 m …
  · rw [Q1_P m F]; refine sum_congr rfl fun i hi => ?_
    --> i : ℕ;  hi : i ∈ range MP
    --> ⊢ ∑ x ∈ range MP, ∑ x_1 ∈ range MP, ∑ x_2 ∈ range MP, (if code i x = code x_1 x_2 then R i x x_1 x_2 else 0) * (dl x x_2 * m.γ i x_1) = ∑ j ∈ range MP, (if sec i = sec j then ∑ b ∈ range MP, R i b j b else 0) * m.γ i j
    rw [sum_comm]; simp only [ite_sum_zero, sum_mul]; refine sumr_congr fun j hj b hb => ?_
    --> j : ℕ;  hj : j < MP;  b : ℕ;  hb : b < MP
    --> ⊢ ∑ x ∈ range MP, (if code i b = code j x then R i b j x else 0) * (dl b x * m.γ i j) = (if sec i = sec j then R i b j b else 0) * m.γ i j
    have := bP F (mem_range.1 hi); have := bP F hj
    --> this✝ : i < NB ∧ ov i = 0 ∧ 3 ≤ ol i ∧ ol i < 34 ∧ op i < 2
    --> this : j < NB ∧ ov j = 0 ∧ 3 ≤ ol j ∧ ol j < 34 ∧ op j < 2
    rw [sum_eq_single_of_mem b (mem_range.2 hb) fun c _ h => by simp [dl, h.symm], dl, if_pos (rfl : b = b), one_mul]
    --> ⊢ (if code i b = code j b then R i b j b else 0) * m.γ i j = (if sec i = sec j then R i b j b else 0) * m.γ i j
    exact congrArg (· * _) (if_congr (by unfold code sec; omega) rfl rfl)
  --> ⊢ ∑ x ∈ range MP, ∑ x_1 ∈ range MP, ∑ x_2 ∈ range MP, ∑ x_3 ∈ range MP, (if code x x_1 = code x_2 x_3 then R x x_1 x_2 x_3 else 0) * m.Γ x x_3 x_2 x_1 = …
  · refine Eq.trans ?_ ((m.sum_Γ MP MP fun p q r s => if key p q = key r s then R p s r q else 0).trans (sum2_congr fun x _ y _ => ?_))
    --> ⊢ … = ∑ p ∈ range MP, ∑ q ∈ range MP, ∑ r ∈ range MP, ∑ s ∈ range MP, (if key p q = key r s then R p s r q else 0) * m.Γ p q r s
    · refine sum_congr rfl fun p hp => ?_
      --> p : ℕ;  hp : p ∈ range MP
      --> ⊢ ∑ x ∈ range MP, ∑ x_1 ∈ range MP, ∑ x_2 ∈ range MP, (if code p x = code x_1 x_2 then R p x x_1 x_2 else 0) * m.Γ p x_2 x_1 x = …
      rw [sum_comm_cycle]; refine sum_congr rfl fun q _ => ?_
      --> q : ℕ;  x✝ : q ∈ range MP
      --> ⊢ ∑ x ∈ range MP, ∑ y ∈ range MP, (if code p x = code y q then R p x y q else 0) * m.Γ p q y x = …
      rw [sum_comm]; refine sumr_congr fun r hr s _ => ?_
      --> r : ℕ;  hr : r < MP;  s : ℕ;  x✝ : s < MP
      --> ⊢ (if code p s = code r q then R p s r q else 0) * m.Γ p q r s = …
      have := bP F (mem_range.1 hp); have := bP F hr
      --> this✝ : p < NB ∧ ov p = 0 ∧ 3 ≤ ol p ∧ ol p < 34 ∧ op p < 2
      --> this : r < NB ∧ ov r = 0 ∧ 3 ≤ ol r ∧ ol r < 34 ∧ op r < 2
      exact congrArg (· * _) (if_congr (by unfold code key; omega) rfl rfl)
    --> x : ℕ × ℕ;  x✝¹ : x ∈ lt2 MP;  y : ℕ × ℕ;  x✝ : y ∈ lt2 MP
    --> ⊢ (((if key x.1 x.2 = key y.1 y.2 then R x.1 y.2 y.1 x.2 else 0) - if key x.1 x.2 = key y.2 y.1 then R x.1 y.1 y.2 x.2 else 0) - ((if key x.2 x.1 = key y.1 y.2 then R x.2 y.2 y.1 x.1 else 0) - if key x.2 x.1 = key y.2 y.1 then R x.2 y.1 y.2 x.1 else 0)) * m.Γ x.1 x.2 y.1 y.2 = (if key x.1 x.2 = key y.1 y.2 then (fun p q r s => …) x.1 x.2 y.1 y.2 else 0) * m.Γ x.1 x.2 y.1 y.2
    · simp only [key_comm x.2, key_comm y.2, ite_sub0]
theorem sum_ext (F : Bas.Facts) (f : ℕ × ℕ → ℝ) : ∑ y ∈ lt2 NB, f y = ∑ y ∈ lt2 MP, f y + ∑ y ∈ lt2 NB, if MP ≤ y.2 then f y else 0 := by
  rw [← sum_filter, ← sum_filter_not_add_sum_filter (lt2 NB) (MP ≤ ·.2)]; congr 2; ext; have := F.1; simp; /-> a✝ : ℕ × ℕ;  this : 40 ≤ MP ∧ MP ≤ NB  ⊢ a✝.2 < MP → a✝.1 < a✝.2 → a✝.2 < NB -/ omega
theorem Q2_swap (h : ℕ → ℕ → ℕ → ℕ → ℝ) : Q2 m h =
    ∑ y ∈ lt2 MP, ∑ x ∈ lt2 MP, (if key y.1 y.2 = key x.1 x.2 then h x.1 x.2 y.1 y.2 else 0) * m.Γ y.1 y.2 x.1 x.2 := by
  rw [Q2, sum_comm]; /-> ⊢ ∑ y ∈ lt2 MP, ∑ x ∈ lt2 MP, (if key x.1 x.2 = key y.1 y.2 then h x.1 x.2 y.1 y.2 else 0) * m.Γ x.1 x.2 y.1 y.2 = … -/ exact sum2_congr fun y _ x _ => congrArg₂ _ (if_congr eq_comm rfl rfl) (m.Γ_comm ..)

theorem ZN_le (F : Bas.Facts) : Q1 m h1Z + Q2 m (fun a b p q => Z4 p q a b - Z4 p q b a) +
    2 * ∑ y ∈ lt2 NB, (if MP ≤ y.2 then ∑ x ∈ lt2 MP, (if key y.1 y.2 = key x.1 x.2 then Z4 y.1 y.2 x.1 x.2 - Z4 y.1 y.2 x.2 x.1 else 0) *
      m.Γ y.1 y.2 x.1 x.2 else 0) ≤ -ZN m / 2 := by
  let T (i j a b) := (if key i j = key a b then Z4 i j a b else 0) * m.Γ i j a b
  let W (c : ℕ → ℕ → ℕ → ℕ → ℝ) := ∑ x ∈ sq2 NB ×ˢ sq2 NB, c x.1.1 x.1.2 x.2.1 x.2.2 * T x.1.1 x.1.2 x.2.1 x.2.2
  have s1 (c) : W c = W fun i j a b => c a b i j := sum_equiv (Equiv.prodComm _ _) (by simp; tauto) fun x _ => by
    --> c : ℕ → ℕ → ℕ → ℕ → ℝ;  x : (ℕ × ℕ) × ℕ × ℕ;  x✝ : x ∈ sq2 NB ×ˢ sq2 NB
    --> ⊢ c x.1.1 x.1.2 x.2.1 x.2.2 * T x.1.1 x.1.2 x.2.1 x.2.2 = (fun i j a b => c a b i j) ((Equiv.prodComm (ℕ × ℕ) (ℕ × ℕ)) x).1.1 ((Equiv.prodComm (ℕ × ℕ) (ℕ × ℕ)) x).1.2 ((Equiv.prodComm (ℕ × ℕ) (ℕ × ℕ)) x).2.1 ((Equiv.prodComm (ℕ × ℕ) (ℕ × ℕ)) x).2.2 * T ((Equiv.prodComm (ℕ × ℕ) (ℕ × ℕ)) x).1.1 ((Equiv.prodComm (ℕ × ℕ) (ℕ × ℕ)) x).1.2 ((Equiv.prodComm (ℕ × ℕ) (ℕ × ℕ)) x).2.1 ((Equiv.prodComm (ℕ × ℕ) (ℕ × ℕ)) x).2.2
    simp only [T, Equiv.prodComm_apply, Prod.swap, Z4_eq, zz_anti x.1.1, zz_anti x.1.2, neg_mul_neg, m.Γ_comm x.1.1, eq_comm (a := key x.1.1 _)]
  have s2 (c) : W c = W fun i j a b => c j i b a := sum_equiv ((Equiv.prodComm _ _).prodCongr (Equiv.prodComm _ _)) (by simp; tauto) fun x _ => by
    --> c : ℕ → ℕ → ℕ → ℕ → ℝ;  x : (ℕ × ℕ) × ℕ × ℕ;  x✝ : x ∈ sq2 NB ×ˢ sq2 NB  ⊢ (long)
    simp only [T, Equiv.prodCongr_apply, Prod.map, Equiv.prodComm_apply, Prod.swap, Z4_eq, mul_comm (zz x.1.1 _ _), key_comm x.1.2, key_comm x.2.2]
    --> ⊢ c x.1.1 x.1.2 x.2.1 x.2.2 * ((if key x.1.1 x.1.2 = key x.2.1 x.2.2 then ∑ x_1 ∈ range 33, zz x.1.2 x.2.2 x_1 * zz x.1.1 x.2.1 x_1 else 0) * m.Γ x.1.1 x.1.2 x.2.1 x.2.2) = c x.1.1 x.1.2 x.2.1 x.2.2 * ((if key x.1.1 x.1.2 = key x.2.1 x.2.2 then ∑ α ∈ range 33, zz x.1.2 x.2.2 α * zz x.1.1 x.2.1 α else 0) * m.Γ x.1.2 x.1.1 x.2.2 x.2.1)
    rw [m.Γ_l, m.Γ_r, neg_neg]
  have gen (c : ℕ → ℝ) : ∑ β ∈ BB, ∑ α ∈ range 33, ns (∑ i ∈ range NB, ∑ j ∈ range NB, (c j * zb β α i j) • m.g j i) =
      Q1 m (fun a b => c a * c b * ZTZ a b) - W fun i j a b => c a * c j := by
    have e (β α) := sum_sq2 NB fun x => (c x.2 * zb β α x.1 x.2) • m.g x.2 x.1
    --> e : ∀ (β : ℕ × ℕ) (α : ℕ), ∑ x ∈ sq2 NB, (c x.2 * zb β α x.1 x.2) • m.g x.2 x.1 = ∑ i ∈ range NB, ∑ j ∈ range NB, (c (i, j).2 * zb β α (i, j).1 (i, j).2) • m.g (i, j).2 (i, j).1
    have z (α i a k b) := zb_zb α i a k b fun _ => 1
    --> z : ∀ (α i a k b : ℕ), ∑ β ∈ BB, zb β α i a * (1 * zb β α k b) = if key i b = key a k then zz i a α * (1 * zz k b α) else 0
    simp only [one_mul] at z
    --> z : ∀ (α i a k b : ℕ), ∑ x ∈ BB, zb x α i a * zb x α k b = if key i b = key a k then zz i a α * zz k b α else 0
    simp only [← e, ns_sum]; simp only [sum_comm (s := range 33) (t := sq2 NB)]; simp only [sum_comm (s := BB)]
    --> ⊢ ∑ x ∈ sq2 NB, ∑ x_1 ∈ sq2 NB, ∑ y ∈ range 33, ∑ x_2 ∈ BB, c x.2 * zb x_2 y x.1 x.2 * (c x_1.2 * zb x_2 y x_1.1 x_1.2) * ⟪m.g x.2 x.1, m.g x_1.2 x_1.1⟫ = …
    simp only [← sum_mul, mul_mul_mul_comm (c _) (zb _ _ _ _), ← mul_sum, z, ← ite_sum_zero, m.G, mul_sub, sum_sub_distrib]
    --> ⊢ ∑ x ∈ sq2 NB, ∑ x_1 ∈ sq2 NB, (c x.2 * c x_1.2 * if key x.1 x_1.2 = key x.2 x_1.1 then ∑ x_2 ∈ range 33, zz x.1 x.2 x_2 * zz x_1.1 x_1.2 x_2 else 0) * (dl x.1 x_1.1 * m.γ x.2 x_1.2) - ∑ x ∈ sq2 NB, ∑ x_1 ∈ sq2 NB, (c x.2 * c x_1.2 * if key x.1 x_1.2 = key x.2 x_1.1 then ∑ x_2 ∈ range 33, zz x.1 x.2 x_2 * zz x_1.1 x_1.2 x_2 else 0) * m.Γ x.2 x_1.1 x_1.2 x.1 = …
    refine congrArg₂ _ ?_ ?_
    --> ⊢ … = Q1 m fun a b => c a * c b * ZTZ a b
    · simp only [sum_sq2, Q1, ZTZ, sum_nz]; rw [sum_comm]; refine sum_congr rfl fun a ha => ?_
      --> a : ℕ;  ha : a ∈ range NB
      --> ⊢ ∑ x ∈ range NB, ∑ x_1 ∈ range NB, ∑ x_2 ∈ range NB, (c a * c x_2 * if key x x_2 = key a x_1 then ∑ x_3 ∈ range 33, zz x a x_3 * zz x_1 x_2 x_3 else 0) * (dl x x_1 * m.γ a x_2) = ∑ x ∈ range NB, (if sec a = sec x then c a * c x * ∑ x_1 ∈ range NB, ∑ al ∈ range 33, zz x_1 a al * zz x_1 x al else 0) * m.γ a x
      rw [sum_comm_cycle]; simp only [mul_sum (range NB), ite_sum_zero _ (range NB), sum_mul]; refine sumr_congr fun b hb i hi => ?_
      --> b : ℕ;  hb : b < NB;  i : ℕ;  hi : i < NB
      --> ⊢ ∑ y ∈ range NB, (c a * c b * if key i b = key a y then ∑ x ∈ range 33, zz i a x * zz y b x else 0) * (dl i y * m.γ a b) = (if sec a = sec b then c a * c b * ∑ al ∈ range 33, zz i a al * zz i b al else 0) * m.γ a b
      have := bB F (mem_range.1 ha); have := bB F hb
      --> this✝ : ol a < 49 ∧ ov a < 4 ∧ op a < 2;  this : ol b < 49 ∧ ov b < 4 ∧ op b < 2
      rw [sum_eq_single_of_mem i (mem_range.2 hi) fun c _ h => by simp [dl, h.symm]]
      --> ⊢ (c a * c b * if key i b = key a i then ∑ x ∈ range 33, zz i a x * zz i b x else 0) * (dl i i * m.γ a b) = …
      simp [dl, show key i b = key a i ↔ sec a = sec b by unfold key sec; /-> ⊢ 2 * (ol i + ol b) + (op i + op b) % 2 = 2 * (ol a + ol i) + (op a + op i) % 2 ↔ 2 * ol a + op a = 2 * ol b + op b -/ omega]
    --> ⊢ … = W fun i j a b => c a * c j
    · rw [← sum_product']
      --> ⊢ ∑ x ∈ sq2 NB ×ˢ sq2 NB, (c x.1.2 * c x.2.2 * if key x.1.1 x.2.2 = key x.1.2 x.2.1 then ∑ x_1 ∈ range 33, zz x.1.1 x.1.2 x_1 * zz x.2.1 x.2.2 x_1 else 0) * m.Γ x.1.2 x.2.1 x.2.2 x.1.1 = W fun i j a b => c a * c j
      refine sum_nbij' (fun x => ((x.1.1, x.2.2), (x.1.2, x.2.1))) (fun x => ((x.1.1, x.2.1), (x.2.2, x.1.2))) (by simp +contextual) (by simp +contextual)
        (fun _ _ => rfl) (fun _ _ => rfl) fun x _ => ?_
      --> x : (ℕ × ℕ) × ℕ × ℕ;  x✝ : x ∈ sq2 NB ×ˢ sq2 NB
      --> ⊢ … = (fun i j a b => c a * c j) ((x.1.1, x.2.2), x.1.2, x.2.1).1.1 ((x.1.1, x.2.2), x.1.2, x.2.1).1.2 ((x.1.1, x.2.2), x.1.2, x.2.1).2.1 ((x.1.1, x.2.2), x.1.2, x.2.1).2.2 * T ((x.1.1, x.2.2), x.1.2, x.2.1).1.1 ((x.1.1, x.2.2), x.1.2, x.2.1).1.2 ((x.1.1, x.2.2), x.1.2, x.2.1).2.1 ((x.1.1, x.2.2), x.1.2, x.2.1).2.2
      simp only [T, Z4_eq, zz_anti x.2.1, mul_neg, sum_neg_distrib]; rw [m.Γ_comm, m.Γ_l]; /-> ⊢ (c x.1.2 * c x.2.2 * if key x.1.1 x.2.2 = key x.1.2 x.2.1 then -∑ x_1 ∈ range 33, zz x.1.1 x.1.2 x_1 * zz x.2.2 x.2.1 x_1 else 0) * -m.Γ x.1.1 x.2.2 x.1.2 x.2.1 = c x.1.2 * c x.2.2 * ((if key x.1.1 x.2.2 = key x.1.2 x.2.1 then ∑ α ∈ range 33, zz x.1.1 x.1.2 α * zz x.2.2 x.2.1 α else 0) * m.Γ x.1.1 x.2.2 x.1.2 x.2.1) -/ split_ifs <;> ring
  let f (j : ℕ) : ℝ := if MP ≤ j then 1 else 0
  have g1 := gen fun _ => 1; have g2 := gen f
  --> g1 : ∑ β ∈ BB, ∑ α ∈ range 33, ns (∑ i ∈ range NB, ∑ j ∈ range NB, (1 * zb β α i j) • m.g j i) = (Q1 m fun a b => 1 * 1 * ZTZ a b) - W fun i j a b => 1 * 1
  --> g2 : ∑ β ∈ BB, ∑ α ∈ range 33, ns (∑ i ∈ range NB, ∑ j ∈ range NB, (f j * zb β α i j) • m.g j i) = (Q1 m fun a b => f a * f b * ZTZ a b) - W fun i j a b => f a * f j
  simp only [one_mul] at g1; rw [← ZN] at g1
  --> g1 : ZN m = (Q1 m fun a b => ZTZ a b) - W fun i j a b => 1
  have r : ∑ β ∈ BB, ∑ α ∈ range 33, ns (∑ i ∈ range NB, ∑ j ∈ range NB, (f j * zb β α i j) • m.g j i) ≤
      ∑ β ∈ BB, ∑ i ∈ range 40, ∑ α ∈ range 33, wB β.1 β.2 α i * ns (∑ j ∈ Ico MP NB, zb β α i j • m.a j m.Ψ) := by
    refine sum_le_sum fun β _ => ?_
    --> β : ℕ × ℕ;  x✝ : β ∈ BB
    --> ⊢ ∑ α ∈ range 33, ns (∑ i ∈ range NB, ∑ j ∈ range NB, (f j * zb β α i j) • m.g j i) ≤ ∑ i ∈ range 40, ∑ α ∈ range 33, wB β.1 β.2 α i * ns (∑ j ∈ Ico MP NB, zb β α i j • (m.a j) m.Ψ)
    rw [sum_comm (s := range 40)]; refine sum_le_sum fun α _ => le_trans (congrArg ns ?_).le (m.rank (range 40) (fun _ _ => Real.exp_pos _) _)
    --> α : ℕ;  x✝ : α ∈ range 33
    --> ⊢ ∑ i ∈ range NB, … = ∑ b ∈ range 40, (m.c b) (∑ j ∈ Ico MP NB, zb β α b j • (m.a j) m.Ψ)
    rw [← sum_subset (range_mono (F.1.1.trans F.1.2)) fun i _ h => sum_eq_zero fun j _ => ?_]
    --> ⊢ ∑ x ∈ range 40, ∑ x_1 ∈ range NB, (f x_1 * zb β α x x_1) • m.g x_1 x = …
    · simp only [map_sum, map_smul]; /-> ⊢ … = ∑ x ∈ range 40, ∑ x_1 ∈ Ico MP NB, zb β α x x_1 • (m.c x) ((m.a x_1) m.Ψ) -/ simp [sum_F, f, CAR.g]
    --> i : ℕ;  x✝¹ : i ∈ range NB;  h : i ∉ range 40;  j : ℕ;  x✝ : j ∈ range NB
    --> ⊢ (f j * zb β α i j) • m.g j i = 0
    · by_cases z : nz i j = 0; /-> z : nz i j = 0 -/ simp [zb, zz_zero (z.le.trans α.zero_le)]
      --> z : ¬nz i j = 0
      have := nz_pos z; rw [mem_range] at h; /-> h : ¬i < 40;  this : adf (ol i) (ol j) < 5 ∧ (i < MP ∨ j < 40) ∧ (j < MP ∨ i < 40) -/ simp [f, show ¬MP ≤ j by omega]
  rw [zb_rows F _ (fun β α i => wB β.1 β.2 α i) _ (fun _ h => mem_range.2 (mem_Ico.1 h).2)] at r
  --> r : … ≤ ∑ j ∈ Ico MP NB, ∑ k ∈ Ico MP NB, (if sec j = sec k then ∑ i ∈ range 40, ∑ α ∈ range (nzT i j), zz i j α * (wB (ol i + 4 - ol j, (op i + op j) % 2).1 (ol i + 4 - ol j, (op i + op j) % 2).2 α i * zz i k α) else 0) * ⟪(m.a j) m.Ψ, (m.a k) m.Ψ⟫
  simp only [← CAR.γ.eq_1] at r; rw [← Q1_F] at r
  --> r : … ≤ Q1 m fun i j => if MP ≤ i ∧ MP ≤ j then ∑ x ∈ range 40, ∑ x_1 ∈ range (nzT x i), zz x i x_1 * (wB (ol x + 4 - ol i) ((op x + op i) % 2) x_1 x * zz x j x_1) else 0
  have w : W (fun _ _ _ _ => 1) = W (fun i j a b => (1 - f a) * (1 - f b)) + W (fun i j a b => (1 - f i) * (1 - f j)) -
      W (fun i j a b => (1 - f i) * (1 - f j) * ((1 - f a) * (1 - f b))) + W (fun i j a b => f a * f j) + W fun i j a b => f b * f i := by
    simp only [W, ← sum_add_distrib, ← sum_sub_distrib]; refine sum_congr rfl fun ⟨⟨i, j⟩, a, b⟩ _ => ?_
    --> x✝¹ : (ℕ × ℕ) × ℕ × ℕ;  i j a b : ℕ;  x✝ : ((i, j), a, b) ∈ sq2 NB ×ˢ sq2 NB  ⊢ (long)
    by_cases z : nz i a = 0 ∨ nz j b = 0
    --> z : nz i a = 0 ∨ nz j b = 0  ⊢ (long)
    · simp [show T i j a b = 0 by rcases z with z | z <;> simp [T, Z4, nzT, z]]
    --> z : ¬(nz i a = 0 ∨ nz j b = 0)  ⊢ (long)
    have := nz_pos (not_or.1 z).1; have := nz_pos (not_or.1 z).2; have := F.1
    --> this✝¹ : adf (ol i) (ol a) < 5 ∧ (i < MP ∨ a < 40) ∧ (a < MP ∨ i < 40)
    --> this✝ : adf (ol j) (ol b) < 5 ∧ (j < MP ∨ b < 40) ∧ (b < MP ∨ j < 40);  this : 40 ≤ MP ∧ MP ≤ NB
    --> ⊢ (long)
    simp only [f]; split_ifs <;> first | omega | ring
  --> w : (W fun x x_1 x_2 x_3 => 1) = ((((W fun i j a b => (1 - f a) * (1 - f b)) + W fun i j a b => (1 - f i) * (1 - f j)) - W fun i j a b => (1 - f i) * (1 - f j) * ((1 - f a) * (1 - f b))) + W fun i j a b => f a * f j) + W fun i j a b => f b * f i
  rw [s1 fun i j a b => (1 - f i) * (1 - f j), s2 fun i j a b => f b * f i] at w
  --> w : (W fun x x_1 x_2 x_3 => 1) = (((… + W fun i j a b => (1 - f a) * (1 - f b)) - …) + W fun i j a b => f a * f j) + W fun i j a b => f a * f j
  have fP (g : ℕ → ℝ) : ∑ i ∈ range NB, (1 - f i) * g i = ∑ i ∈ range MP, g i := by
    rw [sum_P F]; /-> ⊢ ∑ i ∈ range NB, (1 - f i) * g i = ∑ i ∈ range NB, if i < MP then g i else 0 -/ exact sum_congr rfl fun i _ => by simp only [f]; /-> i : ℕ;  x✝ : i ∈ range NB  ⊢ (1 - if MP ≤ i then 1 else 0) * g i = if i < MP then g i else 0 -/ split_ifs <;> first | omega | simp
  have t (n) : ∑ i ∈ range n, ∑ j ∈ range n, ∑ a ∈ range MP, ∑ b ∈ range MP, T i j a b = 2 * ∑ y ∈ lt2 n, ∑ x ∈ lt2 MP,
      (if key y.1 y.2 = key x.1 x.2 then Z4 y.1 y.2 x.1 x.2 - Z4 y.1 y.2 x.2 x.1 else 0) * m.Γ y.1 y.2 x.1 x.2 := by
    simp only [T, m.sum_Γ, mul_sum]; refine sum2_congr fun y _ x _ => ?_
    --> y : ℕ × ℕ;  x✝¹ : y ∈ lt2 n;  x : ℕ × ℕ;  x✝ : x ∈ lt2 MP
    --> ⊢ (((if key y.1 y.2 = key x.1 x.2 then Z4 y.1 y.2 x.1 x.2 else 0) - if key y.1 y.2 = key x.2 x.1 then Z4 y.1 y.2 x.2 x.1 else 0) - ((if key y.2 y.1 = key x.1 x.2 then Z4 y.2 y.1 x.1 x.2 else 0) - if key y.2 y.1 = key x.2 x.1 then Z4 y.2 y.1 x.2 x.1 else 0)) * m.Γ y.1 y.2 x.1 x.2 = 2 * (… * m.Γ y.1 y.2 x.1 x.2)
    simp only [key_comm y.2, key_comm x.2, Z4_eq, mul_comm (zz y.2 _ _)]; split_ifs <;> ring
  have w1 : W (fun i j a b => (1 - f a) * (1 - f b)) = _ := Eq.trans (by simp only [W, sum_product, sum_sq2, mul_assoc, ← mul_sum, fP]) (t NB)
  --> w1 : (W fun i j a b => (1 - f a) * (1 - f b)) = 2 * ∑ y ∈ lt2 NB, ∑ x ∈ lt2 MP, (if key y.1 y.2 = key x.1 x.2 then Z4 y.1 y.2 x.1 x.2 - Z4 y.1 y.2 x.2 x.1 else 0) * m.Γ y.1 y.2 x.1 x.2
  have w2 : W (fun i j a b => (1 - f i) * (1 - f j) * ((1 - f a) * (1 - f b))) = _ :=
    Eq.trans (by simp only [W, sum_product, sum_sq2, mul_assoc, ← mul_sum, fP]) (t MP)
  --> w2 : (W fun i j a b => (1 - f i) * (1 - f j) * ((1 - f a) * (1 - f b))) = 2 * ∑ y ∈ lt2 MP, ∑ x ∈ lt2 MP, (if key y.1 y.2 = key x.1 x.2 then Z4 y.1 y.2 x.1 x.2 - Z4 y.1 y.2 x.2 x.1 else 0) * m.Γ y.1 y.2 x.1 x.2
  rw [sum_ext F] at w1; rw [Q2_swap m fun a b p q => Z4 p q a b - Z4 p q b a]
  --> w1 : … = 2 * (∑ y ∈ lt2 MP, … + ∑ y ∈ lt2 NB, if MP ≤ y.2 then ∑ x ∈ lt2 MP, (if key y.1 y.2 = key x.1 x.2 then Z4 y.1 y.2 x.1 x.2 - Z4 y.1 y.2 x.2 x.1 else 0) * m.Γ y.1 y.2 x.1 x.2 else 0)
  --> ⊢ (Q1 m h1Z + ∑ y ∈ lt2 MP, … + 2 * ∑ y ∈ lt2 NB, if MP ≤ y.2 then ∑ x ∈ lt2 MP, (if key y.1 y.2 = key x.1 x.2 then Z4 y.1 y.2 x.1 x.2 - Z4 y.1 y.2 x.2 x.1 else 0) * m.Γ y.1 y.2 x.1 x.2 else 0) ≤ -ZN m / 2
  have q : Q1 m h1Z = Q1 m fun j k => f j * f k * ZTZ j k - 1 / 2 * ZTZ j k - if MP ≤ j ∧ MP ≤ k then ∑ h ∈ range 40, ∑ α ∈ range (nzT h j),
      zz h j α * (wB (ol h + 4 - ol j) ((op h + op j) % 2) α h * zz h k α) else 0 := by
    congr 1; ext j k; simp only [h1Z, f]; /-> j k : ℕ  ⊢ (if MP ≤ j ∧ MP ≤ k then ZTZ j k / 2 - ∑ h ∈ range 40, ∑ al ∈ range (nzT h j), zz h j al * (wB (ol h + 4 - ol j) ((op h + op j) % 2) al h * zz h k al) else -(ZTZ j k / 2)) = ((if MP ≤ j then 1 else 0) * if MP ≤ k then 1 else 0) * ZTZ j k - 1 / 2 * ZTZ j k - … -/ split_ifs <;> first | omega | ring
  rw [q, Q1_sub, Q1_sub, Q1_mul]; /-> ⊢ (((Q1 m fun j k => f j * f k * ZTZ j k) - 1 / 2 * Q1 m ZTZ - Q1 m fun j k => if MP ≤ j ∧ MP ≤ k then ∑ h ∈ range 40, ∑ α ∈ range (nzT h j), zz h j α * (wB (ol h + 4 - ol j) ((op h + op j) % 2) α h * zz h k α) else 0) + … + …) ≤ -ZN m / 2 -/ linarith
end Be
end
end

-- Module Tail
section
/-! The short-range repulsion lies above a finite-rank operator, less some kinetic energy. -/
noncomputable section
namespace Be
open Finset Numerics RealInnerProductSpace Filter Topology
variable {S : Finset Ix} {Φ : FV}
theorem Hom.sum {n} {ι : Type} {s : Finset ι} {v : ι → FV} (h : ∀ i, Hom n (v i)) : Hom n (∑ i ∈ s, v i) :=
  fun k hk => by ext z; /-> z : Fin k → Pt  ⊢ Vec.part (∑ i ∈ s, v i) k z = 0 z -/ simp [part_sum, h _ k hk]
def Rm : ℕ ⊕ Ix → Ix → ℝ := Sum.elim cφ fun i e => (if i = e then 1 else 0) - ∑ I ∈ range NB, cφ I i * cφ I e
def τJ : ℕ ⊕ Ix → ℤ × ℕ := Sum.elim τo Prod.fst
theorem Rm_zero {p e} (h : τJ p ≠ e.1) : Rm p e = 0 := by
  have k (I) (e : Ix) (h : τo I ≠ e.1) : cφ I e = 0 := sum_eq_zero fun _ _ => if_neg fun k => h (by rw [k])
  rcases p with I | i; /-> I : ℕ;  h : τJ (Sum.inl I) ≠ e.1  ⊢ Rm (Sum.inl I) e = 0 -/ exact k I e h
  --> i : Ix;  h : τJ (Sum.inr i) ≠ e.1  ⊢ Rm (Sum.inr i) e = 0
  simp only [Rm, Sum.elim_inr]; rw [if_neg (by rintro rfl; exact h rfl), sum_eq_zero fun I _ => ?_, sub_zero]
  --> I : ℕ;  x✝ : I ∈ range NB  ⊢ cφ I i * cφ I e = 0
  by_cases a : τo I = i.1
  --> a : τo I = i.1
  · rw [k I e (a ▸ h), mul_zero]
  --> a : ¬τo I = i.1
  · rw [k I i a, zero_mul]
theorem frame (F : Bas.Facts) (h : Big S) (ω : ℤ × ℕ → ℝ) (x y : Ix → FV) :
    ∑ p ∈ (range NB).disjSum S, ω (τJ p) * ⟪∑ e ∈ S, Rm p e • x e, ∑ e ∈ S, Rm p e • y e⟫ = ∑ e ∈ S, ω e.1 * ⟪x e, y e⟫ := by
  simp only [inner_sums, mul_sum]; rw [sum_comm]; refine sum_congr rfl fun e he => ?_
  --> e : Ix;  he : e ∈ S
  --> ⊢ ∑ x_1 ∈ (range NB).disjSum S, ∑ i ∈ S, ω (τJ x_1) * (Rm x_1 e * Rm x_1 i * ⟪x e, y i⟫) = ω e.1 * ⟪x e, y e⟫
  have a (p) (c d : ℝ) : ω (τJ p) * (Rm p e * c * d) = Rm p e * c * (ω e.1 * d) := by
    by_cases k : τJ p = e.1; rw [k]; ring; /-> k : ¬τJ p = e.1 -/ simp [Rm_zero k]
  have b (e') (he' : e' ∈ S) : ∑ p ∈ (range NB).disjSum S, Rm p e * Rm p e' = if e = e' then 1 else 0 := by
    have : ∑ i ∈ S, (∑ I ∈ range NB, cφ I i * cφ I e) * ∑ I ∈ range NB, cφ I i * cφ I e' = ∑ I ∈ range NB, cφ I e * cφ I e' := by
      simp only [sum_mul_sum]; rw [sum_comm]; refine sum_congr rfl fun I hI => ?_
      --> I : ℕ;  hI : I ∈ range NB
      --> ⊢ ∑ x ∈ S, ∑ j ∈ range NB, cφ I x * cφ I e * (cφ j x * cφ j e') = cφ I e * cφ I e'
      rw [sum_comm, sum_congr rfl fun J hJ => show _ = dl I J * (cφ I e * cφ J e') by
        rw [← h.orth F (mem_range.1 hI) (mem_range.1 hJ), sum_mul]; /-> ⊢ ∑ x ∈ S, cφ I x * cφ I e * (cφ J x * cφ J e') = ∑ i ∈ S, cφ I i * cφ J i * (cφ I e * cφ J e') -/ exact sum_congr rfl fun _ _ => by ring]
      --> ⊢ ∑ J ∈ range NB, dl I J * (cφ I e * cφ J e') = cφ I e * cφ I e'
      simp [dl, hI, -mem_range]
    simp only [sum_disjSum, Rm, Sum.elim_inl, Sum.elim_inr, sub_mul, mul_sub, sum_sub_distrib, this, ite_mul, mul_ite, one_mul, mul_one,
      zero_mul, mul_zero, sum_ite_eq', he, he', if_true, mul_comm (cφ _ e') (cφ _ e), eq_comm (a := e')]; /-> ⊢ ∑ x ∈ range NB, cφ x e * cφ x e' + ((if e = e' then 1 else 0) - ∑ x ∈ range NB, cφ x e * cφ x e' - (∑ x ∈ range NB, cφ x e * cφ x e' - ∑ x ∈ range NB, cφ x e * cφ x e')) = if e = e' then 1 else 0 -/ ring
  rw [sum_comm]; simp only [a, ← sum_mul]; rw [sum_congr rfl fun e' he' => by rw [b e' he']]; /-> ⊢ ∑ e' ∈ S, (if e = e' then 1 else 0) * (ω e.1 * ⟪x e, y e'⟫) = ω e.1 * ⟪x e, y e⟫ -/ simp [he]
def Fr2 (S : Finset Ix) (u : Ix × Ix → FV) (p q : ℕ ⊕ Ix) : FV := ∑ j ∈ S, Rm q j • ∑ i ∈ S, Rm p i • u (i, j)
theorem frame2 (F : Bas.Facts) (h : Big S) (ω : ℤ × ℕ → ℤ × ℕ → ℝ) (x y : Ix × Ix → FV) : ∑ i ∈ S ×ˢ S, ω i.1.1 i.2.1 * ⟪x i, y i⟫ =
    ∑ p ∈ (range NB).disjSum S, ∑ q ∈ (range NB).disjSum S, ω (τJ p) (τJ q) * ⟪Fr2 S x p q, Fr2 S y p q⟫ := by
  simp only [Fr2, fun p => frame F h (ω (τJ p))]; rw [sum_comm, sum_product_right]
  --> ⊢ ∑ y_1 ∈ S, ∑ x_1 ∈ S, ω (x_1, y_1).1.1 (x_1, y_1).2.1 * ⟪x (x_1, y_1), y (x_1, y_1)⟫ = ∑ y_1 ∈ S, ∑ x_1 ∈ (range NB).disjSum S, ω (τJ x_1) y_1.1 * ⟪∑ i ∈ S, Rm x_1 i • x (i, y_1), ∑ i ∈ S, Rm x_1 i • y (i, y_1)⟫
  exact sum_congr rfl fun j _ => (frame F h (ω · j.1) _ _).symm
def ΛL (t : ℤ × ℕ) : ℝ := if 49 ≤ t.1 then 0 else if Listed t then Lam t.1.toNat t.2 else 2600
theorem ΛL_nonneg (K : Ker.Facts) (t) : 0 ≤ ΛL t := by
  unfold ΛL; split_ifs with _ h; rfl; unfold Listed at h; exact (K.1 _ (by omega) _ h.2.2).1; /-> _ : ¬49 ≤ t.1;  h : ¬Listed t  ⊢ 0 ≤ 2600 -/ norm_num
theorem amp_zf (t u s K a b c d) : amp t u (zf K a c) (zf K b d) s =
    ∑ l ∈ range K, d l * ∑ k ∈ range K, c k * amp t u (cm (2 * k + a)) (cm (2 * l + b)) s := by
  have e (a c x P) : mo (fun z => zf K a c z * χz x z) P = ∑ k ∈ range K, c k * mo (fun z => cm (2 * k + a) z * χz x z) P := by
    simp only [zf, sum_mul, mul_assoc]; /-> ⊢ mo (fun z => ∑ x_1 ∈ range K, c x_1 * (cm (2 * x_1 + a) z * χz x z)) P = … -/ exact mo_sum _ (by fun_prop) _
  simp (disch := fun_prop) only [amp, zi2_GN, e]
  --> ⊢ ∑ x ∈ range 7, TW x t u s * ∑ x_1 ∈ range 889, kW x x_1 * ((∑ k ∈ range K, c k * mo (fun z => cm (2 * k + a) z * χz s.1 z) x_1) * ∑ k ∈ range K, d k * mo (fun z => cm (2 * k + b) z * χz s.2 z) x_1) = ∑ x ∈ range K, d x * ∑ x_1 ∈ range K, c x_1 * ∑ x_2 ∈ range 7, TW x_2 t u s * ∑ P ∈ range 889, kW x_2 P * (mo (fun z => cm (2 * x_1 + a) z * χz s.1 z) P * mo (fun z => cm (2 * x + b) z * χz s.2 z) P)
  simp only [mul_sum, sum_mul]
  --> ⊢ ∑ x ∈ range 7, ∑ x_1 ∈ range 889, ∑ x_2 ∈ range K, ∑ i ∈ range K, TW x t u s * (kW x x_1 * (c i * mo (fun z => cm (2 * i + a) z * χz s.1 z) x_1 * (d x_2 * mo (fun z => cm (2 * x_2 + b) z * χz s.2 z) x_1))) = ∑ x ∈ range K, ∑ x_1 ∈ range K, ∑ x_2 ∈ range 7, ∑ i ∈ range 889, d x * (c x_1 * (TW x_2 t u s * (kW x_2 i * (mo … i * mo … i))))
  simp only [sum_comm (s := range 889) (t := range K), sum_comm (s := range 7) (t := range K)]
  --> ⊢ ∑ x ∈ range K, ∑ y ∈ range K, ∑ x_1 ∈ range 7, ∑ x_2 ∈ range 889, TW x_1 t u s * (kW x_1 x_2 * (c y * mo (fun z => cm (2 * y + a) z * χz s.1 z) x_2 * (d x * mo … x_2))) = ∑ x ∈ range K, ∑ x_1 ∈ range K, ∑ x_2 ∈ range 7, ∑ i ∈ range 889, d x * (c x_1 * (TW x_2 t u s * (kW x_2 i * (mo (fun z => cm (2 * x_1 + a) z * χz s.1 z) i * mo (fun z => cm (2 * x + b) z * χz s.2 z) i))))
  exact sum_congr rfl fun _ _ => sum_congr rfl fun _ _ => sum_congr rfl fun _ _ => sum_congr rfl fun _ _ => by ring

theorem tail (F : Bas.Facts) (K : Ker.Facts) {m} (L : Link Φ m) {X : Finset (ℕ × ℕ)} (hX : ∀ s ∈ X, OK s ∧ op s.1 < 2 ∧ op s.2 < 2)
    {v : ℕ × ℕ → FV} (hv : ∀ s, Hom 38 (v s)) {Bd : ℝ} (hB : ∀ S : Finset Ix, ∑ i ∈ S, ΛL i.1 * ns (An (ee i) Φ) ≤ Bd) :
    ∑ i ∈ range NB, ∑ j ∈ range NB, (2 * ⟪m.u i j, ∑ s ∈ X, C0 i j s.1 s.2 • v s⟫ + lam (τo i) (τo j) * ns (∑ s ∈ X, C0 i j s.1 s.2 • v s)) -
      ∑ s ∈ X, ∑ t ∈ X, Kc s t * ⟪v s, v t⟫ ≤
      E2 38 w0 Φ + 2 * (Bd - ∑ i ∈ range NB, (Lam (ol i) (ov i) - Lm2 (ol i) (ov i)) * m.γ i i) := by
  choose! M hM hS using fun s (hs : s ∈ X) t (ht : t ∈ X) => closure (hX s hs).1 (hX t ht).1
  --> M : ℕ × ℕ → ℕ × ℕ → ℝ;  hM : ∀ s ∈ X, ∀ t ∈ X, (ip (χ2 s) fun p => ↑(w3 p) * χ2 t p) = ↑(M s t)
  --> hS : ∀ s ∈ X, ∀ t ∈ X, HasSum (fun i => lam i.1.1 i.2.1 * (ra s i * ra t i)) (Kc s t - M s t)
  obtain ⟨T, h1, h2⟩ := L.hom.pair (n := 38) w0_bdd wN_bdd w3_bdd w_le X tame_χ2 bx_χ2 hv (r := ra)
    (fun s _ i => ip_amp _ _ _ (cm_cont _) (cm_cont _)) hM
  --> T : ℝ;  h1 : HasSum (fun i => ⟪(An (ee i.2)) ((An (ee i.1)) Φ), ∑ s ∈ X, ra s i • v s⟫) T
  --> h2 : 2 * T - ∑ s ∈ X, ∑ t ∈ X, M s t * ⟪v s, v t⟫ ≤ E2 38 w0 Φ
  let g (i : Ix × Ix) := ∑ s ∈ X, ra s i • v s
  let u (i : Ix × Ix) := An (ee i.2) (An (ee i.1) Φ)
  have h3 : HasSum (fun i : Ix × Ix => lam i.1.1 i.2.1 * ⟪g i, g i⟫) _ :=
    (hasSum_sum fun s hs => hasSum_sum fun t ht => (hS s hs t ht).mul_right ⟪v s, v t⟫).congr_fun fun i => by
      --> i : Ix × Ix
      --> ⊢ lam i.1.1 i.2.1 * ⟪g i, g i⟫ = ∑ i_1 ∈ X, ∑ i_2 ∈ X, lam i.1.1 i.2.1 * (ra i_1 i * ra i_2 i) * ⟪v i_1, v i_2⟫
      simp only [g, inner_sums, mul_sum, mul_assoc]
  --> h3 : HasSum (fun i => lam i.1.1 i.2.1 * ⟪g i, g i⟫) (∑ i ∈ X, ∑ i_1 ∈ X, (Kc i i_1 - M i i_1) * ⟪v i, v i_1⟫)
  simp only [sub_mul (Kc _ _), sum_sub_distrib] at h3
  --> h3 : HasSum … (∑ x ∈ X, ∑ x_1 ∈ X, Kc x x_1 * ⟪v x, v x_1⟫ - ∑ x ∈ X, ∑ x_1 ∈ X, M x x_1 * ⟪v x, v x_1⟫)
  have lim := ((h1.mul_left 2).add h3).comp (tendsto_finset_prod_atTop.comp tendsto_atTop_diagonal)
  --> lim : Tendsto ((fun s => ∑ b ∈ s, (fun b => 2 * ⟪(An (ee b.2)) ((An (ee b.1)) Φ), ∑ s ∈ X, ra s b • v s⟫ + lam b.1.1 b.2.1 * ⟪g b, g b⟫) b) ∘ (fun p => p.1 ×ˢ p.2) ∘ fun a => (a, a)) atTop (𝓝 (2 * T + (∑ x ∈ X, ∑ x_1 ∈ X, Kc x x_1 * ⟪v x, v x_1⟫ - ∑ x ∈ X, ∑ x_1 ∈ X, M x x_1 * ⟪v x, v x_1⟫)))
  suffices _ ≤ 2 * T + (∑ s ∈ X, ∑ t ∈ X, Kc s t * ⟪v s, v t⟫ - ∑ s ∈ X, ∑ t ∈ X, M s t * ⟪v s, v t⟫) +
    2 * (Bd - ∑ i ∈ range NB, (Lam (ol i) (ov i) - Lm2 (ol i) (ov i)) * m.γ i i) from sub_le_iff_le_add.2 (le_trans this (by linarith))
  --> ⊢ … ≤ 2 * T + (… - ∑ s ∈ X, ∑ t ∈ X, M s t * ⟪v s, v t⟫) + …
  refine ge_of_tendsto (lim.add_const _) (eventually_big.mono fun S big => ?_)
  --> S : Finset Ix;  big : Big S
  --> ⊢ … ≤ ((fun s => ∑ b ∈ s, (fun b => 2 * ⟪(An (ee b.2)) ((An (ee b.1)) Φ), ∑ s ∈ X, ra s b • v s⟫ + lam b.1.1 b.2.1 * ⟪g b, g b⟫) b) ∘ (fun p => p.1 ×ˢ p.2) ∘ fun a => (a, a)) S + …
  show _ ≤ ∑ i ∈ S ×ˢ S, (2 * ⟪u i, g i⟫ + lam i.1.1 i.2.1 * ⟪g i, g i⟫) + _
  --> ⊢ … ≤ ∑ i ∈ S ×ˢ S, (2 * ⟪u i, g i⟫ + lam i.1.1 i.2.1 * ⟪g i, g i⟫) + …
  rw [sum_add_distrib (s := S ×ˢ S), frame2 F big lam, frame2 F big fun _ _ => 2]
  --> ⊢ … ≤ ∑ p ∈ (range NB).disjSum S, ∑ q ∈ (range NB).disjSum S, 2 * ⟪Fr2 S u p q, Fr2 S g p q⟫ + ∑ p ∈ (range NB).disjSum S, ∑ q ∈ (range NB).disjSum S, lam (τJ p) (τJ q) * ⟪Fr2 S g p q, Fr2 S g p q⟫ + …
  let b : ℕ ⊕ Ix → ℝ := Sum.elim (fun i => Lm2 (ol i) (ov i)) fun i => ΛL i.1
  have li {i} (h : i < NB) : Listed (τo i) := by have := bB F h; simp only [Listed, τo]; /-> this : ol i < 49 ∧ ov i < 4 ∧ op i < 2  ⊢ 0 ≤ ↑(ol i) ∧ ↑(ol i) < 49 ∧ ov i < 4 -/ omega
  have ΛE {t} (h : Listed t) : ΛL t = Lam t.1.toNat t.2 := by rw [ΛL, if_neg h.2.1.not_ge, if_pos h]
  have b0 : ∀ p ∈ (range NB).disjSum S, 0 ≤ b p := by
    rintro (i | i) h
    --> i : ℕ;  h : Sum.inl i ∈ (range NB).disjSum S  ⊢ 0 ≤ b (Sum.inl i)
    · have := bB F (i := i) (by simpa using h); /-> this : ol i < 49 ∧ ov i < 4 ∧ op i < 2 -/ exact (K.1 _ this.1 _ this.2.1).2
    --> i : Ix;  h : Sum.inr i ∈ (range NB).disjSum S  ⊢ 0 ≤ b (Sum.inr i)
    · exact ΛL_nonneg K _
  have c1 : ∑ p ∈ (range NB).disjSum S, ∑ q ∈ (range NB).disjSum S, b p / 39 * ns (Fr2 S u p q) ≤
      Bd - ∑ i ∈ range NB, (Lam (ol i) (ov i) - Lm2 (ol i) (ov i)) * m.γ i i := by
    trans ∑ p ∈ (range NB).disjSum S, b p * ns (∑ i ∈ S, Rm p i • An (ee i) Φ)
    --> ⊢ … ≤ ∑ p ∈ (range NB).disjSum S, b p * ns (∑ i ∈ S, Rm p i • (An (ee i)) Φ)
    · refine sum_le_sum fun p hp => ?_
      --> p : ℕ ⊕ Ix;  hp : p ∈ (range NB).disjSum S
      --> ⊢ ∑ q ∈ (range NB).disjSum S, b p / 39 * ns (Fr2 S u p q) ≤ b p * ns (∑ i ∈ S, Rm p i • (An (ee i)) Φ)
      have a := (Hom.sum (s := S) fun i => (L.hom.an (par_ee.tame i)).smul (Rm p i)).count (n := 38) S
      --> a : ∑ i ∈ S, ⟪(An (ee i)) (∑ i ∈ S, Rm p i • (An (ee i)) Φ), (An (ee i)) (∑ i ∈ S, Rm p i • (An (ee i)) Φ)⟫ ≤ (↑38 + 1) * ⟪∑ i ∈ S, Rm p i • (An (ee i)) Φ, ∑ i ∈ S, Rm p i • (An (ee i)) Φ⟫
      have c := frame F big (fun _ => 1) (fun j => ∑ i ∈ S, Rm p i • u (i, j)) (fun j => ∑ i ∈ S, Rm p i • u (i, j))
      --> c : ∑ p_1 ∈ (range NB).disjSum S, 1 * ⟪∑ e ∈ S, Rm p_1 e • ∑ i ∈ S, Rm p i • u (i, e), ∑ e ∈ S, Rm p_1 e • ∑ i ∈ S, Rm p i • u (i, e)⟫ = ∑ e ∈ S, 1 * ⟪∑ i ∈ S, Rm p i • u (i, e), ∑ i ∈ S, Rm p i • u (i, e)⟫
      simp only [one_mul] at c; simp only [map_sum, map_smul] at a
      --> c : ∑ x ∈ (range NB).disjSum S, ⟪∑ e ∈ S, Rm x e • ∑ i ∈ S, Rm p i • u (i, e), ∑ e ∈ S, Rm x e • ∑ i ∈ S, Rm p i • u (i, e)⟫ = ∑ x ∈ S, ⟪∑ i ∈ S, Rm p i • u (i, x), ∑ i ∈ S, Rm p i • u (i, x)⟫
      --> a : ∑ x ∈ S, ⟪∑ x_1 ∈ S, Rm p x_1 • (An (ee x)) ((An (ee x_1)) Φ), ∑ x_1 ∈ S, Rm p x_1 • (An (ee x)) ((An (ee x_1)) Φ)⟫ ≤ …
      rw [← mul_sum]; simp only [ns, Fr2, c]; push_cast at a; have := b0 p hp; /-> a : … ≤ (38 + 1) * …;  this : 0 ≤ b p  ⊢ b p / 39 * ∑ x ∈ S, ⟪∑ i ∈ S, Rm p i • u (i, x), ∑ i ∈ S, Rm p i • u (i, x)⟫ ≤ b p * ⟪∑ i ∈ S, Rm p i • (An (ee i)) Φ, ∑ i ∈ S, Rm p i • (An (ee i)) Φ⟫ -/ linear_combination b p / 39 * a
    --> ⊢ ∑ p ∈ (range NB).disjSum S, b p * ns (∑ i ∈ S, Rm p i • (An (ee i)) Φ) ≤ …
    refine le_sub_iff_add_le.2 (le_trans (le_of_eq ?_) ((frame F big ΛL _ _).trans_le (hB S)))
    --> ⊢ … + … = ∑ p ∈ (range NB).disjSum S, ΛL (τJ p) * ⟪∑ e ∈ S, Rm p e • (An (ee e)) Φ, ∑ e ∈ S, Rm p e • (An (ee e)) Φ⟫
    rw [sum_disjSum, sum_disjSum, add_right_comm, ← sum_add_distrib]; refine congrArg₂ _ (sum_congr rfl fun i hi => ?_) rfl
    --> i : ℕ;  hi : i ∈ range NB
    --> ⊢ b (Sum.inl i) * ns (∑ i_1 ∈ S, Rm (Sum.inl i) i_1 • (An (ee i_1)) Φ) + … = ΛL (τJ (Sum.inl i)) * ⟪∑ e ∈ S, Rm (Sum.inl i) e • (An (ee e)) Φ, ∑ e ∈ S, Rm (Sum.inl i) e • (An (ee e)) Φ⟫
    rw [mem_range] at hi
    --> hi : i < NB
    simp only [b, Rm, τJ, Sum.elim_inl, big.sum hi, ← An_φo, ΛE (li hi), CAR.γ, L.a i hi, L.Ψ, ns]; simp only [τo, Int.toNat_natCast]; /-> ⊢ Lm2 (ol i) (ov i) * ⟪(An (φo i)) Φ, (An (φo i)) Φ⟫ + … * ⟪(An (φo i)) Φ, (An (φo i)) Φ⟫ = Lam (ol i) (ov i) * ⟪(An (φo i)) Φ, (An (φo i)) Φ⟫ -/ ring
  have sw (p q) : ns (Fr2 S u p q) = ns (Fr2 S u q p) := by
    rw [← ns_neg]; congr 1; simp only [Fr2, smul_sum, ← sum_neg_distrib]; rw [sum_comm]
    --> ⊢ ∑ y ∈ S, ∑ x ∈ S, -(Rm q x • Rm p y • u (y, x)) = ∑ x ∈ S, ∑ x_1 ∈ S, Rm p x • Rm q x_1 • u (x_1, x)
    exact sum_congr rfl fun i _ => sum_congr rfl fun j _ => by rw [show u (i, j) = -u (j, i) from remove_remove ..]; /-> i : Ix;  x✝¹ : i ∈ S;  j : Ix;  x✝ : j ∈ S  ⊢ -(Rm q j • Rm p i • -u (j, i)) = Rm p i • Rm q j • u (j, i) -/ module
  have c2 := c1; rw [sum_comm] at c2
  --> c2 : ∑ y ∈ (range NB).disjSum S, ∑ x ∈ (range NB).disjSum S, b x / 39 * ns (Fr2 S u x y) ≤ Bd - ∑ i ∈ range NB, (Lam (ol i) (ov i) - Lm2 (ol i) (ov i)) * m.γ i i
  have pw : ∀ p ∈ (range NB).disjSum S, ∀ q ∈ (range NB).disjSum S,
      (if p.isLeft ∧ q.isLeft then 2 * ⟪Fr2 S u p q, Fr2 S g p q⟫ + lam (τJ p) (τJ q) * ns (Fr2 S g p q) else 0) ≤
      2 * ⟪Fr2 S u p q, Fr2 S g p q⟫ + lam (τJ p) (τJ q) * ⟪Fr2 S g p q, Fr2 S g p q⟫ + (b p / 39 * ns (Fr2 S u p q) + b q / 39 * ns (Fr2 S u q p)) := by
    intro p hp q hq
    --> p : ℕ ⊕ Ix;  hp : p ∈ (range NB).disjSum S;  q : ℕ ⊕ Ix;  hq : q ∈ (range NB).disjSum S
    have bp := b0 p hp; have bq := b0 q hq; have n0 := ns_nonneg (Fr2 S u p q)
    --> bp : 0 ≤ b p;  bq : 0 ≤ b q;  n0 : 0 ≤ ns (Fr2 S u p q)
    rw [← sw p q]; split_ifs with h
    --> h : p.isLeft = true ∧ q.isLeft = true
    --> ⊢ … ≤ … + (b p / 39 * ns (Fr2 S u p q) + b q / 39 * ns (Fr2 S u p q))
    · exact le_add_of_nonneg_right (by positivity)
    --> h : ¬(p.isLeft = true ∧ q.isLeft = true)
    --> ⊢ 0 ≤ … + (b p / 39 * ns (Fr2 S u p q) + b q / 39 * ns (Fr2 S u p q))
    by_cases z : 49 ≤ (τJ p).1 + (τJ q).1
    --> z : 49 ≤ (τJ p).1 + (τJ q).1
    · rw [show Fr2 S g p q = 0 from sum_eq_zero fun j _ => ?_]; simp; /-> ⊢ 0 ≤ b p / 39 * ns (Fr2 S u p q) + b q / 39 * ns (Fr2 S u p q) -/ positivity
      --> j : Ix;  x✝ : j ∈ S  ⊢ Rm q j • ∑ i ∈ S, Rm p i • g (i, j) = 0
      by_cases a : τJ q = j.1; swap; /-> a : ¬τJ q = j.1 -/ rw [Rm_zero a, zero_smul]
      --> a : τJ q = j.1
      refine smul_eq_zero_of_right _ (sum_eq_zero fun i _ => ?_)
      --> i : Ix;  x✝ : i ∈ S
      by_cases c : τJ p = i.1; swap; /-> c : ¬τJ p = i.1 -/ rw [Rm_zero c, zero_smul]
      --> c : τJ p = i.1
      refine smul_eq_zero_of_right _ (sum_eq_zero fun s hs => ?_)
      --> s : ℕ × ℕ;  hs : s ∈ X  ⊢ ra s (i, j) • v s = 0
      have := (hX s hs).1.2.2; rw [a, c] at z
      --> z : 49 ≤ i.1.1 + j.1.1;  this : ol s.1 + ol s.2 < 49
      simp [ra, amp, TW_zero (t := i.1) (u := j.1) (hX s hs).1 (by omega)]
    --> z : ¬49 ≤ (τJ p).1 + (τJ q).1
    have key : 39 ≤ lam (τJ p) (τJ q) * (b p + b q) := by
      have un (p) (hp : p ∈ (range NB).disjSum S) (h : ¬Listed (τJ p)) (k : (τJ p).1 < 49) : b p = 2600 := by
        rcases p with i | i; /-> bp : 0 ≤ b p;  n0 : 0 ≤ ns (Fr2 S u p q);  z : ¬49 ≤ (τJ p).1 + (τJ q).1;  i : ℕ;  hp : Sum.inl i ∈ (range NB).disjSum S;  h : ¬Listed (τJ (Sum.inl i));  k : (τJ (Sum.inl i)).1 < 49  ⊢ b (Sum.inl i) = 2600 -/ exact absurd (li (by simpa using hp)) h
        --> bp : 0 ≤ b p;  n0 : 0 ≤ ns (Fr2 S u p q);  z : ¬49 ≤ (τJ p).1 + (τJ q).1;  i : Ix
        --> hp : Sum.inr i ∈ (range NB).disjSum S;  h : ¬Listed (τJ (Sum.inr i));  k : (τJ (Sum.inr i)).1 < 49
        --> ⊢ b (Sum.inr i) = 2600
        exact (if_neg k.not_ge).trans (if_neg h)
      rw [lam]; split_ifs with l
      --> l : Listed (τJ p) ∧ Listed (τJ q)
      --> ⊢ 39 ≤ ↑(lamN (τJ p).1.toNat (τJ p).2 (τJ q).1.toNat (τJ q).2) / 1000 * (b p + b q)
      · have k := K.2.2.1 (τJ p).1.toNat (by have := l.1.2.1; omega) _ l.1.2.2 (τJ q).1.toNat (by have := l.2.2.1; omega) _ l.2.2.2
        rcases p with i | i <;> rcases q with j | j
        --> i : ℕ;  hp : Sum.inl i ∈ (range NB).disjSum S;  bp : 0 ≤ b (Sum.inl i);  j : ℕ
        --> hq : Sum.inl j ∈ (range NB).disjSum S;  bq : 0 ≤ b (Sum.inl j)
        --> n0 : 0 ≤ ns (Fr2 S u (Sum.inl i) (Sum.inl j))
        --> h : ¬((Sum.inl i).isLeft = true ∧ (Sum.inl j).isLeft = true)
        --> z : ¬49 ≤ (τJ (Sum.inl i)).1 + (τJ (Sum.inl j)).1
        --> l : Listed (τJ (Sum.inl i)) ∧ Listed (τJ (Sum.inl j))
        --> ⊢ 39 ≤ ↑(lamN (τJ (Sum.inl i)).1.toNat (τJ (Sum.inl i)).2 (τJ (Sum.inl j)).1.toNat (τJ (Sum.inl j)).2) / 1000 * (b (Sum.inl i) + b (Sum.inl j))
        · simp at h
        --> i : ℕ;  hp : Sum.inl i ∈ (range NB).disjSum S;  bp : 0 ≤ b (Sum.inl i);  j : Ix
        --> hq : Sum.inr j ∈ (range NB).disjSum S;  bq : 0 ≤ b (Sum.inr j)
        --> n0 : 0 ≤ ns (Fr2 S u (Sum.inl i) (Sum.inr j))
        --> h : ¬((Sum.inl i).isLeft = true ∧ (Sum.inr j).isLeft = true)
        --> z : ¬49 ≤ (τJ (Sum.inl i)).1 + (τJ (Sum.inr j)).1
        --> l : Listed (τJ (Sum.inl i)) ∧ Listed (τJ (Sum.inr j))
        --> ⊢ 39 ≤ ↑(lamN (τJ (Sum.inl i)).1.toNat (τJ (Sum.inl i)).2 (τJ (Sum.inr j)).1.toNat (τJ (Sum.inr j)).2) / 1000 * (b (Sum.inl i) + b (Sum.inr j))
        · rw [show b (.inr j) = _ from ΛE l.2]; /-> ⊢ 39 ≤ … * (b (Sum.inl i) + Lam j.1.1.toNat j.1.2) -/ exact k.2.2.1.resolve_left (K.2.1 i (by simpa using hp))
        --> i : Ix;  hp : Sum.inr i ∈ (range NB).disjSum S;  bp : 0 ≤ b (Sum.inr i);  j : ℕ
        --> hq : Sum.inl j ∈ (range NB).disjSum S;  bq : 0 ≤ b (Sum.inl j)
        --> n0 : 0 ≤ ns (Fr2 S u (Sum.inr i) (Sum.inl j))
        --> h : ¬((Sum.inr i).isLeft = true ∧ (Sum.inl j).isLeft = true)
        --> z : ¬49 ≤ (τJ (Sum.inr i)).1 + (τJ (Sum.inl j)).1
        --> l : Listed (τJ (Sum.inr i)) ∧ Listed (τJ (Sum.inl j))
        --> ⊢ 39 ≤ ↑(lamN (τJ (Sum.inr i)).1.toNat (τJ (Sum.inr i)).2 (τJ (Sum.inl j)).1.toNat (τJ (Sum.inl j)).2) / 1000 * (b (Sum.inr i) + b (Sum.inl j))
        · rw [show b (.inr i) = _ from ΛE l.1]; /-> ⊢ 39 ≤ … * (Lam i.1.1.toNat i.1.2 + b (Sum.inl j)) -/ exact k.2.1.resolve_left (K.2.1 j (by simpa using hq))
        --> i : Ix;  hp : Sum.inr i ∈ (range NB).disjSum S;  bp : 0 ≤ b (Sum.inr i);  j : Ix
        --> hq : Sum.inr j ∈ (range NB).disjSum S;  bq : 0 ≤ b (Sum.inr j)
        --> n0 : 0 ≤ ns (Fr2 S u (Sum.inr i) (Sum.inr j))
        --> h : ¬((Sum.inr i).isLeft = true ∧ (Sum.inr j).isLeft = true)
        --> z : ¬49 ≤ (τJ (Sum.inr i)).1 + (τJ (Sum.inr j)).1
        --> l : Listed (τJ (Sum.inr i)) ∧ Listed (τJ (Sum.inr j))
        --> ⊢ 39 ≤ ↑(lamN (τJ (Sum.inr i)).1.toNat (τJ (Sum.inr i)).2 (τJ (Sum.inr j)).1.toNat (τJ (Sum.inr j)).2) / 1000 * (b (Sum.inr i) + b (Sum.inr j))
        · rw [show b (.inr i) = _ from ΛE l.1, show b (.inr j) = _ from ΛE l.2]; /-> ⊢ 39 ≤ … * (Lam i.1.1.toNat i.1.2 + Lam j.1.1.toNat j.1.2) -/ exact k.1
      --> l : ¬(Listed (τJ p) ∧ Listed (τJ q))  ⊢ 39 ≤ 15e-3 * (b p + b q)
      · rcases (by unfold Listed at l ⊢; omega : ¬Listed (τJ p) ∧ (τJ p).1 < 49 ∨ ¬Listed (τJ q) ∧ (τJ q).1 < 49) with k | k
        --> k : ¬Listed (τJ p) ∧ (τJ p).1 < 49
        · linarith [un p hp k.1 k.2]
        --> k : ¬Listed (τJ q) ∧ (τJ q).1 < 49
        · linarith [un q hq k.1 k.2]
    have l0 : 0 < lam (τJ p) (τJ q) := pos_of_mul_pos_left (lt_of_lt_of_le (by norm_num) key) (by positivity)
    have y := young (Fr2 S u p q) (Fr2 S g p q) (inv_pos.2 l0)
    --> y : -(2 * ⟪Fr2 S u p q, Fr2 S g p q⟫) ≤ (lam (τJ p) (τJ q))⁻¹ * ns (Fr2 S u p q) + (lam (τJ p) (τJ q))⁻¹⁻¹ * ns (Fr2 S g p q)
    rw [inv_inv, ns.eq_1 (Fr2 S g p q)] at y
    --> y : -(2 * ⟪Fr2 S u p q, Fr2 S g p q⟫) ≤ … + lam (τJ p) (τJ q) * ⟪Fr2 S g p q, Fr2 S g p q⟫
    linear_combination y + ns (Fr2 S u p q) / 39 * (inv_mul_le_iff₀ l0).2 key
  have fin := sum_le_sum fun p hp => sum_le_sum (pw p hp)
  --> fin : (∑ i ∈ (range NB).disjSum S, ∑ i_1 ∈ (range NB).disjSum S, if i.isLeft = true ∧ i_1.isLeft = true then 2 * ⟪Fr2 S u i i_1, Fr2 S g i i_1⟫ + lam (τJ i) (τJ i_1) * ns (Fr2 S g i i_1) else 0) ≤ ∑ i ∈ (range NB).disjSum S, ∑ i_1 ∈ (range NB).disjSum S, (2 * ⟪Fr2 S u i i_1, Fr2 S g i i_1⟫ + lam (τJ i) (τJ i_1) * ⟪Fr2 S g i i_1, Fr2 S g i i_1⟫ + (b i / 39 * ns (Fr2 S u i i_1) + b i_1 / 39 * ns (Fr2 S u i_1 i)))
  simp only [sum_add_distrib] at fin
  --> fin : … ≤ ∑ x ∈ (range NB).disjSum S, ∑ x_1 ∈ (range NB).disjSum S, 2 * ⟪Fr2 S u x x_1, Fr2 S g x x_1⟫ + ∑ x ∈ (range NB).disjSum S, ∑ x_1 ∈ (range NB).disjSum S, lam (τJ x) (τJ x_1) * ⟪Fr2 S g x x_1, Fr2 S g x x_1⟫ + (∑ x ∈ (range NB).disjSum S, ∑ x_1 ∈ (range NB).disjSum S, b x / 39 * ns (Fr2 S u x x_1) + ∑ x ∈ (range NB).disjSum S, ∑ x_1 ∈ (range NB).disjSum S, b x_1 / 39 * ns (Fr2 S u x_1 x))
  refine le_trans (le_of_eq ?_) (fin.trans (by linarith))
  --> ⊢ … = ∑ i ∈ (range NB).disjSum S, ∑ i_1 ∈ (range NB).disjSum S, if i.isLeft = true ∧ i_1.isLeft = true then 2 * ⟪Fr2 S u i i_1, Fr2 S g i i_1⟫ + lam (τJ i) (τJ i_1) * ns (Fr2 S g i i_1) else 0
  simp only [sum_disjSum, Sum.isLeft_inl, Sum.isLeft_inr, Bool.false_eq_true, and_false, false_and, and_self, if_true, if_false, sum_const_zero, add_zero]
  --> ⊢ … = ∑ x ∈ range NB, ∑ x_1 ∈ range NB, (2 * ⟪Fr2 S u (Sum.inl x) (Sum.inl x_1), Fr2 S g (Sum.inl x) (Sum.inl x_1)⟫ + lam (τJ (Sum.inl x)) (τJ (Sum.inl x_1)) * ns (Fr2 S g (Sum.inl x) (Sum.inl x_1)))
  refine sum_congr rfl fun i hi => sum_congr rfl fun j hj => ?_
  --> i : ℕ;  hi : i ∈ range NB;  j : ℕ;  hj : j ∈ range NB
  --> ⊢ … + … = 2 * ⟪Fr2 S u (Sum.inl i) (Sum.inl j), Fr2 S g (Sum.inl i) (Sum.inl j)⟫ + lam (τJ (Sum.inl i)) (τJ (Sum.inl j)) * ns (Fr2 S g (Sum.inl i) (Sum.inl j))
  rw [mem_range] at hi hj
  --> hi : i < NB;  hj : j < NB
  have e1 : Fr2 S u (.inl i) (.inl j) = m.u i j := by
    simp only [Fr2, Rm, Sum.elim_inl, big.sum hi, big.sum hj, CAR.u, L.a i hi, L.a j hj, L.Ψ, An_φo j]
    --> ⊢ ∑ k ∈ range 44, ocf j k • ∑ k_1 ∈ range 44, ocf i k_1 • u ((τo i, 2 * k_1 + op i), τo j, 2 * k + op j) = ∑ k ∈ range 44, ocf j k • (An (ee (τo j, 2 * k + op j))) ((An (φo i)) Φ)
    simp only [An_φo, map_sum, map_smul, u]
  have e2 : Fr2 S g (.inl i) (.inl j) = ∑ s ∈ X, C0 i j s.1 s.2 • v s := by
    simp only [Fr2, Rm, Sum.elim_inl, big.sum hi, big.sum hj]
    --> ⊢ ∑ k ∈ range 44, ocf j k • ∑ k_1 ∈ range 44, ocf i k_1 • g ((τo i, 2 * k_1 + op i), τo j, 2 * k + op j) = ∑ s ∈ X, C0 i j s.1 s.2 • v s
    simp only [g, smul_sum, smul_smul, sum_comm (t := X)]; refine sum_congr rfl fun s hs => ?_
    --> s : ℕ × ℕ;  hs : s ∈ X
    --> ⊢ ∑ x ∈ range 44, ∑ x_1 ∈ range 44, (ocf j x * (ocf i x_1 * ra s ((τo i, 2 * x_1 + op i), τo j, 2 * x + op j))) • v s = C0 i j s.1 s.2 • v s
    rw [← amp_eq (hX s hs).1 (bB F hi).2.2 (bB F hj).2.2 (hX s hs).2.1 (hX s hs).2.2, fz, fz, amp_zf]; /-> ⊢ … = (∑ l ∈ range 44, ocf j l * ∑ k ∈ range 44, ocf i k * amp (τo i) (τo j) (cm (2 * k + op i)) (cm (2 * l + op j)) (s.1, s.2)) • v s -/ simp only [mul_sum, sum_smul, ra]
  rw [e1, e2]; /-> ⊢ … = 2 * ⟪m.u i j, ∑ s ∈ X, C0 i j s.1 s.2 • v s⟫ + … * ns (∑ s ∈ X, C0 i j s.1 s.2 • v s) -/ rfl
end Be
end
end

-- Module One
def One.Facts : Prop :=
  (((Numerics.«muE») ≤ (0 : ℝ)) ∧ ((49 : ℕ) ≤ (Numerics.«nL»))) ∧
  (∀ «l» : ℕ, «l» < (Numerics.«nL») → (((0 : ℝ) < (Numerics.«ue» «l»)) ∧ (((0 : ℝ) < (Numerics.«gp» «l»)) ∧ (((1 : ℝ) ≤ (Numerics.«bp» «l»)) ∧ (((Numerics.«rv» «l») ≤ (15 : ℕ)) ∧ (((49 : ℕ) ≤ «l») ∨ (((4 : ℕ) … (the rest restates the numerics in Lean)
section
/-! The one-body inequality on the whole space. -/
noncomputable section
namespace Be
open Finset Numerics RealInnerProductSpace Filter Topology
open scoped Real
variable {S : Finset Ix} {c : Ix → ℝ} {l s : ℕ}
def DE (e : Ix) : ℝ := 0.9999999 * Ek e - ΛL e.1 - muE
def rx (l s x : ℕ) : Ix := ((l, x / rk l), 2 * (x % rk l) + s)
def FRg (h : ℕ → ℕ → ℝ) (e f : Ix) : ℝ := ∑ i ∈ range NB, cφ i e *
  ((if f.1.2 < 4 ∧ f.2 < 116 then Xi i f else 0) + ∑ j ∈ range NB, (if sec i = sec j then h i j else 0) * cφ j f)
def Fq (h : ℕ → ℕ → ℝ) (S : Finset Ix) (c : Ix → ℝ) : ℝ := ∑ e ∈ S, DE e * c e ^ 2 + ex (vv 76 pw) (comb S c) +
  ∑ i ∈ range NB, (∑ e ∈ S, cφ i e * c e) * (∑ f ∈ S, Xi i f * c f +
    ∑ j ∈ range NB, (if sec i = sec j then h i j + 1.9 / ue (ol i) * ZTZ i j else 0) * ∑ f ∈ S, cφ j f * c f)
theorem DE_eq (l v k : ℕ) : DE ((l, v), k) = dE l v k := by
  simp only [DE, dE, Ek, tn_nat, ΛL, show Listed (l, v) ↔ l < 49 ∧ v < 4 by simp [Listed], show (49 : ℤ) ≤ l ↔ 49 ≤ l by omega, Int.toNat_natCast]; /-> ⊢ (0.9999999 * (1500 * ↑(v + (3 - l)) + (↑k * π / 4.2) ^ 2 / 2) - if 49 ≤ l then 0 else if l < 49 ∧ v < 4 then Lam l v else 2600) - muE = (0.9999999 * (1500 * ↑(v + (3 - l)) + (↑k * π / 4.2) ^ 2 / 2) - if 49 ≤ l then 0 else if v < 4 then Lam l v else 2600) - muE -/ split_ifs <;> first | omega | simp
theorem cφ_zero {i} {e : Ix} (h : ¬(e.1.1 = ol i ∧ e.1.2 = ov i ∧ e.2 % 2 = op i % 2 ∧ e.2 < 87 + op i)) : cφ i e = 0 :=
  sum_eq_zero fun k hk => if_neg (by rintro rfl; rw [mem_range] at hk; simp only [τo, true_and] at h; /-> hk : k < 44;  h : ¬((2 * k + op i) % 2 = op i % 2 ∧ 2 * k + op i < 87 + op i)  ⊢ False -/ omega)
theorem vv_split (x) : vv 76 pw x ≤ vv 35 pw x ∧ -dd x.1 ≤ vv 35 pw x - 1.25 * (vv 35 pw x - vv 76 pw x) := by
  have a := sum_nonpos (s := Ico 35 76) fun r h => vt_neg (by rw [mem_Ico] at h; omega : 18 ≤ r) x
  --> a : ∑ i ∈ Ico 35 76, pw i * vt i x ≤ 0
  have b := sum_le_sum (s := range 35) fun r _ => vt_ge r x
  --> b : ∑ i ∈ range 35, -(dB i * gs (dal i) x.1) ≤ ∑ i ∈ range 35, pw i * vt i x
  have c := sum_le_sum (s := Ico 35 76) fun r _ => vt_ge r x
  --> c : ∑ i ∈ Ico 35 76, -(dB i * gs (dal i) x.1) ≤ ∑ i ∈ Ico 35 76, pw i * vt i x
  have d : dd x.1 = ∑ r ∈ range 35, dB r * gs (dal r) x.1 + 1.25 * ∑ r ∈ Ico 35 76, dB r * gs (dal r) x.1 := by
    rw [dd, ← sum_range_add_sum_Ico _ (by norm_num : 35 ≤ 76), mul_sum]
    --> ⊢ ∑ k ∈ range 35, (if k < 35 then 1 else 1.25) * dB k * gs (dal k) x.1 + ∑ k ∈ Ico 35 76, (if k < 35 then 1 else 1.25) * dB k * gs (dal k) x.1 = … + ∑ i ∈ Ico 35 76, 1.25 * (dB i * gs (dal i) x.1)
    exact congrArg₂ _ (sum_congr rfl fun r h => by simp [mem_range.1 h]) (sum_congr rfl fun r h => by rw [if_neg (mem_Ico.1 h).1.not_gt, mul_assoc])
  rw [sum_neg_distrib] at b c; unfold vv; rw [← sum_range_add_sum_Ico _ (by norm_num : 35 ≤ 76)]; /-> b : -∑ x_1 ∈ range 35, dB x_1 * gs (dal x_1) x.1 ≤ ∑ i ∈ range 35, pw i * vt i x;  c : -∑ x_1 ∈ Ico 35 76, dB x_1 * gs (dal x_1) x.1 ≤ ∑ i ∈ Ico 35 76, pw i * vt i x  ⊢ ∑ k ∈ range 35, pw k * vt k x + ∑ k ∈ Ico 35 76, pw k * vt k x ≤ ∑ r ∈ range 35, pw r * vt r x ∧ -dd x.1 ≤ ∑ r ∈ range 35, pw r * vt r x - 1.25 * (∑ r ∈ range 35, pw r * vt r x - (∑ k ∈ range 35, pw k * vt k x + ∑ k ∈ Ico 35 76, pw k * vt k x)) -/ constructor <;> linarith
theorem comb_split {B} (h : B ⊆ S) : comb S c = fun x => comb (S \ B) c x + comb B c x := funext fun _ => (sum_sdiff h).symm
theorem far_sector (P : Pot.Facts) (O : One.Facts) {l : ℤ} (hl : l < 0 ∨ nL ≤ l) (hS : ∀ e ∈ S, e.1.1 = l) :
    0 ≤ ∑ e ∈ S, DE e * c e ^ 2 + ex (vv 76 pw) (comb S c) := by
  have D := dd_bdd.comp (Y := Pt) measurable_fst
  --> D : BddR fun y => dd y.1
  have a := ex_mono (tame_comb (S := S) (c := c)) (D.cmul (-1)) (mat_vv 76 pw).1 fun x => by linarith [(vv_split x).1, (vv_split x).2]
  --> a : ex (fun x => -1 * dd x.1) (comb S c) ≤ ex (vv 76 pw) (comb S c)
  rw [ex_cmul] at a; suffices ex (fun x => dd x.1) (comb S c) ≤ ∑ e ∈ S, DE e * c e ^ 2 by linarith
  --> a : -1 * ex (fun x => dd x.1) (comb S c) ≤ ex (vv 76 pw) (comb S c)
  have k (e : Ix) : 0 ≤ (e.2 * π / 4.2) ^ 2 := sq_nonneg _
  have n49 := O.1.2
  --> n49 : 49 ≤ nL
  rcases hl with hl | hl
  --> hl : l < 0
  · refine (barta_comb P two_pos).trans (sum_le_sum fun e he => mul_le_mul_of_nonneg_right ?_ (sq_nonneg _))
    --> e : Ix;  he : e ∈ S  ⊢ 110 + 145 * (2 * 2 + (2 * ↑(tn e.1) + 1) / 2) ≤ DE e
    have := hS e he; have n : (4 : ℝ) ≤ tn e.1 := by norm_cast; unfold tn; /-> this : e.1.1 = l  ⊢ 4 ≤ e.1.2 + (3 - e.1.1).toNat -/ omega
    --> this : e.1.1 = l
    rw [DE, Ek, ΛL, if_neg (by omega), if_neg (by unfold Listed; omega)]; /-> ⊢ … ≤ 0.9999999 * (1500 * ↑(tn e.1) + (↑e.2 * π / 4.2) ^ 2 / 2) - 2600 - muE -/ linarith [k e, O.1.1]
  --> hl : ↑nL ≤ l
  have sub := filter_subset (fun e : Ix => e.1.2 ≠ 0) S
  --> sub : {e ∈ S | e.1.2 ≠ 0} ⊆ S
  rw [comb_split sub, ← sum_sdiff sub]
  --> ⊢ (ex (fun x => dd x.1) fun x => comb (S \ {e ∈ S | e.1.2 ≠ 0}) c x + comb ({e ∈ S | e.1.2 ≠ 0}) c x) ≤ ∑ x ∈ S \ {e ∈ S | e.1.2 ≠ 0}, DE x * c x ^ 2 + ∑ x ∈ S with x.1.2 ≠ 0, DE x * c x ^ 2
  refine (ex_add_le tame_comb tame_comb D (fun _ => dd_nonneg _) two_pos).trans (add_le_add ?_ ?_)
  --> ⊢ (1 + 2) * ex (fun y => dd y.1) (comb (S \ {e ∈ S | e.1.2 ≠ 0}) c) ≤ …
  · have M := Mat.sum (s := range 76) (fun r => (if r < 35 then 1 else 1.25) * dB r) fun r => mat_pot1 (dal_pos r) 0 (.const 1) continuous_const
    --> M : Mat (fun x => ∑ i ∈ range 76, (if i < 35 then 1 else 1.25) * dB i * pot1 (dal i) 0 (fun x => 1) x) fun e f => ∑ i ∈ range 76, (if i < 35 then 1 else 1.25) * dB i * el1 (dal i) 0 (fun x => 1) e f
    simp only [pot1, pow_zero, one_mul, mul_one] at M
    --> M : Mat (fun x => ∑ x_1 ∈ range 76, (if x_1 < 35 then 1 else 1.25) * dB x_1 * gs (dal x_1) x.1) …
    unfold dd; rw [M.quad, mul_sum]; refine sum_le_sum fun e he => ?_
    --> e : Ix;  he : e ∈ S \ {e ∈ S | e.1.2 ≠ 0}
    --> ⊢ (1 + 2) * ∑ f ∈ S \ {e ∈ S | e.1.2 ≠ 0}, (c e * ∑ i ∈ range 76, (if i < 35 then 1 else 1.25) * dB i * el1 (dal i) 0 (fun x => 1) e f) * c f ≤ DE e * c e ^ 2
    have t {e : Ix} (he : e ∈ S \ S.filter (·.1.2 ≠ 0)) : e.1 = (l, 0) := by
      obtain ⟨a, b⟩ := Finset.mem_sdiff.1 he; /-> a : e ∈ S;  b : e ∉ {x ∈ S | x.1.2 ≠ 0} -/ exact Prod.ext (hS e a) (by simpa [a] using b)
    have z (p q) := zi_cm_cm (continuous_const (y := 1)) p q
    --> z : ∀ (p q : ℕ), (zi fun z => 1 * (cm p z * cm q z)) = nrm p * nrm q * ((mo (fun x => 1) (p + q) + mo (fun x => 1) (adf p q)) / 2)
    simp only [one_mul, zi_cm] at z; simp only [el1, ← z]
    --> z : ∀ (p q : ℕ), (if p = q then 1 else 0) = …
    --> ⊢ (1 + 2) * ∑ x ∈ S \ {e ∈ S | e.1.2 ≠ 0}, (c e * ∑ x_1 ∈ range 76, (if x_1 < 35 then 1 else 1.25) * dB x_1 * ((if e.1.1 = x.1.1 then rad1 (dal x_1) 0 (tn e.1) (tm e.1) (tn x.1) (tm x.1) else 0) * if e.2 = x.2 then 1 else 0)) * c x ≤ DE e * c e ^ 2
    rw [sum_eq_single_of_mem e he fun f hf n => by simp [show e.2 ≠ f.2 from fun h => n (Prod.ext ((t hf).trans (t he).symm) h.symm)]]
    --> ⊢ (1 + 2) * ((c e * ∑ x ∈ range 76, (if x < 35 then 1 else 1.25) * dB x * ((if e.1.1 = e.1.1 then rad1 (dal x) 0 (tn e.1) (tm e.1) (tn e.1) (tm e.1) else 0) * if e.2 = e.2 then 1 else 0)) * c e) ≤ DE e * c e ^ 2
    have r (α m) : rad1 α 0 0 m 0 m = 1 / (1 + α) ^ (m + 1) := by
      simp [rad1, hcf]; rw [← mul_assoc, ← mul_inv, Real.mul_self_sqrt (by positivity)]; /-> ⊢ (↑m.factorial)⁻¹ * (↑m.factorial / (1 + α) ^ (m + 1)) = ((1 + α) ^ (m + 1))⁻¹ -/ field_simp
    simp only [if_true, mul_one, t he, show tn (l, 0) = 0 by simp only [tn]; omega, r]
    --> ⊢ (1 + 2) * ((c e * ∑ x ∈ range 76, (if x < 35 then 1 else 1.25) * dB x * (1 / (1 + dal x) ^ (tm (l, 0) + 1))) * c e) ≤ DE e * c e ^ 2
    have b : ∑ r ∈ range 76, (if r < 35 then 1 else 1.25) * dB r * (1 / (1 + dal r) ^ (tm (l, 0) + 1)) ≤
        ∑ r ∈ range 76, (if r < 35 then 1 else 1.25) * dB r * (1 / (1 + dal r) ^ (nL - 2)) := sum_le_sum fun r _ => by
      --> r : ℕ;  x✝ : r ∈ range 76
      --> ⊢ (if r < 35 then 1 else 1.25) * dB r * (1 / (1 + dal r) ^ (tm (l, 0) + 1)) ≤ (if r < 35 then 1 else 1.25) * dB r * (1 / (1 + dal r) ^ (nL - 2))
      have := dB_nonneg r; have := dal_pos r
      --> this✝ : 0 ≤ dB r;  this : 0 < dal r
      exact mul_le_mul_of_nonneg_left (one_div_pow_le_one_div_pow_of_le (by linarith) (by simp only [tm]; omega)) (by positivity)
    rw [DE, Ek, ΛL, if_pos (by rw [t he]; dsimp only; /-> ⊢ 49 ≤ l -/ omega)]
    --> ⊢ … ≤ (0.9999999 * (1500 * ↑(tn e.1) + (↑e.2 * π / 4.2) ^ 2 / 2) - 0 - muE) * c e ^ 2
    linear_combination c e ^ 2 * (3 * b + O.2.2.2.2.1 + 0.9999999 / 2 * k e + 0.9999999 * 1500 * Nat.cast_nonneg (α := ℝ) (tn e.1))
  --> ⊢ (1 + 2⁻¹) * ex (fun y => dd y.1) (comb ({e ∈ S | e.1.2 ≠ 0}) c) ≤ ∑ x ∈ S with x.1.2 ≠ 0, DE x * c x ^ 2
  · refine (mul_le_mul_of_nonneg_left (barta_comb P one_pos) (by norm_num)).trans ?_
    --> ⊢ (1 + 2⁻¹) * ∑ e ∈ S with e.1.2 ≠ 0, (110 + 145 * (2 * 1 + (2 * ↑(tn e.1) + 1) / 1)) * c e ^ 2 ≤ …
    rw [mul_sum]; refine sum_le_sum fun e he => ?_
    --> e : Ix;  he : e ∈ {e ∈ S | e.1.2 ≠ 0}
    --> ⊢ (1 + 2⁻¹) * ((110 + 145 * (2 * 1 + (2 * ↑(tn e.1) + 1) / 1)) * c e ^ 2) ≤ DE e * c e ^ 2
    obtain ⟨a, b⟩ := mem_filter.1 he; have := hS e a; have n : (1 : ℝ) ≤ tn e.1 := by norm_cast; unfold tn; /-> a : e ∈ S;  b : e.1.2 ≠ 0;  this : e.1.1 = l  ⊢ 1 ≤ e.1.2 + (3 - e.1.1).toNat -/ omega
    --> a : e ∈ S;  b : e.1.2 ≠ 0;  this : e.1.1 = l
    rw [← mul_assoc, DE, Ek, ΛL, if_pos (by omega)]; /-> ⊢ (1 + 2⁻¹) * … * c e ^ 2 ≤ (0.9999999 * (1500 * ↑(tn e.1) + (↑e.2 * π / 4.2) ^ 2 / 2) - 0 - muE) * c e ^ 2 -/ exact mul_le_mul_of_nonneg_right (by linarith [k e, O.1.1]) (sq_nonneg _)
theorem quad_rank (X : ℕ → Ix → ℝ) (g : ℕ → ℕ → ℝ) : ∑ e ∈ S, ∑ f ∈ S, c e * (∑ i ∈ range NB, cφ i e * (X i f + ∑ j ∈ range NB, g i j * cφ j f)) * c f =
    ∑ i ∈ range NB, (∑ e ∈ S, cφ i e * c e) * (∑ f ∈ S, X i f * c f + ∑ j ∈ range NB, g i j * ∑ f ∈ S, cφ j f * c f) := by
  have e (i) : ∑ f ∈ S, X i f * c f + ∑ j ∈ range NB, g i j * ∑ f ∈ S, cφ j f * c f = ∑ f ∈ S, (X i f + ∑ j ∈ range NB, g i j * cφ j f) * c f := by
    simp only [add_mul, sum_add_distrib, mul_sum, sum_mul, mul_assoc]; /-> ⊢ ∑ f ∈ S, X i f * c f + ∑ x ∈ range NB, ∑ i_1 ∈ S, g i x * (cφ x i_1 * c i_1) = ∑ f ∈ S, X i f * c f + ∑ x ∈ S, ∑ x_1 ∈ range NB, g i x_1 * (cφ x_1 x * c x) -/ rw [sum_comm]
  simp only [e, sum_mul_sum, mul_sum _ _ (c _)]; rw [← sum_comm_cycle]; refine sum2_congr fun _ _ _ _ => ?_
  --> x✝³ : Ix;  x✝² : x✝³ ∈ S;  x✝¹ : Ix;  x✝ : x✝¹ ∈ S
  --> ⊢ (∑ i ∈ range NB, c x✝³ * (cφ i x✝³ * (X i x✝¹ + ∑ j ∈ range NB, g i j * cφ j x✝¹))) * c x✝¹ = ∑ z ∈ range NB, cφ z x✝³ * c x✝³ * ((X z x✝¹ + ∑ j ∈ range NB, g z j * cφ j x✝¹) * c x✝¹)
  rw [sum_mul]; /-> ⊢ ∑ i ∈ range NB, … * c x✝¹ = … -/ exact sum_congr rfl fun _ _ => by ring
theorem rx_inj (l s) : Function.Injective (rx l s) := fun x y h => by
  --> ⊢ x = y
  simp only [rx, Prod.mk.injEq, true_and] at h; rw [← Nat.div_add_mod x (rk l), ← Nat.div_add_mod y (rk l), h.1]; /-> h : x / rk l = y / rk l ∧ 2 * (x % rk l) + s = 2 * (y % rk l) + s  ⊢ rk l * (y / rk l) + x % rk l = rk l * (y / rk l) + y % rk l -/ omega
theorem mat0_eq (O : One.Facts) (hl : l < nL) (hs : s < 2) {x y} (hx : x < rv l * rk l) (hy : y < rv l * rk l) : let e := rx l s x; let f := rx l s y
    mat0 l s x y = (if e = f then DE e - if e.1.2 < 4 ∧ e.2 < 116 then 0 else ue l else 0) + 5 * Vm 76 pw e f - 4 * Vm 35 pw e f - (gp l)⁻¹ * V2m e f +
      (gp l)⁻¹ * ∑ z ∈ (range (rv l * rk l)).image (rx l s), ((if e.1.2 = 0 ∧ l < 49 then 1 else 0) * Vm 35 pw z e) *
        ((2 - if f.1.2 = 0 ∧ l < 49 then 1 else 0) * Vm 35 pw z f) := by
  have r {x y} (hx : x < rv l * rk l) (hy : y < rv l * rk l) := O.2.2.2.1 l hl _ (Nat.div_lt_of_lt_mul (mul_comm (rv l) _ ▸ hx)) _ (Nat.div_lt_of_lt_mul (mul_comm (rv l) _ ▸ hy))
  --> r : ∀ {x y : ℕ}, x < rv l * rk l → y < rv l * rk l → vl (vrow l (x / rk l) (y / rk l)) = l ∧ vu (vrow l (x / rk l) (y / rk l)) = x / rk l ∧ vw (vrow l (x / rk l) (y / rk l)) = y / rk l
  have p1 (a b) : 2 * a + s + (2 * b + s) = 2 * (a + b + s) := by omega
  have p2 (a b) : adf (2 * a + s) (2 * b + s) = 2 * adf a b := by unfold adf; /-> ⊢ 2 * a + s - (2 * b + s) + (2 * b + s - (2 * a + s)) = 2 * (a - b + (b - a)) -/ omega
  have a {x y} (hx : x < rv l * rk l) (hy : y < rv l * rk l) : vaE l s x y = Vm 35 pw (rx l s x) (rx l s y) := by
    simp only [vaE, VA, R1, radR, r hx hy, Vm, el1, rx, p1, p2, mo_prof, tn_nat, tm_nat, if_true, ← sum_add_distrib, sum_div, mul_sum]
    exact sum_congr rfl fun _ _ => by ring
  have k0 : 0 < rk l := Nat.pos_of_mul_pos_left (Nat.zero_lt_of_lt hx)
  have m1 := Nat.mod_lt x k0; have m2 := Nat.mod_lt y k0
  --> m1 : x % rk l < rk l;  m2 : y % rk l < rk l
  simp only [mat0, one_div]
  refine congrArg₂ _ (congrArg₂ _ (congrArg₂ _ (congrArg₂ _ ?_ (congrArg _ ?_)) (congrArg _ (a hx hy))) (congrArg _ ?_)) (congrArg _ ?_)
  --> ⊢ (if x = y then dE l (x / rk l) (2 * (x % rk l) + s) - if x / rk l < 4 ∧ x % rk l < 58 then 0 else ue l else 0) = if rx l s x = rx l s y then DE (rx l s x) - if (rx l s x).1.2 < 4 ∧ (rx l s x).2 < 116 then 0 else ue l else 0
  · exact if_congr (rx_inj l s).eq_iff.symm (congrArg₂ _ (DE_eq ..).symm (if_congr (by simp only [rx]; omega) rfl rfl)) rfl
  --> ⊢ nrm (2 * (x % rk l) + s) * nrm (2 * (y % rk l) + s) * ((VT (vrow l (x / rk l) (y / rk l)) (x % rk l + y % rk l + s) + VT (vrow l (x / rk l) (y / rk l)) (adf (x % rk l) (y % rk l))) / 2) = Vm 76 pw (rx l s x) (rx l s y)
  · simp only [VT, R1, radR, r hx hy, Vm, el1, rx, p1, p2, mo_prof, tn_nat, tm_nat, if_true, ← sum_add_distrib, sum_div, mul_sum]
    exact sum_congr rfl fun _ _ => by ring
  --> ⊢ nrm (2 * (x % rk l) + s) * nrm (2 * (y % rk l) + s) * ((V2 (vrow l (x / rk l) (y / rk l)) (x % rk l + y % rk l + s) + V2 (vrow l (x / rk l) (y / rk l)) (adf (x % rk l) (y % rk l))) / 2) = V2m (rx l s x) (rx l s y)
  · simp only [V2, r hx hy]; rw [if_pos (by omega), if_pos (by unfold adf; /-> ⊢ x % rk l - y % rk l + (y % rk l - x % rk l) < 2 * rk l -/ omega)]
    --> ⊢ … * ((V2f (vrow l (x / rk l) (y / rk l)) (x % rk l + y % rk l + s) + V2f (vrow l (x / rk l) (y / rk l)) (adf (x % rk l) (y % rk l))) / 2) = V2m (rx l s x) (rx l s y)
    simp only [V2f, R2, radR, r hx hy, V2m, el1, rx, p1, p2, mo_prof2, tn_nat, tm_nat, if_true, ← sum_add_distrib, sum_div, mul_sum]
    exact sumr_congr fun _ _ _ _ => by ring
  --> ⊢ (if x / rk l = 0 ∧ l < 49 then ↑(if y / rk l = 0 then 1 else 2) * vava l s x y else 0) = ∑ z ∈ …, (if (rx l s x).1.2 = 0 ∧ l < 49 then 1 else 0) * Vm 35 pw z (rx l s x) * ((2 - if (rx l s y).1.2 = 0 ∧ l < 49 then 1 else 0) * Vm 35 pw z (rx l s y))
  · have v : vava l s x y = ∑ z ∈ range (rv l * rk l), vaE l s z x * vaE l s z y := by unfold vava; split_ifs with h; subst h; all_goals rfl
    rw [sum_image (rx_inj l s).injOn, v, mul_sum, ite_sum_zero]; refine sum_congr rfl fun z hz => ?_
    --> z : ℕ;  hz : z ∈ range (rv l * rk l)
    --> ⊢ (if x / rk l = 0 ∧ l < 49 then ↑(if y / rk l = 0 then 1 else 2) * (vaE l s z x * vaE l s z y) else 0) = … * Vm 35 pw (rx l s z) (rx l s x) * (… * Vm 35 pw (rx l s z) (rx l s y))
    rw [← a (mem_range.1 hz) hx, ← a (mem_range.1 hz) hy]; by_cases p : x / rk l = 0 <;> by_cases q : y / rk l = 0 <;> by_cases r : l < 49 <;>
      simp only [rx, p, q, r, and_self, and_true, and_false, if_true, if_false] <;> push_cast <;> ring
theorem near_sector (F : Bas.Facts) (U : Ust.Facts) (P : Pot.Facts) (O : One.Facts) {h} (hl : l < nL) (hs : s < 2)
    (H : psd (rv l * rk l) fun x y => mat0 l s x y + FRg h (rx l s x) (rx l s y)) (hS : ∀ e ∈ S, e.1.1 = l ∧ e.2 % 2 = s)
    (sub : (range (rv l * rk l)).image (rx l s) ⊆ S) : 0 ≤ Fq h S c := by
  obtain ⟨u0, g0, b1, r15, big⟩ := O.2.1 l hl
  --> u0 : 0 < ue l;  g0 : 0 < gp l;  b1 : 1 ≤ bp l;  r15 : rv l ≤ 15;  big : 49 ≤ l ∨ 4 ≤ rv l ∧ 44 ≤ rk l
  have H := H fun x => c (rx l s x)
  --> H : 0 ≤ ∑ i ∈ range (rv l * rk l), ∑ j ∈ range (rv l * rk l), c (rx l s i) * (fun x y => …) i j * c (rx l s j)
  rw [sumr_congr fun x hx y hy => by beta_reduce; rw [mat0_eq O hl hs hx hy]] at H
  have im (f : Ix → Ix → ℝ) : ∑ x ∈ range (rv l * rk l), ∑ y ∈ range (rv l * rk l), f (rx l s x) (rx l s y) =
      ∑ e ∈ (range (rv l * rk l)).image (rx l s), ∑ e' ∈ (range (rv l * rk l)).image (rx l s), f e e' := by simp only [sum_image (rx_inj l s).injOn]
  have out : ∀ e ∈ S \ (range (rv l * rk l)).image (rx l s), ¬(e.1.2 < rv l ∧ e.2 < 2 * rk l) := by
    rintro ⟨⟨l', v⟩, k⟩ he ⟨p, q⟩; obtain ⟨a, b⟩ := Finset.mem_sdiff.1 he; have := hS _ a; dsimp only at *
    --> k : ℕ;  l' : ℤ;  v : ℕ;  he : ((l', v), k) ∈ S \ image (rx l s) (range (rv l * rk l));  p : v < rv l
    --> q : k < 2 * rk l;  a : ((l', v), k) ∈ S;  b : ((l', v), k) ∉ image (rx l s) (range (rv l * rk l))
    --> this : l' = ↑l ∧ k % 2 = s  ⊢ False
    have k2 : k / 2 < rk l := by omega
    refine b (mem_image.2 ⟨k / 2 + v * rk l, mem_range.2 (by linarith [Nat.mul_le_mul_right (rk l) (Nat.succ_le_of_lt p), Nat.succ_mul v (rk l)]), ?_⟩)
    --> ⊢ rx l s (k / 2 + v * rk l) = ((l', v), k)
    rw [rx, Nat.add_mul_div_right _ _ (by omega), Nat.add_mul_mod_self_right, Nat.div_eq_of_lt k2, Nat.mod_eq_of_lt k2]; simp only [Prod.mk.injEq]; /-> ⊢ (↑l = l' ∧ 0 + v = v) ∧ 2 * (k / 2) + s = k -/ omega
  generalize (range (rv l * rk l)).image (rx l s) = B at *
  --> B : Finset Ix;  sub : B ⊆ S;  im : ∀ (f : Ix → Ix → ℝ), … = ∑ e ∈ B, ∑ e' ∈ B, f e e'
  --> out : ∀ e ∈ S \ B, ¬(e.1.2 < rv l ∧ e.2 < 2 * rk l)
  let θ (e : Ix) : ℝ := if e.1.2 = 0 ∧ l < 49 then 1 else 0
  let w (e : Ix) : ℝ := if e.1.2 < 4 ∧ e.2 < 116 then 0 else ue l
  have H := H.trans_eq (im fun e f => c e * ((if e = f then DE e - w e else 0) + 5 * Vm 76 pw e f - 4 * Vm 35 pw e f - (gp l)⁻¹ * V2m e f +
    (gp l)⁻¹ * ∑ z ∈ B, (θ e * Vm 35 pw z e) * ((2 - θ f) * Vm 35 pw z f) + FRg h e f) * c f)
  --> H : 0 ≤ ∑ e ∈ B, ∑ e' ∈ B, c e * ((if e = e' then DE e - w e else 0) + 5 * Vm 76 pw e e' - 4 * Vm 35 pw e e' - (gp l)⁻¹ * V2m e e' + (gp l)⁻¹ * ∑ z ∈ B, θ e * Vm 35 pw z e * ((2 - θ e') * Vm 35 pw z e') + FRg h e e') * c e'
  have lin (a b d0 d1 d2 d3 d4 d5 : ℝ) : a * (d0 + 5 * d1 - 4 * d2 - (gp l)⁻¹ * d3 + (gp l)⁻¹ * d4 + d5) * b =
    a * d0 * b + 5 * (a * d1 * b) - 4 * (a * d2 * b) - (gp l)⁻¹ * (a * d3 * b) + (gp l)⁻¹ * (a * d4 * b) + a * d5 * b := by ring
  simp only [lin, sum_add_distrib, sum_sub_distrib, ← mul_sum _ _ (5 : ℝ), ← mul_sum _ _ (4 : ℝ), ← mul_sum _ _ (gp l)⁻¹, ← (mat_vv _ _).quad, ← mat_v2.quad] at H
  --> H : 0 ≤ ∑ x ∈ B, ∑ x_1 ∈ B, (c x * if x = x_1 then DE x - w x else 0) * c x_1 + 5 * ex (vv 76 pw) (comb B c) - 4 * ex (vv 35 pw) (comb B c) - (gp l)⁻¹ * ex (fun x => vv 35 pw x * vv 35 pw x) (comb B c) + (gp l)⁻¹ * ∑ i ∈ B, ∑ i_1 ∈ B, (c i * ∑ z ∈ B, θ i * Vm 35 pw z i * ((2 - θ i_1) * Vm 35 pw z i_1)) * c i_1 + ∑ x ∈ B, ∑ x_1 ∈ B, c x * FRg h x x_1 * c x_1
  rw [show ∑ e ∈ B, ∑ f ∈ B, c e * (if e = f then DE e - w e else 0) * c f = ∑ e ∈ B, DE e * c e ^ 2 - ∑ e ∈ B, w e * c e ^ 2 by
    rw [← sum_sub_distrib]; exact sum_congr rfl fun e he => by simp [he]; ring] at H
  --> H : 0 ≤ ∑ e ∈ B, DE e * c e ^ 2 - ∑ e ∈ B, w e * c e ^ 2 + 5 * ex (vv 76 pw) (comb B c) - 4 * ex (vv 35 pw) (comb B c) - … + … + …
  let x (e : Ix) := ∑ f ∈ B, Vm 35 pw e f * c f
  let b (i : ℕ) := ∑ e ∈ B, cφ i e * c e
  let ξ (e : Ix) := ∑ i ∈ range NB, b i * Xi i e
  have A := mat_vv 35 pw; have V := mat_vv 76 pw; have D := dd_bdd.comp (Y := Pt) measurable_fst
  --> A : Mat (vv 35 pw) (Vm 35 pw);  V : Mat (vv 76 pw) (Vm 76 pw);  D : BddR fun y => dd y.1
  have tT := tame_comb (S := S \ B) (c := c); have tB := tame_comb (S := B) (c := c)
  --> tT : Tame (comb (S \ B) c);  tB : Tame (comb B c)
  have h1 := ex_fadd tT tB A.1
  --> h1 : (ex (vv 35 pw) fun x => comb (S \ B) c x + comb B c x) = ex (vv 35 pw) (comb (S \ B) c) + ex (vv 35 pw) (comb B c) + 2 * (ip (comb (S \ B) c) fun x => ↑(vv 35 pw x) * comb B c x).re
  have h2 := ex_add_le tT tB (A.1.sub V.1) (fun x => sub_nonneg.2 (vv_split x).1) (η := 4⁻¹) (by norm_num)
  --> h2 : (ex (fun x => vv 35 pw x - vv 76 pw x) fun x => comb (S \ B) c x + comb B c x) ≤ (1 + 4⁻¹) * ex (fun x => vv 35 pw x - vv 76 pw x) (comb (S \ B) c) + (1 + 4⁻¹⁻¹) * ex (fun x => vv 35 pw x - vv 76 pw x) (comb B c)
  have h3 := ex_mono tT (D.cmul (-1)) (A.1.sub ((A.1.sub V.1).cmul 1.25)) fun x => by linarith [(vv_split x).2]
  --> h3 : ex (fun x => -1 * dd x.1) (comb (S \ B) c) ≤ ex (fun x => vv 35 pw x - 1.25 * (vv 35 pw x - vv 76 pw x)) (comb (S \ B) c)
  rw [← comb_split sub, A.bil, Complex.ofReal_re] at h1; rw [← comb_split sub, inv_inv] at h2
  --> h1 : ex (vv 35 pw) (comb S c) = … + 2 * ∑ e ∈ S \ B, c e * ∑ f ∈ B, Vm 35 pw e f * c f
  --> h2 : ex (fun x => vv 35 pw x - vv 76 pw x) (comb S c) ≤ … + (1 + 4) * …
  rw [ex_sub tT A.1 ((A.1.sub V.1).cmul _), ex_cmul, ex_cmul] at h3; simp only [ex_sub tame_comb A.1 V.1] at h2 h3
  --> h2 : ex (vv 35 pw) (comb S c) - ex (vv 76 pw) (comb S c) ≤ (1 + 4⁻¹) * (ex (vv 35 pw) (comb (S \ B) c) - ex (vv 76 pw) (comb (S \ B) c)) + (1 + 4) * (ex (vv 35 pw) (comb B c) - ex (vv 76 pw) (comb B c))
  --> h3 : -1 * ex (fun x => dd x.1) (comb (S \ B) c) ≤ ex (vv 35 pw) (comb (S \ B) c) - 1.25 * (ex (vv 35 pw) (comb (S \ B) c) - ex (vv 76 pw) (comb (S \ B) c))
  have h4 := barta_comb (S := S \ B) (c := c) P (one_pos.trans_le b1)
  --> h4 : ex (fun x => dd x.1) (comb (S \ B) c) ≤ ∑ e ∈ S \ B, (110 + 145 * (2 * bp l + (2 * ↑(tn e.1) + 1) / bp l)) * c e ^ 2
  have h5 : ∑ e ∈ S, x e ^ 2 ≤ ex (fun x => vv 35 pw x * vv 35 pw x) (comb B c) := by
    have := bessel_ee (A.1.c.mul_tame tB) S
    --> this : ∑ e ∈ S, ‖ip (ee e) fun x => ↑(vv 35 pw x) * comb B c x‖ ^ 2 ≤ nsq fun x => ↑(vv 35 pw x) * comb B c x
    simp only [A.row, Complex.norm_real, Real.norm_eq_abs, sq_abs] at this
    --> this : ∑ x ∈ S, (∑ f ∈ B, Vm 35 pw x f * c f) ^ 2 ≤ nsq fun x => ↑(vv 35 pw x) * comb B c x
    exact this.trans_eq (Complex.ofReal_injective (by rw [← ip_self, ip_move, ip_mul_self]))
  have h6 : ∑ e ∈ B, ∑ f ∈ B, c e * (∑ z ∈ B, (θ e * Vm 35 pw z e) * ((2 - θ f) * Vm 35 pw z f)) * c f ≤ ∑ z ∈ B, x z ^ 2 := by
    simp only [mul_sum, sum_mul]; rw [sum_comm_cycle]; refine sum_le_sum fun z _ => ?_
    --> z : Ix;  x✝ : z ∈ B
    --> ⊢ ∑ x ∈ B, ∑ y ∈ B, c x * (θ x * Vm 35 pw z x * ((2 - θ y) * Vm 35 pw z y)) * c y ≤ x z ^ 2
    trans (∑ e ∈ B, θ e * Vm 35 pw z e * c e) * (2 * x z - ∑ e ∈ B, θ e * Vm 35 pw z e * c e)
    --> ⊢ … ≤ (∑ e ∈ B, θ e * Vm 35 pw z e * c e) * (2 * x z - ∑ e ∈ B, θ e * Vm 35 pw z e * c e)
    · rw [mul_sum B _ (2 : ℝ), ← sum_sub_distrib, sum_mul_sum]; /-> ⊢ … ≤ ∑ i ∈ B, ∑ j ∈ B, θ i * Vm 35 pw z i * c i * (2 * (Vm 35 pw z j * c j) - θ j * Vm 35 pw z j * c j) -/ exact (sum2_congr fun _ _ _ _ => by ring).le
    --> ⊢ (∑ e ∈ B, θ e * Vm 35 pw z e * c e) * (2 * x z - ∑ e ∈ B, θ e * Vm 35 pw z e * c e) ≤ x z ^ 2
    · linear_combination sq_nonneg (x z - ∑ e ∈ B, θ e * Vm 35 pw z e * c e)
  have Y {u : ℝ} (h : 0 < u) (a b : ℝ) : -(2 * (a * b)) ≤ u * a ^ 2 + u⁻¹ * b ^ 2 := by simpa [ns, mul_comm] using young a b h
  have h7 : ∑ e ∈ S \ B, (110 + 145 * (2 * bp l + (2 * tn e.1 + 1) / bp l)) * c e ^ 2 ≤
      ∑ e ∈ S \ B, (DE e * c e ^ 2 + 2 * (c e * x e) + (gp l)⁻¹ * x e ^ 2 + ξ e * c e + (ue l)⁻¹ / 4 * ξ e ^ 2) := sum_le_sum fun e he => by
    --> e : Ix;  he : e ∈ S \ B
    --> ⊢ (110 + 145 * (2 * bp l + (2 * ↑(tn e.1) + 1) / bp l)) * c e ^ 2 ≤ DE e * c e ^ 2 + 2 * (c e * x e) + (gp l)⁻¹ * x e ^ 2 + ξ e * c e + (ue l)⁻¹ / 4 * ξ e ^ 2
    suffices k : gp l + ue l + (110 + 145 * (2 * bp l + (2 * tn e.1 + 1) / bp l)) ≤ DE e by
      --> k : gp l + ue l + (110 + 145 * (2 * bp l + (2 * ↑(tn e.1) + 1) / bp l)) ≤ DE e
      linear_combination c e ^ 2 * k + Y g0 (c e) (x e) + Y u0 (c e) (ξ e / 2)
    have o := out e he; obtain ⟨⟨l', v⟩, k⟩ := e; obtain rfl : l' = l := (hS _ (Finset.mem_sdiff.1 he).1).1
    --> k v : ℕ
    --> ⊢ gp l + ue l + (110 + 145 * (2 * bp l + (2 * ↑(tn ((↑l, v), k).1) + 1) / bp l)) ≤ DE ((↑l, v), k)
    have t := O.2.2.1 l hl (min v 15) (by omega)
    --> t : gp l + ue l + (110 + 145 * (2 * bp l + (2 * ↑(min v 15 + (3 - l)) + 1) / bp l)) ≤ dE l (min v 15) (if min v 15 < rv l then 2 * rk l else 0)
    have p : (((if min v 15 < rv l then 2 * rk l else 0 : ℕ) : ℝ) * π / 4.2) ^ 2 ≤ (k * π / 4.2) ^ 2 := by gcongr; dsimp only at o; /-> o : ¬(v < rv l ∧ k < 2 * rk l)  ⊢ (if min v 15 < rv l then 2 * rk l else 0) ≤ k -/ split_ifs <;> omega
    have q : ((min v 15 + (3 - l) : ℕ) : ℝ) ≤ (v + (3 - l) : ℕ) := Nat.cast_le.2 (by omega)
    rw [dE, show (if min v 15 < 4 then Lam l (min v 15) else 2600) = if v < 4 then Lam l v else 2600 by
      by_cases h : v < 4; rw [min_eq_left (by omega)]; rw [if_neg h, if_neg (by omega)]] at t
    --> t : … ≤ (0.9999999 * (1500 * ↑(min v 15 + (3 - l)) + (↑… * π / 4.2) ^ 2 / 2) - if 49 ≤ l then 0 else if v < 4 then Lam l v else 2600) - muE
    rw [DE_eq, dE, tn_nat]
    --> ⊢ gp l + ue l + (110 + 145 * (2 * bp l + (2 * ↑(v + (3 - l)) + 1) / bp l)) ≤ (0.9999999 * (1500 * ↑(v + (3 - l)) + (↑k * π / 4.2) ^ 2 / 2) - if 49 ≤ l then 0 else if v < 4 then Lam l v else 2600) - muE
    linear_combination t + 0.9999999 / 2 * p + 290 * mul_le_mul_of_nonneg_left (inv_le_one_of_one_le₀ b1) (sub_nonneg.2 q) + 1209.99985 * q
  have h8 : ∑ e ∈ B, (if e.1.2 < 4 ∧ e.2 < 116 then ξ e * c e else 0) ≤ ∑ e ∈ B, (w e * c e ^ 2 + ξ e * c e + (ue l)⁻¹ / 4 * ξ e ^ 2) := sum_le_sum fun e _ => by
    --> e : Ix;  x✝ : e ∈ B
    --> ⊢ (if e.1.2 < 4 ∧ e.2 < 116 then ξ e * c e else 0) ≤ w e * c e ^ 2 + ξ e * c e + (ue l)⁻¹ / 4 * ξ e ^ 2
    simp only [w]; split_ifs; simp; positivity; /-> h✝ : ¬(e.1.2 < 4 ∧ e.2 < 116)  ⊢ 0 ≤ ue l * c e ^ 2 + ξ e * c e + (ue l)⁻¹ / 4 * ξ e ^ 2 -/ linear_combination Y u0 (c e) (ξ e / 2)
  let Z := ∑ i ∈ range NB, ∑ j ∈ range NB, (if sec i = sec j then ZTZ i j else 0) * (b j * b i)
  let R := ∑ i ∈ range NB, b i * ∑ j ∈ range NB, (if sec i = sec j then h i j else 0) * b j
  have h9 : ∑ e ∈ S, ξ e ^ 2 ≤ 7.6 * Z := (Xi_le F U b S).trans_eq (congrArg _ (by
    --> ⊢ ∑ b_1 ∈ BB, ∑ i ∈ range NB, ∑ a ∈ range 33, (∑ j ∈ range NB, zb b_1 a i j * b j) ^ 2 = Z
    have := zb_rows F b (fun _ _ _ => 1) NB subset_rfl
    --> this : ∑ β ∈ BB, ∑ i ∈ range NB, ∑ α ∈ range 33, 1 * ns (∑ j ∈ range NB, zb β α i j • b j) = ∑ j ∈ range NB, ∑ k ∈ range NB, (if sec j = sec k then ∑ i ∈ range NB, ∑ α ∈ range (nzT i j), zz i j α * (1 * zz i k α) else 0) * ⟪b j, b k⟫
    simp only [one_mul, show ∀ x : ℝ, ns x = x ^ 2 by simp [ns]] at this; /-> this : ∑ x ∈ BB, ∑ x_1 ∈ range NB, ∑ x_2 ∈ range 33, (∑ j ∈ range NB, zb x x_2 x_1 j • b j) ^ 2 = ∑ x ∈ range NB, ∑ x_1 ∈ range NB, (if sec x = sec x_1 then ∑ x_2 ∈ range NB, ∑ x_3 ∈ range (nzT x_2 x), zz x_2 x x_3 * zz x_2 x_1 x_3 else 0) * ⟪b x, b x_1⟫ -/ exact this))
  have e1 : ∑ e ∈ B, ∑ f ∈ B, c e * FRg h e f * c f = ∑ e ∈ B, (if e.1.2 < 4 ∧ e.2 < 116 then ξ e * c e else 0) + R := by
    unfold FRg; rw [quad_rank]; simp only [mul_add, sum_add_distrib]; refine congrArg (· + R) ?_
    --> ⊢ ∑ x ∈ range NB, (∑ e ∈ B, cφ x e * c e) * ∑ f ∈ B, (if f.1.2 < 4 ∧ f.2 < 116 then Xi x f else 0) * c f = ∑ e ∈ B, …
    simp only [mul_sum B]; rw [sum_comm]; /-> ⊢ ∑ y ∈ B, ∑ x ∈ range NB, (∑ e ∈ B, cφ x e * c e) * ((if y.1.2 < 4 ∧ y.2 < 116 then Xi x y else 0) * c y) = … -/ exact sum_congr rfl fun e _ => by split_ifs; simp only [ξ, b, sum_mul (range NB), mul_assoc]; /-> e : Ix;  x✝ : e ∈ B;  h✝ : ¬(e.1.2 < 4 ∧ e.2 < 116)  ⊢ ∑ x ∈ range NB, (∑ e ∈ B, cφ x e * c e) * (0 * c e) = 0 -/ simp
  have e2 : Fq h S c = ∑ e ∈ S, DE e * c e ^ 2 + ex (vv 76 pw) (comb S c) + (∑ e ∈ S, ξ e * c e + (R + 1.9 / ue l * Z)) := by
    have e (i) (hi : i < NB) : ∑ e ∈ S, cφ i e * c e = b i := (sum_subset sub fun e a n => by
      --> i : ℕ;  hi : i < NB;  e : Ix;  a : e ∈ S;  n : e ∉ B  ⊢ cφ i e * c e = 0
      have := out e (Finset.mem_sdiff.2 ⟨a, n⟩); have := hS e a; have := bB F hi; rw [cφ_zero (by omega), zero_mul]).symm
    rw [Fq, add_right_inj]
    --> ⊢ ∑ i ∈ range NB, (∑ e ∈ S, cφ i e * c e) * (∑ f ∈ S, Xi i f * c f + ∑ j ∈ range NB, (if sec i = sec j then h i j + 1.9 / ue (ol i) * ZTZ i j else 0) * ∑ f ∈ S, cφ j f * c f) = ∑ e ∈ S, ξ e * c e + (R + 1.9 / ue l * Z)
    simp only [ξ, sum_mul (range NB)]; rw [sum_comm (s := S), mul_sum, ← sum_add_distrib, ← sum_add_distrib]; refine sum_congr rfl fun i hi => ?_
    --> i : ℕ;  hi : i ∈ range NB
    --> ⊢ … = ∑ x ∈ S, b i * Xi i x * c x + (b i * ∑ j ∈ range NB, (if sec i = sec j then h i j else 0) * b j + 1.9 / ue l * ∑ j ∈ range NB, (if sec i = sec j then ZTZ i j else 0) * (b j * b i))
    rw [e i (mem_range.1 hi)]; by_cases k : ol i = l; swap
    --> k : ¬ol i = l
    --> ⊢ b i * (∑ f ∈ S, Xi i f * c f + ∑ j ∈ range NB, (if sec i = sec j then h i j + 1.9 / ue (ol i) * ZTZ i j else 0) * ∑ f ∈ S, cφ j f * c f) = ∑ x ∈ S, b i * Xi i x * c x + (b i * ∑ j ∈ range NB, (if sec i = sec j then h i j else 0) * b j + 1.9 / ue l * ∑ j ∈ range NB, (if sec i = sec j then ZTZ i j else 0) * (b j * b i))
    · simp [show b i = 0 from sum_eq_zero fun e a => by have := hS e (sub a); /-> e : Ix;  a : e ∈ B;  this : e.1.1 = ↑l ∧ e.2 % 2 = s  ⊢ cφ i e * c e = 0 -/ rw [cφ_zero (by omega), zero_mul]]
    --> k : ol i = l
    --> ⊢ b i * (∑ f ∈ S, Xi i f * c f + ∑ j ∈ range NB, (if sec i = sec j then h i j + 1.9 / ue (ol i) * ZTZ i j else 0) * ∑ f ∈ S, cφ j f * c f) = ∑ x ∈ S, b i * Xi i x * c x + (b i * ∑ j ∈ range NB, (if sec i = sec j then h i j else 0) * b j + 1.9 / ue l * ∑ j ∈ range NB, (if sec i = sec j then ZTZ i j else 0) * (b j * b i))
    rw [mul_add]; refine congrArg₂ _ (by simp only [mul_sum, mul_assoc]) ?_
    --> ⊢ b i * ∑ j ∈ range NB, (if sec i = sec j then h i j + 1.9 / ue (ol i) * ZTZ i j else 0) * ∑ f ∈ S, cφ j f * c f = b i * ∑ j ∈ range NB, (if sec i = sec j then h i j else 0) * b j + 1.9 / ue l * ∑ j ∈ range NB, (if sec i = sec j then ZTZ i j else 0) * (b j * b i)
    simp only [mul_sum (range NB), ← sum_add_distrib]; /-> ⊢ ∑ i_1 ∈ range NB, b i * ((if sec i = sec i_1 then h i i_1 + 1.9 / ue (ol i) * ZTZ i i_1 else 0) * ∑ f ∈ S, cφ i_1 f * c f) = ∑ x ∈ range NB, (b i * ((if sec i = sec x then h i x else 0) * b x) + 1.9 / ue l * ((if sec i = sec x then ZTZ i x else 0) * (b x * b i))) -/ exact sum_congr rfl fun j hj => by rw [e j (mem_range.1 hj), k]; /-> j : ℕ;  hj : j ∈ range NB  ⊢ b i * ((if sec i = sec j then h i j + 1.9 / ue l * ZTZ i j else 0) * b j) = b i * ((if sec i = sec j then h i j else 0) * b j) + 1.9 / ue l * ((if sec i = sec j then ZTZ i j else 0) * (b j * b i)) -/ split_ifs <;> ring
  simp only [sum_add_distrib, ← mul_sum] at h7 h8
  --> h7 : … ≤ ∑ x ∈ S \ B, DE x * c x ^ 2 + 2 * ∑ i ∈ S \ B, c i * x i + (gp l)⁻¹ * ∑ i ∈ S \ B, x i ^ 2 + ∑ x ∈ S \ B, ξ x * c x + (ue l)⁻¹ / 4 * ∑ i ∈ S \ B, ξ i ^ 2
  --> h8 : … ≤ ∑ x ∈ B, w x * c x ^ 2 + ∑ x ∈ B, ξ x * c x + (ue l)⁻¹ / 4 * ∑ i ∈ B, ξ i ^ 2
  rw [e2]; simp only [← sum_sdiff sub] at h5 h9 ⊢; rw [e1] at H
  --> H : 0 ≤ … + ((∑ e ∈ B, if e.1.2 < 4 ∧ e.2 < 116 then ξ e * c e else 0) + R)
  --> h5 : ∑ e ∈ S \ B, x e ^ 2 + ∑ e ∈ B, x e ^ 2 ≤ ex (fun x => vv 35 pw x * vv 35 pw x) (comb B c)
  --> h9 : ∑ e ∈ S \ B, ξ e ^ 2 + ∑ e ∈ B, ξ e ^ 2 ≤ 7.6 * Z
  --> ⊢ 0 ≤ ∑ e ∈ S \ B, DE e * c e ^ 2 + ∑ e ∈ B, DE e * c e ^ 2 + ex (vv 76 pw) (comb S c) + (∑ e ∈ S \ B, ξ e * c e + ∑ e ∈ B, ξ e * c e + (R + 1.9 / ue l * Z))
  change _ = _ + 2 * ∑ e ∈ S \ B, c e * x e at h1
  --> h1 : ex (vv 35 pw) (comb S c) = … + 2 * ∑ e ∈ S \ B, c e * x e
  linear_combination H - h1 + h2 + h3 + h4 + (gp l)⁻¹ * (h5 + h6) + h7 + h8 + (ue l)⁻¹ / 4 * h9

theorem gram_nonneg {M : Ix → Ix → ℝ} (h : ∀ c : Ix → ℝ, 0 ≤ ∑ e ∈ S, ∑ f ∈ S, c e * M e f * c f) (v : Ix → FV) :
    0 ≤ ∑ e ∈ S, ∑ f ∈ S, M e f * ⟪v e, v f⟫ := by
  obtain ⟨en, inj⟩ := exists_injective_nat Ix; obtain ⟨de, inv⟩ := inj.hasLeftInverse
  --> en : Ix → ℕ;  inj : Function.Injective en;  de : ℕ → Ix;  inv : Function.LeftInverse de en
  obtain ⟨L, hL⟩ := QM.psd_factor (n := S.sup en + 1) (A := fun p q => ⟪v (de p), v (de q)⟫)
    (fun x => (ns_nonneg _).trans_eq ((ns_sum _ x fun p => v (de p)).trans (sum2_congr fun _ _ _ _ => by ring))) fun _ _ _ _ => real_inner_comm _ _
  --> L : ℕ → Fin (S.sup en + 1) → ℝ
  --> hL : ∀ i < S.sup en + 1, ∀ j < S.sup en + 1, ⟪v (de i), v (de j)⟫ = ∑ a, L i a * L j a
  refine (sum_nonneg (s := univ) fun a _ => h fun e => L (en e) a).trans_eq ?_
  --> ⊢ ∑ i, ∑ e ∈ S, ∑ f ∈ S, L (en e) i * M e f * L (en f) i = ∑ e ∈ S, ∑ f ∈ S, M e f * ⟪v e, v f⟫
  rw [← sum_comm_cycle]; refine sum2_congr fun e he f hf => ?_
  --> e : Ix;  he : e ∈ S;  f : Ix;  hf : f ∈ S
  --> ⊢ ∑ z, L (en e) z * M e f * L (en f) z = M e f * ⟪v e, v f⟫
  have := hL _ (Nat.lt_succ_of_le (le_sup he)) _ (Nat.lt_succ_of_le (le_sup hf))
  --> this : ⟪v (de (en e)), v (de (en f))⟫ = ∑ a, L (en e) a * L (en f) a
  rw [inv, inv] at this; rw [this, mul_sum]; /-> this : ⟪v e, v f⟫ = ∑ a, L (en e) a * L (en f) a  ⊢ ∑ z, L (en e) z * M e f * L (en f) z = ∑ i, M e f * (L (en e) i * L (en f) i) -/ exact sum_congr rfl fun _ _ => by ring
theorem one_body (F : Bas.Facts) (K : Ker.Facts) (U : Ust.Facts) (P : Pot.Facts) (O : One.Facts) {h}
    (H : ∀ l < nL, ∀ s < 2, psd (rv l * rk l) fun x y => mat0 l s x y + FRg h (rx l s x) (rx l s y)) {Φ E m} (st : St Φ E) (L : Link Φ m) (S0 : Finset Ix) :
    ∑ i ∈ S0, ΛL i.1 * ns (An (ee i) Φ) ≤ E + E1 39 (fun x => bx x.2 * (vv 76 pw x - muE)) Φ + ∑ j ∈ range NB, ⟪An (ξU j) Φ, m.a j Φ⟫ +
      Q1 m fun i j => h i j + 1.9 / ue (ol i) * ZTZ i j := by
  have t1 := L.hom.tendsto (n := 39) ((mat_vv 76 pw).1.sub (.const muE)) (M := fun e f => Vm 76 pw e f - if e = f then muE else 0) fun e f => by
    --> e f : Ix
    --> ⊢ (ip (ee e) fun x => ↑(vv 76 pw x - muE) * ee f x) = ↑(Vm 76 pw e f - if e = f then muE else 0)
    simp only [Complex.ofReal_sub, sub_mul]
    --> ⊢ (ip (ee e) fun x => ↑(vv 76 pw x) * ee f x - ↑muE * ee f x) = ↑(Vm 76 pw e f) - ↑(if e = f then muE else 0)
    rw [ip_sub_right (par_ee.tame e) ((mat_vv _ _).1.c.mul (par_ee.tame f).1) ((par_ee.tame f).const_mul _).1, (mat_vv _ _).2, ip_cmul_right, ip_ee]
    --> ⊢ (↑(Vm 76 pw e f) - ↑muE * if e = f then 1 else 0) = ↑(Vm 76 pw e f) - ↑(if e = f then muE else 0)
    split_ifs <;> simp
  --> t1 : Tendsto (fun s => ∑ i ∈ s, ∑ j ∈ s, (Vm 76 pw i j - if i = j then muE else 0) * ⟪(An (ee i)) Φ, (An (ee j)) Φ⟫) atTop (𝓝 (E1 39 (fun x => bx x.2 * (vv 76 pw x - muE)) Φ))
  have t2 := hasSum_sum (s := range NB) fun j _ => L.hom.expand (n := 39) (tame_ξU j) (bx_ξU j) (ip_ξU j) (m.a j Φ)
  --> t2 : HasSum (fun b => ∑ i ∈ range NB, Xi i b * ⟪(An (ee b)) Φ, (m.a i) Φ⟫) (∑ i ∈ range NB, ⟪(An (ξU i)) Φ, (m.a i) Φ⟫)
  refine ge_of_tendsto (((t1.const_add E).add t2).add_const _) ?_
  --> ⊢ ∀ᶠ (c : Finset Ix) in atTop, … ≤ E + ∑ i ∈ c, ∑ j ∈ c, (Vm 76 pw i j - if i = j then muE else 0) * ⟪(An (ee i)) Φ, (An (ee j)) Φ⟫ + ∑ b ∈ c, (fun b => ∑ i ∈ range NB, Xi i b * ⟪(An (ee b)) Φ, (m.a i) Φ⟫) b + …
  filter_upwards [eventually_big, eventually_ge_atTop S0, eventually_ge_atTop ((range nL ×ˢ range 2).biUnion fun p => (range (rv p.1 * rk p.1)).image (rx p.1 p.2))]
    with S big s0 raw
  --> S : Finset Ix;  big : Big S;  s0 : S0 ⊆ S
  --> raw : ((range nL ×ˢ range 2).biUnion fun p => image (rx p.1 p.2) (range (rv p.1 * rk p.1))) ⊆ S
  --> ⊢ … ≤ E + ∑ i ∈ S, ∑ j ∈ S, … + ∑ b ∈ S, … + …
  let g (i j) := if sec i = sec j then h i j + 1.9 / ue (ol i) * ZTZ i j else 0
  have pos := gram_nonneg (S := S) (M := fun e f => (if e = f then DE e else 0) + Vm 76 pw e f + ∑ i ∈ range NB, cφ i e * (Xi i f + ∑ j ∈ range NB, g i j * cφ j f))
    (fun c => ?_) fun e => An (ee e) Φ
  --> pos : 0 ≤ ∑ e ∈ S, ∑ f ∈ S, ((if e = f then DE e else 0) + Vm 76 pw e f + ∑ i ∈ range NB, cφ i e * (Xi i f + ∑ j ∈ range NB, g i j * cφ j f)) * ⟪(An (ee e)) Φ, (An (ee f)) Φ⟫
  · have k := (sum_le_sum_of_subset_of_nonneg (subset_product (s := S)) fun e _ _ => mul_nonneg (by unfold Ek; positivity) real_inner_self_nonneg).trans (st.kin _ _)
    --> k : ∑ i ∈ S, 0.9999999 * Ek i * ⟪(An (ee i)) Φ, (An (ee i)) Φ⟫ ≤ E
    have k0 := sum_le_sum_of_subset_of_nonneg s0 fun e _ _ => mul_nonneg (ΛL_nonneg K e.1) (ns_nonneg (An (ee e) Φ))
    --> k0 : ∑ i ∈ S0, ΛL i.1 * ns ((An (ee i)) Φ) ≤ ∑ i ∈ S, ΛL i.1 * ns ((An (ee i)) Φ)
    have a {i} (hi : i < NB) : m.a i Φ = ∑ e ∈ S, cφ i e • An (ee e) Φ := by rw [big.sum hi, L.a i hi, An_φo]
    have e : ∑ e ∈ S, ∑ f ∈ S, (∑ i ∈ range NB, cφ i e * (Xi i f + ∑ j ∈ range NB, g i j * cφ j f)) * ⟪An (ee e) Φ, An (ee f) Φ⟫ =
        ∑ f ∈ S, ∑ j ∈ range NB, Xi j f * ⟪An (ee f) Φ, m.a j Φ⟫ + Q1 m fun i j => h i j + 1.9 / ue (ol i) * ZTZ i j := by
      simp only [sum_mul]; rw [sum_comm_cycle, sum_comm (s := S), Q1, ← sum_add_distrib]; refine sum_congr rfl fun i hi => ?_
      --> i : ℕ;  hi : i ∈ range NB
      --> ⊢ ∑ x ∈ S, ∑ y ∈ S, cφ i x * (Xi i y + ∑ j ∈ range NB, g i j * cφ j y) * ⟪(An (ee x)) Φ, (An (ee y)) Φ⟫ = ∑ x ∈ S, Xi i x * ⟪(An (ee x)) Φ, (m.a i) Φ⟫ + ∑ j ∈ range NB, (if sec i = sec j then h i j + 1.9 / ue (ol i) * ZTZ i j else 0) * m.γ i j
      simp only [mul_add, add_mul, sum_add_distrib]; refine congrArg₂ _ ?_ ?_
      --> ⊢ ∑ x ∈ S, ∑ x_1 ∈ S, cφ i x * Xi i x_1 * ⟪(An (ee x)) Φ, (An (ee x_1)) Φ⟫ = …
      · rw [sum_comm]; simp only [a (mem_range.1 hi), inner_sum, mul_sum]
        --> ⊢ ∑ y ∈ S, ∑ x ∈ S, cφ i x * Xi i y * ⟪(An (ee x)) Φ, (An (ee y)) Φ⟫ = ∑ x ∈ S, ∑ i_1 ∈ S, Xi i x * ⟪(An (ee x)) Φ, cφ i i_1 • (An (ee i_1)) Φ⟫
        exact sum2_congr fun _ _ _ _ => by rw [real_inner_smul_right, real_inner_comm]; /-> x✝³ : Ix;  x✝² : x✝³ ∈ S;  x✝¹ : Ix;  x✝ : x✝¹ ∈ S  ⊢ cφ i x✝¹ * Xi i x✝³ * ⟪(An (ee x✝³)) Φ, (An (ee x✝¹)) Φ⟫ = Xi i x✝³ * (cφ i x✝¹ * ⟪(An (ee x✝³)) Φ, (An (ee x✝¹)) Φ⟫) -/ ring
      --> ⊢ ∑ x ∈ S, ∑ x_1 ∈ S, (cφ i x * ∑ j ∈ range NB, g i j * cφ j x_1) * ⟪(An (ee x)) Φ, (An (ee x_1)) Φ⟫ = …
      · simp only [mul_sum, sum_mul]; rw [sum_comm_cycle]; refine sum_congr rfl fun j hj => ?_
        --> j : ℕ;  hj : j ∈ range NB
        --> ⊢ ∑ x ∈ S, ∑ y ∈ S, cφ i x * (g i j * cφ j y) * ⟪(An (ee x)) Φ, (An (ee y)) Φ⟫ = …
        rw [CAR.γ, L.Ψ, a (mem_range.1 hi), a (mem_range.1 hj), inner_sums]; simp only [mul_sum]; /-> ⊢ … = ∑ x ∈ S, ∑ i_1 ∈ S, … * (cφ i x * cφ j i_1 * ⟪(An (ee x)) Φ, (An (ee i_1)) Φ⟫) -/ exact sum2_congr fun _ _ _ _ => by simp only [g]; /-> x✝³ : Ix;  x✝² : x✝³ ∈ S;  x✝¹ : Ix;  x✝ : x✝¹ ∈ S  ⊢ cφ i x✝³ * (… * cφ j x✝¹) * ⟪(An (ee x✝³)) Φ, (An (ee x✝¹)) Φ⟫ = (if sec i = sec j then h i j + 1.9 / ue (ol i) * ZTZ i j else 0) * (cφ i x✝³ * cφ j x✝¹ * ⟪(An (ee x✝³)) Φ, (An (ee x✝¹)) Φ⟫) -/ ring
    simp only [add_mul _ _ (inner ℝ _ _), sub_mul, sum_add_distrib (s := S), sum_sub_distrib, e] at pos ⊢
    --> pos : 0 ≤ ∑ x ∈ S, ∑ x_1 ∈ S, (if x = x_1 then DE x else 0) * ⟪(An (ee x)) Φ, (An (ee x_1)) Φ⟫ + ∑ x ∈ S, ∑ x_1 ∈ S, Vm 76 pw x x_1 * ⟪(An (ee x)) Φ, (An (ee x_1)) Φ⟫ + (∑ f ∈ S, ∑ j ∈ range NB, Xi j f * ⟪(An (ee f)) Φ, (m.a j) Φ⟫ + Q1 m fun i j => h i j + 1.9 / ue (ol i) * ZTZ i j)
    --> ⊢ … ≤ E + (∑ x ∈ S, ∑ x_1 ∈ S, Vm 76 pw x x_1 * ⟪(An (ee x)) Φ, (An (ee x_1)) Φ⟫ - ∑ x ∈ S, ∑ x_1 ∈ S, (if x = x_1 then muE else 0) * ⟪(An (ee x)) Φ, (An (ee x_1)) Φ⟫) + … + …
    simp +contextual only [ite_mul _ _ _ (inner ℝ _ _), zero_mul, sum_ite_eq, if_true, DE, sub_mul, sum_sub_distrib, ns] at pos k0 ⊢
    --> k0 : ∑ i ∈ S0, ΛL i.1 * ⟪(An (ee i)) Φ, (An (ee i)) Φ⟫ ≤ ∑ i ∈ S, ΛL i.1 * ⟪(An (ee i)) Φ, (An (ee i)) Φ⟫
    --> pos : 0 ≤ ∑ x ∈ S, 0.9999999 * Ek x * ⟪(An (ee x)) Φ, (An (ee x)) Φ⟫ - ∑ x ∈ S, ΛL x.1 * ⟪(An (ee x)) Φ, (An (ee x)) Φ⟫ - ∑ x ∈ S, muE * ⟪(An (ee x)) Φ, (An (ee x)) Φ⟫ + … + …
    --> ⊢ ∑ i ∈ S0, ΛL i.1 * ⟪(An (ee i)) Φ, (An (ee i)) Φ⟫ ≤ E + (… - ∑ x ∈ S, muE * ⟪(An (ee x)) Φ, (An (ee x)) Φ⟫) + … + …
    linarith
  --> c : Ix → ℝ
  --> ⊢ 0 ≤ ∑ e ∈ S, ∑ f ∈ S, c e * ((if e = f then DE e else 0) + Vm 76 pw e f + ∑ i ∈ range NB, cφ i e * (Xi i f + ∑ j ∈ range NB, g i j * cφ j f)) * c f
  rw [quad_fibers S (fun e => (e.1.1, e.2 % 2)) _ fun e f n => ?_]
  --> ⊢ 0 ≤ ∑ a ∈ image (fun e => (e.1.1, e.2 % 2)) S, ∑ i ∈ S with (i.1.1, i.2 % 2) = a, ∑ j ∈ S with (j.1.1, j.2 % 2) = a, c i * ((if i = j then DE i else 0) + Vm 76 pw i j + ∑ i_1 ∈ range NB, cφ i_1 i * (Xi i_1 j + ∑ j_1 ∈ range NB, g i_1 j_1 * cφ j_1 j)) * c j
  · refine sum_nonneg fun ⟨l, s⟩ hp => ?_
    --> x✝ : ℤ × ℕ;  l : ℤ;  s : ℕ;  hp : (l, s) ∈ image (fun e => (e.1.1, e.2 % 2)) S
    --> ⊢ 0 ≤ ∑ i ∈ S with (i.1.1, i.2 % 2) = (l, s), ∑ j ∈ S with (j.1.1, j.2 % 2) = (l, s), …
    have hs : s < 2 := by obtain ⟨e, -, h⟩ := mem_image.1 hp; cases h; /-> e : Ix;  hp : (e.1.1, e.2 % 2) ∈ image (fun e => (e.1.1, e.2 % 2)) S  ⊢ e.2 % 2 < 2 -/ omega
    have hS : ∀ e ∈ S.filter fun e => (e.1.1, e.2 % 2) = (l, s), e.1.1 = l ∧ e.2 % 2 = s := fun e h => Prod.mk.inj (mem_filter.1 h).2
    refine le_trans (b := Fq h (S.filter fun e => (e.1.1, e.2 % 2) = (l, s)) c) ?_ (le_of_eq ?_)
    --> ⊢ 0 ≤ Fq h ({e ∈ S | (e.1.1, e.2 % 2) = (l, s)}) c
    · by_cases hl : l < 0 ∨ nL ≤ l
      --> hl : l < 0 ∨ ↑nL ≤ l
      · refine (far_sector (c := c) P O hl fun e h => (hS e h).1).trans (le_add_of_nonneg_right (sum_nonneg fun i hi => ?_))
        --> i : ℕ;  hi : i ∈ range NB
        --> ⊢ 0 ≤ (∑ e ∈ S with (e.1.1, e.2 % 2) = (l, s), cφ i e * c e) * (∑ f ∈ S with (f.1.1, f.2 % 2) = (l, s), Xi i f * c f + ∑ j ∈ range NB, (if sec i = sec j then h i j + 1.9 / ue (ol i) * ZTZ i j else 0) * ∑ f ∈ S with (f.1.1, f.2 % 2) = (l, s), cφ j f * c f)
        have := bB F (mem_range.1 hi); have := O.1.2
        --> this✝ : ol i < 49 ∧ ov i < 4 ∧ op i < 2;  this : 49 ≤ nL
        rw [sum_eq_zero fun e a => by have := hS e a; rw [cφ_zero (by omega), zero_mul], zero_mul]
      --> hl : ¬(l < 0 ∨ ↑nL ≤ l)
      lift l to ℕ using by omega
      --> l : ℕ;  hp : (↑l, s) ∈ image (fun e => (e.1.1, e.2 % 2)) S
      --> hS : ∀ e ∈ {e ∈ S | (e.1.1, e.2 % 2) = (↑l, s)}, e.1.1 = ↑l ∧ e.2 % 2 = s;  hl : ¬(↑l < 0 ∨ ↑nL ≤ ↑l)
      --> ⊢ 0 ≤ Fq h ({e ∈ S | (e.1.1, e.2 % 2) = (↑l, s)}) c
      refine near_sector F U P O (by omega) hs (H l (by omega) s hs) hS fun e he => mem_filter.2 ⟨raw (mem_biUnion.2 ⟨(l, s), by simp only [mem_product, mem_range]; omega, he⟩), ?_⟩
      --> e : Ix;  he : e ∈ image (rx l s) (range (rv l * rk l))  ⊢ (e.1.1, e.2 % 2) = (↑l, s)
      obtain ⟨x, -, rfl⟩ := mem_image.1 he; /-> x : ℕ;  he : rx l s x ∈ image (rx l s) (range (rv l * rk l))  ⊢ ((rx l s x).1.1, (rx l s x).2 % 2) = (↑l, s) -/ exact Prod.ext rfl (by simp only [rx]; /-> ⊢ (2 * (x % rk l) + s) % 2 = s -/ omega)
    --> ⊢ Fq h ({e ∈ S | (e.1.1, e.2 % 2) = (l, s)}) c = …
    · generalize (S.filter fun e => (e.1.1, e.2 % 2) = (l, s)) = T
      --> T : Finset Ix  ⊢ Fq h T c = ∑ i ∈ T, ∑ j ∈ T, …
      simp only [mul_add (c _), add_mul _ _ (c _), sum_add_distrib (s := T)]; rw [quad_rank, ← (mat_vv _ _).quad]
      --> ⊢ Fq h T c = ∑ x ∈ T, ∑ x_1 ∈ T, (c x * if x = x_1 then DE x else 0) * c x_1 + ex (vv 76 pw) (comb T c) + ∑ i ∈ range NB, (∑ e ∈ T, cφ i e * c e) * (∑ f ∈ T, Xi i f * c f + ∑ j ∈ range NB, g i j * ∑ f ∈ T, cφ j f * c f)
      exact congrArg₂ _ (congrArg₂ _ (sum_congr rfl fun e he => by simp [he]; ring) rfl) rfl
  --> e f : Ix;  n : (e.1.1, e.2 % 2) ≠ (f.1.1, f.2 % 2)
  --> ⊢ c e * ((if e = f then DE e else 0) + Vm 76 pw e f + ∑ i ∈ range NB, cφ i e * (Xi i f + ∑ j ∈ range NB, g i j * cφ j f)) * c f = 0
  · rw [Vm_zero n, if_neg (by rintro rfl; exact n rfl), sum_eq_zero fun i hi => ?_]; /-> ⊢ c e * (0 + 0 + 0) * c f = 0 -/ simp
    --> i : ℕ;  hi : i ∈ range NB  ⊢ cφ i e * (Xi i f + ∑ j ∈ range NB, g i j * cφ j f) = 0
    simp only [Ne, Prod.mk.injEq] at n; have := bB F (mem_range.1 hi)
    --> n : ¬(e.1.1 = f.1.1 ∧ e.2 % 2 = f.2 % 2);  this : ol i < 49 ∧ ov i < 4 ∧ op i < 2
    by_cases k : e.1.1 = ol i ∧ e.2 % 2 = op i % 2; swap; /-> k : ¬(e.1.1 = ↑(ol i) ∧ e.2 % 2 = op i % 2) -/ rw [cφ_zero (by omega), zero_mul]
    --> k : e.1.1 = ↑(ol i) ∧ e.2 % 2 = op i % 2
    rw [Xi_zero (by omega), sum_eq_zero fun j hj => ?_]; /-> ⊢ cφ i e * (0 + 0) = 0 -/ simp
    --> j : ℕ;  hj : j ∈ range NB  ⊢ g i j * cφ j f = 0
    have := bB F (mem_range.1 hj); simp only [g]; split_ifs with q; rw [cφ_zero (by unfold sec at q; omega), mul_zero]; /-> this : ol j < 49 ∧ ov j < 4 ∧ op j < 2;  q : ¬sec i = sec j  ⊢ 0 * cφ j f = 0 -/ simp
end Be
end
end

-- Module Fix
section
/-! Error bounds for fixed-point arithmetic. -/
noncomputable section
namespace Be
open Finset Numerics

def Ap (n : ℕ) (x e : ℝ) : Prop := n ≤ 2147483648 ∧ |dec30 n - x| ≤ e
theorem pm_aux {O x y : ℕ} (hx : x ≤ 2 * O) (hy : y ≤ 2 * O) :
    ((2 * O ^ 2 + x * y - O * (x + y) : ℕ) : ℝ) = (x - O) * (y - O) + O ^ 2 ∧ 2 * O ^ 2 + x * y - O * (x + y) ≤ 2 * O ^ 2 := by
  have a : O * (x + y) ≤ 2 * O ^ 2 + x * y := by
    zify at *; /-> hx : ↑x ≤ 2 * ↑O;  hy : ↑y ≤ 2 * ↑O  ⊢ ↑O * (↑x + ↑y) ≤ 2 * ↑O ^ 2 + ↑x * ↑y -/ nlinarith [mul_nonneg (sub_nonneg.2 hx) (sub_nonneg.2 hy), mul_nonneg (Int.natCast_nonneg x) (Int.natCast_nonneg y)]
  have b : x * y ≤ O * (x + y) := by nlinarith [Nat.mul_le_mul_left x hy, Nat.mul_le_mul_left y hx]
  exact ⟨by rw [Nat.cast_sub a]; push_cast; ring, by omega⟩
theorem div_bounds (n d : ℕ) (h : 0 < d) : (d : ℝ) * (n / d : ℕ) ≤ n ∧ (n : ℝ) ≤ d * (n / d : ℕ) + d := by
  have := Nat.div_add_mod n d; have := Nat.mod_lt n h
  constructor <;> norm_cast <;> omega
theorem Ap.mul {n m x y e e' E} (a : Ap n x e) (b : Ap m y e') (h : e + e' + e * e' + 0.000000001 ≤ E) : Ap (mulN n m) (x * y) E := by
  obtain ⟨p, q⟩ := pm_aux (O := 1073741824) a.1 b.1
  --> p : ↑(2 * 1073741824 ^ 2 + n * m - 1073741824 * (n + m)) = (↑n - ↑1073741824) * (↑m - ↑1073741824) + ↑1073741824 ^ 2
  --> q : 2 * 1073741824 ^ 2 + n * m - 1073741824 * (n + m) ≤ 2 * 1073741824 ^ 2
  have r {n : ℕ} (h : n ≤ 2147483648) : |dec30 n| ≤ 1 := by
    have : (n : ℝ) ≤ 2147483648 := by exact_mod_cast h
    rw [dec30, abs_le]; /-> ⊢ -1 ≤ ↑n / 1073741824 - 1 ∧ ↑n / 1073741824 - 1 ≤ 1 -/ constructor <;> linarith [n.cast_nonneg (α := ℝ)]
  have k {x y e e' : ℝ} (a : |x| ≤ e) (b : |y| ≤ e') := abs_le.1 ((abs_mul x y).trans_le (mul_le_mul a b (abs_nonneg _) ((abs_nonneg _).trans a)))
  --> k : ∀ {x y e e' : ℝ}, |x| ≤ e → |y| ≤ e' → -(e * e') ≤ x * y ∧ x * y ≤ e * e'
  obtain ⟨k1, k2⟩ := k a.2 b.2; obtain ⟨k3, k4⟩ := k a.2 (r b.1); obtain ⟨k5, k6⟩ := k (r a.1) b.2
  --> k1 : -(e * e') ≤ (dec30 n - x) * (dec30 m - y);  k2 : (dec30 n - x) * (dec30 m - y) ≤ e * e'
  --> k3 : -(e * 1) ≤ (dec30 n - x) * dec30 m;  k4 : (dec30 n - x) * dec30 m ≤ e * 1
  --> k5 : -(1 * e') ≤ dec30 n * (dec30 m - y);  k6 : dec30 n * (dec30 m - y) ≤ 1 * e'
  rw [show mulN n m = (2 * 1073741824 ^ 2 + n * m - 1073741824 * (n + m)) / 1073741824 by norm_num [mulN]]
  --> ⊢ Ap ((2 * 1073741824 ^ 2 + n * m - 1073741824 * (n + m)) / 1073741824) (x * y) E
  generalize 2 * 1073741824 ^ 2 + n * m - 1073741824 * (n + m) = s at *
  --> s : ℕ;  p : ↑s = (↑n - ↑1073741824) * (↑m - ↑1073741824) + ↑1073741824 ^ 2
  --> q : s ≤ 2 * 1073741824 ^ 2  ⊢ Ap (s / 1073741824) (x * y) E
  obtain ⟨d1, d2⟩ := div_bounds s 1073741824 (by norm_num)
  --> d1 : ↑1073741824 * ↑(s / 1073741824) ≤ ↑s;  d2 : ↑s ≤ ↑1073741824 * ↑(s / 1073741824) + ↑1073741824
  refine ⟨by omega, abs_le.2 ?_⟩
  --> ⊢ -E ≤ dec30 (s / 1073741824) - x * y ∧ dec30 (s / 1073741824) - x * y ≤ E
  simp only [dec30, Nat.cast_ofNat] at *; constructor <;> linarith
theorem Ap.sum {L : ℕ} {n : ℕ → ℕ} {x : ℕ → ℝ} {e} (h : ∀ q < L, Ap (n q) (x q) e) :
    |(∑ q ∈ range L, n q : ℕ) / 1073741824 - L - ∑ q ∈ range L, x q| ≤ L * e := by
  have := (abs_sum_le_sum_abs _ _).trans (sum_le_sum fun q hq => (h q (mem_range.1 hq)).2)
  --> this : |∑ i ∈ range L, (dec30 (n i) - x i)| ≤ ∑ i ∈ range L, e
  simpa [dec30, sum_div] using this
theorem sum_two {A : Type} [AddCommMonoid A] (L) (f : ℕ → A) : ∑ q ∈ range (2 * L), f q = ∑ q ∈ range L, (f (2 * q) + f (2 * q + 1)) := by
  induction L with
  | zero => rfl
  | succ L ih => simp only [Nat.mul_succ, sum_range_succ, ih, add_assoc]
/-- The words `n` hold the numbers `x`. -/
def Ap2 (n : ℕ → ℕ) (x : ℕ → ℝ) : Prop := ∀ q < 66, Ap (get2 (n (q / 2)) (q % 2)) (x q) 0.0000000005
theorem Ap2.dot {k a b x y z} (hk : Ap2 k x) (ha : Ap2 a y) (hb : Ap2 b z) :
    |(∑ q ∈ range 33, tri2 (k q) (a q) (b q) : ℕ) / 1073741824 - 66 - ∑ q ∈ range 66, x q * y q * z q| ≤ 0.00000024 := by
  have := Ap.sum (L := 2 * 33) fun q h => ((hk q h).mul (ha q h) (E := 0.00000000201) (by norm_num)).mul (hb q h) (E := 0.0000000036) (by norm_num)
  --> this : |↑(∑ q ∈ range (2 * 33), mulN (mulN (get2 (k (q / 2)) (q % 2)) (get2 (a (q / 2)) (q % 2))) (get2 (b (q / 2)) (q % 2))) / 1073741824 - ↑(2 * 33) - ∑ q ∈ range (2 * 33), x q * y q * z q| ≤ ↑(2 * 33) * 36e-10
  rw [sum_two (A := ℕ)] at this
  --> this : |↑(∑ q ∈ range 33, (mulN (mulN (get2 (k (2 * q / 2)) (2 * q % 2)) (get2 (a (2 * q / 2)) (2 * q % 2))) (get2 (b (2 * q / 2)) (2 * q % 2)) + mulN (mulN (get2 (k ((2 * q + 1) / 2)) ((2 * q + 1) % 2)) (get2 (a ((2 * q + 1) / 2)) ((2 * q + 1) % 2))) (get2 (b ((2 * q + 1) / 2)) ((2 * q + 1) % 2)))) / 1073741824 - ↑(2 * 33) - …| ≤ ↑(2 * 33) * 36e-10
  simp only [show ∀ q, 2 * q / 2 = q by omega, show ∀ q, (2 * q + 1) / 2 = q by omega, show ∀ q, 2 * q % 2 = 0 by omega,
    show ∀ q, (2 * q + 1) % 2 = 1 by omega, get2, if_true, one_ne_zero, if_false, Nat.reduceMul, Nat.cast_ofNat] at this
  --> this : |↑(∑ x ∈ range 33, (mulN (mulN (k x % 4294967296) (a x % 4294967296)) (b x % 4294967296) + mulN (mulN (k x / 4294967296) (a x / 4294967296)) (b x / 4294967296))) / 1073741824 - 66 - ∑ q ∈ range 66, x q * y q * z q| ≤ 66 * 36e-10
  exact this.trans (by norm_num)
def pk (f : ℕ → ℕ) (q : ℕ) : ℕ := pk3 (f (3 * q)) (f (3 * q + 1)) (f (3 * q + 2))
theorem pk3_get (a b c) : pk3 a b c % 2097152 = min a 2097151 ∧ pk3 a b c / 2097152 % 2097152 = min b 2097151 ∧
    pk3 a b c / 4398046511104 = min c 2097151 := by unfold pk3; /-> ⊢ (min a 2097151 + 2097152 * min b 2097151 + 4398046511104 * min c 2097151) % 2097152 = min a 2097151 ∧ (min a 2097151 + 2097152 * min b 2097151 + 4398046511104 * min c 2097151) / 2097152 % 2097152 = min b 2097151 ∧ (min a 2097151 + 2097152 * min b 2097151 + 4398046511104 * min c 2097151) / 4398046511104 = min c 2097151 -/ omega
theorem get3_pk (f y) : get3 (pk f (y / 3)) (y % 3) = min (f y) 2097151 := by
  simp only [get3, pk, pk3_get]; /-> ⊢ (if y % 3 = 0 then min (f (3 * (y / 3))) 2097151 else if y % 3 = 1 then min (f (3 * (y / 3) + 1)) 2097151 else min (f (3 * (y / 3) + 2)) 2097151) = min (f y) 2097151 -/ split_ifs <;> congr 2 <;> omega
theorem gram3 {n : ℕ} {w a b : ℕ → ℕ} (h : ∀ y < n, w y ≤ 2097151 ∧ a y ≤ 2097151 ∧ b y ≤ 2097151) (h0 : ∀ y, n ≤ y → w y = 0) :
    (∑ q ∈ range ((n + 2) / 3), tri3 (pk w q) (pk a q) (pk b q) : ℕ) / (1099511627776 : ℝ) - (∑ y ∈ range n, w y : ℕ) =
      ∑ y ∈ range n, w y * (dec20 (a y) * dec20 (b y)) := by
  have e (L) : ∑ q ∈ range L, tri3 (pk w q) (pk a q) (pk b q) =
      ∑ y ∈ range (3 * L), min (w y) 2097151 * pmN (min (a y) 2097151) (min (b y) 2097151) := by
    induction L with
    --> ⊢ ∑ q ∈ range 0, tri3 (pk w q) (pk a q) (pk b q) = ∑ y ∈ range (3 * 0), …
    | zero => rfl
    --> ih : ∑ q ∈ range L, tri3 (pk w q) (pk a q) (pk b q) = ∑ y ∈ range (3 * L), min (w y) 2097151 * pmN (min (a y) 2097151) (min (b y) 2097151)
    --> ⊢ ∑ q ∈ range (L + 1), tri3 (pk w q) (pk a q) (pk b q) = ∑ y ∈ range (3 * (L + 1)), …
    | succ L ih => simp only [Nat.mul_succ 3, sum_range_succ, ih]; simp only [tri3, pk, pk3_get, add_assoc]
  rw [e, ← sum_subset (range_mono (by omega : n ≤ 3 * ((n + 2) / 3))) fun y _ hy => by simp [h0 y (by simpa using hy)]]
  --> ⊢ ↑(∑ x ∈ range n, min (w x) 2097151 * pmN (min (a x) 2097151) (min (b x) 2097151)) / 1099511627776 - ↑(∑ y ∈ range n, w y) = …
  simp only [Nat.cast_sum, sum_div, ← sum_sub_distrib]; refine sum_congr rfl fun y hy => ?_
  --> y : ℕ;  hy : y ∈ range n
  --> ⊢ ↑(min (w y) 2097151 * pmN (min (a y) 2097151) (min (b y) 2097151)) / 1099511627776 - ↑(w y) = …
  obtain ⟨h1, h2, h3⟩ := h y (mem_range.1 hy)
  --> h1 : w y ≤ 2097151;  h2 : a y ≤ 2097151;  h3 : b y ≤ 2097151
  have := (pm_aux (O := 1048576) (x := a y) (y := b y) (by omega) (by omega)).1
  --> this : ↑(2 * 1048576 ^ 2 + a y * b y - 1048576 * (a y + b y)) = (↑(a y) - ↑1048576) * (↑(b y) - ↑1048576) + ↑1048576 ^ 2
  norm_num only at this
  --> this : ↑(2199023255552 + a y * b y - 1048576 * (a y + b y)) = (↑(a y) - 1048576) * (↑(b y) - 1048576) + 1099511627776
  rw [min_eq_left h1, min_eq_left h2, min_eq_left h3, Nat.cast_mul, pmN, this, dec20, dec20]; /-> ⊢ ↑(w y) * ((↑(a y) - 1048576) * (↑(b y) - 1048576) + 1099511627776) / 1099511627776 - ↑(w y) = ↑(w y) * ((↑(a y) / 1048576 - 1) * (↑(b y) / 1048576 - 1)) -/ ring
end Be
end
end

-- Module Ten
def Ten.Facts : Prop :=
  (∀ «a» : ℕ, «a» < Numerics.«MP» → (∀ «b» : ℕ, «b» < Numerics.«MP» → (((Numerics.«lim» «b») ≤ Numerics.«MP») ∧ (((Numerics.«inX» «a» «b») = (1 : ℕ)) ∨ (¬((«a» < (40 : ℕ)) ∧ («a» < «b»))))))) ∧
  (∀ «a» : ℕ, «a» < Numerics.«MP» → (∀ «b» : ℕ, «b» < Numerics.«MP» → … (the rest restates the numerics in Lean)
section
/-! The fixed-point couplings are close to the exact ones. -/
noncomputable section
namespace Be
open Finset Numerics
def XX : Finset (ℕ × ℕ) := {x ∈ lt2 MP | inX x.1 x.2 = 1}
def Fx (x : ℕ × ℕ) : ℝ := FN x.1 x.2 / 256
def sh (f j : ℕ) : ℝ := SN j f / 256
def yy (f p : ℕ) : ℝ := if sec f = sec p then 4 * dec20 (yN p f) else 0
def cc (i j : ℕ) (x : ℕ × ℕ) : ℝ := dec20 (c2G (xrow x.1 x.2) i j)
def cw (i j : ℕ) (x : ℕ × ℕ) : ℝ := 1.25 * dec20 (cwY (xrow x.1 x.2) (ypos i j))
theorem inX_iff {a b} : inX a b = 1 ↔ a < b ∧ a < Numerics.lim b ∧ b < Numerics.lim a := by simp [inX]
theorem mem_XX {x} : x ∈ XX ↔ x.1 < x.2 ∧ x.2 < MP ∧ inX x.1 x.2 = 1 := by simp [XX, and_assoc]
theorem decode {r a b l v u s : ℕ} (h : r = 48608 * a + 1568 * b + 32 * l + 8 * v + 2 * u + s) (hb : b < 31) (hl : l < 49) (hv : v < 4) (hu : u < 4) (hs : s < 2) :
    r / 48608 = a ∧ r / 1568 % 31 = b ∧ r / 32 % 49 = l ∧ r / 8 % 4 = v ∧ r / 2 % 4 = u ∧ r % 2 = s := by
  have k {r d q t : ℕ} (h : t + d * q = r) (l : t < d) := (Nat.div_mod_unique (Nat.zero_lt_of_lt l)).2 ⟨h, l⟩
  --> k : ∀ {r d q t : ℕ}, t + d * q = r → t < d → r / d = q ∧ r % d = t
  have h1 := k (r := r) (q := u + 4 * (v + 4 * (l + 49 * (b + 31 * a)))) (by rw [h]; ring) hs
  --> h1 : r / 2 = u + 4 * (v + 4 * (l + 49 * (b + 31 * a))) ∧ r % 2 = s
  have h2 := k h1.1.symm hu; have h3 := k h2.1.symm hv; have h4 := k h3.1.symm hl; have h5 := k h4.1.symm hb
  --> h2 : r / 2 / 4 = v + 4 * (l + 49 * (b + 31 * a)) ∧ r / 2 % 4 = u
  --> h3 : r / 2 / 4 / 4 = l + 49 * (b + 31 * a) ∧ r / 2 / 4 % 4 = v
  --> h4 : r / 2 / 4 / 4 / 49 = b + 31 * a ∧ r / 2 / 4 / 4 % 49 = l
  --> h5 : r / 2 / 4 / 4 / 49 / 31 = a ∧ r / 2 / 4 / 4 / 49 % 31 = b
  simp only [Nat.div_div_eq_div_mul, Nat.reduceMul] at h3 h4 h5
  --> h3 : r / 32 = l + 49 * (b + 31 * a) ∧ r / 8 % 4 = v;  h4 : r / 1568 = b + 31 * a ∧ r / 32 % 49 = l
  --> h5 : r / 48608 = a ∧ r / 1568 % 31 = b
  exact ⟨h5.1, h5.2, h4.2, h3.2, h2.2, h1.2⟩
theorem round_div {h p q d : ℕ} (hd : d = 2 * h) (pos : 0 < (h + p - q) / d) : |d * ((h + p - q) / d : ℕ) - (p - q : ℝ)| ≤ h := by
  obtain ⟨a, b⟩ := Nat.div_pos_iff.1 pos
  --> a : 0 < d;  b : d ≤ h + p - q
  obtain ⟨c, e⟩ := div_bounds (h + p - q) d a
  --> c : ↑d * ↑((h + p - q) / d) ≤ ↑(h + p - q);  e : ↑(h + p - q) ≤ ↑d * ↑((h + p - q) / d) + ↑d
  rw [Nat.cast_sub (by omega)] at c e
  --> c : ↑d * ↑((h + p - q) / d) ≤ ↑(h + p) - ↑q;  e : ↑(h + p) - ↑q ≤ ↑d * ↑((h + p - q) / d) + ↑d
  have : (d : ℝ) = 2 * h := by exact_mod_cast hd
  push_cast at c e; rw [abs_le]; /-> c : ↑d * ↑((h + p - q) / d) ≤ ↑h + ↑p - ↑q;  e : ↑h + ↑p - ↑q ≤ ↑d * ↑((h + p - q) / d) + ↑d  ⊢ -↑h ≤ ↑d * ↑((h + p - q) / d) - (↑p - ↑q) ∧ ↑d * ↑((h + p - q) / d) - (↑p - ↑q) ≤ ↑h -/ constructor <;> linarith
variable (F : Bas.Facts) (T : Ten.Facts) {i j : ℕ} {x : ℕ × ℕ} {A : Type} [AddCommMonoid A]
include T
theorem xF (h : x ∈ XX) : key x.1 x.2 < 98 ∧ FN x.1 x.2 ≤ 256 ∧ xra (xrow x.1 x.2) = x.1 ∧ xrb (xrow x.1 x.2) = x.2 ∧ xrow x.1 x.2 < nX ∧
    xo (key x.1 x.2) ≤ xrow x.1 x.2 ∧ xrow x.1 x.2 < xo (key x.1 x.2) + xc (key x.1 x.2) := by
  rw [mem_XX] at h; /-> h : x.1 < x.2 ∧ x.2 < MP ∧ inX x.1 x.2 = 1 -/ exact (T.2.1 x.1 (by omega) x.2 h.2.1).resolve_left (not_not.2 h.2.2)
theorem xe_mem {k n} (hk : k < 200) (hn : n < xc k) : (xra (xo k + n), xrb (xo k + n)) ∈ XX ∧ key (xra (xo k + n)) (xrb (xo k + n)) = k ∧
    xrow (xra (xo k + n)) (xrb (xo k + n)) = xo k + n := by
  have := T.2.2.1 k hk n hn; /-> this : xrb (xo k + n) < MP ∧ inX (xra (xo k + n)) (xrb (xo k + n)) = 1 ∧ key (xra (xo k + n)) (xrb (xo k + n)) = k ∧ xrow (xra (xo k + n)) (xrb (xo k + n)) = xo k + n -/ exact ⟨mem_XX.2 ⟨(inX_iff.1 this.2.1).1, this.1, this.2.1⟩, this.2.2⟩
theorem sum_X {k} (hk : k < 200) (f : ℕ × ℕ → A) : ∑ n ∈ range (xc k), f (xra (xo k + n), xrb (xo k + n)) = ∑ x ∈ XX, if k = key x.1 x.2 then f x else 0 :=
  sum_enum (fun n => (xra (xo k + n), xrb (xo k + n))) (fun x => xrow x.1 x.2 - xo k) (fun x h e => by
    --> ⊢ xrow x.1 x.2 - xo k < xc k ∧ (xra (xo k + (xrow x.1 x.2 - xo k)), xrb (xo k + (xrow x.1 x.2 - xo k))) = x
    have := xF T h; subst e; rw [Nat.add_sub_cancel' (by omega), this.2.2.1, this.2.2.2.1]; /-> this : key x.1 x.2 < 98 ∧ FN x.1 x.2 ≤ 256 ∧ xra (xrow x.1 x.2) = x.1 ∧ xrb (xrow x.1 x.2) = x.2 ∧ xrow x.1 x.2 < nX ∧ xo (key x.1 x.2) ≤ xrow x.1 x.2 ∧ xrow x.1 x.2 < xo (key x.1 x.2) + xc (key x.1 x.2);  hk : key x.1 x.2 < 200  ⊢ xrow x.1 x.2 - xo (key x.1 x.2) < xc (key x.1 x.2) ∧ (x.1, x.2) = x -/ exact ⟨by omega, rfl⟩)
    (fun n hn => by have := xe_mem T hk hn; exact ⟨this.1, this.2.1.symm, by dsimp only; omega⟩) f
theorem yF (h : i < j) (hj : j < NB) (hk : key i j < 98) : ypos i j < yc (key i j) ∧ ya (key i j) (ypos i j) = i ∧ yb (key i j) (ypos i j) = j :=
  (T.2.2.2.1 j hj i h).resolve_left (by omega)
theorem ye_mem {k n} (hk : k < 98) (hn : n < yc k) : ya k n < yb k n ∧ yb k n < NB ∧ key (ya k n) (yb k n) = k ∧ ypos (ya k n) (yb k n) = n :=
  T.2.2.2.2.1 k hk n hn
theorem sum_Y {k} (hk : k < 98) (f : ℕ × ℕ → A) : ∑ n ∈ range (yc k), f (ya k n, yb k n) = ∑ y ∈ lt2 NB, if key y.1 y.2 = k then f y else 0 :=
  sum_enum (fun n => (ya k n, yb k n)) (fun y => ypos y.1 y.2) (fun y h e => by
    --> ⊢ ypos y.1 y.2 < yc k ∧ (ya k (ypos y.1 y.2), yb k (ypos y.1 y.2)) = y
    subst e; have := yF T (mem_lt2.1 h).1 (mem_lt2.1 h).2 hk; /-> hk : key y.1 y.2 < 98;  this : ypos y.1 y.2 < yc (key y.1 y.2) ∧ ya (key y.1 y.2) (ypos y.1 y.2) = y.1 ∧ yb (key y.1 y.2) (ypos y.1 y.2) = y.2  ⊢ ypos y.1 y.2 < yc (key y.1 y.2) ∧ (ya (key y.1 y.2) (ypos y.1 y.2), yb (key y.1 y.2) (ypos y.1 y.2)) = y -/ exact ⟨this.1, Prod.ext this.2.1 this.2.2⟩)
    (fun n hn => by have := ye_mem T hk hn; exact ⟨mem_lt2.2 ⟨this.1, this.2.1⟩, this.2.2⟩) f
theorem fF {f} (h : f ∈ Ico MP NB) : fo (sec f) ≤ f ∧ f < fo (sec f) + fc (sec f) ∧ 0 < wgt f ∧ wgt f ≤ 2097151 :=
  (T.2.2.2.2.2.1 f (mem_Ico.1 h).2).resolve_left (mem_Ico.1 h).1.not_gt
theorem fe_mem {s u} (hs : s < 140) (hu : u < fc s) : MP ≤ fo s + u ∧ fo s + u < NB ∧ sec (fo s + u) = s := T.2.2.2.2.2.2.1 s hs u hu
theorem sum_Fs {s} (hs : s < 140) (g : ℕ → A) : ∑ u ∈ range (fc s), g (fo s + u) = ∑ f ∈ Ico MP NB, if sec f = s then g f else 0 :=
  sum_enum (fun u => fo s + u) (fun f => f - fo s) (fun f h e => by have := fF T h; subst e; /-> this : fo (sec f) ≤ f ∧ f < fo (sec f) + fc (sec f) ∧ 0 < wgt f ∧ wgt f ≤ 2097151;  hs : sec f < 140  ⊢ f - fo (sec f) < fc (sec f) ∧ fo (sec f) + (f - fo (sec f)) = f -/ omega)
    (fun u hu => by have := fe_mem T hs hu; rw [mem_Ico]; omega) g
theorem yN_le (hi : i < MP) (hj : j < NB) : yN i j ≤ 2097151 := T.2.2.2.2.2.2.2.1 i hi j hj
theorem ranges (h : x ∈ XX) {y} (hy : y < yc (key x.1 x.2)) : let r := xrow x.1 x.2
    (get3 (CW r (y / 3)) (y % 3) = cwY r y ∧ c1A r y = c1Y r y ∧ c2A r y = c2Y r y) ∧
      (0 < cwY r y ∧ 0 < c1Y r y ∧ 0 < c2Y r y) ∧ cwY r y ≤ 2097151 ∧ c2Y r y ≤ 2097151 := by
  intro r; have a := xF T h
  --> r : ℕ
  --> a : key x.1 x.2 < 98 ∧ FN x.1 x.2 ≤ 256 ∧ xra (xrow x.1 x.2) = x.1 ∧ xrb (xrow x.1 x.2) = x.2 ∧ xrow x.1 x.2 < nX ∧ xo (key x.1 x.2) ≤ xrow x.1 x.2 ∧ xrow x.1 x.2 < xo (key x.1 x.2) + xc (key x.1 x.2)
  --> ⊢ (get3 (CW r (y / 3)) (y % 3) = cwY r y ∧ c1A r y = c1Y r y ∧ c2A r y = c2Y r y) ∧ (0 < cwY r y ∧ 0 < c1Y r y ∧ 0 < c2Y r y) ∧ cwY r y ≤ 2097151 ∧ c2Y r y ≤ 2097151
  have := T.2.2.2.2.2.2.2.2.2.2.2.1 r a.2.2.2.2.1 y (by rwa [xk, a.2.2.1, a.2.2.2.1])
  --> this : 0 < get3 (CW r (y / 3)) (y % 3) ∧ get3 (CW r (y / 3)) (y % 3) < 2097151 ∧ 0 < c1A r y ∧ c1A r y < 2097151 ∧ 0 < c2A r y ∧ c2A r y < 2097151
  have e1 : get3 (CW r (y / 3)) (y % 3) = _ := get3_pk (cwY r) y
  --> e1 : get3 (CW r (y / 3)) (y % 3) = min (cwY r y) 2097151
  have e2 : c1A r y = _ := get3_pk (c1Y r) y
  --> e2 : c1A r y = min (c1Y r y) 2097151
  have e3 : c2A r y = _ := get3_pk (c2Y r) y
  --> e3 : c2A r y = min (c2Y r y) 2097151
  omega
theorem c2G_le (h : x ∈ XX) (hi : i < NB) (hj : j < NB) (k : key i j = key x.1 x.2) :
    c2G (xrow x.1 x.2) i j ≤ 2097151 ∧ cc j i x = -cc i j x := by
  have b {i j} (l : i < j) (hj : j < NB) (k : key i j = key x.1 x.2) := ranges T h (k ▸ (yF T l hj (k ▸ (xF T h).1)).1)
  --> b : ∀ {i j : ℕ}, i < j → j < NB → key i j = key x.1 x.2 → have r := xrow x.1 x.2; (get3 (CW r (ypos i j / 3)) (ypos i j % 3) = cwY r (ypos i j) ∧ c1A r (ypos i j) = c1Y r (ypos i j) ∧ c2A r (ypos i j) = c2Y r (ypos i j)) ∧ (0 < cwY r (ypos i j) ∧ 0 < c1Y r (ypos i j) ∧ 0 < c2Y r (ypos i j)) ∧ cwY r (ypos i j) ≤ 2097151 ∧ c2Y r (ypos i j) ≤ 2097151
  have : c2G (xrow x.1 x.2) i j ≤ 2097151 ∧ c2G (xrow x.1 x.2) i j + c2G (xrow x.1 x.2) j i = 2097152 := by
    unfold c2G; rcases lt_trichotomy i j with l | l | l
    --> l : i < j
    --> ⊢ (if i < j then c2A (xrow x.1 x.2) (ypos i j) else if j < i then 2097152 - c2A (xrow x.1 x.2) (ypos j i) else 1048576) ≤ 2097151 ∧ ((if i < j then c2A (xrow x.1 x.2) (ypos i j) else if j < i then 2097152 - c2A (xrow x.1 x.2) (ypos j i) else 1048576) + if j < i then c2A (xrow x.1 x.2) (ypos j i) else if i < j then 2097152 - c2A (xrow x.1 x.2) (ypos i j) else 1048576) = 2097152
    · have := b l hj k; dsimp only at this; /-> this : (get3 (CW (xrow x.1 x.2) (ypos i j / 3)) (ypos i j % 3) = cwY (xrow x.1 x.2) (ypos i j) ∧ c1A (xrow x.1 x.2) (ypos i j) = c1Y (xrow x.1 x.2) (ypos i j) ∧ c2A (xrow x.1 x.2) (ypos i j) = c2Y (xrow x.1 x.2) (ypos i j)) ∧ (0 < cwY (xrow x.1 x.2) (ypos i j) ∧ 0 < c1Y (xrow x.1 x.2) (ypos i j) ∧ 0 < c2Y (xrow x.1 x.2) (ypos i j)) ∧ cwY (xrow x.1 x.2) (ypos i j) ≤ 2097151 ∧ c2Y (xrow x.1 x.2) (ypos i j) ≤ 2097151 -/ split_ifs <;> omega
    --> l : i = j
    --> ⊢ (if i < j then c2A (xrow x.1 x.2) (ypos i j) else if j < i then 2097152 - c2A (xrow x.1 x.2) (ypos j i) else 1048576) ≤ 2097151 ∧ ((if i < j then c2A (xrow x.1 x.2) (ypos i j) else if j < i then 2097152 - c2A (xrow x.1 x.2) (ypos j i) else 1048576) + if j < i then c2A (xrow x.1 x.2) (ypos j i) else if i < j then 2097152 - c2A (xrow x.1 x.2) (ypos i j) else 1048576) = 2097152
    · split_ifs <;> omega
    --> l : j < i
    --> ⊢ (if i < j then c2A (xrow x.1 x.2) (ypos i j) else if j < i then 2097152 - c2A (xrow x.1 x.2) (ypos j i) else 1048576) ≤ 2097151 ∧ ((if i < j then c2A (xrow x.1 x.2) (ypos i j) else if j < i then 2097152 - c2A (xrow x.1 x.2) (ypos j i) else 1048576) + if j < i then c2A (xrow x.1 x.2) (ypos j i) else if i < j then 2097152 - c2A (xrow x.1 x.2) (ypos i j) else 1048576) = 2097152
    · have := b l hi ((key_comm _ _).trans k); dsimp only at this; /-> this : (get3 (CW (xrow x.1 x.2) (ypos j i / 3)) (ypos j i % 3) = cwY (xrow x.1 x.2) (ypos j i) ∧ c1A (xrow x.1 x.2) (ypos j i) = c1Y (xrow x.1 x.2) (ypos j i) ∧ c2A (xrow x.1 x.2) (ypos j i) = c2Y (xrow x.1 x.2) (ypos j i)) ∧ (0 < cwY (xrow x.1 x.2) (ypos j i) ∧ 0 < c1Y (xrow x.1 x.2) (ypos j i) ∧ 0 < c2Y (xrow x.1 x.2) (ypos j i)) ∧ cwY (xrow x.1 x.2) (ypos j i) ≤ 2097151 ∧ c2Y (xrow x.1 x.2) (ypos j i) ≤ 2097151 -/ split_ifs <;> omega
  refine ⟨this.1, ?_⟩
  --> ⊢ cc j i x = -cc i j x
  have := congrArg (Nat.cast (R := ℝ)) this.2; push_cast at this; simp only [cc, dec20]; /-> this : ↑(c2G (xrow x.1 x.2) i j) + ↑(c2G (xrow x.1 x.2) j i) = 2097152  ⊢ ↑(c2G (xrow x.1 x.2) j i) / 1048576 - 1 = -(↑(c2G (xrow x.1 x.2) i j) / 1048576 - 1) -/ linarith
theorem entries (h : x ∈ XX) (l : i < j) (hj : j < NB) (k : key i j = key x.1 x.2) : let r := xrow x.1 x.2; let y := ypos i j
    cwY r y = cwE i j x.1 x.2 ∧ c1G r i j = c1E i j x.1 x.2 (cwY r y) ∧ c2G r i j = c2E r i j (c1G r i j) ∧ 0 < cwY r y ∧ 0 < c1G r i j ∧ 0 < c2G r i j := by
  have a := xF T h; have b := yF T l hj (k ▸ a.1); rw [k] at b
  --> a : key x.1 x.2 < 98 ∧ FN x.1 x.2 ≤ 256 ∧ xra (xrow x.1 x.2) = x.1 ∧ xrb (xrow x.1 x.2) = x.2 ∧ xrow x.1 x.2 < nX ∧ xo (key x.1 x.2) ≤ xrow x.1 x.2 ∧ xrow x.1 x.2 < xo (key x.1 x.2) + xc (key x.1 x.2)
  --> b : ypos i j < yc (key x.1 x.2) ∧ ya (key x.1 x.2) (ypos i j) = i ∧ yb (key x.1 x.2) (ypos i j) = j
  obtain ⟨⟨e1, e2, e3⟩, p, -⟩ := ranges T h b.1
  --> e1 : get3 (CW (xrow x.1 x.2) (ypos i j / 3)) (ypos i j % 3) = cwY (xrow x.1 x.2) (ypos i j)
  --> e2 : c1A (xrow x.1 x.2) (ypos i j) = c1Y (xrow x.1 x.2) (ypos i j)
  --> e3 : c2A (xrow x.1 x.2) (ypos i j) = c2Y (xrow x.1 x.2) (ypos i j)
  --> p : 0 < cwY (xrow x.1 x.2) (ypos i j) ∧ 0 < c1Y (xrow x.1 x.2) (ypos i j) ∧ 0 < c2Y (xrow x.1 x.2) (ypos i j)
  simp only [c1G, c2G, l, if_true, e2, e3]; refine ⟨?_, ?_, ?_, p⟩
  --> ⊢ cwY (xrow x.1 x.2) (ypos i j) = cwE i j x.1 x.2
  · simp only [cwY, xk, a.2.2.1, a.2.2.2.1, b, if_true]
  --> ⊢ c1Y (xrow x.1 x.2) (ypos i j) = c1E i j x.1 x.2 (cwY (xrow x.1 x.2) (ypos i j))
  · simp only [c1Y, xk, a.2.2.1, a.2.2.2.1, b, if_true, e1]
  --> ⊢ c2Y (xrow x.1 x.2) (ypos i j) = c2E (xrow x.1 x.2) i j (c1Y (xrow x.1 x.2) (ypos i j))
  · simp only [c2Y, xk, a.2.2.1, a.2.2.2.1, b, if_true, e2]
include F
theorem dotW_err (K : Ker.Facts) {a b} (hi : i < NB) (hj : j < NB) (ha : a < MP) (hb : b < MP) (k : key i j = key a b) (l : key a b < 98) :
    |1.25 * (dotW i j a b / 1073741824 - 66) - C0 i j a b| ≤ 0.0000003 := by
  have := bB F hi; have := bB F hj; have := bP F ha; have := bP F hb
  --> this✝² : ol i < 49 ∧ ov i < 4 ∧ op i < 2;  this✝¹ : ol j < 49 ∧ ov j < 4 ∧ op j < 2
  --> this✝ : a < NB ∧ ov a = 0 ∧ 3 ≤ ol a ∧ ol a < 34 ∧ op a < 2
  --> this : b < NB ∧ ov b = 0 ∧ 3 ≤ ol b ∧ ol b < 34 ∧ op b < 2
  rw [C0, if_pos k, dotW]; unfold key at k l
  --> k : 2 * (ol i + ol j) + (op i + op j) % 2 = 2 * (ol a + ol b) + (op a + op b) % 2
  --> l : 2 * (ol a + ol b) + (op a + op b) % 2 < 98
  --> ⊢ |1.25 * (↑(∑ q ∈ range 33, tri2 (KN (48608 * (ol a - 3) + 1568 * (ol b - 3) + 32 * ol i + 8 * ov i + 2 * ov j + (op i + op a) % 2) q) (RNt i a q) (RNt j b q)) / 1073741824 - 66) - ∑ q ∈ range 66, kv (ol a - 3) (ol b - 3) (ol i) (ov i) (ov j) (2 * q + (op i + op a) % 2) * rho i a q * rho j b q| ≤ 3e-7
  obtain ⟨r, hr⟩ : ∃ r, r = 48608 * (ol a - 3) + 1568 * (ol b - 3) + 32 * ol i + 8 * ov i + 2 * ov j + (op i + op a) % 2 := ⟨_, rfl⟩
  have e : r / 48608 = ol a - 3 ∧ r / 1568 % 31 = ol b - 3 ∧ r / 32 % 49 = ol i ∧ r / 8 % 4 = ov i ∧ r / 2 % 4 = ov j ∧ r % 2 = (op i + op a) % 2 := by
    exact decode hr (by clear hr; omega) (by clear hr; omega) (by clear hr; omega) (by clear hr; omega) (Nat.mod_lt _ two_pos)
  simp only [← hr]; clear hr
  --> ⊢ |1.25 * (↑(∑ x ∈ range 33, tri2 (KN r x) (RNt i a x) (RNt j b x)) / 1073741824 - 66) - …| ≤ 3e-7
  have rl : r < 1506848 := Nat.lt_of_div_lt_div (c := 48608) (by rw [e.1]; clear e; /-> ⊢ ol a - 3 < 1506848 / 48608 -/ omega)
  have R := T.2.2.2.2.2.2.2.2
  have := Ap2.dot (k := KN r) (a := RNt i a) (b := RNt j b) ((R.2.1 r rl).resolve_left (by
    --> ⊢ ¬kneed r = 0
    simp only [kneed, e]; clear e rl; rw [if_pos (by omega), show ol a - 3 + (ol b - 3) + 6 - ol i = ol j by omega]
    --> ⊢ ¬tex (ol i) (ov i) * tex (ol j) (ov j) = 0
    exact mul_ne_zero (K.2.1 i hi) (K.2.1 j hj))) (R.1 i hi a ha) (R.1 j hj b hb)
  --> this : |↑(∑ q ∈ range 33, tri2 (KN r q) (RNt i a q) (RNt j b q)) / 1073741824 - 66 - ∑ q ∈ range 66, kvr r q * rho i a q * rho j b q| ≤ 24e-8
  simp only [kvr, e, div_mul_eq_mul_div, ← sum_div] at this
  --> this : |… - (∑ i_1 ∈ range 66, kv (ol a - 3) (ol b - 3) (ol i) (ov i) (ov j) (2 * i_1 + (op i + op a) % 2) * rho i a i_1 * rho j b i_1) / 1.25| ≤ 24e-8
  rw [abs_le] at this ⊢; exact ⟨by linear_combination 1.25 * this.1, by linear_combination 1.25 * this.2⟩
theorem cw_err (K : Ker.Facts) (h : x ∈ XX) (l : i < j) (hj : j < NB) (k : key i j = key x.1 x.2) :
    |Fx x * (C0 i j x.1 x.2 - C0 i j x.2 x.1) - Fx x * cw i j x| ≤ Fx x * 0.0000012 := by
  by_cases z : FN x.1 x.2 = 0; /-> z : FN x.1 x.2 = 0 -/ simp [Fx, z]
  --> z : ¬FN x.1 x.2 = 0
  have p : 0 ≤ Fx x := by unfold Fx; /-> ⊢ 0 ≤ ↑(FN x.1 x.2) / 256 -/ positivity
  rw [← mul_sub, abs_mul, abs_of_nonneg p]; refine mul_le_mul_of_nonneg_left ?_ p
  --> ⊢ |C0 i j x.1 x.2 - C0 i j x.2 x.1 - cw i j x| ≤ 12e-7
  obtain ⟨e, -, -, pos, -⟩ := entries T h l hj k
  --> e : cwY (xrow x.1 x.2) (ypos i j) = cwE i j x.1 x.2;  pos : 0 < cwY (xrow x.1 x.2) (ypos i j)
  rw [cwE, if_neg z] at e; rw [e] at pos
  --> e : cwY (xrow x.1 x.2) (ypos i j) = (512 + (1073741824 + dotW i j x.1 x.2) - dotW i j x.2 x.1) / 1024
  --> pos : 0 < (512 + (1073741824 + dotW i j x.1 x.2) - dotW i j x.2 x.1) / 1024
  have r := round_div (by norm_num) pos; rw [← e] at r
  --> r : |↑1024 * ↑(cwY (xrow x.1 x.2) (ypos i j)) - (↑(1073741824 + dotW i j x.1 x.2) - ↑(dotW i j x.2 x.1))| ≤ ↑512
  obtain ⟨a, b, -⟩ := mem_XX.1 h
  --> a : x.1 < x.2;  b : x.2 < MP
  have d1 := dotW_err F T K (l.trans hj) hj (a.trans b) b k (xF T h).1
  --> d1 : |1.25 * (↑(dotW i j x.1 x.2) / 1073741824 - 66) - C0 i j x.1 x.2| ≤ 3e-7
  have d2 := dotW_err F T K (l.trans hj) hj b (a.trans b) (k.trans (key_comm _ _)) (key_comm _ _ ▸ (xF T h).1)
  --> d2 : |1.25 * (↑(dotW i j x.2 x.1) / 1073741824 - 66) - C0 i j x.2 x.1| ≤ 3e-7
  simp only [cw, dec20, abs_le, Nat.cast_add, Nat.cast_ofNat] at *; constructor <;> linarith
omit F in
theorem dotZ_err {a b} (hi : i < NB) (hj : j < NB) (ha : a < MP) (hb : b < MP) : |dotZ i j a b / 1073741824 - 33 - Z4 i j a b| ≤ 0.000000067 := by
  have R := T.2.2.2.2.2.2.2.2.2.2.1
  --> R : ∀ i < NB, ∀ a < MP, ∀ al < nzT i a, ZZN i a al ≤ 2147483648 ∧ |dec30 (ZZN i a al) - zz i a al| ≤ 5e-10
  have := Ap.sum (L := min (nzT i a) (nzT j b)) fun q h => Ap.mul (R i hi a ha q (by omega)) (R j hj b hb q (by omega)) (E := 0.00000000201) (by norm_num)
  --> this : |↑(∑ q ∈ range (min (nzT i a) (nzT j b)), mulN (ZZN i a q) (ZZN j b q)) / 1073741824 - ↑(min (nzT i a) (nzT j b)) - ∑ q ∈ range (min (nzT i a) (nzT j b)), zz i a q * zz j b q| ≤ ↑(min (nzT i a) (nzT j b)) * 201e-11
  have l : min (nzT i a) (nzT j b) ≤ 33 := (min_le_left _ _).trans (nz_le i a)
  have l' := (Nat.cast_le (α := ℝ)).2 l
  --> l' : ↑(min (nzT i a) (nzT j b)) ≤ ↑33
  simp only [dotZ, Z4, zT, Nat.cast_add, Nat.cast_mul, Nat.cast_sub l, Nat.cast_ofNat, abs_le] at *; constructor <;> linarith
theorem cc_err (K : Ker.Facts) (h : x ∈ XX) (l : i < j) (hj : j < NB) (ext : MP ≤ j) (k : key i j = key x.1 x.2) :
    |Fx x * (C0 i j x.1 x.2 - C0 i j x.2 x.1) + (Z4 i j x.1 x.2 - Z4 i j x.2 x.1) -
      (cc i j x + if i < MP then ∑ f ∈ Ico MP NB, yy f i * sh f j * cc f j x else 0)| ≤ 0.0000023 := by
  obtain ⟨-, e1, e2, -, p1, p2⟩ := entries T h l hj k
  --> e1 : c1G (xrow x.1 x.2) i j = c1E i j x.1 x.2 (cwY (xrow x.1 x.2) (ypos i j))
  --> e2 : c2G (xrow x.1 x.2) i j = c2E (xrow x.1 x.2) i j (c1G (xrow x.1 x.2) i j)
  --> p1 : 0 < c1G (xrow x.1 x.2) i j;  p2 : 0 < c2G (xrow x.1 x.2) i j
  rw [c1E, if_neg ext.not_gt] at e1; rw [e1] at p1
  --> e1 : c1G (xrow x.1 x.2) i j = (512 + (1073741824 + 5 * (FN x.1 x.2 * cwY (xrow x.1 x.2) (ypos i j)) + dotZ i j x.1 x.2) - (5242880 * FN x.1 x.2 + dotZ i j x.2 x.1)) / 1024
  --> p1 : 0 < (512 + (1073741824 + 5 * (FN x.1 x.2 * cwY (xrow x.1 x.2) (ypos i j)) + dotZ i j x.1 x.2) - (5242880 * FN x.1 x.2 + dotZ i j x.2 x.1)) / 1024
  have r := round_div (by norm_num) p1; rw [← e1] at r; clear e1 p1
  --> r : |↑1024 * ↑(c1G (xrow x.1 x.2) i j) - (↑(1073741824 + 5 * (FN x.1 x.2 * cwY (xrow x.1 x.2) (ypos i j)) + dotZ i j x.1 x.2) - ↑(5242880 * FN x.1 x.2 + dotZ i j x.2 x.1))| ≤ ↑512
  obtain ⟨a, b, -⟩ := mem_XX.1 h
  --> a : x.1 < x.2;  b : x.2 < MP
  have d1 := dotZ_err T (l.trans hj) hj (a.trans b) b; have d2 := dotZ_err T (l.trans hj) hj b (a.trans b)
  --> d1 : |↑(dotZ i j x.1 x.2) / 1073741824 - 33 - Z4 i j x.1 x.2| ≤ 67e-9
  --> d2 : |↑(dotZ i j x.2 x.1) / 1073741824 - 33 - Z4 i j x.2 x.1| ≤ 67e-9
  have w := cw_err F T K h l hj k
  --> w : |Fx x * (C0 i j x.1 x.2 - C0 i j x.2 x.1) - Fx x * cw i j x| ≤ Fx x * 12e-7
  have f1 : (FN x.1 x.2 : ℝ) ≤ 256 := by exact_mod_cast (xF T h).2.1
  suffices s : |dec20 (c1G (xrow x.1 x.2) i j) - (cc i j x + if i < MP then ∑ f ∈ Ico MP NB, yy f i * sh f j * cc f j x else 0)| ≤ 0.00000048 by
    --> s : |dec20 (c1G (xrow x.1 x.2) i j) - (cc i j x + if i < MP then ∑ f ∈ Ico MP NB, yy f i * sh f j * cc f j x else 0)| ≤ 48e-8
    push_cast at r; simp only [cw, Fx, dec20, abs_le] at r d1 d2 w s ⊢; constructor <;> linarith
  by_cases hi : i < MP; swap
  --> hi : ¬i < MP
  · simp only [c2E, hi, false_and, if_false] at e2; /-> e2 : c2G (xrow x.1 x.2) i j = c1G (xrow x.1 x.2) i j -/ norm_num [hi, cc, e2]
  --> hi : i < MP
  simp only [c2E, hi, ext, and_self, if_true] at e2; rw [e2] at p2
  --> p2 : 0 < (33554432 + (67108864 * c1G (xrow x.1 x.2) i j + 1099511627776 * SW (sec i) j) - ∑ u ∈ range (fc (sec i)), SN j (fo (sec i) + u) * pmN (yN i (fo (sec i) + u)) (c1G (xrow x.1 x.2) (fo (sec i) + u) j)) / 67108864
  --> e2 : c2G (xrow x.1 x.2) i j = (33554432 + (67108864 * c1G (xrow x.1 x.2) i j + 1099511627776 * SW (sec i) j) - ∑ u ∈ range (fc (sec i)), SN j (fo (sec i) + u) * pmN (yN i (fo (sec i) + u)) (c1G (xrow x.1 x.2) (fo (sec i) + u) j)) / 67108864
  have r := round_div (by norm_num) p2; rw [← e2] at r; clear e2 p2
  --> r : |↑67108864 * ↑(c2G (xrow x.1 x.2) i j) - (↑(67108864 * c1G (xrow x.1 x.2) i j + 1099511627776 * SW (sec i) j) - ↑(∑ u ∈ range (fc (sec i)), SN j (fo (sec i) + u) * pmN (yN i (fo (sec i) + u)) (c1G (xrow x.1 x.2) (fo (sec i) + u) j)))| ≤ ↑33554432
  have bi := bP F hi; have hs : sec i < 140 := by unfold sec; /-> bi : i < NB ∧ ov i = 0 ∧ 3 ≤ ol i ∧ ol i < 34 ∧ op i < 2  ⊢ 2 * ol i + op i < 140 -/ omega
  --> bi : i < NB ∧ ov i = 0 ∧ 3 ≤ ol i ∧ ol i < 34 ∧ op i < 2
  have s : ∑ f ∈ Ico MP NB, yy f i * sh f j * cc f j x = ((∑ u ∈ range (fc (sec i)), SN j (fo (sec i) + u) *
      pmN (yN i (fo (sec i) + u)) (c1G (xrow x.1 x.2) (fo (sec i) + u) j) : ℕ) - 1099511627776 * SW (sec i) j) / 70368744177664 := by
    simp only [yy, ite_mul, zero_mul, ← sum_Fs T hs, SW, Nat.cast_sum, mul_sum, ← sum_sub_distrib, sum_div]
    --> ⊢ ∑ u ∈ range (fc (sec i)), 4 * dec20 (yN i (fo (sec i) + u)) * sh (fo (sec i) + u) j * cc (fo (sec i) + u) j x = ∑ i_1 ∈ range (fc (sec i)), (↑(SN j (fo (sec i) + i_1) * pmN (yN i (fo (sec i) + i_1)) (c1G (xrow x.1 x.2) (fo (sec i) + i_1) j)) - 1099511627776 * ↑(SN j (fo (sec i) + i_1))) / 70368744177664
    refine sum_congr rfl fun u hu => ?_
    --> u : ℕ;  hu : u ∈ range (fc (sec i))
    --> ⊢ … = (↑(SN j (fo (sec i) + u) * pmN (yN i (fo (sec i) + u)) (c1G (xrow x.1 x.2) (fo (sec i) + u) j)) - 1099511627776 * ↑(SN j (fo (sec i) + u))) / 70368744177664
    obtain ⟨f1, f2, f3⟩ := fe_mem T hs (mem_range.1 hu); generalize fo (sec i) + u = f at *
    --> f : ℕ;  f1 : MP ≤ f;  f2 : f < NB;  f3 : sec f = sec i
    --> ⊢ 4 * dec20 (yN i f) * sh f j * cc f j x = (↑(SN j f * pmN (yN i f) (c1G (xrow x.1 x.2) f j)) - 1099511627776 * ↑(SN j f)) / 70368744177664
    have kf : key f j = key x.1 x.2 := by have := bB F f2; unfold key sec at *; omega
    have ff {i j} (hi : MP ≤ i) (l : i < j) (hj : j < NB) (k : key i j = key x.1 x.2) : c2A (xrow x.1 x.2) (ypos i j) = c1A (xrow x.1 x.2) (ypos i j) := by
      simpa only [c2G, c1G, c2E, l, hi.not_gt, false_and, if_true, if_false] using (entries T h l hj k).2.2.1
    rw [show c1G (xrow x.1 x.2) f j = c2G (xrow x.1 x.2) f j by
      unfold c1G c2G; split_ifs with p q; rw [ff f1 p hj kf]; rw [ff ext q f2 ((key_comm _ _).trans kf)]; /-> p : ¬f < j;  q : ¬j < f  ⊢ 1048576 = 1048576 -/ rfl]
    --> ⊢ … = (↑(SN j f * pmN (yN i f) (c2G (xrow x.1 x.2) f j)) - 1099511627776 * ↑(SN j f)) / 70368744177664
    have := (pm_aux (O := 1048576) ((yN_le T hi f2).trans (by norm_num)) ((c2G_le T h f2 hj kf).1.trans (by norm_num))).1
    --> this : ↑(2 * 1048576 ^ 2 + yN i f * c2G (xrow x.1 x.2) f j - 1048576 * (yN i f + c2G (xrow x.1 x.2) f j)) = (↑(yN i f) - ↑1048576) * (↑(c2G (xrow x.1 x.2) f j) - ↑1048576) + ↑1048576 ^ 2
    norm_num only at this; rw [Nat.cast_mul, pmN, this]; simp only [sh, cc, dec20]; /-> this : ↑(2199023255552 + yN i f * c2G (xrow x.1 x.2) f j - …) = (↑(yN i f) - 1048576) * (↑(c2G (xrow x.1 x.2) f j) - 1048576) + 1099511627776  ⊢ 4 * (↑(yN i f) / 1048576 - 1) * (↑(SN j f) / 256) * (↑(c2G (xrow x.1 x.2) f j) / 1048576 - 1) = (↑(SN j f) * ((↑(yN i f) - 1048576) * (↑(c2G (xrow x.1 x.2) f j) - 1048576) + 1099511627776) - 1099511627776 * ↑(SN j f)) / 70368744177664 -/ ring
  rw [if_pos hi, s]; simp only [Nat.cast_add, Nat.cast_mul, Nat.cast_ofNat, cc, dec20, abs_le] at r ⊢; /-> r : -33554432 ≤ 67108864 * ↑(c2G (xrow x.1 x.2) i j) - (67108864 * ↑(c1G (xrow x.1 x.2) i j) + 1099511627776 * ↑(SW (sec i) j) - …) ∧ 67108864 * ↑(c2G (xrow x.1 x.2) i j) - (67108864 * ↑(c1G (xrow x.1 x.2) i j) + 1099511627776 * ↑(SW (sec i) j) - ↑(∑ u ∈ range (fc (sec i)), SN j (fo (sec i) + u) * pmN (yN i (fo (sec i) + u)) (c1G (xrow x.1 x.2) (fo (sec i) + u) j))) ≤ 33554432  ⊢ (long) -/ constructor <;> linarith
end Be
end
end

-- Module Sel
section
/-! Sums over the active pairs of one symmetry block. -/
noncomputable section
namespace Be
open Finset Numerics RealInnerProductSpace
variable (m : CAR FV)
def sel (i j : ℕ) (c : ℕ × ℕ → ℝ) : FV := ∑ x ∈ XX, (if key i j = key x.1 x.2 then c x else 0) • m.u x.1 x.2
theorem sel_add (i j) (c d : ℕ × ℕ → ℝ) : sel m i j (fun x => c x + d x) = sel m i j c + sel m i j d := by
  simp only [sel, ite_add_zero, add_smul, sum_add_distrib]
theorem sel_sub (i j) (c d : ℕ × ℕ → ℝ) : sel m i j (fun x => c x - d x) = sel m i j c - sel m i j d := by
  simp only [sel, ite_sub0, sub_smul, sum_sub_distrib]
/-- The coupling to the outside of the active space that the squares account for. -/
def Cpl : ℝ := ∑ y ∈ lt2 NB, if MP ≤ y.2 then ⟪m.u y.1 y.2, sel m y.1 y.2 fun x =>
  cc y.1 y.2 x + if y.1 < MP then ∑ f ∈ Ico MP NB, yy f y.1 * sh f y.2 * cc f y.2 x else 0⟫ else 0
theorem Q2_congr {f g : ℕ → ℕ → ℕ → ℕ → ℝ} (h : ∀ a b c d, a < b → b < MP → c < d → d < MP → key a b = key c d → f a b c d = g a b c d) :
    Q2 m f = Q2 m g := sum2_congr fun x hx y hy => by
  --> ⊢ (if key x.1 x.2 = key y.1 y.2 then f x.1 x.2 y.1 y.2 else 0) * m.Γ x.1 x.2 y.1 y.2 = (if key x.1 x.2 = key y.1 y.2 then g x.1 x.2 y.1 y.2 else 0) * m.Γ x.1 x.2 y.1 y.2
  rw [mem_lt2] at hx hy; split_ifs with k; rw [h _ _ _ _ hx.1 hx.2 hy.1 hy.2 k]; /-> hx : x.1 < x.2 ∧ x.2 < MP;  hy : y.1 < y.2 ∧ y.2 < MP;  k : ¬key x.1 x.2 = key y.1 y.2  ⊢ 0 * m.Γ x.1 x.2 y.1 y.2 = 0 * m.Γ x.1 x.2 y.1 y.2 -/ rfl
theorem inner_sel (c : ℕ → ℕ → ℕ × ℕ → ℝ) : ∑ y ∈ lt2 MP, ⟪m.u y.1 y.2, sel m y.1 y.2 (c y.1 y.2)⟫ =
    Q2 m fun a b p q => if inX a b = 1 then c p q (a, b) else 0 := by
  simp only [sel, inner_sum, real_inner_smul_right]; simp only [Q2_swap, XX, sum_filter]
  --> ⊢ (∑ y ∈ lt2 MP, ∑ a ∈ lt2 MP, if inX a.1 a.2 = 1 then (if key y.1 y.2 = key a.1 a.2 then c y.1 y.2 a else 0) * ⟪m.u y.1 y.2, m.u a.1 a.2⟫ else 0) = ∑ y ∈ lt2 MP, ∑ x ∈ lt2 MP, (if key y.1 y.2 = key x.1 x.2 then if inX x.1 x.2 = 1 then c y.1 y.2 (x.1, x.2) else 0 else 0) * m.Γ y.1 y.2 x.1 x.2
  exact sum2_congr fun y _ x _ => by split_ifs <;> simp [CAR.Γ]
theorem gramY (T : Ten.Facts) (w : ℕ × ℕ → ℝ) (c : ℕ → ℕ → ℕ × ℕ → ℝ) : ∑ y ∈ lt2 NB, w y * ns (sel m y.1 y.2 (c y.1 y.2)) =
    Q2 m fun a b p q => if inX a b = 1 ∧ inX p q = 1 then if b < q then 0 else (if b = q then 1 else 2) * ∑ n ∈ range (yc (key a b)),
      w (ya (key a b) n, yb (key a b) n) * (c (ya (key a b) n) (yb (key a b) n) (a, b) * c (ya (key a b) n) (yb (key a b) n) (p, q)) else 0 := by
  unfold sel; rw [gram_sum, sum_half XX Prod.snd _ _ (fun _ _ => sum_congr rfl fun _ _ => by rw [mul_comm (ite _ _ _)]) fun _ _ => real_inner_comm _ _]
  --> ⊢ ∑ i ∈ XX, ∑ j ∈ XX, (if i.2 < j.2 then 0 else (if i.2 = j.2 then 1 else 2) * ∑ k ∈ lt2 NB, w k * ((if key k.1 k.2 = key i.1 i.2 then c k.1 k.2 i else 0) * if key k.1 k.2 = key j.1 j.2 then c k.1 k.2 j else 0)) * ⟪m.u i.1 i.2, m.u j.1 j.2⟫ = …
  simp only [XX, sum_filter, ite_sum_zero, Q2]; refine sum2_congr fun x hx z _ => ?_
  --> x : ℕ × ℕ;  hx : x ∈ lt2 MP;  z : ℕ × ℕ;  x✝ : z ∈ lt2 MP  ⊢ (long)
  by_cases a : inX x.1 x.2 = 1; swap; /-> a : ¬inX x.1 x.2 = 1  ⊢ (long) -/ simp [a]
  --> a : inX x.1 x.2 = 1  ⊢ (long)
  by_cases b : inX z.1 z.2 = 1; swap; /-> b : ¬inX z.1 z.2 = 1  ⊢ (long) -/ simp [b]
  --> b : inX z.1 z.2 = 1  ⊢ (long)
  simp only [a, b, and_self, if_true]; refine congrArg (· * _) ?_
  by_cases k : key x.1 x.2 = key z.1 z.2
  --> k : key x.1 x.2 = key z.1 z.2  ⊢ (long)
  · rw [if_pos k, sum_Y T (xF T (mem_filter.2 ⟨hx, a⟩)).1 fun y => w y * (c y.1 y.2 x * c y.1 y.2 z), ← k]
    --> ⊢ (if x.2 < z.2 then 0 else (if x.2 = z.2 then 1 else 2) * ∑ k ∈ lt2 NB, w k * ((if key k.1 k.2 = key x.1 x.2 then c k.1 k.2 x else 0) * if key k.1 k.2 = key x.1 x.2 then c k.1 k.2 z else 0)) = if x.2 < z.2 then 0 else (if x.2 = z.2 then 1 else 2) * ∑ y ∈ lt2 NB, if key y.1 y.2 = key x.1 x.2 then w y * (c y.1 y.2 x * c y.1 y.2 z) else 0
    refine if_congr Iff.rfl rfl (congrArg _ (sum_congr rfl fun _ _ => by split_ifs <;> simp))
  --> k : ¬key x.1 x.2 = key z.1 z.2  ⊢ (long)
  · rw [if_neg k, sum_eq_zero fun y _ => by split_ifs <;> first | omega | simp]; /-> ⊢ (if x.2 < z.2 then 0 else (if x.2 = z.2 then 1 else 2) * 0) = 0 -/ simp
theorem errY (T : Ten.Facts) (w e : ℕ × ℕ → ℝ) (c : ℕ → ℕ → ℕ × ℕ → ℝ) (hw : ∀ y ∈ lt2 NB, 0 ≤ w y)
    (h : ∀ y ∈ lt2 NB, w y ≠ 0 → ∀ x ∈ XX, key y.1 y.2 = key x.1 x.2 → |c y.1 y.2 x| ≤ e x) :
    ∑ y ∈ lt2 NB, w y * ns (sel m y.1 y.2 (c y.1 y.2)) ≤ Q2 m fun a b p q => if inX a b = 1 ∧ a = p ∧ b = q then
      (∑ n ∈ range (yc (key a b)), w (ya (key a b) n, yb (key a b) n)) * ∑ n ∈ range (xc (key a b)), e (xra (xo (key a b) + n), xrb (xo (key a b) + n)) ^ 2 else 0 := by
  trans ∑ y ∈ lt2 NB, w y * ((∑ x ∈ XX, if key y.1 y.2 = key x.1 x.2 then e x ^ 2 else 0) * ∑ x ∈ XX, if key y.1 y.2 = key x.1 x.2 then ns (m.u x.1 x.2) else 0)
  --> ⊢ … ≤ ∑ y ∈ lt2 NB, w y * ((∑ x ∈ XX, if key y.1 y.2 = key x.1 x.2 then e x ^ 2 else 0) * ∑ x ∈ XX, if key y.1 y.2 = key x.1 x.2 then ns (m.u x.1 x.2) else 0)
  · refine sum_le_sum fun y hy => ?_
    --> y : ℕ × ℕ;  hy : y ∈ lt2 NB
    --> ⊢ w y * ns (sel m y.1 y.2 (c y.1 y.2)) ≤ w y * ((∑ x ∈ XX, if key y.1 y.2 = key x.1 x.2 then e x ^ 2 else 0) * ∑ x ∈ XX, if key y.1 y.2 = key x.1 x.2 then ns (m.u x.1 x.2) else 0)
    by_cases z : w y = 0; /-> z : w y = 0 -/ simp [z]
    --> z : ¬w y = 0
    simp only [sel, ite_smul, zero_smul, ← sum_filter]
    --> ⊢ w y * ns (∑ a ∈ XX with key y.1 y.2 = key a.1 a.2, c y.1 y.2 a • m.u a.1 a.2) ≤ w y * ((∑ a ∈ XX with key y.1 y.2 = key a.1 a.2, e a ^ 2) * ∑ a ∈ XX with key y.1 y.2 = key a.1 a.2, ns (m.u a.1 a.2))
    exact mul_le_mul_of_nonneg_left ((ns_sum_le _ _ _).trans (mul_le_mul_of_nonneg_right (sum_le_sum fun x hx =>
      sq_le_sq.2 ((h y hy z x (mem_filter.1 hx).1 (mem_filter.1 hx).2).trans (le_abs_self _))) (sum_nonneg fun _ _ => ns_nonneg _))) (hw y hy)
  --> ⊢ ∑ y ∈ lt2 NB, w y * ((∑ x ∈ XX, if key y.1 y.2 = key x.1 x.2 then e x ^ 2 else 0) * ∑ x ∈ XX, if key y.1 y.2 = key x.1 x.2 then ns (m.u x.1 x.2) else 0) ≤ …
  simp only [← mul_assoc (w _)]; rw [sum_congr rfl fun _ _ => mul_sum _ _ _, sum_comm]
  --> ⊢ (∑ y ∈ XX, ∑ x ∈ lt2 NB, (w x * ∑ x_1 ∈ XX, if key x.1 x.2 = key x_1.1 x_1.2 then e x_1 ^ 2 else 0) * if key x.1 x.2 = key y.1 y.2 then ns (m.u y.1 y.2) else 0) ≤ …
  refine ((sum_filter _ _).trans (sum_congr rfl fun x hx => ?_)).le
  --> x : ℕ × ℕ;  hx : x ∈ lt2 MP
  --> ⊢ (if inX x.1 x.2 = 1 then ∑ x_1 ∈ lt2 NB, (w x_1 * ∑ x ∈ XX, if key x_1.1 x_1.2 = key x.1 x.2 then e x ^ 2 else 0) * if key x_1.1 x_1.2 = key x.1 x.2 then ns (m.u x.1 x.2) else 0 else 0) = ∑ y ∈ lt2 MP, (if key x.1 x.2 = key y.1 y.2 then (fun a b p q => …) x.1 x.2 y.1 y.2 else 0) * m.Γ x.1 x.2 y.1 y.2
  rw [sum_eq_single_of_mem x hx fun z _ n => by simp [show ¬(x.1 = z.1 ∧ x.2 = z.2) from fun e => n (Prod.ext e.1 e.2).symm]]
  --> ⊢ … = (if key x.1 x.2 = key x.1 x.2 then … x.1 x.2 x.1 x.2 else 0) * m.Γ x.1 x.2 x.1 x.2
  by_cases a : inX x.1 x.2 = 1; swap; /-> a : ¬inX x.1 x.2 = 1 -/ simp [a]
  --> a : inX x.1 x.2 = 1
  have k := (xF T (mem_filter.2 ⟨hx, a⟩)).1
  --> k : key x.1 x.2 < 98
  simp only [a, and_self, if_true]; rw [sum_Y T k, sum_X T (by omega) (e · ^ 2), sum_mul (lt2 NB), sum_mul (lt2 NB)]
  --> ⊢ (∑ x_1 ∈ lt2 NB, …) = ∑ i ∈ lt2 NB, ((if key i.1 i.2 = key x.1 x.2 then w i else 0) * ∑ x_1 ∈ XX, if key x.1 x.2 = key x_1.1 x_1.2 then e x_1 ^ 2 else 0) * m.Γ x.1 x.2 x.1 x.2
  exact sum_congr rfl fun y _ => by by_cases k : key y.1 y.2 = key x.1 x.2 <;> simp [k, ns, CAR.Γ]
end Be
end
end

-- Module Two
def Two.Facts : Prop :=
  (∀ «a» : ℕ, «a» < Numerics.«MP» → (∀ «b» : ℕ, «b» < Numerics.«MP» → (((Numerics.«inX» «a» «b») ≠ (1 : ℕ)) ∨ (((Numerics.«FN» «a» «b») = (0 : ℕ)) ∨ (((Numerics.«fl2» «b» ((Numerics.«ol» «a») - (3 : ℕ))) * (Numerics.«fl2» «a» ((Numerics.«ol» «b») - (3 : ℕ)))) ≠ (0 : ℕ)))))) … (the rest restates the numerics in Lean)
section
/-! The short-range repulsion and the fluctuations, as an active two-body form and a rounded coupling. -/
noncomputable section
namespace Be
open Finset Numerics RealInnerProductSpace
variable {m : CAR FV} {Φ : FV} (F : Bas.Facts) (K : Ker.Facts) (T : Ten.Facts) (W : Two.Facts)
include F
theorem C0_swap {i j a b} (hi : i < NB) (hj : j < NB) (ha : a < MP) (hb : b < MP) (k : key a b < 98) : C0 j i a b = C0 i j b a := by
  have := bB F hi; have := bB F hj; have := bP F ha; have := bP F hb; unfold key at k
  --> k : 2 * (ol a + ol b) + (op a + op b) % 2 < 98;  this✝² : ol i < 49 ∧ ov i < 4 ∧ op i < 2
  --> this✝¹ : ol j < 49 ∧ ov j < 4 ∧ op j < 2;  this✝ : a < NB ∧ ov a = 0 ∧ 3 ≤ ol a ∧ ol a < 34 ∧ op a < 2
  --> this : b < NB ∧ ov b = 0 ∧ 3 ≤ ol b ∧ ol b < 34 ∧ op b < 2
  rw [← amp_eq (by simp only [OK]; omega) (by omega) (by omega) (by omega) (by omega),
    ← amp_eq (by simp only [OK]; omega) (by omega) (by omega) (by omega) (by omega)]
  --> ⊢ amp (τo j) (τo i) (fz j) (fz i) (a, b) = amp (τo i) (τo j) (fz i) (fz j) (b, a)
  apply Complex.ofReal_injective
  --> ⊢ ↑(amp (τo j) (τo i) (fz j) (fz i) (a, b)) = ↑(amp (τo i) (τo j) (fz i) (fz j) (b, a))
  rw [← ip_amp _ _ _ (fz_cont _) (fz_cont _), ← ip_amp _ _ _ (fz_cont _) (fz_cont _)]
  --> ⊢ (ip (tens (orb (tn (τo j)) (tm (τo j)) (fz j)) (orb (tn (τo i)) (tm (τo i)) (fz i))) fun p => ↑(wN p) * χ2 (a, b) p) = ip (tens (orb (tn (τo i)) (tm (τo i)) (fz i)) (orb (tn (τo j)) (tm (τo j)) (fz j))) fun p => ↑(wN p) * χ2 (b, a) p
  refine Eq.trans (integral_congr_ae (.of_forall fun p => ?_)) (integral_prod_swap _)
  --> p : Pt × Pt
  --> ⊢ (fun x => (starRingEnd ℂ) (tens … … x) * (fun p => ↑(wN p) * χ2 (a, b) p) x) p = (starRingEnd ℂ) (tens … … p.swap) * (fun p => ↑(wN p) * χ2 (b, a) p) p.swap
  have : wN p.swap = wN p := by simp only [wN, pot2, GN, gs, Prod.swap, norm_sub_rev p.2.1, mul_comm (cs _ p.2.2)]
  simp only [this]; simp only [χ2, tens, Prod.swap, map_mul]; /-> ⊢ (starRingEnd ℂ) (orb (tn (τo j)) (tm (τo j)) (fz j) p.1) * (starRingEnd ℂ) (orb (tn (τo i)) (tm (τo i)) (fz i) p.2) * (↑(wN p) * (orb 0 (ol a - 3) (χz a) p.1 * orb 0 (ol b - 3) (χz b) p.2)) = (starRingEnd ℂ) (orb (tn (τo i)) (tm (τo i)) (fz i) p.2) * (starRingEnd ℂ) (orb (tn (τo j)) (tm (τo j)) (fz j) p.1) * (↑(wN p) * (orb 0 (ol b - 3) (χz b) p.2 * orb 0 (ol a - 3) (χz a) p.1)) -/ ring
theorem count39 (L : Link Φ m) {i} (hi : i < NB) : ∑ j ∈ range NB, ns (m.u i j) ≤ 39 * m.γ i i := by
  obtain ⟨S, big⟩ := eventually_big.exists
  --> S : Finset Ix;  big : Big S
  have a := (L.hom.an (tame_φo i)).count (n := 38) S
  --> a : ∑ i_1 ∈ S, ⟪(An (ee i_1)) ((An (φo i)) Φ), (An (ee i_1)) ((An (φo i)) Φ)⟫ ≤ (↑38 + 1) * ⟪(An (φo i)) Φ, (An (φo i)) Φ⟫
  have b := frame F big (fun _ => 1) (fun e => An (ee e) (An (φo i) Φ)) (fun e => An (ee e) (An (φo i) Φ))
  --> b : ∑ p ∈ (range NB).disjSum S, 1 * ⟪∑ e ∈ S, Rm p e • (An (ee e)) ((An (φo i)) Φ), ∑ e ∈ S, Rm p e • (An (ee e)) ((An (φo i)) Φ)⟫ = ∑ e ∈ S, 1 * ⟪(An (ee e)) ((An (φo i)) Φ), (An (ee e)) ((An (φo i)) Φ)⟫
  simp only [one_mul] at b; rw [← b, sum_disjSum] at a
  --> a : ∑ x ∈ range NB, ⟪∑ e ∈ S, Rm (Sum.inl x) e • (An (ee e)) ((An (φo i)) Φ), ∑ e ∈ S, Rm (Sum.inl x) e • (An (ee e)) ((An (φo i)) Φ)⟫ + ∑ x ∈ S, ⟪∑ e ∈ S, Rm (Sum.inr x) e • (An (ee e)) ((An (φo i)) Φ), ∑ e ∈ S, Rm (Sum.inr x) e • (An (ee e)) ((An (φo i)) Φ)⟫ ≤ …
  --> b : ∑ x ∈ (range NB).disjSum S, ⟪∑ e ∈ S, Rm x e • (An (ee e)) ((An (φo i)) Φ), ∑ e ∈ S, Rm x e • (An (ee e)) ((An (φo i)) Φ)⟫ = ∑ x ∈ S, ⟪(An (ee x)) ((An (φo i)) Φ), (An (ee x)) ((An (φo i)) Φ)⟫
  refine le_trans (le_add_of_le_of_nonneg (sum_le_sum fun j hj => ?_) (sum_nonneg fun _ _ => real_inner_self_nonneg)) (a.trans_eq ?_)
  --> j : ℕ;  hj : j ∈ range NB
  --> ⊢ ns (m.u i j) ≤ ⟪∑ e ∈ S, Rm (Sum.inl j) e • (An (ee e)) ((An (φo i)) Φ), ∑ e ∈ S, Rm (Sum.inl j) e • (An (ee e)) ((An (φo i)) Φ)⟫
  · rw [mem_range] at hj; /-> hj : j < NB -/ simp only [Rm, Sum.elim_inl, big.sum hj, ← An_φo, ns, CAR.u, L.a i hi, L.a j hj, L.Ψ, le_refl]
  --> ⊢ (↑38 + 1) * ⟪(An (φo i)) Φ, (An (φo i)) Φ⟫ = 39 * m.γ i i
  · rw [CAR.γ, L.a i hi, L.Ψ]; /-> ⊢ (↑38 + 1) * ⟪(An (φo i)) Φ, (An (φo i)) Φ⟫ = 39 * ⟪(An (φo i)) Φ, (An (φo i)) Φ⟫ -/ norm_num
include W in
theorem Kc_eq {a b c d} (ha : a < MP) (hb : b < MP) (hc : c < MP) (hd : d < MP) (k : key a b < 98) (f : fl2 b (ol a - 3) * fl2 d (ol c - 3) ≠ 0) :
    Kc (a, b) (c, d) = if key a b = key c d then KcN a b c d else 0 := by
  have A := bP F ha; have B := bP F hb; have C := bP F hc; have D := bP F hd
  --> A : a < NB ∧ ov a = 0 ∧ 3 ≤ ol a ∧ ol a < 34 ∧ op a < 2
  --> B : b < NB ∧ ov b = 0 ∧ 3 ≤ ol b ∧ ol b < 34 ∧ op b < 2
  --> C : c < NB ∧ ov c = 0 ∧ 3 ≤ ol c ∧ ol c < 34 ∧ op c < 2
  --> D : d < NB ∧ ov d = 0 ∧ 3 ≤ ol d ∧ ol d < 34 ∧ op d < 2
  obtain ⟨e1, e2⟩ := (W.2.2.2.1 b hb d hd (ol a - 3) (by omega) (ol c - 3) (by omega)).resolve_left f
  --> e1 : pra (prow b d) = min b d;  e2 : prb (prow b d) = max b d
  obtain ⟨z1, z2, z3, z4⟩ : (∀ w x, ZZ w x a b c d = ZZ w x a (min b d) c (max b d)) ∧ op (min b d) < 2 ∧ op (max b d) < 2 ∧ op (min b d) + op (max b d) = op b + op d := by
    rcases le_total b d with h | h <;> simp only [h, min_eq_left, max_eq_right, min_eq_right, max_eq_left, ZZ, mul_comm (χz d _), implies_true, true_and, and_true] <;> omega
  have z5 (w) (hw : w < 7) (x) (hx : x < 8) : ZZ w x a b c d = ZZ (min w x) (max w x) a b c d := by
    rcases le_total w x with h | h; /-> h : w ≤ x -/ rw [min_eq_left h, max_eq_right h]
    --> h : x ≤ w
    rw [min_eq_right h, max_eq_left h]; unfold ZZ GX; /-> ⊢ (zi2 (fun z y => if x < 7 then GN w z y * GN x z y else G3 w z y) (fun z => χz a z * χz c z) fun z => χz b z * χz d z) = zi2 (fun z y => if w < 7 then GN x z y * GN w z y else G3 x z y) (fun z => χz a z * χz c z) fun z => χz b z * χz d z -/ simp only [hw, h.trans_lt hw, if_true, mul_comm (GN w _ _)]
  have t1 := (W.2.2.2.2.1 b hb (ol a - 3) (by omega)).resolve_left (left_ne_zero_of_mul f)
  --> t1 : tfl (ol a - 3) (ol b - 3) = 1
  have t2 := (W.2.2.2.2.1 d hd (ol c - 3) (by omega)).resolve_left (right_ne_zero_of_mul f)
  --> t2 : tfl (ol c - 3) (ol d - 3) = 1
  rw [Kc, sumr_congr (g := fun w x => TTf (ol a - 3) (ol b - 3) (ol c - 3) (ol d - 3) w x * ZZ (min w x) (max w x) a b c d)
    fun w hw x hx => congrArg _ (z5 w hw x hx)]
  --> ⊢ (if ol (a, b).1 + ol (a, b).2 = ol (c, d).1 + ol (c, d).2 then ∑ i ∈ range 7, ∑ j ∈ range 8, TTf (ol a - 3) (ol b - 3) (ol c - 3) (ol d - 3) i j * ZZ (min i j) (max i j) a b c d else 0) = …
  unfold key at k; simp only [z1, ZZ_eq _ _ A.2.2.2.2 z2 C.2.2.2.2 z3]
  --> k : 2 * (ol a + ol b) + (op a + op b) % 2 < 98
  --> ⊢ (if ol a + ol b = ol c + ol d then ∑ x ∈ range 7, ∑ x_1 ∈ range 8, TTf (ol a - 3) (ol b - 3) (ol c - 3) (ol d - 3) x x_1 * if (op a + op c) % 2 = (op (min b d) + op (max b d)) % 2 then ∑ p ∈ range 44, rcT a c p * ∑ q ∈ range 44, rcT (min b d) (max b d) q * MGT (min x x_1) (max x x_1) ((op (min b d) + op (max b d)) % 2) p q else 0 else 0) = …
  unfold key; split_ifs <;> try first | omega | rfl | (simp; done)
  --> h✝² : ol a + ol b = ol c + ol d;  h✝¹ : (op a + op c) % 2 = (op (min b d) + op (max b d)) % 2
  --> h✝ : 2 * (ol a + ol b) + (op a + op b) % 2 = 2 * (ol c + ol d) + (op c + op d) % 2
  --> ⊢ ∑ x ∈ range 7, ∑ x_1 ∈ range 8, … * … = KcN a b c d
  have g : ol d ≤ ol a - 3 + ol b ∧ ol a - 3 + ol b - ol d = ol c - 3 ∧ ol a - 3 + (ol b - 3) < 43 ∧ ol d - 3 ≤ ol a - 3 + (ol b - 3) ∧
    ol a - 3 + (ol b - 3) - (ol d - 3) = ol c - 3 ∧ ol c - 3 < 31 := by omega
  simp only [KcN, MR2, MR1, TTT, MR, g, ne_eq, f, not_false_eq_true, and_self, if_true, e1, e2, t1, t2, min_le_max]
  --> ⊢ … = ∑ x ∈ range 44, rcT a c x * ∑ x_1 ∈ range 7, ∑ x_2 ∈ range 8, TTf (ol a - 3) (ol b - 3) (ol c - 3) (ol d - 3) x_1 x_2 * ∑ x_3 ∈ range 44, rcT (min b d) (max b d) x_3 * MGT (min x_1 x_2) (max x_1 x_2) ((op (min b d) + op (max b d)) % 2) x x_3
  simp only [mul_sum, sum_comm (s := range 44) (t := range 7), sum_comm (s := range 44) (t := range 8)]
  --> ⊢ ∑ x ∈ range 7, ∑ x_1 ∈ range 8, ∑ x_2 ∈ range 44, ∑ i ∈ range 44, … * (rcT a c x_2 * (rcT (min b d) (max b d) i * MGT (min x x_1) (max x x_1) ((op (min b d) + op (max b d)) % 2) x_2 i)) = ∑ x ∈ range 7, ∑ y ∈ range 8, ∑ x_1 ∈ range 44, ∑ i ∈ range 44, rcT a c x_1 * (TTf (ol a - 3) (ol b - 3) (ol c - 3) (ol d - 3) x y * (rcT (min b d) (max b d) i * MGT (min x y) (max x y) ((op (min b d) + op (max b d)) % 2) x_1 i))
  exact sumr_congr fun _ _ _ _ => sumr_congr fun _ _ _ _ => mul_left_comm _ _ _
include K T W
theorem two_body (L : Link Φ m) {Bd : ℝ} (hB : ∀ S : Finset Ix, ∑ i ∈ S, ΛL i.1 * ns (An (ee i) Φ) ≤ Bd) :
    2 * Cpl m + Q2 m h2A + Q1 m h1Z + ∑ i ∈ range NB, (Lam (ol i) (ov i) - Lm2 (ol i) (ov i) - bud i) * m.γ i i ≤ E2 38 w0 Φ / 2 + Bd - ZN m / 2 := by
  let Fs (a b : ℕ) : ℝ := (if inX a b = 1 then Fx (a, b) else 0) + if inX b a = 1 then Fx (b, a) else 0
  have Fs1 (a b) : Fs b a = Fs a b := add_comm _ _
  have Fs2 {a b} (h : a < b) : Fs a b = if inX a b = 1 then Fx (a, b) else 0 := by simp [Fs, inX_iff, h.not_gt]
  have mx {a b} (hb : b < MP) (h : inX a b = 1) : (a, b) ∈ XX := mem_XX.2 ⟨(inX_iff.1 h).1, hb, h⟩
  have Fs3 {a b} (ha : a < MP) (hb : b < MP) (h : Fs a b ≠ 0) : key a b < 98 ∧ fl2 b (ol a - 3) ≠ 0 := by
    have k {a b} (ha : a < MP) (hb : b < MP) (h : (if inX a b = 1 then Fx (a, b) else 0) ≠ 0) :
        key a b < 98 ∧ fl2 b (ol a - 3) * fl2 a (ol b - 3) ≠ 0 := by
      obtain ⟨p, q⟩ : inX a b = 1 ∧ FN a b ≠ 0 := by simpa [Fx] using h
      exact ⟨(xF T (mx hb p)).1, ((W.1 a ha b hb).resolve_left (not_not.2 p)).resolve_left q⟩
    by_cases z : (if inX a b = 1 then Fx (a, b) else 0) = 0
    --> z : (if inX a b = 1 then Fx (a, b) else 0) = 0
    · have := k hb ha (by simpa only [Fs, z, zero_add] using h); /-> this : key b a < 98 ∧ fl2 a (ol b - 3) * fl2 b (ol a - 3) ≠ 0 -/ exact ⟨key_comm _ _ ▸ this.1, right_ne_zero_of_mul this.2⟩
    --> z : ¬(if inX a b = 1 then Fx (a, b) else 0) = 0
    · exact (k ha hb z).imp_right left_ne_zero_of_mul
  let C (i j) (x : ℕ × ℕ) := Fx x * (C0 i j x.1 x.2 - C0 i j x.2 x.1)
  let v (s : ℕ × ℕ) := Fs s.1 s.2 • An (φo s.2) (An (φo s.1) Φ)
  have ve {a b} (ha : a < MP) (hb : b < MP) : v (a, b) = Fs a b • m.u a b := by rw [CAR.u, L.a a (bP F ha).1, L.a b (bP F hb).1, L.Ψ]
  have t := tail F K L (X := {s ∈ sq2 MP | Fs s.1 s.2 ≠ 0}) (fun s h => by
    --> s : ℕ × ℕ;  h : s ∈ {s ∈ sq2 MP | Fs s.1 s.2 ≠ 0}  ⊢ OK s ∧ op s.1 < 2 ∧ op s.2 < 2
    obtain ⟨⟨a, b⟩, c⟩ := (mem_filter.1 h).imp_left mem_sq2.1
    --> c : Fs s.1 s.2 ≠ 0;  a : s.1 < MP;  b : s.2 < MP
    have := bP F a; have := bP F b; have := (Fs3 a b c).1; unfold key at this; unfold OK; omega) (v := v)
    (fun s => ((L.hom.an (tame_φo _)).an (tame_φo _)).smul _) hB
  --> t : ∑ i ∈ range NB, ∑ j ∈ range NB, (2 * ⟪m.u i j, ∑ s ∈ sq2 MP with Fs s.1 s.2 ≠ 0, C0 i j s.1 s.2 • v s⟫ + lam (τo i) (τo j) * ns (∑ s ∈ sq2 MP with Fs s.1 s.2 ≠ 0, C0 i j s.1 s.2 • v s)) - ∑ s ∈ sq2 MP with Fs s.1 s.2 ≠ 0, ∑ t ∈ sq2 MP with Fs t.1 t.2 ≠ 0, Kc s t * ⟪v s, v t⟫ ≤ E2 38 w0 Φ + 2 * (Bd - ∑ i ∈ range NB, (Lam (ol i) (ov i) - Lm2 (ol i) (ov i)) * m.γ i i)
  have e1 (i j) : ∑ s ∈ sq2 MP with Fs s.1 s.2 ≠ 0, C0 i j s.1 s.2 • v s = sel m i j (C i j) := by
    rw [sum_filter_of_ne (f := fun s : ℕ × ℕ => C0 i j s.1 s.2 • v s) (p := fun s => Fs s.1 s.2 ≠ 0) fun s _ h z => h (by simp [v, z]), sum_sq2, sumr_congr fun a ha b hb => by rw [ve ha hb, smul_smul],
      sum_anti _ _ m.u_swap, sel, XX, sum_filter]
    --> ⊢ ∑ x ∈ lt2 MP, (C0 i j (x.1, x.2).1 (x.1, x.2).2 * Fs x.1 x.2 - C0 i j (x.2, x.1).1 (x.2, x.1).2 * Fs x.2 x.1) • m.u x.1 x.2 = ∑ a ∈ lt2 MP, if inX a.1 a.2 = 1 then (if key i j = key a.1 a.2 then C i j a else 0) • m.u a.1 a.2 else 0
    refine sum_congr rfl fun x hx => ?_
    --> x : ℕ × ℕ;  hx : x ∈ lt2 MP
    --> ⊢ … = if inX x.1 x.2 = 1 then (if key i j = key x.1 x.2 then C i j x else 0) • m.u x.1 x.2 else 0
    simp only [Fs1 x.1 x.2, Fs2 (mem_lt2.1 hx).1, C]; split_ifs with _ k; module; simp [C0, key_comm x.2, k]; /-> _ : ¬inX x.1 x.2 = 1  ⊢ (C0 i j x.1 x.2 * 0 - C0 i j x.2 x.1 * 0) • m.u x.1 x.2 = 0 -/ simp
  have e2 : ∑ s ∈ sq2 MP with Fs s.1 s.2 ≠ 0, ∑ t ∈ sq2 MP with Fs t.1 t.2 ≠ 0, Kc s t * ⟪v s, v t⟫ = Q2 m h2K := by
    refine Eq.trans ?_ ((m.sum_Γ MP MP fun a b c d => Fs a b * Fs c d * if key a b = key c d then KcN a b c d else 0).trans (sum2_congr fun x hx y hy => ?_))
    --> ⊢ … = ∑ p ∈ range MP, ∑ q ∈ range MP, ∑ r ∈ range MP, ∑ s ∈ range MP, (Fs p q * Fs r s * if key p q = key r s then KcN p q r s else 0) * m.Γ p q r s
    · simp only [sum_filter, ite_sum_zero, sum_sq2]; refine sumr_congr fun a ha b hb => sumr_congr fun c hc d hd => ?_
      --> a : ℕ;  ha : a < MP;  b : ℕ;  hb : b < MP;  c : ℕ;  hc : c < MP;  d : ℕ;  hd : d < MP
      --> ⊢ (if Fs a b ≠ 0 then if Fs c d ≠ 0 then Kc (a, b) (c, d) * ⟪v (a, b), v (c, d)⟫ else 0 else 0) = (Fs a b * Fs c d * if key a b = key c d then KcN a b c d else 0) * m.Γ a b c d
      by_cases p : Fs a b = 0; /-> p : Fs a b = 0 -/ simp [p]
      --> p : ¬Fs a b = 0
      by_cases q : Fs c d = 0; /-> q : Fs c d = 0 -/ simp [q]
      --> q : ¬Fs c d = 0
      rw [if_pos p, if_pos q, Kc_eq F W ha hb hc hd (Fs3 ha hb p).1 (mul_ne_zero (Fs3 ha hb p).2 (Fs3 hc hd q).2), ve ha hb, ve hc hd,
        real_inner_smul_left, real_inner_smul_right, CAR.Γ]; /-> ⊢ (if key a b = key c d then KcN a b c d else 0) * (Fs a b * (Fs c d * ⟪m.u a b, m.u c d⟫)) = … * ⟪m.u a b, m.u c d⟫ -/ ring
    --> x : ℕ × ℕ;  hx : x ∈ lt2 MP;  y : ℕ × ℕ;  hy : y ∈ lt2 MP  ⊢ (long)
    · refine congrArg (· * _) ?_
      simp only [Fs1 x.1 x.2, Fs1 y.1 y.2, Fs2 (mem_lt2.1 hx).1, Fs2 (mem_lt2.1 hy).1, key_comm x.2, key_comm y.2, h2K, Fx]
      by_cases p : FN x.1 x.2 = 0; /-> p : FN x.1 x.2 = 0  ⊢ (long) -/ simp [p]
      --> p : ¬FN x.1 x.2 = 0  ⊢ (long)
      by_cases q : FN y.1 y.2 = 0; /-> q : FN y.1 y.2 = 0  ⊢ (long) -/ simp [q]
      --> q : ¬FN y.1 y.2 = 0  ⊢ (long)
      split_ifs <;> first | omega | ring
  have sw {i j} (hi : i < NB) (hj : j < NB) : sel m j i (C j i) = -sel m i j (C i j) := by
    simp only [sel, ← sum_neg_distrib, key_comm j]; refine sum_congr rfl fun x hx => ?_
    --> x : ℕ × ℕ;  hx : x ∈ XX
    --> ⊢ (if key i j = key x.1 x.2 then C j i x else 0) • m.u x.1 x.2 = -((if key i j = key x.1 x.2 then C i j x else 0) • m.u x.1 x.2)
    obtain ⟨a, b, -⟩ := mem_XX.1 hx; have k := (xF T hx).1
    --> a : x.1 < x.2;  b : x.2 < MP;  k : key x.1 x.2 < 98
    simp only [C, C0_swap F hi hj (a.trans b) b k, C0_swap F hi hj b (a.trans b) (key_comm _ _ ▸ k)]; /-> ⊢ (if key i j = key x.1 x.2 then Fx x * (C0 i j x.2 x.1 - C0 i j x.1 x.2) else 0) • m.u x.1 x.2 = -((if key i j = key x.1 x.2 then Fx x * (C0 i j x.1 x.2 - C0 i j x.2 x.1) else 0) • m.u x.1 x.2) -/ split_ifs <;> module
  let l (y : ℕ × ℕ) : ℝ := lamN (ol y.1) (ov y.1) (ol y.2) (ov y.2) / 1000
  have le {i j} (hi : i < NB) (hj : j < NB) : lam (τo i) (τo j) = l (i, j) ∧ l (j, i) = l (i, j) := by
    have a := bB F hi; have b := bB F hj
    --> a : ol i < 49 ∧ ov i < 4 ∧ op i < 2;  b : ol j < 49 ∧ ov j < 4 ∧ op j < 2
    exact ⟨if_pos (by simp only [Listed, τo]; omega), by simp only [l]; /-> ⊢ ↑(lamN (ol j) (ov j) (ol i) (ov i)) / 1000 = ↑(lamN (ol i) (ov i) (ol j) (ov j)) / 1000 -/ rw [(K.2.2.1 _ a.1 _ a.2.1 _ b.1 _ b.2.1).2.2.2]⟩
  simp only [e1, e2] at t
  --> t : ∑ x ∈ range NB, ∑ x_1 ∈ range NB, (2 * ⟪m.u x x_1, sel m x x_1 (C x x_1)⟫ + lam (τo x) (τo x_1) * ns (sel m x x_1 (C x x_1))) - Q2 m h2K ≤ …
  rw [sumr_congr (g := fun i j => if i < NB then 2 * ⟪m.u i j, sel m i j (C i j)⟫ + l (i, j) * ns (sel m i j (C i j)) else 0)
    fun i hi j hj => by rw [if_pos hi, (le hi hj).1], sum_lt2 _ _ fun i => by split_ifs with h; simp [eq_zero_of_neg (sw h h)]; /-> t : (∑ i ∈ range NB, ∑ j ∈ range NB, if i < NB then 2 * ⟪m.u i j, sel m i j (C i j)⟫ + l (i, j) * ns (sel m i j (C i j)) else 0) - Q2 m h2K ≤ …;  i : ℕ;  h : ¬i < NB  ⊢ 0 = 0 -/ rfl,
    sum_congr rfl (g := fun y => 4 * ⟪m.u y.1 y.2, sel m y.1 y.2 (C y.1 y.2)⟫ + 2 * (l y * ns (sel m y.1 y.2 (C y.1 y.2)))) fun y hy => by
      --> t : ∑ x ∈ lt2 NB, ((if x.1 < NB then 2 * ⟪m.u x.1 x.2, sel m x.1 x.2 (C x.1 x.2)⟫ + l (x.1, x.2) * ns (sel m x.1 x.2 (C x.1 x.2)) else 0) + if x.2 < NB then 2 * ⟪m.u x.2 x.1, sel m x.2 x.1 (C x.2 x.1)⟫ + l (x.2, x.1) * ns (sel m x.2 x.1 (C x.2 x.1)) else 0) - Q2 m h2K ≤ …
      --> y : ℕ × ℕ;  hy : y ∈ lt2 NB
      --> ⊢ ((if y.1 < NB then 2 * ⟪m.u y.1 y.2, sel m y.1 y.2 (C y.1 y.2)⟫ + l (y.1, y.2) * ns (sel m y.1 y.2 (C y.1 y.2)) else 0) + if y.2 < NB then 2 * ⟪m.u y.2 y.1, sel m y.2 y.1 (C y.2 y.1)⟫ + l (y.2, y.1) * ns (sel m y.2 y.1 (C y.2 y.1)) else 0) = 4 * ⟪m.u y.1 y.2, sel m y.1 y.2 (C y.1 y.2)⟫ + 2 * (l y * ns (sel m y.1 y.2 (C y.1 y.2)))
      obtain ⟨a, b⟩ := mem_lt2.1 hy
      --> a : y.1 < y.2;  b : y.2 < NB
      rw [if_pos b, if_pos (a.trans b), sw (a.trans b) b, m.u_swap y.2, inner_neg_neg, ns_neg, (le (a.trans b) b).2]; /-> ⊢ … + (2 * … + l (y.1, y.2) * ns (sel m y.1 y.2 (C y.1 y.2))) = 4 * ⟪m.u y.1 y.2, sel m y.1 y.2 (C y.1 y.2)⟫ + … -/ ring,
    sum_add_distrib, ← mul_sum, ← mul_sum, sum_ext F, inner_sel, Q2_congr m (g := h2W) fun a b c d _ _ h1 h2 k => ?_] at t
  swap
  --> t : 4 * ((Q2 m fun a b p q => if inX a b = 1 then C p q (a, b) else 0) + ∑ y ∈ lt2 NB, if MP ≤ y.2 then ⟪m.u y.1 y.2, sel m y.1 y.2 (C y.1 y.2)⟫ else 0) + 2 * ∑ i ∈ lt2 NB, l i * ns (sel m i.1 i.2 (C i.1 i.2)) - Q2 m h2K ≤ …
  --> a b c d : ℕ;  x✝¹ : a < b;  x✝ : b < MP;  h1 : c < d;  h2 : d < MP;  k : key a b = key c d
  --> ⊢ (if inX a b = 1 then C c d (a, b) else 0) = h2W a b c d
  · by_cases p : FN a b = 0; /-> p : FN a b = 0 -/ simp [h2W, C, Fx, p]
    --> p : ¬FN a b = 0
    simp [h2W, C, Fx, p, C0, C0N, kvT, key_comm b a, k, (bP F h2).2.1, (bP F (h1.trans h2)).2.1]
  --> t : 4 * (Q2 m h2W + ∑ y ∈ lt2 NB, if MP ≤ y.2 then ⟪m.u y.1 y.2, sel m y.1 y.2 (C y.1 y.2)⟫ else 0) + 2 * ∑ i ∈ lt2 NB, l i * ns (sel m i.1 i.2 (C i.1 i.2)) - Q2 m h2K ≤ …
  have l0 (y) : 0 ≤ l y := by positivity
  have c1 := sum_le_sum (s := lt2 NB) fun y _ => mul_le_mul_of_nonneg_left (le_ns_add (sel m y.1 y.2 fun x => Fx x * cw y.1 y.2 x)
    (sel m y.1 y.2 fun x => C y.1 y.2 x - Fx x * cw y.1 y.2 x) (c := 500⁻¹) (by norm_num)) (l0 y)
  --> c1 : ∑ i ∈ lt2 NB, l i * ((1 - 500⁻¹) * ns (sel m i.1 i.2 fun x => Fx x * cw i.1 i.2 x) - (500⁻¹⁻¹ - 1) * ns (sel m i.1 i.2 fun x => C i.1 i.2 x - Fx x * cw i.1 i.2 x)) ≤ ∑ i ∈ lt2 NB, l i * ns ((sel m i.1 i.2 fun x => Fx x * cw i.1 i.2 x) + sel m i.1 i.2 fun x => C i.1 i.2 x - Fx x * cw i.1 i.2 x)
  simp only [← sel_add, add_sub_cancel, mul_sub (l _), mul_left_comm (l _), sum_sub_distrib, ← mul_sum] at c1
  --> c1 : (1 - 500⁻¹) * ∑ i ∈ lt2 NB, l i * … - (500⁻¹⁻¹ - 1) * ∑ i ∈ lt2 NB, l i * … ≤ ∑ x ∈ lt2 NB, l x * ns (sel m x.1 x.2 fun x_1 => C x.1 x.2 x_1)
  rw [gramY m T l fun i j x => Fx x * cw i j x, Q2_congr m (g := h2C) fun a b c d _ hb _ hd k => ?_] at c1
  swap
  --> c1 : ((1 - 500⁻¹) * Q2 m fun a b p q => if inX a b = 1 ∧ inX p q = 1 then if b < q then 0 else (if b = q then 1 else 2) * ∑ n ∈ range (yc (key a b)), l (ya (key a b) n, yb (key a b) n) * (Fx (a, b) * cw (ya (key a b) n) (yb (key a b) n) (a, b) * (Fx (p, q) * cw (ya (key a b) n) (yb (key a b) n) (p, q))) else 0) - … ≤ …
  --> a b c d : ℕ;  x✝¹ : a < b;  hb : b < MP;  x✝ : c < d;  hd : d < MP;  k : key a b = key c d
  --> ⊢ (if inX a b = 1 ∧ inX c d = 1 then if b < d then 0 else (if b = d then 1 else 2) * ∑ n ∈ range (yc (key a b)), l (ya (key a b) n, yb (key a b) n) * (Fx (a, b) * cw (ya (key a b) n) (yb (key a b) n) (a, b) * (Fx (c, d) * cw (ya (key a b) n) (yb (key a b) n) (c, d))) else 0) = h2C a b c d
  · rw [h2C]; refine ite_congr rfl (fun h => if_congr Iff.rfl rfl (congrArg₂ _ (by simp) ?_)) fun _ => rfl
    --> h : inX a b = 1 ∧ inX c d = 1
    --> ⊢ … = if FN a b = 0 ∨ FN c d = 0 then 0 else ↑(FN a b) / 256 * (↑(FN c d) / 256) * 15625e-7 * clos (key a b) (xrow a b) (xrow c d)
    split_ifs with z; /-> z : FN a b = 0 ∨ FN c d = 0  ⊢ ∑ n ∈ range (yc (key a b)), l (ya (key a b) n, yb (key a b) n) * (Fx (a, b) * cw (ya (key a b) n) (yb (key a b) n) (a, b) * (Fx (c, d) * cw (ya (key a b) n) (yb (key a b) n) (c, d))) = 0 -/ rcases z with z | z <;> simp [Fx, z]
    --> z : ¬(FN a b = 0 ∨ FN c d = 0)
    --> ⊢ ∑ n ∈ range (yc (key a b)), l (ya (key a b) n, yb (key a b) n) * (Fx (a, b) * cw (ya (key a b) n) (yb (key a b) n) (a, b) * (Fx (c, d) * cw (ya (key a b) n) (yb (key a b) n) (c, d))) = ↑(FN a b) / 256 * (↑(FN c d) / 256) * 15625e-7 * clos (key a b) (xrow a b) (xrow c d)
    have k9 := (xF T (mx hb h.1)).1
    --> k9 : key (a, b).1 (a, b).2 < 98
    rw [show clos _ _ _ = _ from gram3 (w := wcE (key a b)) (a := cwY (xrow a b)) (b := cwY (xrow c d)) (fun y hy =>
      ⟨by have := ye_mem T k9 hy; rw [wcE, if_pos hy]; /-> y : ℕ;  hy : y < yc (key a b);  this : ya (key (a, b).1 (a, b).2) y < yb (key (a, b).1 (a, b).2) y ∧ yb (key (a, b).1 (a, b).2) y < NB ∧ key (ya (key (a, b).1 (a, b).2) y) (yb (key (a, b).1 (a, b).2) y) = key (a, b).1 (a, b).2 ∧ ypos (ya (key (a, b).1 (a, b).2) y) (yb (key (a, b).1 (a, b).2) y) = y  ⊢ lamN (ol (ya (key a b) y)) (ov (ya (key a b) y)) (ol (yb (key a b) y)) (ov (yb (key a b) y)) ≤ 2097151 -/ exact W.2.2.1 _ (this.1.trans this.2.1) _ this.2.1,
        (ranges T (mx hb h.1) hy).2.2.1, (ranges T (mx hd h.2) (k ▸ hy)).2.2.1⟩) fun y hy => if_neg hy.not_gt, mul_sum]
    --> ⊢ … = ∑ i ∈ range (yc (key a b)), … * (↑(wcE (key a b) i) * (dec20 (cwY (xrow a b) i) * dec20 (cwY (xrow c d) i)))
    refine sum_congr rfl fun y hy => ?_
    --> y : ℕ;  hy : y ∈ range (yc (key a b))
    --> ⊢ l (ya (key a b) y, yb (key a b) y) * (Fx (a, b) * cw (ya (key a b) y) (yb (key a b) y) (a, b) * (Fx (c, d) * cw (ya (key a b) y) (yb (key a b) y) (c, d))) = … * (↑(wcE (key a b) y) * (dec20 (cwY (xrow a b) y) * dec20 (cwY (xrow c d) y)))
    rw [mem_range] at hy; simp only [l, cw, Fx, wcE, hy, if_true, (ye_mem T (k := key a b) k9 hy).2.2.2]; /-> hy : y < yc (key a b)  ⊢ ↑(lamN (ol (ya (key a b) y)) (ov (ya (key a b) y)) (ol (yb (key a b) y)) (ov (yb (key a b) y))) / 1000 * (↑(FN a b) / 256 * (1.25 * dec20 (cwY (xrow a b) y)) * (↑(FN c d) / 256 * (1.25 * dec20 (cwY (xrow c d) y)))) = … * (↑(lamN (ol (ya (key a b) y)) (ov (ya (key a b) y)) (ol (yb (key a b) y)) (ov (yb (key a b) y))) * …) -/ ring
  --> c1 : (1 - 500⁻¹) * Q2 m h2C - … ≤ …
  have c2 := errY m T l (fun x => Fx x * 0.0000012) (fun i j x => C i j x - Fx x * cw i j x) (fun y _ => l0 y)
    fun y hy _ x hx k => cw_err F T K hx (mem_lt2.1 hy).1 (mem_lt2.1 hy).2 k
  --> c2 : ∑ y ∈ lt2 NB, l y * ns (sel m y.1 y.2 fun x => C y.1 y.2 x - Fx x * cw y.1 y.2 x) ≤ Q2 m fun a b p q => if inX a b = 1 ∧ a = p ∧ b = q then (∑ n ∈ range (yc (key a b)), l (ya (key a b) n, yb (key a b) n)) * ∑ n ∈ range (xc (key a b)), (Fx (xra (xo (key a b) + n), xrb (xo (key a b) + n)) * 12e-7) ^ 2 else 0
  have e3 (k) : (∑ n ∈ range (yc k), l (ya k n, yb k n)) * ∑ n ∈ range (xc k), (Fx (xra (xo k + n), xrb (xo k + n)) * 0.0000012) ^ 2 = errA k := by
    rw [errA, WCS, Nat.cast_sum, sum_div]; /-> ⊢ … = (∑ i ∈ range (yc k), ↑(wcE k i) / 1000) * ∑ x ∈ range (xc k), (↑(FN (xra (xo k + x)) (xrb (xo k + x))) / 256 * 12e-7) ^ 2 -/ exact congrArg₂ _ (sum_congr rfl fun y hy => by rw [wcE, if_pos (mem_range.1 hy)]) rfl
  simp only [e3] at c2
  --> c2 : … ≤ Q2 m fun a b p q => if inX a b = 1 ∧ a = p ∧ b = q then errA (key a b) else 0
  let D (i j) (x : ℕ × ℕ) := C i j x + (Z4 i j x.1 x.2 - Z4 i j x.2 x.1) - (cc i j x + if i < MP then ∑ f ∈ Ico MP NB, yy f i * sh f j * cc f j x else 0)
  let w (y : ℕ × ℕ) : ℝ := if MP ≤ y.2 then 39 / (bud y.1 + bud y.2) else 0
  have b0 {y : ℕ × ℕ} (hy : y ∈ lt2 NB) : 0 ≤ bud y.1 ∧ 0 ≤ bud y.2 ∧ (y.2 < MP ∨ 0 < bud y.2) :=
    ⟨(W.2.1 _ ((mem_lt2.1 hy).1.trans (mem_lt2.1 hy).2)).1, W.2.1 _ (mem_lt2.1 hy).2⟩
  have r1 : _ ≤ Q2 m fun a b c d => if inX a b = 1 ∧ a = c ∧ b = d then errR (key a b) else 0 :=
    errY m T w (fun _ => 0.0000023) D (fun y hy => by obtain ⟨_, _, -⟩ := b0 hy; /-> y : ℕ × ℕ;  hy : y ∈ lt2 NB;  left✝¹ : 0 ≤ bud y.1;  left✝ : 0 ≤ bud y.2  ⊢ 0 ≤ w y -/ positivity)
      fun y hy n x hx k => cc_err F T K hx (mem_lt2.1 hy).1 (mem_lt2.1 hy).2 (by_contra fun h => n (if_neg h)) k
  --> r1 : ∑ y ∈ lt2 NB, w y * ns (sel m y.1 y.2 (D y.1 y.2)) ≤ Q2 m fun a b c d => if inX a b = 1 ∧ a = c ∧ b = d then errR (key a b) else 0
  have r2 : ∑ y ∈ lt2 NB, (bud y.1 + bud y.2) / 39 * ns (m.u y.1 y.2) ≤ ∑ i ∈ range NB, bud i * m.γ i i := by
    refine le_trans (sum_le_sum fun y _ => ?_) ((sum_lt2 NB (fun i j => bud i / 39 * ns (m.u i j))
      fun i => by simp [eq_zero_of_neg (m.u_swap i i)]).ge.trans (sum_le_sum fun i hi => ?_))
    --> y : ℕ × ℕ;  x✝ : y ∈ lt2 NB  ⊢ … ≤ bud y.1 / 39 * ns (m.u y.1 y.2) + bud y.2 / 39 * ns (m.u y.2 y.1)
    · rw [m.u_swap y.2, ns_neg]; /-> ⊢ … ≤ bud y.1 / 39 * ns (m.u y.1 y.2) + bud y.2 / 39 * ns (m.u y.1 y.2) -/ linarith
    --> i : ℕ;  hi : i ∈ range NB  ⊢ ∑ j ∈ range NB, bud i / 39 * ns (m.u i j) ≤ bud i * m.γ i i
    · have := (W.2.1 i (mem_range.1 hi)).1; rw [← mul_sum]; /-> this : 0 ≤ bud i  ⊢ bud i / 39 * ∑ i_1 ∈ range NB, ns (m.u i i_1) ≤ bud i * m.γ i i -/ linear_combination bud i / 39 * count39 F L (mem_range.1 hi)
  have z := ZN_le m F
  --> z : ((Q1 m h1Z + Q2 m fun a b p q => Z4 p q a b - Z4 p q b a) + 2 * ∑ y ∈ lt2 NB, if MP ≤ y.2 then ∑ x ∈ lt2 MP, (if key y.1 y.2 = key x.1 x.2 then Z4 y.1 y.2 x.1 x.2 - Z4 y.1 y.2 x.2 x.1 else 0) * m.Γ y.1 y.2 x.1 x.2 else 0) ≤ -ZN m / 2
  have r3 : 2 * Cpl m ≤ 2 * (∑ y ∈ lt2 NB, if MP ≤ y.2 then ⟪m.u y.1 y.2, sel m y.1 y.2 (C y.1 y.2)⟫ else 0) +
      2 * ∑ y ∈ lt2 NB, (if MP ≤ y.2 then ∑ x ∈ lt2 MP, (if key y.1 y.2 = key x.1 x.2 then Z4 y.1 y.2 x.1 x.2 - Z4 y.1 y.2 x.2 x.1 else 0) * m.Γ y.1 y.2 x.1 x.2 else 0) +
      ∑ y ∈ lt2 NB, (bud y.1 + bud y.2) / 39 * ns (m.u y.1 y.2) + ∑ y ∈ lt2 NB, w y * ns (sel m y.1 y.2 (D y.1 y.2)) := by
    simp only [Cpl, mul_sum (lt2 NB), ← sum_add_distrib (s := lt2 NB)]; refine sum_le_sum fun y hy => ?_
    --> y : ℕ × ℕ;  hy : y ∈ lt2 NB
    --> ⊢ (2 * if MP ≤ y.2 then ⟪m.u y.1 y.2, sel m y.1 y.2 fun x => cc y.1 y.2 x + if y.1 < MP then ∑ f ∈ Ico MP NB, yy f y.1 * sh f y.2 * cc f y.2 x else 0⟫ else 0) ≤ ((2 * …) + 2 * …) + … + …
    obtain ⟨p1, p2, p3⟩ := b0 hy
    --> p1 : 0 ≤ bud y.1;  p2 : 0 ≤ bud y.2;  p3 : y.2 < MP ∨ 0 < bud y.2
    by_cases h : MP ≤ y.2 <;> simp only [w, h, if_true, if_false]
    swap; have := ns_nonneg (m.u y.1 y.2); simp; /-> h : ¬MP ≤ y.2;  this : 0 ≤ ns (m.u y.1 y.2)  ⊢ 0 ≤ (bud y.1 + bud y.2) / 39 * ns (m.u y.1 y.2) -/ positivity
    --> h : MP ≤ y.2  ⊢ 2 * … ≤ 2 * … + 2 * … + … + 39 / (bud y.1 + bud y.2) * ns (sel m y.1 y.2 (D y.1 y.2))
    have p := p3.resolve_left h.not_gt
    --> p : 0 < bud y.2
    have e : ∑ x ∈ lt2 MP, (if key y.1 y.2 = key x.1 x.2 then Z4 y.1 y.2 x.1 x.2 - Z4 y.1 y.2 x.2 x.1 else 0) * m.Γ y.1 y.2 x.1 x.2 =
        ⟪m.u y.1 y.2, sel m y.1 y.2 fun x => Z4 y.1 y.2 x.1 x.2 - Z4 y.1 y.2 x.2 x.1⟫ := by
      simp only [sel, inner_sum, real_inner_smul_right]; refine (sum_filter_of_ne fun x hx n => ?_).symm
      --> x : ℕ × ℕ;  hx : x ∈ lt2 MP
      --> n : (if key y.1 y.2 = key x.1 x.2 then Z4 y.1 y.2 x.1 x.2 - Z4 y.1 y.2 x.2 x.1 else 0) * m.Γ y.1 y.2 x.1 x.2 ≠ 0
      --> ⊢ inX x.1 x.2 = 1
      rw [mem_lt2] at hx; refine (T.1 x.1 (by omega) x.2 hx.2).2.resolve_right fun k => n ?_
      --> hx : x.1 < x.2 ∧ x.2 < MP;  k : ¬(x.1 < 40 ∧ x.1 < x.2)
      --> ⊢ (if key y.1 y.2 = key x.1 x.2 then Z4 y.1 y.2 x.1 x.2 - Z4 y.1 y.2 x.2 x.1 else 0) * m.Γ y.1 y.2 x.1 x.2 = 0
      have a : nz y.2 x.1 = 0 := by by_contra c; have := nz_pos c; /-> c : ¬nz y.2 x.1 = 0;  this : adf (ol y.2) (ol x.1) < 5 ∧ (y.2 < MP ∨ x.1 < 40) ∧ (x.1 < MP ∨ y.2 < 40)  ⊢ False -/ omega
      have b : nz y.2 x.2 = 0 := by by_contra c; have := nz_pos c; /-> c : ¬nz y.2 x.2 = 0;  this : adf (ol y.2) (ol x.2) < 5 ∧ (y.2 < MP ∨ x.2 < 40) ∧ (x.2 < MP ∨ y.2 < 40)  ⊢ False -/ omega
      simp [Z4, nzT, a, b]
    have d : sel m y.1 y.2 (D y.1 y.2) = _ := (sel_sub ..).trans (congrArg (· - _) (sel_add ..))
    --> d : sel m y.1 y.2 (D y.1 y.2) = (sel m y.1 y.2 (C y.1 y.2) + sel m y.1 y.2 fun x => Z4 y.1 y.2 x.1 x.2 - Z4 y.1 y.2 x.2 x.1) - sel m y.1 y.2 fun x => cc y.1 y.2 x + if y.1 < MP then ∑ f ∈ Ico MP NB, yy f y.1 * sh f y.2 * cc f y.2 x else 0
    have := young (m.u y.1 y.2) (sel m y.1 y.2 (D y.1 y.2)) (c := (bud y.1 + bud y.2) / 39) (by positivity)
    --> this : -(2 * ⟪m.u y.1 y.2, sel m y.1 y.2 (D y.1 y.2)⟫) ≤ (bud y.1 + bud y.2) / 39 * ns (m.u y.1 y.2) + ((bud y.1 + bud y.2) / 39)⁻¹ * ns (sel m y.1 y.2 (D y.1 y.2))
    rw [inv_div] at this; nth_rewrite 1 [d] at this; rw [inner_sub_right, inner_add_right] at this; rw [e]; /-> this : -(2 * (⟪m.u y.1 y.2, sel m y.1 y.2 (C y.1 y.2)⟫ + ⟪m.u y.1 y.2, sel m y.1 y.2 fun x => Z4 y.1 y.2 x.1 x.2 - Z4 y.1 y.2 x.2 x.1⟫ - ⟪m.u y.1 y.2, sel m y.1 y.2 fun x => cc y.1 y.2 x + if y.1 < MP then ∑ f ∈ Ico MP NB, yy f y.1 * sh f y.2 * cc f y.2 x else 0⟫)) ≤ … + 39 / (bud y.1 + bud y.2) * ns (sel m y.1 y.2 (D y.1 y.2))  ⊢ … ≤ … + 2 * ⟪m.u y.1 y.2, sel m y.1 y.2 fun x => …⟫ + … + … -/ linarith
  unfold h2A; rw [Q2_sub, Q2_sub, Q2_add, Q2_sub, Q2_add, Q2_mul, Q2_mul, Q2_mul, Q2_mul]
  --> ⊢ 2 * Cpl m + (((2 * Q2 m h2W + Q2 m fun a b c d => Z4 c d a b - Z4 c d b a) - 0.5 * Q2 m h2K + 0.998 * Q2 m h2C - 499 * Q2 m fun a b c d => if inX a b = 1 ∧ a = c ∧ b = d then errA (key a b) else 0) - Q2 m fun a b c d => if inX a b = 1 ∧ a = c ∧ b = d then errR (key a b) else 0) + Q1 m h1Z + … ≤ E2 38 w0 Φ / 2 + Bd - ZN m / 2
  simp only [sub_mul _ (bud _), sum_sub_distrib]; norm_num only at c1; /-> c1 : 499 / 500 * Q2 m h2C - 499 * … ≤ …  ⊢ … + (∑ x ∈ range NB, (Lam (ol x) (ov x) - Lm2 (ol x) (ov x)) * m.γ x x - ∑ x ∈ range NB, bud x * m.γ x x) ≤ E2 38 w0 Φ / 2 + Bd - ZN m / 2 -/ linarith
end Be
end
end

-- Module Sos
def Sos.Facts : Prop :=
  (((0 : ℝ) < (Numerics.«etaS»)) ∧ (∀ «b» : ℕ, «b» < Numerics.«MP» → ((0 : ℝ) < (Numerics.«thX» «b»)))) ∧
  (∀ «r» : ℕ, «r» < (Numerics.«nX») → (((Numerics.«wxN» «r») ≤ (2097151 : ℕ)) ∧ (((((1 : ℝ) + ((1 : ℝ) / (Numerics.«etaS»))) * ((Numerics.«thSum» / (Numerics.«thX» (Numerics.«xra» «r»))) + (Numerics.«thSum» / (Numerics.«thX» (Numerics.«xrb» «r»))))) + (19 : ℝ)) ≤ (Nat.cast (Numerics.«wxN» «r») : ℝ)))) ∧
  (∀ «i» : ℕ, «i» < Numerics.«NB» → (∀ «j» : ℕ, «j» < Numerics.«NB» → ((Numerics.«wlN» «i» «j») ≤ (2097151 : ℕ)))) ∧
  True
section
/-! Removing the coupling to the outside of the active space, by completing squares. -/
noncomputable section
namespace Be
open Finset Numerics RealInnerProductSpace
variable (m : CAR FV)
theorem couple' {N M : ℕ} (hM : M ≤ N) (A : FV) (t : ℕ → ℕ → ℕ → ℝ) (ht : ∀ j a b, t j a b = -t j b a) (w : ℕ → ℝ)
    {θ : ℕ → ℝ} (hθ : ∀ b ∈ range M, 0 < θ b) {ω η : ℝ} (hω : 0 < ω) (hη : 0 < η) :
    0 ≤ 2 * ∑ j ∈ range N, ⟪m.a j A, ∑ a ∈ range M, ∑ b ∈ range M, (t j a b / 2) • m.u a b⟫ + 2 * ∑ q ∈ range M, w q * ⟪A, m.a q m.Ψ⟫ +
      ω⁻¹ * ns A + ω * ∑ j ∈ range N, ns (∑ a ∈ range M, ∑ b ∈ range M, (t j a b / 2) • m.u a b) +
      (1 + η) * (ω * ∑ a ∈ range M, ns (∑ j ∈ range M, ∑ b ∈ range M, t j a b • m.g j b + w a • m.Ψ)) -
      0.475 * (ω * ∑ a ∈ range M, ∑ b ∈ range M, ns (∑ j ∈ range M, t j a b • m.a j m.Ψ)) +
      ω * ∑ a ∈ range M, ∑ b ∈ range M, ((1 + η⁻¹) * ((∑ b ∈ range M, θ b) / θ b) + 9.5) * ns (∑ j ∈ Ico M N, t j a b • m.a j m.Ψ) := …  -- left out, as it's much like another proof
def tt (f j a b : ℕ) : ℝ := sh f j *
  if key f j = key a b then (if inX a b = 1 then cc f j (a, b) else 0) - if inX b a = 1 then cc f j (b, a) else 0 else 0
def om (f : ℕ) : ℝ := wgt f / 16000
def uu (f q : ℕ) : ℝ := if sec f = sec q then ud q f else 0
theorem tt_anti (f j a b) : tt f j a b = -tt f j b a := by simp only [tt, key_comm b]; /-> ⊢ (sh f j * if key f j = key a b then (if inX a b = 1 then cc f j (a, b) else 0) - if inX b a = 1 then cc f j (b, a) else 0 else 0) = -(sh f j * if key f j = key a b then (if inX b a = 1 then cc f j (b, a) else 0) - if inX a b = 1 then cc f j (a, b) else 0 else 0) -/ split_ifs <;> ring
theorem tt_lt (f j) {a b} (h : a < b) : tt f j a b = if inX a b = 1 then sh f j * if key f j = key a b then cc f j (a, b) else 0 else 0 := by
  simp only [tt, show inX b a ≠ 1 by simp [inX_iff, h.not_gt], if_false]; /-> ⊢ (sh f j * if key f j = key a b then (if inX a b = 1 then cc f j (a, b) else 0) - 0 else 0) = … -/ split_ifs <;> ring
theorem sh_P {f j} (hf : f ∈ Ico MP NB) (hj : j < MP) : sh f j = 1 := by simp [sh, SN, (mem_Ico.1 hf).1.not_gt, hj]
theorem sh_0 {f} (j) (hf : f < MP) : sh f j = 0 := by simp [sh, SN, hf]
theorem sh_add {i j} (h : i < j) : sh i j + sh j i = if MP ≤ j then 1 else 0 := by
  have : SN j i + SN i j = if MP ≤ j then 256 else 0 := by unfold SN; generalize 256 * wgt j / (wgt i + wgt j) = t; /-> t : ℕ  ⊢ ((if i < MP then 0 else if j < MP then 256 else if i < j then min 256 t else 256 - 256 * wgt i / (wgt j + wgt i)) + if j < MP then 0 else if i < MP then 256 else if j < i then min 256 (256 * wgt i / (wgt j + wgt i)) else 256 - t) = if MP ≤ j then 256 else 0 -/ split_ifs <;> omega
  rw [sh, sh, ← add_div, ← Nat.cast_add, this]; /-> ⊢ ↑(if MP ≤ j then 256 else 0) / 256 = if MP ≤ j then 1 else 0 -/ split_ifs <;> simp
theorem sum_F0 (g : ℕ → ℝ) (h : ∀ f < MP, g f = 0) : ∑ f ∈ Ico MP NB, g f = ∑ f ∈ range NB, g f := by
  rw [sum_F]; /-> ⊢ (∑ i ∈ range NB, if MP ≤ i then g i else 0) = ∑ f ∈ range NB, g f -/ exact sum_congr rfl fun f _ => by split_ifs with k; rfl; /-> f : ℕ;  x✝ : f ∈ range NB;  k : ¬MP ≤ f  ⊢ 0 = g f -/ exact (h f (not_le.1 k)).symm
theorem mx {a b} (hb : b < MP) (h : inX a b = 1) : (a, b) ∈ XX := mem_XX.2 ⟨(inX_iff.1 h).1, hb, h⟩
variable (F : Bas.Facts) (T : Ten.Facts) (S : Sos.Facts)
include T
theorem G2_swap {i j} (hi : i < NB) (hj : j < NB) : sel m j i (cc j i) = -sel m i j (cc i j) := by
  simp only [sel, ← sum_neg_distrib, key_comm j]; refine sum_congr rfl fun x hx => ?_
  --> x : ℕ × ℕ;  hx : x ∈ XX
  --> ⊢ (if key i j = key x.1 x.2 then cc j i x else 0) • m.u x.1 x.2 = -((if key i j = key x.1 x.2 then cc i j x else 0) • m.u x.1 x.2)
  split_ifs with k; rw [(c2G_le T hx hi hj k).2, neg_smul]; /-> k : ¬key i j = key x.1 x.2  ⊢ 0 • m.u x.1 x.2 = -(0 • m.u x.1 x.2) -/ simp
include S in
theorem ladder : ∑ f ∈ Ico MP NB, om f * ∑ j ∈ range NB, ns (sh f j • sel m f j (cc f j)) ≤ Q2 m h2L := by
  rw [sum_F0 _ fun f h => by simp [sh_0 _ h]]; simp only [mul_sum]
  --> ⊢ ∑ x ∈ range NB, ∑ i ∈ range NB, om x * ns (sh x i • sel m x i (cc x i)) ≤ Q2 m h2L
  rw [sum_lt2 _ _ fun i => by simp [sel, cc, c2G, dec20]]
  --> ⊢ ∑ x ∈ lt2 NB, (om x.1 * ns (sh x.1 x.2 • sel m x.1 x.2 (cc x.1 x.2)) + om x.2 * ns (sh x.2 x.1 • sel m x.2 x.1 (cc x.2 x.1))) ≤ Q2 m h2L
  refine le_trans (sum_le_sum fun y hy => ?_) ((gramY m T (fun y => wlN y.1 y.2 / 16000) cc).trans (Q2_congr m fun a b c d _ hb _ hd k => ?_)).le
  --> y : ℕ × ℕ;  hy : y ∈ lt2 NB
  --> ⊢ om y.1 * ns (sh y.1 y.2 • sel m y.1 y.2 (cc y.1 y.2)) + om y.2 * ns (sh y.2 y.1 • sel m y.2 y.1 (cc y.2 y.1)) ≤ ↑(wlN y.1 y.2) / 16000 * ns (sel m y.1 y.2 (cc y.1 y.2))
  · obtain ⟨a, b⟩ := mem_lt2.1 hy
    --> a : y.1 < y.2;  b : y.2 < NB
    have : wgt y.1 * SN y.2 y.1 ^ 2 + wgt y.2 * SN y.1 y.2 ^ 2 ≤ 65536 * wlN y.1 y.2 := by unfold wlN; /-> ⊢ … ≤ 65536 * ((65535 + (wgt y.1 * SN y.2 y.1 ^ 2 + wgt y.2 * SN y.1 y.2 ^ 2)) / 65536) -/ omega
    have := (Nat.cast_le (α := ℝ)).2 this; push_cast at this
    --> this : ↑(wgt y.1) * ↑(SN y.2 y.1) ^ 2 + ↑(wgt y.2) * ↑(SN y.1 y.2) ^ 2 ≤ 65536 * ↑(wlN y.1 y.2)
    have n := ns_nonneg (sel m y.1 y.2 (cc y.1 y.2))
    --> n : 0 ≤ ns (sel m y.1 y.2 (cc y.1 y.2))
    simp only [G2_swap m T (a.trans b) b, ns_smul, ns_neg, om, sh]; /-> ⊢ ↑(wgt y.1) / 16000 * ((↑(SN y.2 y.1) / 256) ^ 2 * ns (sel m y.1 y.2 (cc y.1 y.2))) + ↑(wgt y.2) / 16000 * ((↑(SN y.1 y.2) / 256) ^ 2 * ns (sel m y.1 y.2 (cc y.1 y.2))) ≤ … -/ linear_combination ns (sel m y.1 y.2 (cc y.1 y.2)) / 65536 / 16000 * this
  --> a b c d : ℕ;  x✝¹ : a < b;  hb : b < MP;  x✝ : c < d;  hd : d < MP;  k : key a b = key c d
  --> ⊢ (if inX a b = 1 ∧ inX c d = 1 then if b < d then 0 else (if b = d then 1 else 2) * ∑ n ∈ range (yc (key a b)), ↑(wlN (ya (key a b) n, yb (key a b) n).1 (ya (key a b) n, yb (key a b) n).2) / 16000 * (cc (ya (key a b) n) (yb (key a b) n) (a, b) * cc (ya (key a b) n) (yb (key a b) n) (c, d)) else 0) = h2L a b c d
  rw [h2L]; refine ite_congr rfl (fun h => if_congr Iff.rfl rfl (congrArg₂ _ (by simp) ?_)) fun _ => rfl
  --> h : inX a b = 1 ∧ inX c d = 1  ⊢ … = ladd (key a b) (xrow a b) (xrow c d) / 16000
  have k9 := (xF T (mx hb h.1)).1
  --> k9 : key (a, b).1 (a, b).2 < 98
  rw [show ladd _ _ _ = _ from gram3 (w := wlE (key a b)) (a := c2Y (xrow a b)) (b := c2Y (xrow c d)) (fun y hy =>
    ⟨by have := ye_mem T k9 hy; rw [wlE, if_pos hy]; /-> y : ℕ;  hy : y < yc (key a b);  this : ya (key (a, b).1 (a, b).2) y < yb (key (a, b).1 (a, b).2) y ∧ yb (key (a, b).1 (a, b).2) y < NB ∧ key (ya (key (a, b).1 (a, b).2) y) (yb (key (a, b).1 (a, b).2) y) = key (a, b).1 (a, b).2 ∧ ypos (ya (key (a, b).1 (a, b).2) y) (yb (key (a, b).1 (a, b).2) y) = y  ⊢ wlN (ya (key a b) y) (yb (key a b) y) ≤ 2097151 -/ exact S.2.2.1 _ (this.1.trans this.2.1) _ this.2.1,
      (ranges T (mx hb h.1) hy).2.2.2, (ranges T (mx hd h.2) (k ▸ hy)).2.2.2⟩) fun y hy => if_neg hy.not_gt, sum_div]
  --> ⊢ … = ∑ i ∈ range (yc (key a b)), ↑(wlE (key a b) i) * (dec20 (c2Y (xrow a b) i) * dec20 (c2Y (xrow c d) i)) / 16000
  refine sum_congr rfl fun y hy => ?_
  --> y : ℕ;  hy : y ∈ range (yc (key a b))
  --> ⊢ ↑(wlN (ya (key a b) y, yb (key a b) y).1 (ya (key a b) y, yb (key a b) y).2) / 16000 * (cc (ya (key a b) y) (yb (key a b) y) (a, b) * cc (ya (key a b) y) (yb (key a b) y) (c, d)) = ↑(wlE (key a b) y) * (dec20 (c2Y (xrow a b) y) * dec20 (c2Y (xrow c d) y)) / 16000
  rw [mem_range] at hy
  --> hy : y < yc (key a b)
  have r1 := (ranges T (mx hb h.1) hy).1.2.2; have r2 := (ranges T (mx hd h.2) (k ▸ hy)).1.2.2; dsimp only at r1 r2
  --> r1 : c2A (xrow a b) y = c2Y (xrow a b) y;  r2 : c2A (xrow c d) y = c2Y (xrow c d) y
  simp only [cc, c2G, wlE, hy, if_true, ye_mem T (k := key a b) k9 hy, r1, r2]; /-> ⊢ ↑(wlN (ya (key a b) y) (yb (key a b) y)) / 16000 * … = ↑(wlN (ya (key a b) y) (yb (key a b) y)) * (dec20 (c2Y (xrow a b) y) * dec20 (c2Y (xrow c d) y)) / 16000 -/ ring
include F
theorem psec_lt {j a b} (ha : a < MP) (hb : b < MP) : psec j b a < 140 := by
  have := bP F ha; have := bP F hb; unfold psec; /-> this✝ : a < NB ∧ ov a = 0 ∧ 3 ≤ ol a ∧ ol a < 34 ∧ op a < 2;  this : b < NB ∧ ov b = 0 ∧ 3 ≤ ol b ∧ ol b < 34 ∧ op b < 2  ⊢ (if ol a + ol b < ol j then 139 else 2 * (ol a + ol b - ol j) + (op a + op b + op j) % 2) < 140 -/ split_ifs <;> omega
theorem psec_iff {f j a b} (hf : f < NB) : key f j = key a b ↔ sec f = psec j b a := by
  have := bB F hf; unfold key sec psec; /-> this : ol f < 49 ∧ ov f < 4 ∧ op f < 2  ⊢ 2 * (ol f + ol j) + (op f + op j) % 2 = 2 * (ol a + ol b) + (op a + op b) % 2 ↔ 2 * ol f + op f = if ol a + ol b < ol j then 139 else 2 * (ol a + ol b - ol j) + (op a + op b + op j) % 2 -/ split_ifs <;> omega
theorem tt_pf {j a b u} (hj : j < MP) (ha : a < MP) (hb : b < MP) (hu : u < fc (psec j b a)) :
    tt (fo (psec j b a) + u) j a b = dec20 (pfE j b a u) ∧ pfE j b a u ≤ 2097151 := by
  obtain ⟨f1, f2, f3⟩ := fe_mem T (psec_lt F T ha hb) hu
  --> f1 : MP ≤ fo (psec j b a) + u;  f2 : fo (psec j b a) + u < NB
  --> f3 : sec (fo (psec j b a) + u) = psec j b a
  have k := (psec_iff F T f2).2 f3
  --> k : key (fo (psec j b a) + u) j = key a b
  simp only [tt, pfE, hu, and_true, k, if_true, sh_P (mem_Ico.2 ⟨f1, f2⟩) hj, one_mul]
  split_ifs with p q q
  --> p : inX a b = 1;  q : inX b a = 1
  --> ⊢ cc (fo (psec j b a) + u) j (a, b) - cc (fo (psec j b a) + u) j (b, a) = dec20 (c2G (xrow a b) (fo (psec j b a) + u) j) ∧ c2G (xrow a b) (fo (psec j b a) + u) j ≤ 2097151
  · rw [inX_iff] at p q; /-> p : a < b ∧ a < lim b ∧ b < lim a;  q : b < a ∧ b < lim a ∧ a < lim b -/ omega
  --> p : inX a b = 1;  q : ¬inX b a = 1
  --> ⊢ cc (fo (psec j b a) + u) j (a, b) - 0 = dec20 (c2G (xrow a b) (fo (psec j b a) + u) j) ∧ c2G (xrow a b) (fo (psec j b a) + u) j ≤ 2097151
  · exact ⟨sub_zero _, (c2G_le T (mx hb p) f2 (bP F hj).1 k).1⟩
  --> p : ¬inX a b = 1;  q : inX b a = 1
  --> ⊢ 0 - cc (fo (psec j b a) + u) j (b, a) = dec20 (c2G (xrow b a) j (fo (psec j b a) + u)) ∧ c2G (xrow b a) j (fo (psec j b a) + u) ≤ 2097151
  · have := c2G_le T (mx ha q) (bP F hj).1 f2 ((key_comm _ _).trans (k.trans (key_comm _ _)))
    --> this : c2G (xrow (b, a).1 (b, a).2) j (fo (psec j b a) + u) ≤ 2097151 ∧ cc (fo (psec j b a) + u) j (b, a) = -cc j (fo (psec j b a) + u) (b, a)
    exact ⟨by rw [this.2]; simp [cc], this.1⟩
  --> p : ¬inX a b = 1;  q : ¬inX b a = 1  ⊢ 0 - 0 = dec20 1048576 ∧ 1048576 ≤ 2097151
  · simp [dec20]
theorem sum_tt {j a b} (hj : j < MP) (ha : a < MP) (hb : b < MP) (g : ℕ → ℝ) :
    ∑ f ∈ Ico MP NB, tt f j a b * g f = ∑ u ∈ range (fc (psec j b a)), dec20 (pfE j b a u) * g (fo (psec j b a) + u) := by
  refine Eq.trans (sum_congr rfl fun f hf => ?_) ((sum_Fs T (psec_lt F T (j := j) ha hb) fun f => tt f j a b * g f).symm.trans
    (sum_congr rfl fun u hu => by rw [(tt_pf F T hj ha hb (mem_range.1 hu)).1]))
  --> f : ℕ;  hf : f ∈ Ico MP NB  ⊢ tt f j a b * g f = if sec f = psec j b a then tt f j a b * g f else 0
  split_ifs with h; rfl; /-> h : ¬sec f = psec j b a  ⊢ tt f j a b * g f = 0 -/ simp [tt, psec_iff F T (mem_Ico.1 hf).2, h]
theorem ring_eq {j b k c} (hj : j < MP) (hb : b < MP) (hk : k < MP) (hc : c < MP) :
    ∑ y ∈ Ico MP NB ×ˢ range MP, om y.1 * (tt y.1 j y.2 b * tt y.1 k y.2 c) = if code j b = code k c then ringN j b k c else 0 := by
  have := bP F hj; have := bP F hk
  --> this✝ : j < NB ∧ ov j = 0 ∧ 3 ≤ ol j ∧ ol j < 34 ∧ op j < 2
  --> this : k < NB ∧ ov k = 0 ∧ 3 ≤ ol k ∧ ol k < 34 ∧ op k < 2
  split_ifs with e <;> unfold code at e
  swap; refine sum_eq_zero fun y _ => ?_
  --> e : ¬2 * (ol b + 49 - ol j) + (op j + op b) % 2 = 2 * (ol c + 49 - ol k) + (op k + op c) % 2
  --> y : ℕ × ℕ;  x✝ : y ∈ Ico MP NB ×ˢ range MP  ⊢ om y.1 * (tt y.1 j y.2 b * tt y.1 k y.2 c) = 0
  · rcases (by unfold key; omega : key y.1 j ≠ key y.2 b ∨ key y.1 k ≠ key y.2 c) with h | h <;> simp [tt, h]
  --> e : 2 * (ol b + 49 - ol j) + (op j + op b) % 2 = 2 * (ol c + 49 - ol k) + (op k + op c) % 2
  --> ⊢ ∑ y ∈ Ico MP NB ×ˢ range MP, om y.1 * (tt y.1 j y.2 b * tt y.1 k y.2 c) = ringN j b k c
  have l := (T.1 b hb b hb).1
  --> l : lim b ≤ MP
  rw [sum_product_right, ← sum_subset (range_mono (min_le_of_left_le l : min (Numerics.lim b) (Numerics.lim c) ≤ MP)) fun a _ h => ?_]
  swap; rw [mem_range] at h
  --> a : ℕ;  x✝ : a ∈ range MP;  h : ¬a < min (lim b) (lim c)
  --> ⊢ ∑ x ∈ Ico MP NB, om (x, a).1 * (tt (x, a).1 j (x, a).2 b * tt (x, a).1 k (x, a).2 c) = 0
  · rcases (by omega : ¬a < Numerics.lim b ∨ ¬a < Numerics.lim c) with h | h <;> simp [tt, inX_iff, h]
  --> ⊢ ∑ x ∈ range (min (lim b) (lim c)), ∑ x_1 ∈ Ico MP NB, om (x_1, x).1 * (tt (x_1, x).1 j (x_1, x).2 b * tt (x_1, x).1 k (x_1, x).2 c) = ringN j b k c
  simp only [ringN, Nat.cast_sum, sum_div, ← sum_sub_distrib]; refine sum_congr rfl fun a h => ?_
  --> a : ℕ;  h : a ∈ range (min (lim b) (lim c))
  --> ⊢ ∑ x ∈ Ico MP NB, om x * (tt x j a b * tt x k a c) = (↑(ring1 j b k c a (psec j b a)) / 1099511627776 - ↑(WFS (psec j b a))) / 16000
  have ha : a < MP := by rw [mem_range] at h; /-> h : a < min (lim b) (lim c) -/ omega
  have p : psec k c a = psec j b a := by unfold psec; /-> ⊢ (if ol a + ol c < ol k then 139 else 2 * (ol a + ol c - ol k) + (op a + op c + op k) % 2) = if ol a + ol b < ol j then 139 else 2 * (ol a + ol b - ol j) + (op a + op b + op j) % 2 -/ split_ifs <;> omega
  simp only [mul_left_comm (om _)]; rw [sum_tt F T hj ha hb]
  --> ⊢ ∑ u ∈ range (fc (psec j b a)), dec20 (pfE j b a u) * (om (fo (psec j b a) + u) * tt (fo (psec j b a) + u) k a c) = …
  rw [show (ring1 _ _ _ _ _ _ / 1099511627776 - WFS _ : ℝ) = _ from gram3 (w := wfE (psec j b a)) (a := pfE j b a) (b := pfE k c a) (fun u hu =>
    ⟨by have := fe_mem T (psec_lt F T ha hb) hu; rw [wfE, if_pos hu]; /-> u : ℕ;  hu : u < fc (psec j b a);  this : MP ≤ fo (psec j b a) + u ∧ fo (psec j b a) + u < NB ∧ sec (fo (psec j b a) + u) = psec j b a  ⊢ wgt (fo (psec j b a) + u) ≤ 2097151 -/ exact (fF T (mem_Ico.2 ⟨this.1, this.2.1⟩)).2.2.2,
      (tt_pf F T hj ha hb hu).2, (tt_pf F T hk ha hc (p ▸ hu)).2⟩) fun y hy => if_neg hy.not_gt, sum_div]
  --> ⊢ … = ∑ i ∈ range (fc (psec j b a)), ↑(wfE (psec j b a) i) * (dec20 (pfE j b a i) * dec20 (pfE k c a i)) / 16000
  refine sum_congr rfl fun u hu => ?_
  --> u : ℕ;  hu : u ∈ range (fc (psec j b a))
  --> ⊢ … = ↑(wfE (psec j b a) u) * (dec20 (pfE j b a u) * dec20 (pfE k c a u)) / 16000
  rw [mem_range] at hu; rw [← (tt_pf F T hk ha hc (p ▸ hu)).1, p, wfE, if_pos hu, om]; /-> hu : u < fc (psec j b a)  ⊢ dec20 (pfE j b a u) * (↑(wgt (fo (psec j b a) + u)) / 16000 * tt (fo (psec j b a) + u) k a c) = ↑(wgt (fo (psec j b a) + u)) * (dec20 (pfE j b a u) * tt (fo (psec j b a) + u) k a c) / 16000 -/ ring
theorem ring_term : ∑ f ∈ Ico MP NB, om f * ∑ a ∈ range MP, ns (∑ j ∈ range MP, ∑ b ∈ range MP, tt f j a b • m.g j b + uu f a • m.Ψ) =
    Q1 m (fun i j => if i < MP ∧ j < MP then ∑ b ∈ range MP, ringH i b j b else 0) -
      Q2 m (fun p q r s => ringH p s r q - ringH p r s q - (ringH q s r p - ringH q r s p)) +
      2 * Q1 m (fun i j => if i < MP ∧ j < MP then UT i j else 0) + uSq := by
  have e (f a) := sum_sq2 MP fun x => tt f x.1 a x.2 • m.g x.1 x.2
  --> e : ∀ (f a : ℕ), ∑ x ∈ sq2 MP, tt f x.1 a x.2 • m.g x.1 x.2 = ∑ i ∈ range MP, ∑ j ∈ range MP, tt f (i, j).1 a (i, j).2 • m.g (i, j).1 (i, j).2
  simp only [← e, ns_add, mul_sum, mul_add, sum_add_distrib]; refine congrArg₂ _ (congrArg₂ _ ?_ ?_) ?_
  --> ⊢ ∑ x ∈ Ico MP NB, ∑ i ∈ range MP, om x * ns (∑ x_1 ∈ sq2 MP, tt x x_1.1 i x_1.2 • m.g x_1.1 x_1.2) = … - …
  · rw [← G_form m F, ← sum_product', gram_sum, sum_half (sq2 MP) Prod.fst _ _ (fun _ _ => sum_congr rfl fun _ _ => by rw [mul_comm (tt _ _ _ _)])
      fun _ _ => real_inner_comm _ _]
    --> ⊢ ∑ i ∈ sq2 MP, ∑ j ∈ sq2 MP, (if i.1 < j.1 then 0 else (if i.1 = j.1 then 1 else 2) * ∑ k ∈ Ico MP NB ×ˢ range MP, om k.1 * (tt k.1 i.1 k.2 i.2 * tt k.1 j.1 k.2 j.2)) * ⟪m.g i.1 i.2, m.g j.1 j.2⟫ = ∑ x ∈ sq2 MP, ∑ y ∈ sq2 MP, (if code x.1 x.2 = code y.1 y.2 then ringH x.1 x.2 y.1 y.2 else 0) * ⟪m.g x.1 x.2, m.g y.1 y.2⟫
    refine sum2_congr fun x hx y hy => congrArg (· * _) ?_
    --> x : ℕ × ℕ;  hx : x ∈ sq2 MP;  y : ℕ × ℕ;  hy : y ∈ sq2 MP
    --> ⊢ (if x.1 < y.1 then 0 else (if x.1 = y.1 then 1 else 2) * ∑ k ∈ Ico MP NB ×ˢ range MP, om k.1 * (tt k.1 x.1 k.2 x.2 * tt k.1 y.1 k.2 y.2)) = if code x.1 x.2 = code y.1 y.2 then ringH x.1 x.2 y.1 y.2 else 0
    rw [mem_sq2] at hx hy; rw [ring_eq F T hx.1 hx.2 hy.1 hy.2, ringH]; /-> hx : x.1 < MP ∧ x.2 < MP;  hy : y.1 < MP ∧ y.2 < MP  ⊢ (if x.1 < y.1 then 0 else (if x.1 = y.1 then 1 else 2) * if code x.1 x.2 = code y.1 y.2 then ringN x.1 x.2 y.1 y.2 else 0) = if code x.1 x.2 = code y.1 y.2 then if x.1 < y.1 then 0 else ↑(if x.1 = y.1 then 1 else 2) * ringN x.1 x.2 y.1 y.2 else 0 -/ split_ifs <;> simp
  --> ⊢ ∑ x ∈ Ico MP NB, ∑ i ∈ range MP, om x * (2 * ⟪∑ x_1 ∈ sq2 MP, tt x x_1.1 i x_1.2 • m.g x_1.1 x_1.2, uu x i • m.Ψ⟫) = …
  · simp only [Q1_P m F, sum_inner, real_inner_smul_left, real_inner_smul_right, m.G1, mul_sum, sum_comm (t := sq2 MP)]
    --> ⊢ ∑ y ∈ sq2 MP, ∑ x ∈ Ico MP NB, ∑ x_1 ∈ range MP, om x * (2 * (uu x x_1 * (tt x y.1 x_1 y.2 * m.γ y.1 y.2))) = ∑ x ∈ range MP, ∑ i ∈ range MP, 2 * ((if sec x = sec i then UT x i else 0) * m.γ x i)
    rw [sum_sq2]; refine sumr_congr fun j hj b hb => ?_
    --> j : ℕ;  hj : j < MP;  b : ℕ;  hb : b < MP
    --> ⊢ ∑ x ∈ Ico MP NB, ∑ x_1 ∈ range MP, om x * (2 * (uu x x_1 * (tt x (j, b).1 x_1 (j, b).2 * m.γ (j, b).1 (j, b).2))) = 2 * ((if sec j = sec b then UT j b else 0) * m.γ j b)
    have := bP F hj; have := bP F hb
    --> this✝ : j < NB ∧ ov j = 0 ∧ 3 ≤ ol j ∧ ol j < 34 ∧ op j < 2
    --> this : b < NB ∧ ov b = 0 ∧ 3 ≤ ol b ∧ ol b < 34 ∧ op b < 2
    rw [sum_comm]; simp only [UT, ite_sum_zero, sum_mul, mul_sum]; refine sum_congr rfl fun a ha => ?_
    --> a : ℕ;  ha : a ∈ range MP
    --> ⊢ ∑ x ∈ Ico MP NB, om x * (2 * (uu x a * (tt x j a b * m.γ j b))) = ∑ i ∈ range (fc (sec a)), 2 * ((if sec j = sec b then dec20 (pfE j b a i) * (↑(wgt (fo (sec a) + i)) / 16000 * ud a (fo (sec a) + i)) else 0) * m.γ j b)
    rw [mem_range] at ha; have := bP F ha
    --> ha : a < MP;  this : a < NB ∧ ov a = 0 ∧ 3 ≤ ol a ∧ ol a < 34 ∧ op a < 2
    refine Eq.trans (sum_congr rfl fun f _ => by ring) ((sum_tt F T hj ha hb fun f => 2 * om f * uu f a * m.γ j b).trans ?_)
    --> ⊢ ∑ u ∈ range (fc (psec j b a)), dec20 (pfE j b a u) * (2 * om (fo (psec j b a) + u) * uu (fo (psec j b a) + u) a * m.γ j b) = …
    have p : psec j b a = sec a ↔ sec j = sec b := by unfold psec sec; /-> ⊢ (if ol a + ol b < ol j then 139 else 2 * (ol a + ol b - ol j) + (op a + op b + op j) % 2) = 2 * ol a + op a ↔ 2 * ol j + op j = 2 * ol b + op b -/ split_ifs <;> omega
    rw [sum_congr rfl fun u hu => by rw [uu, (fe_mem T (psec_lt F T ha hb) (mem_range.1 hu)).2.2]]
    --> ⊢ ∑ u ∈ range (fc (psec j b a)), dec20 (pfE j b a u) * ((2 * om (fo (psec j b a) + u) * if psec j b a = sec a then ud a (fo (psec j b a) + u) else 0) * m.γ j b) = …
    by_cases h : sec j = sec b; swap; /-> h : ¬sec j = sec b -/ simp [p, h]
    --> h : sec j = sec b
    simp only [p.2 h, h, if_true, om]; /-> ⊢ ∑ x ∈ range (fc (sec a)), dec20 (pfE j b a x) * (2 * (↑(wgt (fo (sec a) + x)) / 16000) * ud a (fo (sec a) + x) * m.γ j b) = ∑ x ∈ range (fc (sec a)), 2 * (dec20 (pfE j b a x) * (↑(wgt (fo (sec a) + x)) / 16000 * ud a (fo (sec a) + x)) * m.γ j b) -/ exact sum_congr rfl fun _ _ => by ring
  --> ⊢ ∑ x ∈ Ico MP NB, ∑ i ∈ range MP, om x * ns (uu x i • m.Ψ) = uSq
  · rw [uSq, sum_Ico_eq_sum_range]; /-> ⊢ ∑ k ∈ range (NB - MP), ∑ i ∈ range MP, om (MP + k) * ns (uu (MP + k) i • m.Ψ) = ∑ f ∈ range (NB - MP), ∑ a ∈ range MP, if sec (MP + f) = sec a then ↑(wgt (MP + f)) / 16000 * ud a (MP + f) ^ 2 else 0 -/ exact sumr_congr fun _ _ _ _ => by rw [ns_smul, ns, m.normal, om, uu]; /-> x✝³ : ℕ;  x✝² : x✝³ < NB - MP;  x✝¹ : ℕ;  x✝ : x✝¹ < MP  ⊢ ↑(wgt (MP + x✝³)) / 16000 * ((if sec (MP + x✝³) = sec x✝¹ then ud x✝¹ (MP + x✝³) else 0) ^ 2 * 1) = if sec (MP + x✝³) = sec x✝¹ then ↑(wgt (MP + x✝³)) / 16000 * ud x✝¹ (MP + x✝³) ^ 2 else 0 -/ split_ifs <;> simp
theorem trace_term : ∑ f ∈ Ico MP NB, om f * ∑ a ∈ range MP, ∑ b ∈ range MP, ns (∑ j ∈ range MP, tt f j a b • m.a j m.Ψ) =
    Q1 m fun i j => if i < MP ∧ j < MP then ∑ b ∈ range MP, ringN i b j b else 0 := by
  simp only [mul_sum]; rw [← sum_product', sum_comm, Q1_P m F]; simp only [gram_sum]
  --> ⊢ ∑ x ∈ range MP, ∑ i ∈ range MP, ∑ j ∈ range MP, (∑ k ∈ Ico MP NB ×ˢ range MP, om k.1 * (tt k.1 i k.2 x * tt k.1 j k.2 x)) * ⟪(m.a i) m.Ψ, (m.a j) m.Ψ⟫ = ∑ i ∈ range MP, ∑ j ∈ range MP, (if sec i = sec j then ∑ b ∈ range MP, ringN i b j b else 0) * m.γ i j
  rw [← sum_comm_cycle]; refine sumr_congr fun j hj k hk => ?_
  --> j : ℕ;  hj : j < MP;  k : ℕ;  hk : k < MP
  --> ⊢ ∑ z ∈ range MP, (∑ k_1 ∈ Ico MP NB ×ˢ range MP, om k_1.1 * (tt k_1.1 j k_1.2 z * tt k_1.1 k k_1.2 z)) * ⟪(m.a j) m.Ψ, (m.a k) m.Ψ⟫ = (if sec j = sec k then ∑ b ∈ range MP, ringN j b k b else 0) * m.γ j k
  rw [ite_sum_zero, sum_mul]; refine sum_congr rfl fun b hb => ?_
  --> b : ℕ;  hb : b ∈ range MP
  --> ⊢ (∑ k_1 ∈ Ico MP NB ×ˢ range MP, om k_1.1 * (tt k_1.1 j k_1.2 b * tt k_1.1 k k_1.2 b)) * ⟪(m.a j) m.Ψ, (m.a k) m.Ψ⟫ = (if sec j = sec k then ringN j b k b else 0) * m.γ j k
  have := bP F hj; have := bP F hk
  --> this✝ : j < NB ∧ ov j = 0 ∧ 3 ≤ ol j ∧ ol j < 34 ∧ op j < 2
  --> this : k < NB ∧ ov k = 0 ∧ 3 ≤ ol k ∧ ol k < 34 ∧ op k < 2
  rw [ring_eq F T hj (mem_range.1 hb) hk (mem_range.1 hb)]; /-> ⊢ (if code j b = code k b then ringN j b k b else 0) * ⟪(m.a j) m.Ψ, (m.a k) m.Ψ⟫ = … -/ exact congrArg (· * _) (if_congr (by unfold code sec; omega) rfl rfl)
theorem cpl_term : ∑ f ∈ Ico MP NB, ∑ j ∈ range NB, ⟪m.a j (m.a f m.Ψ + ∑ p ∈ range MP, yy f p • m.a p m.Ψ), sh f j • sel m f j (cc f j)⟫ =
    Cpl m + Q2 m h2Y := by
  let Y (p j) (x : ℕ × ℕ) := if p < MP then ∑ f ∈ Ico MP NB, yy f p * sh f j * cc f j x else 0
  have Y0 {p} (j) (h : MP ≤ p) : sel m p j (Y p j) = 0 := by simp [sel, Y, h.not_gt]
  trans ∑ i ∈ range NB, ∑ j ∈ range NB, (sh i j * ⟪m.u i j, sel m i j (cc i j)⟫ + ⟪m.u i j, sel m i j (Y i j)⟫)
  --> ⊢ … = ∑ i ∈ range NB, ∑ j ∈ range NB, (sh i j * ⟪m.u i j, sel m i j (cc i j)⟫ + ⟪m.u i j, sel m i j (Y i j)⟫)
  · simp only [map_add, map_sum, map_smul, inner_add_left, sum_add_distrib, sum_inner, real_inner_smul_left, ← CAR.u.eq_1]
    --> ⊢ ∑ x ∈ Ico MP NB, ∑ x_1 ∈ range NB, ⟪m.u x x_1, sh x x_1 • sel m x x_1 (cc x x_1)⟫ + ∑ x ∈ Ico MP NB, ∑ x_1 ∈ range NB, ∑ x_2 ∈ range MP, yy x x_2 * ⟪m.u x_2 x_1, sh x x_1 • sel m x x_1 (cc x x_1)⟫ = ∑ x ∈ range NB, ∑ x_1 ∈ range NB, sh x x_1 * ⟪m.u x x_1, sel m x x_1 (cc x x_1)⟫ + ∑ x ∈ range NB, ∑ x_1 ∈ range NB, ⟪m.u x x_1, sel m x x_1 (Y x x_1)⟫
    refine congrArg₂ _ (by simp only [real_inner_smul_right]; exact sum_F0 _ fun f h => by simp [sh_0 _ h]) ?_
    --> ⊢ ∑ x ∈ Ico MP NB, ∑ x_1 ∈ range NB, ∑ x_2 ∈ range MP, yy x x_2 * ⟪m.u x_2 x_1, sh x x_1 • sel m x x_1 (cc x x_1)⟫ = ∑ x ∈ range NB, ∑ x_1 ∈ range NB, ⟪m.u x x_1, sel m x x_1 (Y x x_1)⟫
    rw [sum_comm_cycle, sum_P F]; refine sum_congr rfl fun p _ => ?_
    --> p : ℕ;  x✝ : p ∈ range NB
    --> ⊢ (if p < MP then ∑ x ∈ Ico MP NB, ∑ y ∈ range NB, yy x p * ⟪m.u p y, sh x y • sel m x y (cc x y)⟫ else 0) = ∑ x ∈ range NB, ⟪m.u p x, sel m p x (Y p x)⟫
    split_ifs with hp; swap; /-> hp : ¬p < MP  ⊢ 0 = ∑ x ∈ range NB, ⟪m.u p x, sel m p x (Y p x)⟫ -/ simp [Y0 _ (not_lt.1 hp)]
    --> hp : p < MP
    --> ⊢ ∑ x ∈ Ico MP NB, ∑ y ∈ range NB, yy x p * ⟪m.u p y, sh x y • sel m x y (cc x y)⟫ = ∑ x ∈ range NB, ⟪m.u p x, sel m p x (Y p x)⟫
    rw [sum_comm]; refine sum_congr rfl fun j _ => ?_
    --> j : ℕ;  x✝ : j ∈ range NB
    --> ⊢ ∑ x ∈ Ico MP NB, yy x p * ⟪m.u p j, sh x j • sel m x j (cc x j)⟫ = ⟪m.u p j, sel m p j (Y p j)⟫
    simp only [← real_inner_smul_right, ← inner_sum]; refine congrArg _ ?_
    --> ⊢ ∑ i ∈ Ico MP NB, yy i p • sh i j • sel m i j (cc i j) = sel m p j (Y p j)
    simp only [sel, smul_sum, smul_smul, Y, hp, if_true, ite_sum_zero, sum_smul]; rw [sum_comm]
    --> ⊢ ∑ y ∈ XX, ∑ x ∈ Ico MP NB, (yy x p * (sh x j * if key x j = key y.1 y.2 then cc x j y else 0)) • m.u y.1 y.2 = ∑ x ∈ XX, ∑ i ∈ Ico MP NB, (if key p j = key x.1 x.2 then yy i p * sh i j * cc i j x else 0) • m.u x.1 x.2
    refine sum2_congr fun x _ f hf => congrArg (· • _) ?_
    --> x : ℕ × ℕ;  x✝ : x ∈ XX;  f : ℕ;  hf : f ∈ Ico MP NB
    --> ⊢ yy f p * (sh f j * if key f j = key x.1 x.2 then cc f j x else 0) = if key p j = key x.1 x.2 then yy f p * sh f j * cc f j x else 0
    have := bP F hp; have := bB F (mem_Ico.1 hf).2
    --> this✝ : p < NB ∧ ov p = 0 ∧ 3 ≤ ol p ∧ ol p < 34 ∧ op p < 2;  this : ol f < 49 ∧ ov f < 4 ∧ op f < 2
    unfold yy sec key; /-> ⊢ (if 2 * ol f + op f = 2 * ol p + op p then 4 * dec20 (yN p f) else 0) * (sh f j * if 2 * (ol f + ol j) + (op f + op j) % 2 = 2 * (ol x.1 + ol x.2) + (op x.1 + op x.2) % 2 then cc f j x else 0) = if 2 * (ol p + ol j) + (op p + op j) % 2 = 2 * (ol x.1 + ol x.2) + (op x.1 + op x.2) % 2 then (if 2 * ol f + op f = 2 * ol p + op p then 4 * dec20 (yN p f) else 0) * sh f j * cc f j x else 0 -/ split_ifs <;> first | omega | ring
  --> ⊢ ∑ i ∈ range NB, ∑ j ∈ range NB, (sh i j * ⟪m.u i j, sel m i j (cc i j)⟫ + ⟪m.u i j, sel m i j (Y i j)⟫) = Cpl m + Q2 m h2Y
  rw [sum_lt2 _ _ fun i => by simp [eq_zero_of_neg (m.u_swap i i)], sum_ext F, add_comm]; refine congrArg₂ _ (sum_congr rfl fun y hy => ?_) ?_
  --> y : ℕ × ℕ;  hy : y ∈ lt2 NB
  --> ⊢ (if MP ≤ y.2 then sh y.1 y.2 * ⟪m.u y.1 y.2, sel m y.1 y.2 (cc y.1 y.2)⟫ + ⟪m.u y.1 y.2, sel m y.1 y.2 (Y y.1 y.2)⟫ + (sh y.2 y.1 * ⟪m.u y.2 y.1, sel m y.2 y.1 (cc y.2 y.1)⟫ + ⟪m.u y.2 y.1, sel m y.2 y.1 (Y y.2 y.1)⟫) else 0) = if MP ≤ y.2 then ⟪m.u y.1 y.2, sel m y.1 y.2 fun x => cc y.1 y.2 x + if y.1 < MP then ∑ f ∈ Ico MP NB, yy f y.1 * sh f y.2 * cc f y.2 x else 0⟫ else 0
  · obtain ⟨a, b⟩ := mem_lt2.1 hy
    --> a : y.1 < y.2;  b : y.2 < NB
    refine ite_congr rfl (fun h => ?_) fun _ => rfl
    --> h : MP ≤ y.2
    --> ⊢ sh y.1 y.2 * ⟪m.u y.1 y.2, sel m y.1 y.2 (cc y.1 y.2)⟫ + ⟪m.u y.1 y.2, sel m y.1 y.2 (Y y.1 y.2)⟫ + (sh y.2 y.1 * ⟪m.u y.2 y.1, sel m y.2 y.1 (cc y.2 y.1)⟫ + ⟪m.u y.2 y.1, sel m y.2 y.1 (Y y.2 y.1)⟫) = ⟪m.u y.1 y.2, sel m y.1 y.2 fun x => cc y.1 y.2 x + if y.1 < MP then ∑ f ∈ Ico MP NB, yy f y.1 * sh f y.2 * cc f y.2 x else 0⟫
    rw [Y0 _ h, G2_swap m T (a.trans b) b, m.u_swap y.2, inner_neg_neg, sel_add, inner_add_right, inner_zero_right]
    --> ⊢ … + (sh y.2 y.1 * ⟪m.u y.1 y.2, sel m y.1 y.2 (cc y.1 y.2)⟫ + 0) = ⟪m.u y.1 y.2, sel m y.1 y.2 (cc y.1 y.2)⟫ + ⟪m.u y.1 y.2, sel m y.1 y.2 fun x => …⟫
    linear_combination ⟪m.u y.1 y.2, sel m y.1 y.2 (cc y.1 y.2)⟫ * (sh_add a).trans (if_pos h)
  --> ⊢ ∑ y ∈ lt2 MP, (sh y.1 y.2 * ⟪m.u y.1 y.2, sel m y.1 y.2 (cc y.1 y.2)⟫ + ⟪m.u y.1 y.2, sel m y.1 y.2 (Y y.1 y.2)⟫ + (sh y.2 y.1 * ⟪m.u y.2 y.1, sel m y.2 y.1 (cc y.2 y.1)⟫ + ⟪m.u y.2 y.1, sel m y.2 y.1 (Y y.2 y.1)⟫)) = Q2 m h2Y
  refine Eq.trans (sum_congr rfl fun y hy => ?_) ((inner_sel m fun p q x => Y p q x - Y q p x).trans (Q2_congr m fun a b c d ha hb hc hd k => ?_))
  --> y : ℕ × ℕ;  hy : y ∈ lt2 MP
  --> ⊢ … + … = ⟪m.u y.1 y.2, sel m y.1 y.2 fun x => Y y.1 y.2 x - Y y.2 y.1 x⟫
  · obtain ⟨a, b⟩ := mem_lt2.1 hy
    --> a : y.1 < y.2;  b : y.2 < MP
    rw [sh_0 _ b, sh_0 _ (a.trans b), sel_sub, inner_sub_right, m.u_swap y.2]; simp only [inner_neg_left, sel, key_comm y.2]; ring
  --> a b c d : ℕ;  ha : a < b;  hb : b < MP;  hc : c < d;  hd : d < MP;  k : key a b = key c d
  --> ⊢ (if inX a b = 1 then Y c d (a, b) - Y d c (a, b) else 0) = h2Y a b c d
  refine ite_congr rfl (fun h => ?_) fun _ => rfl
  --> h : inX a b = 1  ⊢ Y c d (a, b) - Y d c (a, b) = 4 * YY c d a b - 4 * YY d c a b
  have e {p j} (hp : p < MP) (hj : j < MP) (k : key p j = key a b) : Y p j (a, b) = 4 * YY p j a b := by
    have s := (psec_iff F T (bP F hp).1).1 k
    --> s : sec p = psec j b a
    have l : sec p < 140 := s ▸ psec_lt F T (ha.trans hb) hb
    rw [show YY p j a b = _ from gram3 (w := oneE (sec p)) (a := ypE p) (b := pfE j b a) (fun u hu =>
      ⟨by simp [oneE, hu], by rw [ypE, if_pos hu]; exact yN_le T hp (fe_mem T l hu).2.1, (tt_pf F T hj (ha.trans hb) hb (s ▸ hu)).2⟩)
      fun y hy => if_neg hy.not_gt, mul_sum]
    --> ⊢ Y p j (a, b) = ∑ i ∈ range (fc (sec p)), 4 * (↑(oneE (sec p) i) * (dec20 (ypE p i) * dec20 (pfE j b a i)))
    simp only [Y, hp, if_true, yy, ite_mul, zero_mul, ← sum_Fs T l]; refine sum_congr rfl fun u hu => ?_
    --> u : ℕ;  hu : u ∈ range (fc (sec p))
    --> ⊢ 4 * dec20 (yN p (fo (sec p) + u)) * sh (fo (sec p) + u) j * cc (fo (sec p) + u) j (a, b) = 4 * (↑(oneE (sec p) u) * (dec20 (ypE p u) * dec20 (pfE j b a u)))
    rw [mem_range] at hu; obtain ⟨f1, f2, f3⟩ := fe_mem T l hu
    --> hu : u < fc (sec p);  f1 : MP ≤ fo (sec p) + u;  f2 : fo (sec p) + u < NB
    --> f3 : sec (fo (sec p) + u) = sec p
    rw [← (tt_pf F T hj (ha.trans hb) hb (s ▸ hu)).1, ← s, tt_lt _ _ ha, if_pos h, if_pos ((psec_iff F T f2).2 (f3.trans s))]
    --> ⊢ … = 4 * (↑(oneE (sec p) u) * (dec20 (ypE p u) * (sh (fo (sec p) + u) j * cc (fo (sec p) + u) j (a, b))))
    simp only [oneE, ypE, hu, if_true]; push_cast; /-> ⊢ … = 4 * (1 * (dec20 (yN p (fo (sec p) + u)) * …)) -/ ring
  rw [e (hc.trans hd) hd k.symm, e hd (hc.trans hd) ((key_comm _ _).trans k.symm)]
theorem one_term : ∑ f ∈ Ico MP NB, (2 * ∑ q ∈ range MP, uu f q * ⟪m.a f m.Ψ + ∑ p ∈ range MP, yy f p • m.a p m.Ψ, m.a q m.Ψ⟫ +
    (om f)⁻¹ * ns (m.a f m.Ψ + ∑ p ∈ range MP, yy f p • m.a p m.Ψ)) = Q1 m h1Y := by
  have e (f) (hf : f ∈ Ico MP NB) : m.a f m.Ψ + ∑ p ∈ range MP, yy f p • m.a p m.Ψ = ∑ i ∈ range NB, (if sec f = sec i then Yf f i else 0) • m.a i m.Ψ := by
    rw [← sum_range_add_sum_Ico _ F.1.2, add_comm, sum_eq_single_of_mem f hf fun i hi n => by simp [Yf, n, (mem_Ico.1 hi).1.not_gt]]
    --> ⊢ … + (m.a f) m.Ψ = ∑ k ∈ range MP, (if sec f = sec k then Yf f k else 0) • (m.a k) m.Ψ + (if sec f = sec f then Yf f f else 0) • (m.a f) m.Ψ
    exact congrArg₂ _ (sum_congr rfl fun p hp => by simp [yy, Yf, mem_range.1 hp]) (by simp [Yf, (mem_Ico.1 hf).1.not_gt])
  trans ∑ f ∈ Ico MP NB, ∑ i ∈ range NB, ∑ j ∈ range NB, (if sec f = sec i then Yf f i else 0) *
    (2 * (if j < MP then uu f j else 0) + (om f)⁻¹ * if sec f = sec j then Yf f j else 0) * m.γ i j
  --> ⊢ … = ∑ f ∈ Ico MP NB, ∑ i ∈ range NB, ∑ j ∈ range NB, (if sec f = sec i then Yf f i else 0) * ((2 * if j < MP then uu f j else 0) + (om f)⁻¹ * if sec f = sec j then Yf f j else 0) * m.γ i j
  · refine sum_congr rfl fun f hf => ?_
    --> f : ℕ;  hf : f ∈ Ico MP NB
    --> ⊢ 2 * ∑ q ∈ range MP, uu f q * ⟪(m.a f) m.Ψ + ∑ p ∈ range MP, yy f p • (m.a p) m.Ψ, (m.a q) m.Ψ⟫ + (om f)⁻¹ * ns ((m.a f) m.Ψ + ∑ p ∈ range MP, yy f p • (m.a p) m.Ψ) = ∑ i ∈ range NB, ∑ j ∈ range NB, (if sec f = sec i then Yf f i else 0) * ((2 * if j < MP then uu f j else 0) + (om f)⁻¹ * if sec f = sec j then Yf f j else 0) * m.γ i j
    rw [e f hf, sum_P F, ns_sum]; simp only [sum_inner, real_inner_smul_left, mul_sum, ite_sum_zero]
    --> ⊢ (∑ x ∈ range NB, ∑ i ∈ range NB, 2 * if x < MP then uu f x * (… * ⟪(m.a i) m.Ψ, (m.a x) m.Ψ⟫) else 0) + ∑ x ∈ range NB, ∑ i ∈ range NB, (om f)⁻¹ * (((if sec f = sec x then Yf f x else 0) * if sec f = sec i then Yf f i else 0) * ⟪(m.a x) m.Ψ, (m.a i) m.Ψ⟫) = ∑ i ∈ range NB, ∑ j ∈ range NB, (if sec f = sec i then Yf f i else 0) * … * m.γ i j
    rw [sum_comm]; simp only [← sum_add_distrib]; /-> ⊢ ∑ x ∈ range NB, ∑ x_1 ∈ range NB, ((2 * if x_1 < MP then uu f x_1 * (… * ⟪(m.a x) m.Ψ, (m.a x_1) m.Ψ⟫) else 0) + (om f)⁻¹ * (((if sec f = sec x then Yf f x else 0) * if sec f = sec x_1 then Yf f x_1 else 0) * ⟪(m.a x) m.Ψ, (m.a x_1) m.Ψ⟫)) = … -/ exact sumr_congr fun i _ j _ => by rw [CAR.γ]; /-> i : ℕ;  x✝¹ : i < NB;  j : ℕ;  x✝ : j < NB  ⊢ (2 * if j < MP then uu f j * (… * ⟪(m.a i) m.Ψ, (m.a j) m.Ψ⟫) else 0) + (om f)⁻¹ * (((if sec f = sec i then Yf f i else 0) * if sec f = sec j then Yf f j else 0) * ⟪(m.a i) m.Ψ, (m.a j) m.Ψ⟫) = (if sec f = sec i then Yf f i else 0) * … * ⟪(m.a i) m.Ψ, (m.a j) m.Ψ⟫ -/ split_ifs <;> ring
  --> ⊢ ∑ f ∈ Ico MP NB, ∑ i ∈ range NB, ∑ j ∈ range NB, (if sec f = sec i then Yf f i else 0) * ((2 * if j < MP then uu f j else 0) + (om f)⁻¹ * if sec f = sec j then Yf f j else 0) * m.γ i j = Q1 m h1Y
  rw [← sum_comm_cycle]; refine sumr_congr fun i hi j _ => ?_
  --> i : ℕ;  hi : i < NB;  j : ℕ;  x✝ : j < NB
  --> ⊢ ∑ z ∈ Ico MP NB, (if sec z = sec i then Yf z i else 0) * ((2 * if j < MP then uu z j else 0) + (om z)⁻¹ * if sec z = sec j then Yf z j else 0) * m.γ i j = (if sec i = sec j then h1Y i j else 0) * m.γ i j
  have := bB F hi
  --> this : ol i < 49 ∧ ov i < 4 ∧ op i < 2
  rw [h1Y, sum_Fs T (by unfold sec; omega) fun f => Yf f i * (16000 / wgt f * Yf f j + if j < MP then 2 * ud j f else 0), ite_sum_zero, sum_mul]
  --> ⊢ … = ∑ i_1 ∈ Ico MP NB, (if sec i = sec j then if sec i_1 = sec i then Yf i_1 i * (16000 / ↑(wgt i_1) * Yf i_1 j + if j < MP then 2 * ud j i_1 else 0) else 0 else 0) * m.γ i j
  exact sum_congr rfl fun f _ => by rw [om, inv_div, uu]; /-> f : ℕ;  x✝ : f ∈ Ico MP NB  ⊢ (if sec f = sec i then Yf f i else 0) * ((2 * if j < MP then if sec f = sec j then ud j f else 0 else 0) + 16000 / ↑(wgt f) * if sec f = sec j then Yf f j else 0) * m.γ i j = (if sec i = sec j then if sec f = sec i then Yf f i * (16000 / ↑(wgt f) * Yf f j + if j < MP then 2 * ud j f else 0) else 0 else 0) * m.γ i j -/ split_ifs <;> first | omega | ring
include S
theorem ff_term : ∑ f ∈ Ico MP NB, om f * ∑ a ∈ range MP, ∑ b ∈ range MP, ((1 + etaS⁻¹) * (thSum / thX b) + 9.5) *
    ns (∑ j ∈ Ico MP NB, tt f j a b • m.a j m.Ψ) ≤ Q1 m fun i j => if MP ≤ i ∧ MP ≤ j then ffH i j else 0 := by
  trans ∑ y ∈ Ico MP NB ×ˢ XX, om y.1 * wxN (xrow y.2.1 y.2.2) *
    ns (∑ j ∈ Ico MP NB, (sh y.1 j * if key y.1 j = key y.2.1 y.2.2 then cc y.1 j y.2 else 0) • m.a j m.Ψ)
  --> ⊢ … ≤ ∑ y ∈ Ico MP NB ×ˢ XX, om y.1 * ↑(wxN (xrow y.2.1 y.2.2)) * ns (∑ j ∈ Ico MP NB, (sh y.1 j * if key y.1 j = key y.2.1 y.2.2 then cc y.1 j y.2 else 0) • (m.a j) m.Ψ)
  · simp only [sum_product, mul_assoc (om _), ← mul_sum]
    --> ⊢ … ≤ ∑ x ∈ Ico MP NB, om x * ∑ i ∈ XX, ↑(wxN (xrow i.1 i.2)) * ns (∑ x_1 ∈ Ico MP NB, (sh x x_1 * if key x x_1 = key i.1 i.2 then cc x x_1 i else 0) • (m.a x_1) m.Ψ)
    refine sum_le_sum fun f _ => mul_le_mul_of_nonneg_left ?_ (by unfold om; /-> f : ℕ;  x✝ : f ∈ Ico MP NB  ⊢ 0 ≤ ↑(wgt f) / 16000 -/ positivity)
    --> f : ℕ;  x✝ : f ∈ Ico MP NB
    --> ⊢ … ≤ ∑ i ∈ XX, ↑(wxN (xrow i.1 i.2)) * ns (∑ x ∈ Ico MP NB, (sh f x * if key f x = key i.1 i.2 then cc f x i else 0) • (m.a x) m.Ψ)
    rw [sum_lt2 _ _ fun a => by simp [eq_zero_of_neg (tt_anti _ _ a a)], XX, sum_filter]; refine sum_le_sum fun x hx => ?_
    --> x : ℕ × ℕ;  hx : x ∈ lt2 MP
    --> ⊢ ((1 + etaS⁻¹) * (thSum / thX x.2) + 9.5) * ns (∑ j ∈ Ico MP NB, tt f j x.1 x.2 • (m.a j) m.Ψ) + ((1 + etaS⁻¹) * (thSum / thX x.1) + 9.5) * ns (∑ j ∈ Ico MP NB, tt f j x.2 x.1 • (m.a j) m.Ψ) ≤ if inX x.1 x.2 = 1 then ↑(wxN (xrow x.1 x.2)) * ns (∑ x_1 ∈ Ico MP NB, (sh f x_1 * if key f x_1 = key x.1 x.2 then cc f x_1 x else 0) • (m.a x_1) m.Ψ) else 0
    simp only [tt_anti _ _ x.2 x.1, neg_smul, sum_neg_distrib, ns_neg, tt_lt _ _ (mem_lt2.1 hx).1]
    --> ⊢ … * ns (∑ x_1 ∈ Ico MP NB, (if inX x.1 x.2 = 1 then sh f x_1 * if key f x_1 = key x.1 x.2 then cc f x_1 (x.1, x.2) else 0 else 0) • (m.a x_1) m.Ψ) + … * ns (∑ x_1 ∈ Ico MP NB, (if inX x.1 x.2 = 1 then sh f x_1 * if key f x_1 = key x.1 x.2 then cc f x_1 (x.1, x.2) else 0 else 0) • (m.a x_1) m.Ψ) ≤ …
    by_cases h : inX x.1 x.2 = 1; swap; /-> h : ¬inX x.1 x.2 = 1 -/ simp [h]
    --> h : inX x.1 x.2 = 1
    have a := xF T (mem_filter.2 ⟨hx, h⟩); have b := (S.2.1 _ a.2.2.2.2.1).2
    --> a : key x.1 x.2 < 98 ∧ FN x.1 x.2 ≤ 256 ∧ xra (xrow x.1 x.2) = x.1 ∧ xrb (xrow x.1 x.2) = x.2 ∧ xrow x.1 x.2 < nX ∧ xo (key x.1 x.2) ≤ xrow x.1 x.2 ∧ xrow x.1 x.2 < xo (key x.1 x.2) + xc (key x.1 x.2)
    --> b : (1 + 1 / etaS) * (thSum / thX (xra (xrow x.1 x.2)) + thSum / thX (xrb (xrow x.1 x.2))) + 19 ≤ ↑(wxN (xrow x.1 x.2))
    rw [a.2.2.1, a.2.2.2.1, one_div] at b
    --> b : (1 + etaS⁻¹) * (thSum / thX x.1 + thSum / thX x.2) + 19 ≤ ↑(wxN (xrow x.1 x.2))
    simp only [h, if_true, ← add_mul]; /-> ⊢ ((1 + etaS⁻¹) * (thSum / thX x.2) + 9.5 + …) * ns (∑ x_1 ∈ Ico MP NB, (sh f x_1 * …) • (m.a x_1) m.Ψ) ≤ … -/ exact mul_le_mul_of_nonneg_right (by linarith) (ns_nonneg _)
  --> ⊢ ∑ y ∈ Ico MP NB ×ˢ XX, om y.1 * ↑(wxN (xrow y.2.1 y.2.2)) * ns (∑ j ∈ Ico MP NB, (sh y.1 j * if key y.1 j = key y.2.1 y.2.2 then cc y.1 j y.2 else 0) • (m.a j) m.Ψ) ≤ …
  rw [gram_sum, Q1_F, sum_half (Ico MP NB) id _ _ (fun _ _ => sum_congr rfl fun _ _ => by ring) fun _ _ => real_inner_comm _ _]
  --> ⊢ ∑ i ∈ Ico MP NB, ∑ j ∈ Ico MP NB, (if id i < id j then 0 else (if id i = id j then 1 else 2) * ∑ k ∈ Ico MP NB ×ˢ XX, om k.1 * ↑(wxN (xrow k.2.1 k.2.2)) * ((sh k.1 i * if key k.1 i = key k.2.1 k.2.2 then cc k.1 i k.2 else 0) * (sh k.1 j * if key k.1 j = key k.2.1 k.2.2 then cc k.1 j k.2 else 0))) * ⟪(m.a i) m.Ψ, (m.a j) m.Ψ⟫ ≤ ∑ i ∈ Ico MP NB, ∑ j ∈ Ico MP NB, (if sec i = sec j then ffH i j else 0) * m.γ i j
  refine (sum2_congr fun j hj i hi => congrArg (· * _) ?_).le
  --> j : ℕ;  hj : j ∈ Ico MP NB;  i : ℕ;  hi : i ∈ Ico MP NB
  --> ⊢ (if id j < id i then 0 else (if id j = id i then 1 else 2) * ∑ k ∈ Ico MP NB ×ˢ XX, om k.1 * ↑(wxN (xrow k.2.1 k.2.2)) * (… * (sh k.1 i * if key k.1 i = key k.2.1 k.2.2 then cc k.1 i k.2 else 0))) = if sec j = sec i then ffH j i else 0
  rw [mem_Ico] at hi hj; have := bB F hi.2; have := bB F hj.2
  --> hj : MP ≤ j ∧ j < NB;  hi : MP ≤ i ∧ i < NB;  this✝ : ol i < 49 ∧ ov i < 4 ∧ op i < 2
  --> this : ol j < 49 ∧ ov j < 4 ∧ op j < 2
  by_cases e : sec j = sec i; swap
  --> e : ¬sec j = sec i
  · rw [if_neg e, sum_eq_zero fun y _ => by unfold key sec at *; split_ifs <;> first | omega | simp]; /-> ⊢ (if id j < id i then 0 else (if id j = id i then 1 else 2) * 0) = 0 -/ simp
  --> e : sec j = sec i
  rw [if_pos e, ffH]; refine if_congr Iff.rfl rfl (congrArg₂ _ (by simp) ?_)
  --> ⊢ … = (∑ f ∈ range (NB - MP), ↑(wgt (MP + f) * SN j (MP + f) * SN i (MP + f)) * ff1 f (j - MP) (i - MP) (key (MP + f) j)) / 1048576000
  rw [sum_product, sum_Ico_eq_sum_range, sum_div]; refine sum_congr rfl fun f hf => ?_
  --> f : ℕ;  hf : f ∈ range (NB - MP)
  --> ⊢ ∑ y ∈ XX, om (MP + f, y).1 * ↑(wxN (xrow (MP + f, y).2.1 (MP + f, y).2.2)) * ((sh (MP + f, y).1 j * if key (MP + f, y).1 j = key (MP + f, y).2.1 (MP + f, y).2.2 then cc (MP + f, y).1 j (MP + f, y).2 else 0) * (sh (MP + f, y).1 i * if key (MP + f, y).1 i = key (MP + f, y).2.1 (MP + f, y).2.2 then cc (MP + f, y).1 i (MP + f, y).2 else 0)) = … / 1048576000
  have hf : MP + f < NB := by rw [mem_range] at hf; /-> hf : f < NB - MP -/ omega
  have := bB F hf
  --> this : ol (MP + f) < 49 ∧ ov (MP + f) < 4 ∧ op (MP + f) < 2
  have k : key (MP + f) i = key (MP + f) j := by unfold key sec at *; /-> e : 2 * ol j + op j = 2 * ol i + op i  ⊢ 2 * (ol (MP + f) + ol i) + (op (MP + f) + op i) % 2 = 2 * (ol (MP + f) + ol j) + (op (MP + f) + op j) % 2 -/ omega
  have l : key (MP + f) j < 200 := by unfold key; /-> ⊢ 2 * (ol (MP + f) + ol j) + (op (MP + f) + op j) % 2 < 200 -/ omega
  simp only [ff1, CX, Nat.add_sub_cancel' hi.1, Nat.add_sub_cancel' hj.1, k]
  generalize MP + f = f at *
  --> hf✝ : f✝ ∈ range (NB - MP);  hf : f < NB;  this : ol f < 49 ∧ ov f < 4 ∧ op f < 2
  --> k : key f i = key f j;  l : key f j < 200  ⊢ (long)
  refine Eq.trans ?_ (congrArg (_ * · / _) (gram3 (n := xc (key f j)) (w := wxE (key f j)) (a := cxE f j (key f j)) (b := cxE f i (key f j))
    (fun x hx => ?_) fun y hy => if_neg hy.not_gt).symm)
  --> ⊢ ∑ x ∈ XX, om f * ↑(wxN (xrow x.1 x.2)) * ((sh f j * if key f j = key x.1 x.2 then cc f j x else 0) * (sh f i * if key f j = key x.1 x.2 then cc f i x else 0)) = (↑(wgt f * SN j f * SN i f) * ∑ y ∈ range (xc (key f j)), ↑(wxE (key f j) y) * (dec20 (cxE f j (key f j) y) * dec20 (cxE f i (key f j) y))) / 1048576000
  · refine Eq.trans (sum_congr rfl fun x _ => by split_ifs <;> ring) ((sum_X T l fun x => om f * wxN (xrow x.1 x.2) * sh f j * sh f i * cc f j x * cc f i x).symm.trans ?_)
    --> ⊢ ∑ n ∈ range (xc (key f j)), om f * ↑(wxN (xrow (xra (xo (key f j) + n), xrb (xo (key f j) + n)).1 (xra (xo (key f j) + n), xrb (xo (key f j) + n)).2)) * sh f j * sh f i * cc f j (xra (xo (key f j) + n), xrb (xo (key f j) + n)) * cc f i (xra (xo (key f j) + n), xrb (xo (key f j) + n)) = …
    rw [mul_sum, sum_div]; refine sum_congr rfl fun x hx => ?_
    --> x : ℕ;  hx : x ∈ range (xc (key f j))
    --> ⊢ om f * ↑(wxN (xrow (xra (xo (key f j) + x), xrb (xo (key f j) + x)).1 (xra (xo (key f j) + x), xrb (xo (key f j) + x)).2)) * sh f j * sh f i * cc f j (xra (xo (key f j) + x), xrb (xo (key f j) + x)) * cc f i (xra (xo (key f j) + x), xrb (xo (key f j) + x)) = ↑(wgt f * SN j f * SN i f) * (↑(wxE (key f j) x) * (dec20 (cxE f j (key f j) x) * dec20 (cxE f i (key f j) x))) / 1048576000
    rw [mem_range] at hx; simp only [cc, (xe_mem T l hx).2.2, wxE, cxE, hx, if_true, om, sh]; push_cast; /-> hx : x < xc (key f j)  ⊢ ↑(wgt f) / 16000 * ↑(wxN (xo (key f j) + x)) * (↑(SN j f) / 256) * (↑(SN i f) / 256) * dec20 (c2G (xo (key f j) + x) f j) * dec20 (c2G (xo (key f j) + x) f i) = ↑(wgt f) * ↑(SN j f) * ↑(SN i f) * (↑(wxN (xo (key f j) + x)) * (dec20 (c2G (xo (key f j) + x) f j) * dec20 (c2G (xo (key f j) + x) f i))) / 1048576000 -/ ring
  --> x : ℕ;  hx : x < xc (key f j)
  --> ⊢ wxE (key f j) x ≤ 2097151 ∧ cxE f j (key f j) x ≤ 2097151 ∧ cxE f i (key f j) x ≤ 2097151
  · obtain ⟨a, b, c⟩ := xe_mem T l hx
    --> a : (xra (xo (key f j) + x), xrb (xo (key f j) + x)) ∈ XX
    --> b : key (xra (xo (key f j) + x)) (xrb (xo (key f j) + x)) = key f j
    --> c : xrow (xra (xo (key f j) + x)) (xrb (xo (key f j) + x)) = xo (key f j) + x
    simp only [wxE, cxE, hx, if_true]; rw [← c]
    --> ⊢ wxN (xrow (xra (xo (key f j) + x)) (xrb (xo (key f j) + x))) ≤ 2097151 ∧ c2G (xrow (xra (xo (key f j) + x)) (xrb (xo (key f j) + x))) f j ≤ 2097151 ∧ c2G (xrow (xra (xo (key f j) + x)) (xrb (xo (key f j) + x))) f i ≤ 2097151
    exact ⟨(S.2.1 _ (xF T a).2.2.2.2.1).1, (c2G_le T a hf hj.2 b.symm).1, (c2G_le T a hf hi.2 (k.trans b.symm)).1⟩
theorem squares : 0 ≤ 2 * Cpl m + Q2 m h2S + Q1 m h1S + (1 + etaS) * uSq := by
  have h := sum_nonneg (s := Ico MP NB) fun f hf => couple' m F.1.2 (m.a f m.Ψ + ∑ p ∈ range MP, yy f p • m.a p m.Ψ) (tt f) (tt_anti f) (uu f)
    (θ := thX) (fun b hb => S.1.2 b (mem_range.1 hb)) (ω := om f) (by have := (fF T hf).2.2.1; unfold om; positivity) S.1.1
  have e (f j) : ∑ a ∈ range MP, ∑ b ∈ range MP, (tt f j a b / 2) • m.u a b = sh f j • sel m f j (cc f j) := by
    rw [sum_anti _ _ m.u_swap, sel, smul_sum, XX, sum_filter]; refine sum_congr rfl fun x hx => ?_
    --> x : ℕ × ℕ;  hx : x ∈ lt2 MP
    --> ⊢ (tt f j x.1 x.2 / 2 - tt f j x.2 x.1 / 2) • m.u x.1 x.2 = if inX x.1 x.2 = 1 then sh f j • (if key f j = key x.1 x.2 then cc f j x else 0) • m.u x.1 x.2 else 0
    rw [tt_anti _ _ x.2 x.1, tt_lt _ _ (mem_lt2.1 hx).1]; /-> ⊢ ((if inX x.1 x.2 = 1 then sh f j * if key f j = key x.1 x.2 then cc f j (x.1, x.2) else 0 else 0) / 2 - (-if inX x.1 x.2 = 1 then sh f j * if key f j = key x.1 x.2 then cc f j (x.1, x.2) else 0 else 0) / 2) • m.u x.1 x.2 = … -/ split_ifs <;> module
  have o := one_term m F T
  --> o : ∑ f ∈ Ico MP NB, (2 * ∑ q ∈ range MP, uu f q * ⟪(m.a f) m.Ψ + ∑ p ∈ range MP, yy f p • (m.a p) m.Ψ, (m.a q) m.Ψ⟫ + (om f)⁻¹ * ns ((m.a f) m.Ψ + ∑ p ∈ range MP, yy f p • (m.a p) m.Ψ)) = Q1 m h1Y
  simp only [e, sum_add_distrib (s := Ico MP NB), sum_sub_distrib (s := Ico MP NB), ← mul_sum (Ico MP NB), ← thSum.eq_1] at h o
  --> o : 2 * ∑ i ∈ Ico MP NB, ∑ q ∈ range MP, uu i q * ⟪(m.a i) m.Ψ + ∑ p ∈ range MP, yy i p • (m.a p) m.Ψ, (m.a q) m.Ψ⟫ + ∑ x ∈ Ico MP NB, (om x)⁻¹ * ns ((m.a x) m.Ψ + ∑ p ∈ range MP, yy x p • (m.a p) m.Ψ) = Q1 m h1Y
  rw [cpl_term m F T, ring_term m F T, trace_term m F T] at h
  unfold h2S h1S; rw [Q2_sub, Q2_add, Q2_mul, Q2_mul, Q1_sub, Q1_add, Q1_add, Q1_mul, Q1_mul, Q1_add, Q1_mul]
  linarith [ladder m T S, ff_term m F T S]
end Be
end
end

-- Module Pqg
def Pqg.Facts : Prop :=
  (((Numerics.«gid») < (Numerics.«gsz» (98 : ℕ))) ∧ (∀ «a» : ℕ, «a» < Numerics.«MP» → (∀ «b» : ℕ, «b» < Numerics.«MP» → (((Numerics.«gpos» «a» «b») < (Numerics.«gsz» (Numerics.«code» «a» «b»))) ∧ ((Numerics.«qpos» «a» «b») < (Numerics.«qsz» (Numerics.«key» «a» «b»))))))) ∧
  (∀ «k» : ℕ, «k» < (160 : ℕ) → (Numerics.psd (Numerics.«gsz» «k») fun «i» «j» : ℕ => (Numerics.«Zsym» (Numerics.«gof» «k») «i» «j»))) ∧
  (∀ «k» : ℕ, «k» < (134 : ℕ) → (Numerics.psd (Numerics.«qsz» «k») fun «i» «j» : ℕ => (Numerics.«Zsym» (Numerics.«qof» «k») «i» «j»))) ∧
  True
section
/-! The G and Q conditions, and the number of electrons. -/
noncomputable section
namespace Be
open Finset Numerics RealInnerProductSpace
variable (m : CAR FV)
theorem Q2_of (h : ℕ → ℕ → ℕ → ℕ → ℝ) : ∑ p ∈ range MP, ∑ q ∈ range MP, ∑ r ∈ range MP, ∑ s ∈ range MP, (if key p q = key r s then h p q r s else 0) * m.Γ p q r s =
    Q2 m fun p q r s => h p q r s - h p q s r - (h q p r s - h q p s r) :=
  (m.sum_Γ MP MP _).trans (sum2_congr fun x _ y _ => by simp only [key_comm x.2, key_comm y.2, ite_sub0])
theorem pqg (F : Bas.Facts) (G : Pqg.Facts) (C : ∀ c : ℕ → ℝ, ∑ j ∈ range MP, ns (∑ i ∈ range MP, c i • m.u i j) ≤ 39 * ns (∑ i ∈ range MP, c i • m.a i m.Ψ)) :
    0 ≤ Q1 m h1G + Q2 m h2G + cG := by
  have g := psd_blocks G.2.1 (sq2 MP).insertNone (fun x => x.elim 98 fun x => code x.1 x.2) (fun x => x.elim gid fun x => gpos x.1 x.2)
    (by rintro (_ | x) h; /-> h : none ∈ insertNone (sq2 MP)  ⊢ (none.elim 98 fun x => code x.1 x.2) < 160 ∧ (none.elim gid fun x => gpos x.1 x.2) < gsz (none.elim 98 fun x => code x.1 x.2) -/ exact ⟨by simp, G.1.1⟩
        --> x : ℕ × ℕ;  h : some x ∈ insertNone (sq2 MP)
        --> ⊢ ((some x).elim 98 fun x => code x.1 x.2) < 160 ∧ ((some x).elim gid fun x => gpos x.1 x.2) < gsz ((some x).elim 98 fun x => code x.1 x.2)
        obtain ⟨a, b⟩ := mem_sq2.1 (some_mem_insertNone.1 h); have := bP F a; have := bP F b
        --> a : x.1 < MP;  b : x.2 < MP;  this✝ : x.1 < NB ∧ ov x.1 = 0 ∧ 3 ≤ ol x.1 ∧ ol x.1 < 34 ∧ op x.1 < 2
        --> this : x.2 < NB ∧ ov x.2 = 0 ∧ 3 ≤ ol x.2 ∧ ol x.2 < 34 ∧ op x.2 < 2
        exact ⟨by simp only [Option.elim, code]; omega, (G.1.2 _ a _ b).1⟩)
    (fun x => x.elim gsI fun x => gsc x.1 x.2) fun x => x.elim m.Ψ fun x => m.g x.1 x.2
  --> g : 0 ≤ ∑ a ∈ insertNone (sq2 MP), ∑ b ∈ insertNone (sq2 MP), (if (a.elim 98 fun x => code x.1 x.2) = b.elim 98 fun x => code x.1 x.2 then ((a.elim gsI fun x => gsc x.1 x.2) * b.elim gsI fun x => gsc x.1 x.2) * Zsym (gof (a.elim 98 fun x => code x.1 x.2)) (a.elim gid fun x => gpos x.1 x.2) (b.elim gid fun x => gpos x.1 x.2) else 0) * ⟪a.elim m.Ψ fun x => m.g x.1 x.2, b.elim m.Ψ fun x => m.g x.1 x.2⟫
  have i1 : ∑ x ∈ sq2 MP, (if 98 = code x.1 x.2 then gsI * gsc x.1 x.2 * Zsym (gof 98) gid (gpos x.1 x.2) else 0) * ⟪m.Ψ, m.g x.1 x.2⟫ =
      Q1 m fun i j => if i < MP ∧ j < MP then gsI * gsc i j * Zsym (gof 98) gid (gpos i j) else 0 := by
    rw [Q1_P m F, sum_sq2]; refine sumr_congr fun i hi j hj => ?_
    --> i : ℕ;  hi : i < MP;  j : ℕ;  hj : j < MP
    --> ⊢ (if 98 = code (i, j).1 (i, j).2 then gsI * gsc (i, j).1 (i, j).2 * Zsym (gof 98) gid (gpos (i, j).1 (i, j).2) else 0) * ⟪m.Ψ, m.g (i, j).1 (i, j).2⟫ = (if sec i = sec j then … else 0) * m.γ i j
    have := bP F hi; have := bP F hj
    --> this✝ : i < NB ∧ ov i = 0 ∧ 3 ≤ ol i ∧ ol i < 34 ∧ op i < 2
    --> this : j < NB ∧ ov j = 0 ∧ 3 ≤ ol j ∧ ol j < 34 ∧ op j < 2
    rw [real_inner_comm, m.G1]; /-> ⊢ … * m.γ (i, j).1 (i, j).2 = … -/ exact congrArg (· * _) (if_congr (by simp only [code, sec]; omega) rfl rfl)
  have i2 : ∑ x ∈ sq2 MP, (if code x.1 x.2 = 98 then gsc x.1 x.2 * gsI * Zsym (gof (code x.1 x.2)) (gpos x.1 x.2) gid else 0) * ⟪m.g x.1 x.2, m.Ψ⟫ = _ :=
    Eq.trans (sum_congr rfl fun x _ => congrArg₂ _ (ite_congr (propext eq_comm)
      (fun h => by rw [← h, mul_comm gsI]; simp only [Zsym, max_comm gid, min_comm gid]) fun _ => rfl) (real_inner_comm _ _)) i1
  --> i2 : ∑ x ∈ sq2 MP, (if code x.1 x.2 = 98 then gsc x.1 x.2 * gsI * Zsym (gof (code x.1 x.2)) (gpos x.1 x.2) gid else 0) * ⟪m.g x.1 x.2, m.Ψ⟫ = Q1 m fun i j => if i < MP ∧ j < MP then gsI * gsc i j * Zsym (gof 98) gid (gpos i j) else 0
  simp only [sum_insertNone] at g; dsimp +instances only [Option.elim] at g
  simp only [sum_add_distrib, ← RG.eq_1, if_true, m.normal] at g
  rw [i1, i2, G_form m F] at g
  --> g : 0 ≤ (gsI * gsI * Zsym (gof 98) gid gid * 1 + Q1 m fun i j => if i < MP ∧ j < MP then gsI * gsc i j * Zsym (gof 98) gid (gpos i j) else 0) + ((Q1 m fun i j => if i < MP ∧ j < MP then gsI * gsc i j * Zsym (gof 98) gid (gpos i j) else 0) + ((Q1 m fun i j => if i < MP ∧ j < MP then ∑ b ∈ range MP, RG i b j b else 0) - Q2 m fun p q r s => RG p s r q - RG p r s q - (RG q s r p - RG q r s p)))
  have q := psd_blocks G.2.2.1 (sq2 MP) (fun x => key x.1 x.2) (fun x => qpos x.1 x.2) (fun x h => by
    --> x : ℕ × ℕ;  h : x ∈ sq2 MP  ⊢ key x.1 x.2 < 134 ∧ qpos x.1 x.2 < qsz (key x.1 x.2)
    obtain ⟨a, b⟩ := mem_sq2.1 h; have := bP F a; have := bP F b
    --> a : x.1 < MP;  b : x.2 < MP;  this✝ : x.1 < NB ∧ ov x.1 = 0 ∧ 3 ≤ ol x.1 ∧ ol x.1 < 34 ∧ op x.1 < 2
    --> this : x.2 < NB ∧ ov x.2 = 0 ∧ 3 ≤ ol x.2 ∧ ol x.2 < 34 ∧ op x.2 < 2
    exact ⟨by simp only [key]; omega, (G.1.2 _ a _ b).2⟩) (fun x => qsc x.1 x.2) fun x => m.c x.1 (m.c x.2 m.Ψ)
  --> q : 0 ≤ ∑ a ∈ sq2 MP, ∑ b ∈ sq2 MP, (if key a.1 a.2 = key b.1 b.2 then qsc a.1 a.2 * qsc b.1 b.2 * Zsym (qof (key a.1 a.2)) (qpos a.1 a.2) (qpos b.1 b.2) else 0) * ⟪(m.c a.1) ((m.c a.2) m.Ψ), (m.c b.1) ((m.c b.2) m.Ψ)⟫
  obtain ⟨R, hR⟩ : ∃ R : ℕ → ℕ → ℕ → ℕ → ℝ, ∀ p q r s, (if key p q = key r s then RQ p q r s else 0) = R p q r s := ⟨_, fun _ _ _ _ => rfl⟩
  have q2 := Q2_of m RQ
  --> q2 : ∑ p ∈ range MP, ∑ q ∈ range MP, ∑ r ∈ range MP, ∑ s ∈ range MP, (if key p q = key r s then RQ p q r s else 0) * m.Γ p q r s = Q2 m fun p q r s => RQ p q r s - RQ p q s r - (RQ q p r s - RQ q p s r)
  simp only [← RQ.eq_1, sum_sq2, hR] at q q2
  --> q : 0 ≤ ∑ x ∈ range MP, ∑ x_1 ∈ range MP, ∑ x_2 ∈ range MP, ∑ x_3 ∈ range MP, R x x_1 x_2 x_3 * ⟪(m.c x) ((m.c x_1) m.Ψ), (m.c x_2) ((m.c x_3) m.Ψ)⟫
  --> q2 : ∑ x ∈ range MP, ∑ x_1 ∈ range MP, ∑ x_2 ∈ range MP, ∑ x_3 ∈ range MP, R x x_1 x_2 x_3 * m.Γ x x_1 x_2 x_3 = …
  rw [sumr_congr (g := fun p q => (RQ p q p q - RQ p q q p) + (∑ j ∈ range MP, R p q j p * m.γ q j + ∑ j ∈ range MP, R p q q j * m.γ p j -
    ∑ j ∈ range MP, R p q p j * m.γ q j - ∑ j ∈ range MP, R p q j q * m.γ p j) + ∑ r ∈ range MP, ∑ s ∈ range MP, R p q r s * m.Γ p q r s) fun p hp q hq => by
      --> p : ℕ;  hp : p < MP;  q : ℕ;  hq : q < MP
      --> ⊢ ∑ x ∈ range MP, ∑ x_1 ∈ range MP, R p q x x_1 * ⟪(m.c p) ((m.c q) m.Ψ), (m.c x) ((m.c x_1) m.Ψ)⟫ = RQ p q p q - RQ p q q p + (∑ j ∈ range MP, R p q j p * m.γ q j + ∑ j ∈ range MP, R p q q j * m.γ p j - ∑ j ∈ range MP, R p q p j * m.γ q j - ∑ j ∈ range MP, R p q j q * m.γ p j) + ∑ r ∈ range MP, ∑ s ∈ range MP, R p q r s * m.Γ p q r s
      simp only [m.Q, mul_add, mul_sub, sum_add_distrib, sum_sub_distrib, dl, ite_mul, mul_ite, mul_one, one_mul, mul_zero, zero_mul, sum_ite_irrel, sum_const_zero,
        sum_ite_eq, mem_range, hp, hq, if_true, m.Γ_comm _ _ p q, m.γ_comm _ q, m.γ_comm _ p]
      rw [← hR p q p q, ← hR p q q p, if_pos rfl, if_pos (key_comm _ _)]; ring] at q
  --> q : 0 ≤ ∑ i ∈ range MP, ∑ j ∈ range MP, (RQ i j i j - RQ i j j i + (∑ j_1 ∈ range MP, R i j j_1 i * m.γ j j_1 + ∑ j_1 ∈ range MP, R i j j j_1 * m.γ i j_1 - ∑ j_1 ∈ range MP, R i j i j_1 * m.γ j j_1 - ∑ j_1 ∈ range MP, R i j j_1 j * m.γ i j_1) + ∑ r ∈ range MP, ∑ s ∈ range MP, R i j r s * m.Γ i j r s)
  simp only [sum_add_distrib] at q; rw [q2] at q
  --> q : 0 ≤ ∑ x ∈ range MP, ∑ x_1 ∈ range MP, (RQ x x_1 x x_1 - RQ x x_1 x_1 x) + ∑ x ∈ range MP, ∑ x_1 ∈ range MP, (∑ j ∈ range MP, R x x_1 j x * m.γ x_1 j + ∑ j ∈ range MP, R x x_1 x_1 j * m.γ x j - ∑ j ∈ range MP, R x x_1 x j * m.γ x_1 j - ∑ j ∈ range MP, R x x_1 j x_1 * m.γ x j) + Q2 m fun p q r s => RQ p q r s - RQ p q s r - (RQ q p r s - RQ q p s r)
  have q1 : ∑ p ∈ range MP, ∑ q ∈ range MP, (∑ j ∈ range MP, R p q j p * m.γ q j + ∑ j ∈ range MP, R p q q j * m.γ p j -
      ∑ j ∈ range MP, R p q p j * m.γ q j - ∑ j ∈ range MP, R p q j q * m.γ p j) =
      Q1 m fun i j => if i < MP ∧ j < MP then ∑ b ∈ range MP, (RQ b i j b + RQ i b b j - RQ b i b j - RQ i b j b) else 0 := by
    simp only [sum_add_distrib, sum_sub_distrib]
    rw [sum_comm (f := fun p q => ∑ j ∈ range MP, R p q j p * _), sum_comm (f := fun p q => ∑ j ∈ range MP, R p q p j * _), Q1_P m F]
    simp only [← sum_add_distrib, ← sum_sub_distrib]; refine sum_congr rfl fun i hi => ?_
    --> i : ℕ;  hi : i ∈ range MP
    --> ⊢ ∑ x ∈ range MP, ∑ x_1 ∈ range MP, (R x i x_1 x * m.γ i x_1 + R i x x x_1 * m.γ i x_1 - R x i x x_1 * m.γ i x_1 - R i x x_1 x * m.γ i x_1) = ∑ x ∈ range MP, (if sec i = sec x then ∑ x_1 ∈ range MP, (RQ x_1 i x x_1 + RQ i x_1 x_1 x - RQ x_1 i x_1 x - RQ i x_1 x x_1) else 0) * m.γ i x
    rw [sum_comm]; simp only [ite_sum_zero, sum_mul]; refine sumr_congr fun j hj b _ => ?_
    --> j : ℕ;  hj : j < MP;  b : ℕ;  x✝ : b < MP
    --> ⊢ R b i j b * m.γ i j + R i b b j * m.γ i j - R b i b j * m.γ i j - R i b j b * m.γ i j = (if sec i = sec j then RQ b i j b + RQ i b b j - RQ b i b j - RQ i b j b else 0) * m.γ i j
    have := bP F (mem_range.1 hi); have := bP F hj
    --> this✝ : i < NB ∧ ov i = 0 ∧ 3 ≤ ol i ∧ ol i < 34 ∧ op i < 2
    --> this : j < NB ∧ ov j = 0 ∧ 3 ≤ ol j ∧ ol j < 34 ∧ op j < 2
    simp only [← hR, key_comm b, show key i b = key j b ↔ sec i = sec j by unfold key sec; omega]; /-> ⊢ (if sec i = sec j then RQ b i j b else 0) * m.γ i j + (if sec i = sec j then RQ i b b j else 0) * m.γ i j - (if sec i = sec j then RQ b i b j else 0) * m.γ i j - (if sec i = sec j then RQ i b j b else 0) * m.γ i j = … -/ split_ifs <;> ring
  have c := sum_le_sum (s := range 70 ×ˢ range 12) fun t _ => C fun i => if sec i = t.1 then cN t.2 i else 0
  --> c : ∑ i ∈ range 70 ×ˢ range 12, ∑ j ∈ range MP, ns (∑ i_1 ∈ range MP, (if sec i_1 = i.1 then cN i.2 i_1 else 0) • m.u i_1 j) ≤ ∑ i ∈ range 70 ×ˢ range 12, 39 * ns (∑ i_1 ∈ range MP, (if sec i_1 = i.1 then cN i.2 i_1 else 0) • (m.a i_1) m.Ψ)
  have cg (cN : ℕ → ℕ → ℝ) (v : ℕ → FV) : ∑ t ∈ range 70 ×ˢ range 12, ns (∑ i ∈ range MP, (if sec i = t.1 then cN t.2 i else 0) • v i) =
      ∑ i ∈ range MP, ∑ j ∈ range MP, (if sec i = sec j then ∑ t ∈ range 12, cN t i * cN t j else 0) * ⟪v i, v j⟫ := by
    simp only [ns_sum]; rw [← sum_comm_cycle]; refine sumr_congr fun i hi j _ => ?_
    --> i : ℕ;  hi : i < MP;  j : ℕ;  x✝ : j < MP
    --> ⊢ ∑ z ∈ range 70 ×ˢ range 12, ((if sec i = z.1 then cN z.2 i else 0) * if sec j = z.1 then cN z.2 j else 0) * ⟪v i, v j⟫ = …
    have := bP F hi
    --> this : i < NB ∧ ov i = 0 ∧ 3 ≤ ol i ∧ ol i < 34 ∧ op i < 2
    rw [← sum_mul, sum_product, sum_eq_single_of_mem (sec i) (mem_range.2 (by unfold sec; omega)) fun s _ h => by simp [h.symm]]
    --> ⊢ (∑ y ∈ range 12, (if sec i = (sec i, y).1 then cN (sec i, y).2 i else 0) * if sec j = (sec i, y).1 then cN (sec i, y).2 j else 0) * ⟪v i, v j⟫ = …
    simp [RC, eq_comm (a := sec j)]
  rw [← mul_sum, sum_comm] at c; simp only [cg, ← RC.eq_1] at c
  --> c : ∑ x ∈ range MP, ∑ x_1 ∈ range MP, ∑ x_2 ∈ range MP, (if sec x_1 = sec x_2 then RC x_1 x_2 else 0) * ⟪m.u x_1 x, m.u x_2 x⟫ ≤ 39 * ∑ x ∈ range MP, ∑ x_1 ∈ range MP, (if sec x = sec x_1 then RC x x_1 else 0) * ⟪(m.a x) m.Ψ, (m.a x_1) m.Ψ⟫
  simp only [← CAR.γ.eq_1] at c; rw [← Q1_P m F, sum_comm] at c
  --> c : ∑ y ∈ range MP, ∑ x ∈ range MP, ∑ x_1 ∈ range MP, (if sec y = sec x_1 then RC y x_1 else 0) * ⟪m.u y x, m.u x_1 x⟫ ≤ 39 * Q1 m fun i j => if i < MP ∧ j < MP then RC i j else 0
  have c2 := Q2_of m RC4
  --> c2 : ∑ p ∈ range MP, ∑ q ∈ range MP, ∑ r ∈ range MP, ∑ s ∈ range MP, (if key p q = key r s then RC4 p q r s else 0) * m.Γ p q r s = Q2 m fun p q r s => RC4 p q r s - RC4 p q s r - (RC4 q p r s - RC4 q p s r)
  rw [sumr_congr (g := fun i b => ∑ j ∈ range MP, (if sec i = sec j then RC i j else 0) * ⟪m.u i b, m.u j b⟫) fun i hi b hb => sum_congr rfl fun j hj => by
    --> i : ℕ;  hi : i < MP;  b : ℕ;  hb : b < MP;  j : ℕ;  hj : j ∈ range MP
    --> ⊢ ∑ s ∈ range MP, (if key i b = key j s then RC4 i b j s else 0) * m.Γ i b j s = (if sec i = sec j then RC i j else 0) * ⟪m.u i b, m.u j b⟫
    have := bP F hi; have := bP F (mem_range.1 hj)
    --> this✝ : i < NB ∧ ov i = 0 ∧ 3 ≤ ol i ∧ ol i < 34 ∧ op i < 2
    --> this : j < NB ∧ ov j = 0 ∧ 3 ≤ ol j ∧ ol j < 34 ∧ op j < 2
    rw [sum_eq_single_of_mem b (mem_range.2 hb) fun s _ h => by simp [RC4, h.symm]]
    --> ⊢ (if key i b = key j b then RC4 i b j b else 0) * m.Γ i b j b = …
    exact congrArg (· * _) (if_congr (by unfold key sec; omega) (if_pos rfl) rfl)] at c2
  --> c2 : ∑ i ∈ range MP, ∑ j ∈ range MP, ∑ j_1 ∈ range MP, (if sec i = sec j_1 then RC i j_1 else 0) * ⟪m.u i j, m.u j_1 j⟫ = …
  have h := (sum_nonneg fun _ _ => ns_nonneg _).trans_eq (cg hN fun i => m.c i m.Ψ)
  --> h : 0 ≤ ∑ i ∈ range MP, ∑ j ∈ range MP, (if sec i = sec j then ∑ t ∈ range 12, hN t i * hN t j else 0) * ⟪(m.c i) m.Ψ, (m.c j) m.Ψ⟫
  have ic (i j) : ⟪m.c i m.Ψ, m.c j m.Ψ⟫ = dl i j - m.γ i j := by rw [m.inner_c, m.normal, mul_one, m.γ_comm]; /-> ⊢ dl i j - ⟪(m.a j) m.Ψ, (m.a i) m.Ψ⟫ = dl i j - m.γ j i -/ rfl
  simp only [← RH.eq_1, ic, mul_sub, sum_sub_distrib] at h
  --> h : 0 ≤ ∑ x ∈ range MP, ∑ x_1 ∈ range MP, (if sec x = sec x_1 then RH x x_1 else 0) * dl x x_1 - ∑ x ∈ range MP, ∑ x_1 ∈ range MP, (if sec x = sec x_1 then RH x x_1 else 0) * m.γ x x_1
  rw [← Q1_P m F, sum_congr rfl (g := fun i => RH i i) fun i hi =>
    (sum_eq_single_of_mem i hi fun j _ n => by simp [dl, n.symm]).trans (by simp [dl])] at h
  --> h : 0 ≤ ∑ i ∈ range MP, RH i i - Q1 m fun i j => if i < MP ∧ j < MP then RH i j else 0
  unfold h1G h2G cG; rw [Q1_sub, Q1_add, Q1_add, Q1_add, Q1_mul, Q1_mul, Q2_sub, Q2_sub]; linarith
end Be
end
end

-- Module Low
def Low.Facts : Prop :=
  (∀ «b» : ℕ, «b» < Numerics.«MP» → (∀ «a» : ℕ, «a» < «b» → (((Numerics.«ppp» «a» «b») < (Numerics.«ppc» (Numerics.«key» «a» «b»))) ∧ (((Numerics.«ppa» (Numerics.«key» «a» «b») (Numerics.«ppp» «a» «b»)) = «a») ∧ ((Numerics.«ppb» (Numerics.«key» «a» «b») (Numerics.«ppp» «a» … (the rest restates the numerics in Lean)
section
/-! The lower bound. -/
noncomputable section
namespace Be
open Finset Numerics RealInnerProductSpace
def Gs (o n : ℕ) (p : Pt × Pt) : ℝ := ∑ j ∈ range n, gC (o + j) * Real.exp (-gA (o + j) * d2 p)
theorem Gs_bdd (o n) : BddR (Gs o n) := BddR.sum fun j _ => (BddR.of (v := fun p => Real.exp (-gA (o + j) * d2 p)) (by unfold d2; fun_prop) 1 fun _ => by
  --> ⊢ |Real.exp (-gA (o + j) * d2 x✝)| ≤ 1
  have := gA_pos (o + j); rw [Real.abs_exp, Real.exp_le_one_iff, neg_mul, neg_nonpos]; unfold d2; positivity).cmul _
theorem Gs_add (o n k p) : Gs o (n + k) p = Gs o n p + Gs (o + n) k p := by simp only [Gs, sum_range_add, add_assoc]
theorem GG_eq : GG = Gs 0 100 := by unfold GG Gs; /-> ⊢ (fun p => ∑ j ∈ range 100, gC j * Real.exp (-gA j * d2 p)) = fun p => ∑ j ∈ range 100, gC (0 + j) * Real.exp (-gA (0 + j) * d2 p) -/ simp only [zero_add]
theorem pair_le (p) : Gs 0 36 p + K1 p + w0 p ≤ GG p + errK := by
  have z : 0 ≤ Gs 49 51 p := sum_nonneg fun j _ => (mul_pos (gC_pos _) (Real.exp_pos _)).le
  have a : K1 p ≤ Gs 36 6 p + ∑ j ∈ range 6, gC (36 + j) * gerr (gA (36 + j)) 1 64 4.2 := by
    rw [Gs, ← sum_add_distrib]; refine sum_le_sum fun j _ => ?_
    --> j : ℕ;  x✝ : j ∈ range 6
    --> ⊢ gC (36 + j) * (bx p.1.2 * bx p.2.2 * gs (gA (36 + j) / 750) (p.1.1 - p.2.1) * th (gA (36 + j)) 1 64 (p.1.2 - p.2.2)) ≤ gC (36 + j) * Real.exp (-gA (36 + j) * d2 p) + …
    have c := gC_pos (36 + j); have g := gs_pos (gA (36 + j) / 750) (p.1.1 - p.2.1)
    --> c : 0 < gC (36 + j);  g : 0 < gs (gA (36 + j) / 750) (p.1.1 - p.2.1)
    have e := gerr_nonneg (S := 4.2) (gA_pos (36 + j)) one_pos (by norm_num) (by norm_num) 64
    --> e : 0 ≤ gerr (gA (36 + j)) 1 64 4.2
    rcases bx_cases p.1.2 with h | h <;> rcases bx_cases p.2.2 with k | k <;> rw [h.1, k.1]
    --> h : bx p.1.2 = 1 ∧ |p.1.2| ≤ 2.1;  k : bx p.2.2 = 1 ∧ |p.2.2| ≤ 2.1
    --> ⊢ gC (36 + j) * (1 * 1 * … * …) ≤ …
    · have := (th_bounds (S := 4.2) (gA_pos (36 + j)) one_pos (by norm_num) (by norm_num) 64 (p.1.2 - p.2.2)).2 (by linarith [abs_sub p.1.2 p.2.2, h.2, k.2])
      --> this : th (gA (36 + j)) 1 64 (p.1.2 - p.2.2) - gerr (gA (36 + j)) 1 64 4.2 ≤ Real.exp (-gA (36 + j) * (p.1.2 - p.2.2) ^ 2)
      rw [exp_d2]; linear_combination gC (36 + j) * gs (gA (36 + j) / 750) (p.1.1 - p.2.1) * this +
        gC (36 + j) * gerr (gA (36 + j)) 1 64 4.2 * gs_le (al_pos (36 + j)).le (p.1.1 - p.2.1)
    --> h : bx p.1.2 = 1 ∧ |p.1.2| ≤ 2.1;  k : bx p.2.2 = 0 ∧ 2.1 ≤ |p.2.2|
    --> ⊢ gC (36 + j) * (1 * 0 * … * …) ≤ …
    all_goals (simp only [mul_zero, zero_mul]; positivity)
  have b : w0 p ≤ Gs 42 7 p + ∑ w ∈ range 7, gC (42 + w) * (2 * errW w) := by
    rw [Gs, ← sum_add_distrib]; refine sum_le_sum fun j _ => ?_
    --> j : ℕ;  x✝ : j ∈ range 7
    --> ⊢ gC (42 + j) * pot2 (gA (42 + j) / 750) (fun z y => Real.exp (-gA (42 + j) * (z - y) ^ 2) + 2 * errW j) p ≤ gC (42 + j) * Real.exp (-gA (42 + j) * d2 p) + gC (42 + j) * (2 * errW j)
    have c := gC_pos (42 + j); have e : 0 ≤ errW j := gerr_nonneg (gA_pos _) one_pos (by norm_num) (by norm_num) _
    --> c : 0 < gC (42 + j)
    rw [exp_d2, pot2]; /-> ⊢ gC (42 + j) * (gs (gA (42 + j) / 750) (p.1.1 - p.2.1) * (Real.exp (-gA (42 + j) * (p.1.2 - p.2.2) ^ 2) + 2 * errW j)) ≤ gC (42 + j) * (gs (gA (42 + j) / 750) (p.1.1 - p.2.1) * Real.exp (-gA (42 + j) * (p.1.2 - p.2.2) ^ 2)) + gC (42 + j) * (2 * errW j) -/ linear_combination gC (42 + j) * 2 * errW j * gs_le (al_pos (42 + j)).le (p.1.1 - p.2.1)
  rw [GG_eq, Gs_add 0 36 64, Gs_add _ 6 58, Gs_add _ 7 51, errK]; /-> ⊢ Gs 0 36 p + K1 p + w0 p ≤ Gs 0 36 p + (Gs (0 + 36) 6 p + (Gs (0 + 36 + 6) 7 p + Gs (0 + 36 + 6 + 7) 51 p)) + (∑ j ∈ range 6, gC (36 + j) * gerr (gA (36 + j)) 1 64 4.2 + ∑ w ∈ range 7, gC (42 + w) * (2 * errW w)) -/ linarith
theorem far_onsager (x : Fin 40 → Pt) : ∑ i, gUp * (4 * ∑ k ∈ range 10, Gs 0 36 (x i, 0, znuc k)) - 20 * ∑ j ∈ range 36, gC j - nucK / 2 ≤ W2 (Gs 0 36) x := by
  have P : QM.PosKernel fun x y : Pt => Gs 0 36 (x, y) := by
    have := (QM.PosKernel.sum (s := range 36) fun j _ => (QM.posKernel_gaussian (gA_pos j).le).const_mul (gC_pos j).le).comp TT.symm
    --> this : QM.PosKernel fun x y => ∑ a ∈ range 36, gC a * Real.exp (-gA a * ‖TT.symm x - TT.symm y‖ ^ 2)
    simpa only [← d2_TT, ContinuousLinearEquiv.apply_symm_apply, Gs, zero_add] using this
  refine le_trans (le_of_eq (congrArg₂ _ ?_ ?_)) (P.onsager x (range 10) (fun _ => 4 * gUp) fun k => (0, znuc k))
  --> ⊢ … = ∑ i, (∑ a ∈ range 10, 4 * gUp * Gs 0 36 (x i, 0, znuc a) - Gs 0 36 (x i, x i) / 2)
  · have d (x : Pt) : Gs 0 36 (x, x) = ∑ j ∈ range 36, gC j := by simp [Gs, d2]
    simp only [sum_sub_distrib, d, ← mul_sum, sum_const, card_univ, Fintype.card_fin]; /-> ⊢ gUp * (4 * ∑ i, …) - 20 * ∑ j ∈ range 36, gC j = 4 * gUp * ∑ i, ∑ i_1 ∈ range 10, Gs 0 36 (x i, 0, znuc i_1) - 40 • ((∑ j ∈ range 36, gC j) / 2) -/ ring
  --> ⊢ nucK / 2 = (∑ a ∈ range 10, ∑ b ∈ range 10, 4 * gUp * Gs 0 36 ((0, znuc a), 0, znuc b) * (4 * gUp)) / 2
  · simp [nucK, Gs, d2]
theorem sum_sym {n} (f : Fin n → Fin n → ℝ) (h : ∀ i j, f i j = f j i) : ∑ i, ∑ j, f i j = ∑ i, f i i + 2 * ∑ i, ∑ j ∈ Iio i, f i j := by
  have := sum_half univ Fin.val (fun _ _ => 1) f (fun _ _ => rfl) h
  simp only [one_mul] at this; rw [this, mul_sum, ← sum_add_distrib]; refine sum_congr rfl fun i _ => ?_
  rw [← filter_gt_eq_Iio, sum_filter, mul_sum, ← Fintype.sum_ite_eq i (f i), ← sum_add_distrib]
  exact sum_congr rfl fun j _ => by split_ifs <;> first | omega | ring
variable (F : Bas.Facts) (W : Low.Facts)
include W in
theorem single_le (P : Pot.Facts) (x : Pt) : bx x.2 * (vv 76 pw x - muE) + (muE - selfK / 2) + 1 / 2 * K1 (x, x) +
    gUp * (4 * ∑ k ∈ range 10, Gs 36 64 (x, 0, znuc k)) ≤ vH x := by
  rcases bx_cases x.2 with h | h
  --> h : bx x.2 = 1 ∧ |x.2| ≤ 2.1
  · have k : K1 (x, x) = selfK := by simp [K1, h.1, gs, th, selfK]
    have := vT_le P x h.1; simp only [h.1, k, Gs]; /-> this : vv 76 pw x ≤ vH x - gUp * (4 * ∑ k ∈ range 10, ∑ j ∈ range 64, gC (36 + j) * Real.exp (-gA (36 + j) * d2 (x, 0, znuc k)))  ⊢ 1 * (vv 76 pw x - muE) + (muE - selfK / 2) + 1 / 2 * selfK + gUp * (4 * ∑ k ∈ range 10, ∑ j ∈ range 64, gC (36 + j) * Real.exp (-gA (36 + j) * d2 (x, 0, znuc k))) ≤ vH x -/ linarith
  --> h : bx x.2 = 0 ∧ 2.1 ≤ |x.2|
  obtain ⟨s, hs, e⟩ : ∃ s < 2, 2.1 ≤ (-1) ^ s * x.2 := by
    rcases le_abs.1 h.2 with h | h; /-> h : 2.1 ≤ x.2 -/ exacts [⟨0, by simpa⟩, ⟨1, by simpa⟩]
  have a := W.2.2.2.2.1 s hs; have u := gUp_pos
  --> a : gUp * (4 * ∑ k ∈ range 10, ∑ j ∈ range 64, gC (36 + j) * Real.exp (-gA (36 + j) * (2.1 - (-1) ^ s * znuc k) ^ 2)) ≤ selfK / 2 - muE
  --> u : 0 < gUp
  have b : ∑ k ∈ range 10, Gs 36 64 (x, 0, znuc k) ≤ ∑ k ∈ range 10, ∑ j ∈ range 64, gC (36 + j) * Real.exp (-gA (36 + j) * (2.1 - (-1) ^ s * znuc k) ^ 2) :=
    sum_le_sum fun k hk => sum_le_sum fun j _ => mul_le_mul_of_nonneg_left (Real.exp_le_exp.2 (mul_le_mul_of_nonpos_left (by
      --> k : ℕ;  hk : k ∈ range 10;  j : ℕ;  x✝ : j ∈ range 64
      --> ⊢ (2.1 - (-1) ^ s * znuc k) ^ 2 ≤ d2 (x, 0, znuc k)
      have : (k : ℝ) ≤ 10 := by exact_mod_cast (mem_range.1 hk).le
      have := k.cast_nonneg (α := ℝ)
      --> this : 0 ≤ ↑k
      refine le_add_of_nonneg_of_le (by positivity) ((pow_le_pow_left₀ ?_ (sub_le_sub_right e _) 2).trans_eq ?_)
      --> ⊢ 0 ≤ 2.1 - (-1) ^ s * znuc k
      · unfold znuc; /-> ⊢ 0 ≤ 2.1 - (-1) ^ s * (0.28 * ↑k - 1.26) -/ interval_cases s <;> linarith
      --> ⊢ ((-1) ^ s * x.2 - (-1) ^ s * znuc k) ^ 2 = ((x, 0, znuc k).1.2 - (x, 0, znuc k).2.2) ^ 2
      · interval_cases s <;> ring) (neg_nonpos.2 (gA_pos _).le))) (gC_pos _).le
  rw [show K1 (x, x) = 0 by simp [K1, h.1], show vH x = 0 by simp [vH, Fe, h.1], h.1]; /-> ⊢ 0 * (vv 76 pw x - muE) + (muE - selfK / 2) + 1 / 2 * 0 + … ≤ 0 -/ linear_combination a + gUp * 4 * b
include F W
theorem FRN_eq (U : Ust.Facts) (l u k w p : ℕ) {s} (hs : s < 2) : FRN l s u k w p = FRg (fun i j => h1Z i j + (if i = j then Lam (ol i) (ov i) - Lm2 (ol i) (ov i) - bud i else 0) -
    h1S i j - h1G i j - 1.9 / ue (ol i) * ZTZ i j) ((l, u), 2 * k + s) ((l, w), 2 * p + s) := by
  have en {s} (hs : s < 98) (f : ℕ → ℝ) := sum_enum (s := range NB) (P := (sec · = s)) (n := sct s) (sen s) spos
    (fun i hi e => e ▸ W.2.2.1 i (mem_range.1 hi)) (fun t ht => (W.2.2.2.1 s hs t ht).imp_left mem_range.2) f
  --> en : ∀ {s : ℕ}, s < 98 → ∀ (f : ℕ → ℝ), ∑ y ∈ range (sct s), f (sen s y) = ∑ i ∈ range NB, if sec i = s then f i else 0
  have c {i} (hi : i < NB) (u k x) : cφ i ((l, u), 2 * k + s) * x = if sec i = 2 * l + s then PH i u k x else 0 := by
    have := bB F hi; unfold sec PH; split_ifs with a b
    --> this : ol i < 49 ∧ ov i < 4 ∧ op i < 2;  a : 2 * ol i + op i = 2 * l + s;  b : ov i = u ∧ k < 44
    --> ⊢ cφ i ((↑l, u), 2 * k + s) * x = ocf i k * x
    · rw [cφ, sum_eq_single_of_mem k (mem_range.2 b.2) fun _ _ _ => if_neg (by simp only [Prod.mk.injEq]; omega), if_pos (by simp only [τo, Prod.mk.injEq]; /-> ⊢ (↑l = ↑(ol i) ∧ u = ov i) ∧ 2 * k + s = 2 * k + op i -/ omega)]
    --> this : ol i < 49 ∧ ov i < 4 ∧ op i < 2;  a : 2 * ol i + op i = 2 * l + s;  b : ¬(ov i = u ∧ k < 44)
    --> ⊢ cφ i ((↑l, u), 2 * k + s) * x = 0
    all_goals rw [cφ_zero (by dsimp only; omega), zero_mul]
  unfold FRN FRg; by_cases h : l < 49 ∧ w < 4 ∧ p < 58
  --> h : l < 49 ∧ w < 4 ∧ p < 58
  --> ⊢ (if l < 49 ∧ w < 4 ∧ p < 58 then ∑ t ∈ range (sct (2 * l + s)), PH (sen (2 * l + s) t) u k (HB (sen (2 * l + s) t) w p) else 0) = ∑ i ∈ range NB, cφ i ((↑l, u), 2 * k + s) * ((if ((↑l, w), 2 * p + s).1.2 < 4 ∧ ((↑l, w), 2 * p + s).2 < 116 then Xi i ((↑l, w), 2 * p + s) else 0) + ∑ j ∈ range NB, (if sec i = sec j then … i j else 0) * cφ j ((↑l, w), 2 * p + s))
  · rw [if_pos h, en (by omega) fun i => PH i u k (HB i w p)]; refine sum_congr rfl fun i hi => ?_
    --> i : ℕ;  hi : i ∈ range NB  ⊢ (if sec i = 2 * l + s then PH i u k (HB i w p) else 0) = …
    rw [mem_range] at hi; rw [c hi]; refine ite_congr rfl (fun e => congrArg _ (congrArg₂ (· + ·) ?_ ?_)) fun _ => rfl
    --> hi : i < NB;  e : sec i = 2 * l + s  ⊢ XiT i w p = if … then Xi i ((↑l, w), 2 * p + s) else 0
    · have := bB F hi; obtain ⟨rfl, rfl⟩ : l = ol i ∧ s = op i := by unfold sec at e; /-> e : 2 * ol i + op i = 2 * l + s;  this : ol i < 49 ∧ ov i < 4 ∧ op i < 2 -/ omega
      --> this : ol i < 49 ∧ ov i < 4 ∧ op i < 2
      --> ⊢ XiT i w p = if ((↑(ol i), w), 2 * p + op i).1.2 < 4 ∧ ((↑(ol i), w), 2 * p + op i).2 < 116 then Xi i ((↑(ol i), w), 2 * p + op i) else 0
      rw [if_pos (by dsimp only; omega), Xi_eq U hi]
    --> hi : i < NB;  e : sec i = 2 * l + s  ⊢ ∑ t ∈ range (sct (sec i)), PH (sen (sec i) t) w p (H1 i t) = …
    · refine Eq.trans (sum_congr rfl fun t ht => by rw [H1, if_pos (mem_range.1 ht)]) ((en (s := sec i) (by omega) fun j => PH j w p (h1Z i j +
        (if i = j then Lam (ol i) (ov i) - Lm2 (ol i) (ov i) - bud i else 0) - h1S i j - h1G i j - 1.9 / ue (ol i) * ZTZ i j)).trans (sum_congr rfl fun j hj => ?_))
      --> j : ℕ;  hj : j ∈ range NB
      --> ⊢ (if sec j = sec i then PH j w p (… - 1.9 / ue (ol i) * ZTZ i j) else 0) = (if sec i = sec j then (fun i j => (h1Z i j + if i = j then Lam (ol i) (ov i) - Lm2 (ol i) (ov i) - bud i else 0) - h1S i j - h1G i j - 1.9 / ue (ol i) * ZTZ i j) i j else 0) * cφ j ((↑l, w), 2 * p + s)
      rw [mul_comm _ (cφ _ _), c (mem_range.1 hj), ← e]; /-> ⊢ … = if sec j = sec i then PH j w p … else 0 -/ exact ite_congr rfl (fun h => by rw [if_pos h.symm]) fun _ => rfl
  --> h : ¬(l < 49 ∧ w < 4 ∧ p < 58)
  --> ⊢ (if l < 49 ∧ w < 4 ∧ p < 58 then ∑ t ∈ range (sct (2 * l + s)), PH (sen (2 * l + s) t) u k (HB (sen (2 * l + s) t) w p) else 0) = ∑ i ∈ range NB, cφ i ((↑l, u), 2 * k + s) * ((if ((↑l, w), 2 * p + s).1.2 < 4 ∧ ((↑l, w), 2 * p + s).2 < 116 then Xi i ((↑l, w), 2 * p + s) else 0) + ∑ j ∈ range NB, (if sec i = sec j then … i j else 0) * cφ j ((↑l, w), 2 * p + s))
  · rw [if_neg h, eq_comm]; refine sum_eq_zero fun i hi => ?_
    --> i : ℕ;  hi : i ∈ range NB
    --> ⊢ cφ i ((↑l, u), 2 * k + s) * ((if ((↑l, w), 2 * p + s).1.2 < 4 ∧ ((↑l, w), 2 * p + s).2 < 116 then Xi i ((↑l, w), 2 * p + s) else 0) + ∑ j ∈ range NB, (if sec i = sec j then (fun i j => (h1Z i j + if i = j then Lam (ol i) (ov i) - Lm2 (ol i) (ov i) - bud i else 0) - h1S i j - h1G i j - 1.9 / ue (ol i) * ZTZ i j) i j else 0) * cφ j ((↑l, w), 2 * p + s)) = 0
    have := bB F (mem_range.1 hi)
    --> this : ol i < 49 ∧ ov i < 4 ∧ op i < 2
    by_cases a : l < 49; swap; /-> a : ¬l < 49 -/ rw [cφ_zero (by dsimp only; omega), zero_mul]
    --> a : l < 49
    rw [if_neg (by dsimp only; omega), sum_eq_zero fun j hj => by have := bB F (mem_range.1 hj); rw [cφ_zero (by dsimp only; omega), mul_zero]]; /-> ⊢ cφ i ((↑l, u), 2 * k + s) * (0 + 0) = 0 -/ simp
theorem lower_bound (Z : Zed.Facts) (K : Ker.Facts) (U : Ust.Facts) (P : Pot.Facts) (O : One.Facts) (T : Ten.Facts) (T2 : Two.Facts) (S : Sos.Facts)
    (G : Pqg.Facts) : ∀ e ∈ ES, Elow + 31102.26 ≤ e := by
  have bG : BddR GG := GG_eq ▸ Gs_bdd _ _
  have bV : BddR fun x => -gUp * VN x := ((BddR.sum fun _ _ => bG.comp (by fun_prop)).cmul 4).cmul _
  refine lower_of Z bV bG (fun _ => le_rfl) (fun _ => le_rfl) fun Φ E st => ?_
  --> Φ : FV;  E : ℝ;  st : St Φ E  ⊢ Elow ≤ E + E1 39 (fun x => -gUp * VN x) Φ + E2 38 GG Φ / 2
  obtain ⟨m, L⟩ := exists_link F st
  --> m : CAR FV;  L : Link Φ m
  have h1 := two_body F K T T2 L (one_body F K U P O (fun l hl s hs => QM.psd_congr (A := mat1 l s)
    ((W.2.2.2.2.2.2.1 l hl s hs).elim (fun h => h ▸ W.2.2.2.2.2.1 s hs) id) fun x _ y _ => congrArg (mat0 l s x y + ·) (FRN_eq F W U _ _ _ _ _ hs)) st L)
  --> h1 : 2 * Cpl m + Q2 m h2A + Q1 m h1Z + ∑ i ∈ range NB, (Lam (ol i) (ov i) - Lm2 (ol i) (ov i) - bud i) * m.γ i i ≤ E2 38 w0 Φ / 2 + (E + E1 39 (fun x => bx x.2 * (vv 76 pw x - muE)) Φ + ∑ j ∈ range NB, ⟪(An (ξU j)) Φ, (m.a j) Φ⟫ + Q1 m fun i j => (h1Z i j + if i = j then Lam (ol i) (ov i) - Lm2 (ol i) (ov i) - bud i else 0) - h1S i j - h1G i j - 1.9 / ue (ol i) * ZTZ i j + 1.9 / ue (ol i) * ZTZ i j) - ZN m / 2
  simp only [sub_add_cancel] at h1
  --> h1 : … ≤ E2 38 w0 Φ / 2 + (… + Q1 m fun i j => …) - ZN m / 2
  rw [Q1_sub, Q1_sub, Q1_add, show Q1 m (fun i j => if i = j then Lam (ol i) (ov i) - Lm2 (ol i) (ov i) - bud i else 0) =
    ∑ i ∈ range NB, (Lam (ol i) (ov i) - Lm2 (ol i) (ov i) - bud i) * m.γ i i from
    sum_congr rfl fun i hi => (sum_eq_single_of_mem i hi fun j _ h => by simp [h.symm]).trans (by simp)] at h1
  --> h1 : … ≤ E2 38 w0 Φ / 2 + (… + (Q1 m h1Z + ∑ i ∈ range NB, (… - bud i) * m.γ i i - Q1 m h1S - Q1 m h1G)) - ZN m / 2
  have h2 := squares m F T S
  --> h2 : 0 ≤ 2 * Cpl m + Q2 m h2S + Q1 m h1S + (1 + etaS) * uSq
  have h3 := pqg m F G fun c => by
    --> c : ℕ → ℝ
    --> ⊢ ∑ j ∈ range MP, ns (∑ i ∈ range MP, c i • m.u i j) ≤ 39 * ns (∑ i ∈ range MP, c i • (m.a i) m.Ψ)
    obtain ⟨S, big⟩ := eventually_big.exists
    --> S : Finset Ix;  big : Big S
    have e : ∑ i ∈ range MP, c i • m.a i m.Ψ = ∑ i ∈ range MP, c i • An (φo i) Φ := sum_congr rfl fun i hi => by rw [L.a i (bP F (mem_range.1 hi)).1, L.Ψ]
    have a := (Hom.sum (s := range MP) fun i => (L.hom.an (tame_φo i)).smul (c i)).count (n := 38) S
    --> a : ∑ i ∈ S, ⟪(An (ee i)) (∑ i ∈ range MP, c i • (An (φo i)) Φ), (An (ee i)) (∑ i ∈ range MP, c i • (An (φo i)) Φ)⟫ ≤ (↑38 + 1) * ⟪∑ i ∈ range MP, c i • (An (φo i)) Φ, ∑ i ∈ range MP, c i • (An (φo i)) Φ⟫
    simp only [CAR.u, ← map_smul (m.a _) _ (m.a _ m.Ψ), ← map_sum]; rw [← e] at a; generalize ∑ i ∈ range MP, c i • m.a i m.Ψ = v at a
    --> v : FV;  a : ∑ i ∈ S, ⟪(An (ee i)) v, (An (ee i)) v⟫ ≤ (↑38 + 1) * ⟪v, v⟫
    --> ⊢ ∑ x ∈ range MP, ns ((m.a x) v) ≤ 39 * ns v
    have b := frame F big (fun _ => 1) (fun e => An (ee e) v) (fun e => An (ee e) v)
    --> b : ∑ p ∈ (range NB).disjSum S, 1 * ⟪∑ e ∈ S, Rm p e • (An (ee e)) v, ∑ e ∈ S, Rm p e • (An (ee e)) v⟫ = ∑ e ∈ S, 1 * ⟪(An (ee e)) v, (An (ee e)) v⟫
    simp only [one_mul] at b; rw [← b, sum_disjSum] at a
    --> a : ∑ x ∈ range NB, ⟪∑ e ∈ S, Rm (Sum.inl x) e • (An (ee e)) v, ∑ e ∈ S, Rm (Sum.inl x) e • (An (ee e)) v⟫ + ∑ x ∈ S, ⟪∑ e ∈ S, Rm (Sum.inr x) e • (An (ee e)) v, ∑ e ∈ S, Rm (Sum.inr x) e • (An (ee e)) v⟫ ≤ (↑38 + 1) * ⟪v, v⟫
    --> b : ∑ x ∈ (range NB).disjSum S, ⟪∑ e ∈ S, Rm x e • (An (ee e)) v, ∑ e ∈ S, Rm x e • (An (ee e)) v⟫ = ∑ x ∈ S, ⟪(An (ee x)) v, (An (ee x)) v⟫
    refine (sum_le_sum_of_subset_of_nonneg (range_mono F.1.2) fun _ _ _ => ns_nonneg _).trans
      (le_trans (le_add_of_le_of_nonneg (sum_le_sum fun j hj => ?_) (sum_nonneg fun _ _ => real_inner_self_nonneg)) (a.trans_eq (by norm_num [ns])))
    --> j : ℕ;  hj : j ∈ range NB
    --> ⊢ ns ((m.a j) v) ≤ ⟪∑ e ∈ S, Rm (Sum.inl j) e • (An (ee e)) v, ∑ e ∈ S, Rm (Sum.inl j) e • (An (ee e)) v⟫
    rw [mem_range] at hj; simp only [Rm, Sum.elim_inl, big.sum hj, ← An_φo, ns, L.a j hj, le_refl]
  --> h3 : 0 ≤ Q1 m h1G + Q2 m h2G + cG
  have h4 : 0 ≤ Q2 m H2 := (psd_blocks W.2.2.2.2.2.2.2.1 (lt2 MP) (fun x => key x.1 x.2) (fun x => ppp x.1 x.2) (fun x h => by
      --> x : ℕ × ℕ;  h : x ∈ lt2 MP  ⊢ key x.1 x.2 < 134 ∧ ppp x.1 x.2 < ppc (key x.1 x.2)
      obtain ⟨a, b⟩ := mem_lt2.1 h; have := bP F (a.trans b); have := bP F b
      --> a : x.1 < x.2;  b : x.2 < MP;  this✝ : x.1 < NB ∧ ov x.1 = 0 ∧ 3 ≤ ol x.1 ∧ ol x.1 < 34 ∧ op x.1 < 2
      --> this : x.2 < NB ∧ ov x.2 = 0 ∧ 3 ≤ ol x.2 ∧ ol x.2 < 34 ∧ op x.2 < 2
      exact ⟨by simp only [key]; omega, (W.1 _ b _ a).1⟩) (fun _ => 1) fun x => m.u x.1 x.2).trans_eq (sum2_congr fun x hx y hy => by
    --> x : ℕ × ℕ;  hx : x ∈ lt2 MP;  y : ℕ × ℕ;  hy : y ∈ lt2 MP
    --> ⊢ (if key x.1 x.2 = key y.1 y.2 then 1 * 1 * H2 (ppa (key x.1 x.2) (ppp x.1 x.2)) (ppb (key x.1 x.2) (ppp x.1 x.2)) (ppa (key x.1 x.2) (ppp y.1 y.2)) (ppb (key x.1 x.2) (ppp y.1 y.2)) else 0) * ⟪m.u x.1 x.2, m.u y.1 y.2⟫ = (if key x.1 x.2 = key y.1 y.2 then H2 x.1 x.2 y.1 y.2 else 0) * m.Γ x.1 x.2 y.1 y.2
    rw [mem_lt2] at hx hy; refine congrArg (· * _) (ite_congr rfl (fun k => ?_) fun _ => rfl)
    --> hx : x.1 < x.2 ∧ x.2 < MP;  hy : y.1 < y.2 ∧ y.2 < MP;  k : key x.1 x.2 = key y.1 y.2
    --> ⊢ … = H2 x.1 x.2 y.1 y.2
    simp only [W.1 _ hx.2 _ hx.1, one_mul]; /-> ⊢ H2 x.1 x.2 (ppa (key x.1 x.2) (ppp y.1 y.2)) (ppb (key x.1 x.2) (ppp y.1 y.2)) = H2 x.1 x.2 y.1 y.2 -/ simp only [k, W.1 _ hy.2 _ hy.1])
  unfold H2 at h4; rw [Q2_sub, Q2_sub] at h4
  --> h4 : 0 ≤ Q2 m h2A - Q2 m h2S - Q2 m h2G
  have h5 := onsager U L
  --> h5 : 2 * E1 39 vH Φ - ∑ r ∈ RR, cr r ^ 2 + 2 * ∑ j ∈ range NB, ⟪(An (ξU j)) Φ, (m.a j) Φ⟫ - ZN m ≤ Ex 40 (fun x => ∑ i, ∑ j, K1 (x i, x j)) Φ
  have b1 := par_ee.bdd.mul ((mat_vv 76 pw).1.sub (.const muE))
  --> b1 : BddR fun x => bx x.2 * (vv 76 pw x - muE)
  have b2 : BddR fun x : Fin 40 → Pt => ∑ i, ∑ j, K1 (x i, x j) := .sum fun _ _ => .sum fun _ _ => K1_bdd.comp (by fun_prop)
  have h6 := Ex_mono (Φ := Φ) (((b1.w1.add (b2.cmul (1 / 2))).add w0_bdd.w2).add (.const (40 * (muE - selfK / 2) - 20 * ∑ j ∈ range 36, gC j - 780 * errK - nucK / 2)))
    ((bV.w1.add bG.w2).add vH_bdd.w1) fun x => by
      --> x : Fin 40 → Pt
      --> ⊢ W1 (fun x => bx x.2 * (vv 76 pw x - muE)) x + 1 / 2 * ∑ i, ∑ j, K1 (x i, x j) + W2 w0 x + (40 * (muE - selfK / 2) - 20 * ∑ j ∈ range 36, gC j - 780 * errK - nucK / 2) ≤ W1 (fun x => -gUp * VN x) x + W2 GG x + W1 vH x
      have a := sum_le_sum (s := univ) fun i _ => sum_le_sum (s := Iio i) fun j _ => pair_le (x i, x j)
      --> a : ∑ i, ∑ i_1 < i, (Gs 0 36 (x i, x i_1) + K1 (x i, x i_1) + w0 (x i, x i_1)) ≤ ∑ i, ∑ i_1 < i, (GG (x i, x i_1) + errK)
      have b := sum_le_sum (s := univ) fun i _ => single_le W P (x i)
      --> b : ∑ i, (bx (x i).2 * (vv 76 pw (x i) - muE) + (muE - selfK / 2) + 1 / 2 * K1 (x i, x i) + gUp * (4 * ∑ k ∈ range 10, Gs 36 64 (x i, 0, znuc k))) ≤ ∑ i, vH (x i)
      have c := far_onsager x
      --> c : ∑ i, gUp * (4 * ∑ k ∈ range 10, Gs 0 36 (x i, 0, znuc k)) - 20 * ∑ j ∈ range 36, gC j - nucK / 2 ≤ W2 (Gs 0 36) x
      have d : ∑ i, ∑ j, K1 (x i, x j) = ∑ i, K1 (x i, x i) + 2 * ∑ i, ∑ j ∈ Iio i, K1 (x i, x j) := sum_sym _ fun i j => by
        --> i j : Fin 40  ⊢ K1 (x i, x j) = K1 (x j, x i)
        simp only [K1, gs, norm_sub_rev (x i).1, mul_comm (bx (x i).2), th, cos_ft, mul_comm (ft _ _ (x i).2)]
      simp only [W1, W2, VN, GG_eq, Gs_add 0 36 64, zero_add, sum_add_distrib, ← mul_sum, pairs_const, d] at a b c ⊢
      --> a : ∑ x_1, ∑ x_2 < x_1, Gs 0 36 (x x_1, x x_2) + ∑ x_1, ∑ x_2 < x_1, K1 (x x_1, x x_2) + ∑ x_1, ∑ x_2 < x_1, w0 (x x_1, x x_2) ≤ ∑ x_1, ∑ x_2 < x_1, Gs 0 36 (x x_1, x x_2) + ∑ x_1, ∑ x_2 < x_1, Gs 36 64 (x x_1, x x_2) + ↑40 * (↑40 - 1) / 2 * errK
      --> b : ∑ x_1, bx (x x_1).2 * (vv 76 pw (x x_1) - muE) + ∑ x, (muE - selfK / 2) + 1 / 2 * ∑ i, K1 (x i, x i) + gUp * (4 * ∑ i, …) ≤ ∑ i, vH (x i)
      --> c : gUp * (4 * ∑ i, …) - 20 * ∑ j ∈ range 36, gC j - nucK / 2 ≤ ∑ i, ∑ j < i, Gs 0 36 (x i, x j)
      --> ⊢ ∑ x_1, bx (x x_1).2 * (vv 76 pw (x x_1) - muE) + 1 / 2 * (∑ i, K1 (x i, x i) + 2 * ∑ i, ∑ j < i, K1 (x i, x j)) + ∑ i, ∑ j < i, w0 (x i, x j) + … ≤ -gUp * (4 * (∑ x_1, ∑ x_2 ∈ range 10, Gs 0 36 (x x_1, 0, znuc x_2) + ∑ x_1, ∑ x_2 ∈ range 10, Gs 36 64 (x x_1, 0, znuc x_2))) + (∑ x_1, ∑ x_2 < x_1, Gs 0 36 (x x_1, x x_2) + ∑ x_1, ∑ x_2 < x_1, Gs 36 64 (x x_1, x x_2)) + ∑ i, vH (x i)
      simp only [sum_const, card_univ, Fintype.card_fin, nsmul_eq_mul] at b
      --> b : … + ↑40 * (muE - selfK / 2) + 1 / 2 * ∑ i, K1 (x i, x i) + … ≤ ∑ i, vH (x i)
      push_cast at a b; /-> a : … ≤ … + 40 * (40 - 1) / 2 * errK;  b : … + 40 * (muE - selfK / 2) + 1 / 2 * ∑ i, K1 (x i, x i) + … ≤ ∑ i, vH (x i) -/ linear_combination a + b + c
  --> h6 : Ex 40 (fun x => W1 (fun x => bx x.2 * (vv 76 pw x - muE)) x + 1 / 2 * ∑ i, ∑ j, K1 (x i, x j) + W2 w0 x + (40 * (muE - selfK / 2) - 20 * ∑ j ∈ range 36, gC j - 780 * errK - nucK / 2)) Φ ≤ Ex 40 (fun x => W1 (fun x => -gUp * VN x) x + W2 GG x + W1 vH x) Φ
  rw [Ex_add ((b1.w1.add (b2.cmul _)).add w0_bdd.w2) (.const _), Ex_add (b1.w1.add (b2.cmul _)) w0_bdd.w2, Ex_add b1.w1 (b2.cmul _),
    Ex_add (bV.w1.add bG.w2) vH_bdd.w1, Ex_add bV.w1 bG.w2, Ex_cmul, L.hom.const, st.norm, Ex_W1 b1, Ex_W1 bV, Ex_W1 vH_bdd, Ex_W2 w0_bdd, Ex_W2 bG] at h6
  --> h6 : E1 39 … Φ + 1 / 2 * Ex 40 (fun x => ∑ i, ∑ j, K1 (x i, x j)) Φ + E2 38 w0 Φ / 2 + … * 1 ≤ E1 39 (fun x => -gUp * VN x) Φ + E2 38 GG Φ / 2 + E1 39 vH Φ
  rw [show ∑ r ∈ RR, cr r ^ 2 = refK by simp only [RR, sum_product]; rfl] at h5
  --> h5 : 2 * E1 39 vH Φ - refK + … - ZN m ≤ …
  rw [Elow]; /-> ⊢ 40 * (muE - selfK / 2) - 20 * ∑ j ∈ range 36, gC j - 780 * errK - nucK / 2 - refK / 2 - (1 + etaS) * uSq - cG ≤ … -/ linarith
end Be
end
end

-- Module Cid
section
/-! The density matrices of a determinant with double excitations. -/
noncomputable section
namespace Be
open Finset RealInnerProductSpace
variable {V : Type} [SeminormedAddCommGroup V] [InnerProductSpace ℝ V]
namespace CAR
variable (m : CAR V) (S : Finset ℕ)
def flip : CAR V := ⟨m.Ψ, m.c, m.a, m.normal, fun _ _ _ => (m.adj' ..).symm, m.cc, m.aa, fun p q u => by rw [m.ac, dl_comm]; /-> ⊢ (m.c p) ((m.a q) u) = dl q p • u - (dl q p • u - (m.c p) ((m.a q) u)) -/ simp⟩
def U1 (x : ℕ → V) : V := ∑ b ∈ S, m.c b (x b)
def U2 (x : ℕ → ℕ → V) : V := (1 / 2 : ℝ) • m.U1 S fun a => m.U1 S (x a)
variable {S}
theorem a_U {p} (hp : p ∈ S) (x) : m.a p (m.U1 S x) = x p - m.U1 S fun b => m.a p (x b) := by simp [U1, m.ac, dl, hp]
theorem a_U1 {p} (hp : p ∈ S) {x : ℕ → V} (h : ∀ b, m.a p (x b) = 0) : m.a p (m.U1 S x) = x p := by rw [m.a_U hp]; /-> ⊢ (x p - m.U1 S fun b => (m.a p) (x b)) = x p -/ simp [U1, h]
theorem a_U2 {p} (hp : p ∈ S) {x : ℕ → ℕ → V} (h : ∀ a b, m.a p (x a b) = 0) (an : ∀ a b, x a b = -x b a) : m.a p (m.U2 S x) = m.U1 S (x p) := by
  rw [U2, map_smul, m.a_U hp]; simp only [m.a_U1 hp (h _), an _ p]; simp only [U1, map_neg, sum_neg_distrib]; /-> ⊢ (1 / 2) • (∑ b ∈ S, (m.c b) (x p b) - -∑ b ∈ S, (m.c b) (x p b)) = ∑ b ∈ S, (m.c b) (x p b) -/ module
theorem o_U1 {o : Module.End ℝ V} (h : ∀ b ∈ S, ∀ v, o (m.c b v) = -m.c b (o v)) (x) : o (m.U1 S x) = -m.U1 S fun b => o (x b) := by
  simp +contextual [U1, h]
theorem o_U2 {o : Module.End ℝ V} (h : ∀ b ∈ S, ∀ v, o (m.c b v) = -m.c b (o v)) (x) : o (m.U2 S x) = m.U2 S fun a b => o (x a b) := by
  simp only [U2, map_smul, m.o_U1 h]; /-> ⊢ ((1 / 2) • -m.U1 S fun b => -m.U1 S fun b_1 => o (x b b_1)) = (1 / 2) • m.U1 S fun a => m.U1 S fun b => o (x a b) -/ simp [U1]
theorem i_U1 (x y) : ⟪m.U1 S x, y⟫ = ∑ b ∈ S, ⟪x b, m.a b y⟫ := by simp only [U1, sum_inner, m.adj]
theorem i_U2 (x y) : ⟪m.U2 S x, y⟫ = 1 / 2 * ∑ a ∈ S, ∑ b ∈ S, ⟪x a b, m.a b (m.a a y)⟫ := by simp only [U2, real_inner_smul_left, i_U1]
theorem i_U11 (x) {y : ℕ → V} (h : ∀ p ∈ S, ∀ b, m.a p (y b) = 0) : ⟪m.U1 S x, m.U1 S y⟫ = ∑ b ∈ S, ⟪x b, y b⟫ :=
  (m.i_U1 _ _).trans (sum_congr rfl fun b hb => by rw [m.a_U1 hb (h b hb)])
theorem i_U22 (x) {y : ℕ → ℕ → V} (h : ∀ p ∈ S, ∀ a b, m.a p (y a b) = 0) (an : ∀ a b, y a b = -y b a) :
    ⟪m.U2 S x, m.U2 S y⟫ = 1 / 2 * ∑ a ∈ S, ∑ b ∈ S, ⟪x a b, y a b⟫ :=
  (m.i_U2 _ _).trans (congrArg _ (sum_congr rfl fun a ha => sum_congr rfl fun b hb => by rw [m.a_U2 ha (h a ha) an, m.a_U1 hb (h b hb a)]))
def cid (n : ℕ) (t : ℕ → ℕ → ℕ → ℕ → ℝ) : V := m.Ψ + m.U2 (Ico 40 n) fun a b => m.flip.U2 (range 40) fun i j => t i j a b • m.Ψ
end CAR

variable (n : ℕ) (t : ℕ → ℕ → ℕ → ℕ → ℝ)
def dLV (a b c d : ℕ) : ℝ := 1 / 2 * ∑ i ∈ range 40, ∑ j ∈ range 40, t i j a b * t i j c d
def dLO (i j k l : ℕ) : ℝ := 1 / 2 * ∑ a ∈ Ico 40 n, ∑ b ∈ Ico 40 n, t i j a b * t k l a b
def dRG (a i b j : ℕ) : ℝ := ∑ k ∈ range 40, ∑ c ∈ Ico 40 n, t i k a c * t j k b c
def dN : ℝ := 1 + 1 / 2 * ∑ a ∈ Ico 40 n, ∑ b ∈ Ico 40 n, dLV t a b a b
def dγ (p q : ℕ) : ℝ := if p < 40 then (if q < 40 then dl p q * dN n t - ∑ k ∈ range 40, dLO n t q k p k else 0)
  else if q < 40 then 0 else ∑ c ∈ Ico 40 n, dLV t p c q c
def dΓ (p q r s : ℕ) : ℝ :=
  if p < 40 then dLO n t s r q p - (dl p r * dl q s - dl p s * dl q r) * dN n t + dl p r * dγ n t q s + dl q s * dγ n t p r - dl p s * dγ n t q r - dl q r * dγ n t p s
  else if q < 40 then (if r < 40 then (if s < 40 then 0 else dRG n t p r s q - dl q r * dγ n t p s) else if s < 40 then dl q s * dγ n t p r - dRG n t p s r q else 0)
  else if r < 40 then (if s < 40 then t s r p q else 0) else if s < 40 then 0 else dLV t p q r s

theorem cid_rdm (m : CAR V) (hv : ∀ a, 40 ≤ a → m.a a m.Ψ = 0) (ho : ∀ i < 40, m.c i m.Ψ = 0)
    (t1 : ∀ i j a b, t i j a b = -t j i a b) (t2 : ∀ i j a b, t i j a b = -t i j b a) : ⟪m.cid n t, m.cid n t⟫ = dN n t ∧
    (∀ p < n, ∀ q < n, ⟪m.a p (m.cid n t), m.a q (m.cid n t)⟫ = dγ n t p q) ∧
    ∀ p < n, ∀ q ≤ p, ∀ r ≤ p, ∀ s ≤ p, ⟪m.a q (m.a p (m.cid n t)), m.a s (m.a r (m.cid n t))⟫ = dΓ n t p q r s := by
  obtain ⟨H, hH⟩ : ∃ H : ℕ → ℕ → V, ∀ a b, H a b = m.flip.U2 (range 40) fun i j => t i j a b • m.Ψ := ⟨_, fun _ _ => rfl⟩
  have hΨ : m.cid n t = m.Ψ + m.U2 (Ico 40 n) H := by simp only [CAR.cid, ← hH]
  generalize m.cid n t = Ψ at hΨ
  --> Ψ : V;  hΨ : Ψ = m.Ψ + m.U2 (Ico 40 n) H
  --> ⊢ ⟪Ψ, Ψ⟫ = dN n t ∧ (∀ p < n, ∀ q < n, ⟪(m.a p) Ψ, (m.a q) Ψ⟫ = dγ n t p q) ∧ ∀ p < n, ∀ q ≤ p, ∀ r ≤ p, ∀ s ≤ p, ⟪(m.a q) ((m.a p) Ψ), (m.a s) ((m.a r) Ψ)⟫ = dΓ n t p q r s
  have ii (x y : ℝ) : ⟪x • m.Ψ, y • m.Ψ⟫ = x * y := by rw [real_inner_smul_left, real_inner_smul_right, m.normal, mul_one]
  have vo (i) (hi : i ∈ range 40) (x : ℝ) : m.flip.a i (x • m.Ψ) = 0 := by rw [map_smul]; /-> ⊢ x • (m.flip.a i) m.Ψ = 0 -/ exact smul_eq_zero_of_right _ (ho i (mem_range.1 hi))
  have vv (a) (ha : a ∈ Ico 40 n) (x : ℝ) : m.a a (x • m.Ψ) = 0 := by rw [map_smul, hv a (mem_Ico.1 ha).1, smul_zero]
  have vH (p) (hp : p ∈ Ico 40 n) (a b) : m.a p (H a b) = 0 := by
    rw [hH, m.flip.o_U2 fun b _ => m.aa p b]; simp only [vv p hp]; /-> ⊢ (m.flip.U2 (range 40) fun a b => 0) = 0 -/ simp [CAR.U2, CAR.U1]
  have vK (p) (hp : p ∈ Ico 40 n) (x : ℕ → ℝ) : m.a p (m.flip.U1 (range 40) fun j => x j • m.Ψ) = 0 := by
    rw [m.flip.o_U1 fun b _ => m.aa p b]; simp only [vv p hp]; /-> ⊢ (-m.flip.U1 (range 40) fun b => 0) = 0 -/ simp [CAR.U1]
  have aH (a b) : H a b = -H b a := by simp [hH, t2 _ _ a b, CAR.U2, CAR.U1]
  have a1 {a} (ha : a ∈ Ico 40 n) : m.a a Ψ = m.U1 (Ico 40 n) (H a) := by rw [hΨ, map_add, hv a (mem_Ico.1 ha).1, zero_add, m.a_U2 ha (vH a ha) aH]
  have a2 {a b} (ha : a ∈ Ico 40 n) (hb : b ∈ Ico 40 n) : m.a b (m.a a Ψ) = H a b := by rw [a1 ha, m.a_U1 hb (vH b hb a)]
  have cH {i} (hi : i < 40) (a b) : m.c i (H a b) = m.flip.U1 (range 40) fun j => t i j a b • m.Ψ := by
    rw [hH]; /-> ⊢ (m.c i) (m.flip.U2 (range 40) fun i j => t i j a b • m.Ψ) = m.flip.U1 (range 40) fun j => t i j a b • m.Ψ -/ exact m.flip.a_U2 (mem_range.2 hi) (fun _ _ => vo i (mem_range.2 hi) _) fun _ _ => by rw [t1, neg_smul]
  have cK {j} (hj : j < 40) (x : ℕ → ℝ) : m.c j (m.flip.U1 (range 40) fun j => x j • m.Ψ) = x j • m.Ψ :=
    m.flip.a_U1 (mem_range.2 hj) fun _ => vo j (mem_range.2 hj) _
  have c1 {i} (hi : i < 40) : m.c i Ψ = m.U2 (Ico 40 n) fun a b => m.flip.U1 (range 40) fun j => t i j a b • m.Ψ := by
    rw [hΨ, map_add, ho i hi, zero_add, m.o_U2 fun b _ => m.cc i b]; /-> ⊢ (m.U2 (Ico 40 n) fun a b => (m.c i) (H a b)) = … -/ simp only [cH hi]
  have c2 {i j} (hi : i < 40) (hj : j < 40) : m.c j (m.c i Ψ) = m.U2 (Ico 40 n) fun a b => t i j a b • m.Ψ := by
    rw [c1 hi, m.o_U2 fun b _ => m.cc j b]; /-> ⊢ (m.U2 (Ico 40 n) fun a b => (m.c j) (m.flip.U1 (range 40) fun j => t i j a b • m.Ψ)) = … -/ simp only [cK hj]
  have HH (a b c d) : ⟪H a b, H c d⟫ = dLV t a b c d := by
    rw [hH, hH, m.flip.i_U22 _ (fun p hp _ _ => vo p hp _) fun _ _ => by rw [t1, neg_smul]]; simp only [ii]; /-> ⊢ 1 / 2 * ∑ x ∈ range 40, ∑ x_1 ∈ range 40, t x x_1 a b * t x x_1 c d = dLV t a b c d -/ rfl
  have oU {i} (hi : i < 40) := m.o_U1 (S := Ico 40 n) (o := m.a i) fun b hb v => by
    --> i : ℕ;  hi : i < 40;  b : ℕ;  hb : b ∈ Ico 40 n;  v : V  ⊢ (m.a i) ((m.c b) v) = -(m.c b) ((m.a i) v)
    rw [m.ac, dl, if_neg (by rw [mem_Ico] at hb; omega)]; /-> ⊢ 0 • v - (m.c b) ((m.a i) v) = -(m.c b) ((m.a i) v) -/ simp
  --> oU : ∀ {i : ℕ}, i < 40 → ∀ (x : ℕ → V), (m.a i) (m.U1 (Ico 40 n) x) = -m.U1 (Ico 40 n) fun b => (m.a i) (x b)
  have z0 {y : V} (h : ∀ p ∈ Ico 40 n, m.a p y = 0) (x) : ⟪y, m.U1 (Ico 40 n) x⟫ = 0 := by
    rw [real_inner_comm, m.i_U1]; /-> ⊢ ∑ b ∈ Ico 40 n, ⟪x b, (m.a b) y⟫ = 0 -/ exact sum_eq_zero fun p hp => by rw [h p hp, inner_zero_right]
  have N : ⟪Ψ, Ψ⟫ = dN n t := by
    rw [hΨ, real_inner_add_add_self, m.normal, m.i_U22 _ vH aH, CAR.U2, real_inner_smul_right, z0 fun p hp => hv p (mem_Ico.1 hp).1]; simp only [HH, dN]; /-> ⊢ 1 + 2 * (1 / 2 * 0) + 1 / 2 * ∑ x ∈ Ico 40 n, ∑ x_1 ∈ Ico 40 n, dLV t x x_1 x x_1 = 1 + 1 / 2 * ∑ x ∈ Ico 40 n, ∑ x_1 ∈ Ico 40 n, dLV t x x_1 x x_1 -/ ring
  have g0 {a i} (ha : a ∈ Ico 40 n) (hi : i < 40) : ⟪m.a a Ψ, m.a i Ψ⟫ = 0 := by
    rw [a1 ha, m.i_U1]; /-> ⊢ ∑ b ∈ Ico 40 n, ⟪H a b, (m.a b) ((m.a i) Ψ)⟫ = 0 -/ exact sum_eq_zero fun b hb => by rw [m.aa, a1 hb, oU hi, neg_neg, z0 fun p hp => vH p hp _ _]
  have G (p) (hp : p < n) (q) (hq : q < n) : ⟪m.a p Ψ, m.a q Ψ⟫ = dγ n t p q := by
    unfold dγ; split_ifs with a b b
    --> a : p < 40;  b : q < 40  ⊢ ⟪(m.a p) Ψ, (m.a q) Ψ⟫ = dl p q * dN n t - ∑ k ∈ range 40, dLO n t q k p k
    · have := m.inner_c q p Ψ Ψ
      --> this : ⟪(m.c q) Ψ, (m.c p) Ψ⟫ = dl q p * ⟪Ψ, Ψ⟫ - ⟪(m.a p) Ψ, (m.a q) Ψ⟫
      rw [c1 a, c1 b, m.i_U22 _ (fun p hp _ _ => vK p hp _) fun a b => by simp [t2 _ _ a b, CAR.U1], N, dl_comm] at this
      --> this : 1 / 2 * ∑ a ∈ Ico 40 n, ∑ b ∈ Ico 40 n, ⟪m.flip.U1 (range 40) fun j => t q j a b • m.Ψ, m.flip.U1 (range 40) fun j => t p j a b • m.Ψ⟫ = dl p q * dN n t - ⟪(m.a p) Ψ, (m.a q) Ψ⟫
      simp only [m.flip.i_U11 _ fun p hp _ => vo p hp _, ii] at this; rw [sum_comm_cycle, mul_sum] at this; unfold dLO; /-> this : ∑ i ∈ range 40, 1 / 2 * ∑ x ∈ Ico 40 n, ∑ y ∈ Ico 40 n, t q i x y * t p i x y = …  ⊢ ⟪(m.a p) Ψ, (m.a q) Ψ⟫ = dl p q * dN n t - ∑ k ∈ range 40, 1 / 2 * ∑ a ∈ Ico 40 n, ∑ b ∈ Ico 40 n, t q k a b * t p k a b -/ linarith
    --> a : p < 40;  b : ¬q < 40  ⊢ ⟪(m.a p) Ψ, (m.a q) Ψ⟫ = 0
    · rw [real_inner_comm, g0 (mem_Ico.2 ⟨by omega, hq⟩) a]
    --> a : ¬p < 40;  b : q < 40  ⊢ ⟪(m.a p) Ψ, (m.a q) Ψ⟫ = 0
    · exact g0 (mem_Ico.2 ⟨by omega, hp⟩) b
    --> a : ¬p < 40;  b : ¬q < 40  ⊢ ⟪(m.a p) Ψ, (m.a q) Ψ⟫ = ∑ c ∈ Ico 40 n, dLV t p c q c
    · rw [a1 (mem_Ico.2 ⟨by omega, hp⟩), a1 (mem_Ico.2 ⟨by omega, hq⟩), m.i_U11 _ fun p hp => vH p hp _]; /-> ⊢ ∑ b ∈ Ico 40 n, ⟪H p b, H q b⟫ = ∑ c ∈ Ico 40 n, dLV t p c q c -/ simp only [HH]
  refine ⟨N, G, fun p hp q hq r hr s hs => ?_⟩
  --> p : ℕ;  hp : p < n;  q : ℕ;  hq : q ≤ p;  r : ℕ;  hr : r ≤ p;  s : ℕ;  hs : s ≤ p
  have R {a b i j} (ha : a ∈ Ico 40 n) (hb : b ∈ Ico 40 n) (hi : i < 40) (hj : j < 40) :
      ⟪m.a j (m.a a Ψ), m.a i (m.a b Ψ)⟫ = dl j i * dγ n t a b - dRG n t a i b j := by
    have := m.inner_c i j (m.a a Ψ) (m.a b Ψ)
    --> this : ⟪(m.c i) ((m.a a) Ψ), (m.c j) ((m.a b) Ψ)⟫ = dl i j * ⟪(m.a a) Ψ, (m.a b) Ψ⟫ - ⟪(m.a j) ((m.a a) Ψ), (m.a i) ((m.a b) Ψ)⟫
    rw [G a (mem_Ico.1 ha).2 b (mem_Ico.1 hb).2, dl_comm] at this
    --> this : ⟪(m.c i) ((m.a a) Ψ), (m.c j) ((m.a b) Ψ)⟫ = dl j i * dγ n t a b - ⟪(m.a j) ((m.a a) Ψ), (m.a i) ((m.a b) Ψ)⟫
    conv_lhs at this => rw [a1 ha, a1 hb, m.o_U1 fun b _ => m.cc i b, m.o_U1 fun b _ => m.cc j b, inner_neg_neg]
    --> this : ⟪m.U1 (Ico 40 n) fun b => (m.c i) (H a b), m.U1 (Ico 40 n) fun b_1 => (m.c j) (H b b_1)⟫ = …
    simp only [cH hi, cH hj] at this; rw [m.i_U11 _ fun p hp _ => vK p hp _] at this
    --> this : ∑ b_1 ∈ Ico 40 n, ⟪m.flip.U1 (range 40) fun j => t i j a b_1 • m.Ψ, m.flip.U1 (range 40) fun j_1 => t j j_1 b b_1 • m.Ψ⟫ = …
    simp only [m.flip.i_U11 _ fun p hp _ => vo p hp _, ii] at this; rw [sum_comm] at this; unfold dRG; /-> this : ∑ y ∈ range 40, ∑ x ∈ Ico 40 n, t i y a x * t j y b x = …  ⊢ … = dl j i * dγ n t a b - ∑ k ∈ range 40, ∑ c ∈ Ico 40 n, t i k a c * t j k b c -/ linarith
  have M {x} (h : x ≤ p) (k : ¬x < 40) : x ∈ Ico 40 n := mem_Ico.2 (by omega)
  unfold dΓ; split_ifs with a b c d d c d d
  --> a : p < 40
  --> ⊢ … = dLO n t s r q p - (dl p r * dl q s - dl p s * dl q r) * dN n t + dl p r * dγ n t q s + dl q s * dγ n t p r - dl p s * dγ n t q r - dl q r * dγ n t p s
  · have e : ⟪m.c r (m.c s Ψ), m.c p (m.c q Ψ)⟫ = dLO n t s r q p := by
      rw [c2 (by omega) (by omega), c2 (by omega) a, m.i_U22 _ (fun p hp _ _ => vv p hp _) fun _ _ => by rw [t2, neg_smul]]; simp only [ii]; /-> ⊢ 1 / 2 * ∑ x ∈ Ico 40 n, ∑ x_1 ∈ Ico 40 n, t s r x x_1 * t q p x x_1 = dLO n t s r q p -/ rfl
    simp only [m.adj] at e
    --> e : ⟪Ψ, (m.a s) ((m.a r) ((m.c p) ((m.c q) Ψ)))⟫ = dLO n t s r q p
    simp only [m.ac, map_sub, map_smul, inner_sub_right, real_inner_smul_right, m.adj', N] at e
    --> e : dl r p * (dl s q * dN n t - ⟪(m.a q) Ψ, (m.a s) Ψ⟫) - (dl r q * (dl s p * dN n t - ⟪(m.a p) Ψ, (m.a s) Ψ⟫) - (dl s p * ⟪(m.a q) Ψ, (m.a r) Ψ⟫ - (dl s q * ⟪(m.a p) Ψ, (m.a r) Ψ⟫ - ⟪(m.a q) ((m.a p) Ψ), (m.a s) ((m.a r) Ψ)⟫))) = dLO n t s r q p
    simp (disch := omega) only [← G, ← e, dl_comm r, dl_comm s]; /-> ⊢ … = dl p r * (dl q s * dN n t - ⟪(m.a q) Ψ, (m.a s) Ψ⟫) - (dl q r * (dl p s * dN n t - ⟪(m.a p) Ψ, (m.a s) Ψ⟫) - (dl p s * ⟪(m.a q) Ψ, (m.a r) Ψ⟫ - (dl q s * ⟪(m.a p) Ψ, (m.a r) Ψ⟫ - ⟪(m.a q) ((m.a p) Ψ), (m.a s) ((m.a r) Ψ)⟫))) - … + dl p r * ⟪(m.a q) Ψ, (m.a s) Ψ⟫ + dl q s * ⟪(m.a p) Ψ, (m.a r) Ψ⟫ - dl p s * ⟪(m.a q) Ψ, (m.a r) Ψ⟫ - dl q r * ⟪(m.a p) Ψ, (m.a s) Ψ⟫ -/ ring
  --> a : ¬p < 40;  b : q < 40;  c : r < 40;  d : s < 40  ⊢ ⟪(m.a q) ((m.a p) Ψ), (m.a s) ((m.a r) Ψ)⟫ = 0
  · rw [a1 (M le_rfl a), oU b, inner_neg_left, m.i_U1, sum_eq_zero fun x hx => ?_, neg_zero]
    --> x : ℕ;  hx : x ∈ Ico 40 n  ⊢ ⟪(m.a q) (H p x), (m.a x) ((m.a s) ((m.a r) Ψ))⟫ = 0
    rw [m.aa x, m.aa x, a1 hx, oU c, neg_neg, oU d, neg_neg, z0 fun y hy => by rw [m.aa, vH y hy]; /-> y : ℕ;  hy : y ∈ Ico 40 n  ⊢ -(m.a q) 0 = 0 -/ simp]
  --> a : ¬p < 40;  b : q < 40;  c : r < 40;  d : ¬s < 40
  --> ⊢ ⟪(m.a q) ((m.a p) Ψ), (m.a s) ((m.a r) Ψ)⟫ = dRG n t p r s q - dl q r * dγ n t p s
  · rw [m.aa s, inner_neg_right, R (M le_rfl a) (M hs d) c b]; /-> ⊢ -(dl q r * dγ n t p s - dRG n t p r s q) = dRG n t p r s q - dl q r * dγ n t p s -/ ring
  --> a : ¬p < 40;  b : q < 40;  c : ¬r < 40;  d : s < 40
  --> ⊢ ⟪(m.a q) ((m.a p) Ψ), (m.a s) ((m.a r) Ψ)⟫ = dl q s * dγ n t p r - dRG n t p s r q
  · exact R (M le_rfl a) (M hr c) d b
  --> a : ¬p < 40;  b : q < 40;  c : ¬r < 40;  d : ¬s < 40
  --> ⊢ ⟪(m.a q) ((m.a p) Ψ), (m.a s) ((m.a r) Ψ)⟫ = 0
  · rw [real_inner_comm, a2 (M hr c) (M hs d), a1 (M le_rfl a), oU b, inner_neg_right, z0 fun p hp => vH p hp _ _, neg_zero]
  --> a : ¬p < 40;  b : ¬q < 40;  c : r < 40;  d : s < 40
  --> ⊢ ⟪(m.a q) ((m.a p) Ψ), (m.a s) ((m.a r) Ψ)⟫ = t s r p q
  · rw [a2 (M le_rfl a) (M hq b), ← m.adj, ← m.adj, cH d, cK c, hΨ, inner_add_right, CAR.U2, real_inner_smul_right, z0 fun p hp => vv p hp _,
      real_inner_smul_left, m.normal]; /-> ⊢ t s r p q * 1 + 1 / 2 * 0 = t s r p q -/ ring
  --> a : ¬p < 40;  b : ¬q < 40;  c : r < 40;  d : ¬s < 40
  --> ⊢ ⟪(m.a q) ((m.a p) Ψ), (m.a s) ((m.a r) Ψ)⟫ = 0
  · rw [a2 (M le_rfl a) (M hq b), m.aa s, a1 (M hs d), oU c, neg_neg, z0 fun p hp => vH p hp _ _]
  --> a : ¬p < 40;  b : ¬q < 40;  c : ¬r < 40;  d : s < 40
  --> ⊢ ⟪(m.a q) ((m.a p) Ψ), (m.a s) ((m.a r) Ψ)⟫ = 0
  · rw [a2 (M le_rfl a) (M hq b), a1 (M hr c), oU d, inner_neg_right, z0 fun p hp => vH p hp _ _, neg_zero]
  --> a : ¬p < 40;  b : ¬q < 40;  c : ¬r < 40;  d : ¬s < 40
  --> ⊢ ⟪(m.a q) ((m.a p) Ψ), (m.a s) ((m.a r) Ψ)⟫ = dLV t p q r s
  · rw [a2 (M le_rfl a) (M hq b), a2 (M hr c) (M hs d), HH]
end Be
end
end

-- Module Gen
section
/-! The energy of a state that is built from finitely many orbitals. -/
noncomputable section
namespace Be
open Finset RealInnerProductSpace QM Numerics Filter Topology
open scoped Real
section
variable {E F : Type} [NormedAddCommGroup E] [NormedSpace ℝ E] [NormedAddCommGroup F] [NormedSpace ℝ F]
theorem Lip.tensor {f : E → ℂ} {g : F → ℂ} (hf : Lip f) (hg : Lip g) : Lip fun p : E × F => f p.1 * g p.2 :=
  ⟨(hf.1.tensor hg.1).sub (hf.2.tensor hg.2), (hf.1.tensor hg.2).add (hf.2.tensor hg.1)⟩
theorem Lip.sum {s : Finset ℕ} {f : ℕ → E → ℂ} (h : ∀ i ∈ s, Lip (f i)) : Lip fun x => ∑ i ∈ s, f i x := by
  simp only [Lip, Complex.re_sum, Complex.im_sum]; /-> ⊢ (Trial fun x => ∑ i ∈ s, (f i x).re) ∧ Trial fun x => ∑ i ∈ s, (f i x).im -/ exact ⟨.sum _ fun i hi => (h i hi).1, .sum _ fun i hi => (h i hi).2⟩
end
inductive Gen (m : CAR FV) (n : ℕ) : ℕ → FV → Prop
  | vac : Gen m n 0 m.Ψ
  | zero (k) : Gen m n k 0
  | step {k Φ Φ'} (c : ℝ) : Gen m n k Φ → Gen m n k Φ' → Gen m n k (c • Φ + Φ')
  | cr {k Φ p} : p < n → Gen m n k Φ → Gen m n (k + 1) (m.c p Φ)
variable {m : CAR FV} {n k : ℕ} {Φ : FV} {φ : ℕ → Pt → ℂ}
theorem Gen.smul (h : Gen m n k Φ) (c : ℝ) : Gen m n k (c • Φ) := by simpa using h.step c (.zero k)
theorem Gen.add {Φ'} (h : Gen m n k Φ) (h' : Gen m n k Φ') : Gen m n k (Φ + Φ') := by simpa using h.step 1 h'
theorem Gen.sum {s : Finset ℕ} {v : ℕ → FV} (h : ∀ i ∈ s, Gen m n k (v i)) : Gen m n k (∑ i ∈ s, v i) :=
  sum_induction _ _ (fun _ _ => Gen.add) (.zero k) h
theorem Gen.an (v : ∀ p < n, m.a p m.Ψ = 0) (h : Gen m n k Φ) {p} (hp : p < n) : Gen m n (k - 1) (m.a p Φ) ∧ (k = 0 → m.a p Φ = 0) := by
  induction h with
  --> ⊢ Gen m n (0 - 1) ((m.a p) m.Ψ) ∧ (0 = 0 → (m.a p) m.Ψ = 0)
  | vac => rw [v p hp]; /-> ⊢ Gen m n (0 - 1) 0 ∧ (0 = 0 → 0 = 0) -/ exact ⟨.zero _, fun _ => rfl⟩
  --> ⊢ Gen m n (k✝ - 1) ((m.a p) 0) ∧ (k✝ = 0 → (m.a p) 0 = 0)
  | zero => rw [map_zero]; /-> ⊢ Gen m n (k✝ - 1) 0 ∧ (k✝ = 0 → 0 = 0) -/ exact ⟨.zero _, fun _ => rfl⟩
  --> c : ℝ;  a✝¹ : Gen m n k✝ Φ✝;  a✝ : Gen m n k✝ Φ'✝
  --> a : Gen m n (k✝ - 1) ((m.a p) Φ✝) ∧ (k✝ = 0 → (m.a p) Φ✝ = 0)
  --> b : Gen m n (k✝ - 1) ((m.a p) Φ'✝) ∧ (k✝ = 0 → (m.a p) Φ'✝ = 0)
  --> ⊢ Gen m n (k✝ - 1) ((m.a p) (c • Φ✝ + Φ'✝)) ∧ (k✝ = 0 → (m.a p) (c • Φ✝ + Φ'✝) = 0)
  | step c _ _ a b => rw [map_add, map_smul]; /-> ⊢ Gen m n (k✝ - 1) (c • (m.a p) Φ✝ + (m.a p) Φ'✝) ∧ (k✝ = 0 → c • (m.a p) Φ✝ + (m.a p) Φ'✝ = 0) -/ exact ⟨a.1.step c b.1, fun h => by simp [a.2 h, b.2 h]⟩
  | @cr k _ _ hq g a =>
    --> hq : p✝ < n;  g : Gen m n k Φ✝;  a : Gen m n (k - 1) ((m.a p) Φ✝) ∧ (k = 0 → (m.a p) Φ✝ = 0)
    --> ⊢ Gen m n (k + 1 - 1) ((m.a p) ((m.c p✝) Φ✝)) ∧ (k + 1 = 0 → (m.a p) ((m.c p✝) Φ✝) = 0)
    rw [m.ac, sub_eq_add_neg, ← neg_one_smul ℝ (m.c _ _)]; refine ⟨g.step _ (Gen.smul ?_ _), by simp⟩
    --> ⊢ Gen m n k ((m.c p✝) ((m.a p) Φ✝))
    rcases k with _ | k; rw [a.2 rfl, map_zero]; exact .zero _; /-> g : Gen m n (k + 1) Φ✝;  a : Gen m n (k + 1 - 1) ((m.a p) Φ✝) ∧ (k + 1 = 0 → (m.a p) Φ✝ = 0)  ⊢ Gen m n (k + 1) ((m.c p✝) ((m.a p) Φ✝)) -/ exact a.1.cr hq
structure Orbs (m : CAR FV) (n : ℕ) (φ : ℕ → Pt → ℂ) : Prop where
  hom : Hom 0 m.Ψ
  tame : ∀ i, Tame (φ i)
  link : ∀ i < n, m.a i = An (φ i) ∧ m.c i = add (φ i)
variable (O : Orbs m n φ)
include O
theorem Orbs.vac (p) (hp : p < n) : m.a p m.Ψ = 0 := by
  ext k z; /-> k : ℕ;  z : Fin k → Pt  ⊢ Vec.part ((m.a p) m.Ψ) k z = Vec.part 0 k z -/ simp [(O.link p hp).1, An, part_remove _ (O.tame p).cj, lower, O.hom (k + 1) (by omega)]
theorem Orbs.gen (h : Gen m n k Φ) : Hom k Φ ∧ ∀ j y z, Φ.part (j + 1) (Fin.cons y z) = ∑ p ∈ range n, φ p y * (m.a p Φ).part j z := by
  induction h with
  --> ⊢ Hom 0 m.Ψ ∧ ∀ (j : ℕ) (y : Pt) (z : Fin j → Pt), Vec.part m.Ψ (j + 1) (Fin.cons y z) = ∑ p ∈ range n, φ p y * Vec.part ((m.a p) m.Ψ) j z
  | vac => exact ⟨O.hom, fun j y z => by rw [O.hom _ (by omega), sum_eq_zero fun p hp => by simp [O.vac p (mem_range.1 hp)]]; /-> j : ℕ;  y : Pt;  z : Fin j → Pt  ⊢ 0 (Fin.cons y z) = 0 -/ rfl⟩
  --> ⊢ Hom k✝ 0 ∧ ∀ (j : ℕ) (y : Pt) (z : Fin j → Pt), Vec.part 0 (j + 1) (Fin.cons y z) = ∑ p ∈ range n, φ p y * Vec.part ((m.a p) 0) j z
  | zero => exact ⟨fun _ _ => rfl, by simp⟩
  | step c _ _ a b =>
    --> c : ℝ;  a✝¹ : Gen m n k✝ Φ✝;  a✝ : Gen m n k✝ Φ'✝
    --> a : Hom k✝ Φ✝ ∧ ∀ (j : ℕ) (y : Pt) (z : Fin j → Pt), Vec.part Φ✝ (j + 1) (Fin.cons y z) = ∑ p ∈ range n, φ p y * Vec.part ((m.a p) Φ✝) j z
    --> b : Hom k✝ Φ'✝ ∧ ∀ (j : ℕ) (y : Pt) (z : Fin j → Pt), Vec.part Φ'✝ (j + 1) (Fin.cons y z) = ∑ p ∈ range n, φ p y * Vec.part ((m.a p) Φ'✝) j z
    --> ⊢ Hom k✝ (c • Φ✝ + Φ'✝) ∧ ∀ (j : ℕ) (y : Pt) (z : Fin j → Pt), Vec.part (c • Φ✝ + Φ'✝) (j + 1) (Fin.cons y z) = ∑ p ∈ range n, φ p y * Vec.part ((m.a p) (c • Φ✝ + Φ'✝)) j z
    exact ⟨fun j h => by ext; simp [a.1 j h, b.1 j h], fun j y z => by simp [a.2, b.2, mul_add, sum_add_distrib, mul_sum, mul_left_comm]⟩
  | @cr k Φ q hq _ a =>
    --> q : ℕ;  hq : q < n
    --> a : Hom k Φ ∧ ∀ (j : ℕ) (y : Pt) (z : Fin j → Pt), Vec.part Φ (j + 1) (Fin.cons y z) = ∑ p ∈ range n, φ p y * Vec.part ((m.a p) Φ) j z
    --> ⊢ Hom (k + 1) ((m.c q) Φ) ∧ ∀ (j : ℕ) (y : Pt) (z : Fin j → Pt), Vec.part ((m.c q) Φ) (j + 1) (Fin.cons y z) = ∑ p ∈ range n, φ p y * Vec.part ((m.a p) ((m.c q) Φ)) j z
    refine ⟨(O.link q hq).2 ▸ a.1.cr (O.tame q), fun j y z => ?_⟩
    --> j : ℕ;  y : Pt;  z : Fin j → Pt
    simp only [m.ac, part_sub, part_smul, mul_sub, sum_sub_distrib]
    --> ⊢ … = ∑ x ∈ range n, φ x y * (↑(dl x q) * Vec.part Φ j z) - ∑ x ∈ range n, φ x y * Vec.part ((m.c q) ((m.a x) Φ)) j z
    rw [sum_eq_single_of_mem q (mem_range.2 hq) fun p _ h => by simp [dl, h], (O.link q hq).2, part_add_succ _ (O.tame q)]
    --> ⊢ raise (φ q) (Vec.part Φ j) (Fin.cons y z) = φ q y * (↑(dl q q) * Vec.part Φ j z) - ∑ x ∈ range n, φ x y * Vec.part ((add (φ q)) ((m.a x) Φ)) j z
    rcases j with _ | j
    --> z : Fin 0 → Pt
    --> ⊢ raise (φ q) (Vec.part Φ 0) (Fin.cons y z) = φ q y * (↑(dl q q) * Vec.part Φ 0 z) - ∑ x ∈ range n, φ x y * Vec.part ((add (φ q)) ((m.a x) Φ)) 0 z
    · simp [raise_cons, part_add_zero _ (O.tame q), dl]
    --> z : Fin (j + 1) → Pt
    --> ⊢ raise (φ q) (Vec.part Φ (j + 1)) (Fin.cons y z) = φ q y * (↑(dl q q) * Vec.part Φ (j + 1) z) - ∑ x ∈ range n, φ x y * Vec.part ((add (φ q)) ((m.a x) Φ)) (j + 1) z
    · rw [(Φ.anti _).raise_cons]; simp only [a.2, part_add_succ _ (O.tame q), raise, tensor, mul_sum]
      --> ⊢ φ q y * Vec.part Φ (j + 1) z - ∑ x, ∑ i ∈ range n, parity (Equiv.swap 0 x) * (φ q ((z ∘ ⇑(Equiv.swap 0 x)) 0) * (φ i y * Vec.part ((m.a i) Φ) j (Fin.tail (z ∘ ⇑(Equiv.swap 0 x))))) = … - ∑ x ∈ range n, ∑ i, φ x y * (parity (Equiv.swap 0 i) * (φ q ((z ∘ ⇑(Equiv.swap 0 i)) 0) * Vec.part ((m.a x) Φ) j (Fin.tail (z ∘ ⇑(Equiv.swap 0 i)))))
      rw [sum_comm]; /-> ⊢ φ q y * Vec.part Φ (j + 1) z - ∑ y_1 ∈ range n, ∑ x, parity (Equiv.swap 0 x) * (φ q ((z ∘ ⇑(Equiv.swap 0 x)) 0) * (φ y_1 y * Vec.part ((m.a y_1) Φ) j (Fin.tail (z ∘ ⇑(Equiv.swap 0 x))))) = … -/ simp [dl, mul_left_comm]
theorem Orbs.lip (L : ∀ i < n, Lip (φ i)) (h : Gen m n k Φ) : Lip (Φ.part k) := by
  induction k generalizing Φ with
  --> h : Gen m n 0 Φ  ⊢ Lip (Vec.part Φ 0)
  | zero => constructor <;> exact ⟨fun _ => ⟨0, fun x y => by simp [Subsingleton.elim x y]⟩⟩
  | succ k ih =>
    --> ih : ∀ {Φ : FV}, Gen m n k Φ → Lip (Vec.part Φ k);  h : Gen m n (k + 1) Φ  ⊢ Lip (Vec.part Φ (k + 1))
    have := Lip.sum (s := range n) fun p hp => (L p (mem_range.1 hp)).tensor (ih (h.an O.vac (mem_range.1 hp)).1)
    --> this : Lip fun x => ∑ i ∈ range n, φ i x.1 * Vec.part ((m.a i) Φ) k x.2
    simp only [← (O.gen h).2] at this
    --> this : Lip fun x => Vec.part Φ (k + 1) (Fin.cons x.1 x.2)
    have P := Proper.equiv (Fin.consEquivL ℝ fun _ : Fin (k + 1) => Pt).symm
    --> P : Proper ⇑(Fin.consEquivL ℝ fun x => Pt).symm
    have e : Φ.part (k + 1) = fun x => Φ.part (k + 1) (Fin.cons (x 0) (Fin.tail x)) := by simp
    rw [e]; /-> ⊢ Lip fun x => Vec.part Φ (k + 1) (Fin.cons (x 0) (Fin.tail x)) -/ exact ⟨this.1.comp P, this.2.comp P⟩
omit O in
theorem gram_ex {X ι : Type} [MeasureSpace X] [SigmaFinite (volume : Measure X)] {s : Finset ι} {f : ι → X → ℂ} (hf : ∀ i, Tame (f i)) {v} (hv : BddR v)
    {M : ι → ι → ℝ} (hM : ∀ i ∈ s, ∀ j ∈ s, ip (f i) (fun x => v x * f j x) = M i j) {u : ι → FV} (hu : ∀ i ∈ s, Hom k (u i)) :
    ex (fun p : X × (Fin k → Pt) => v p.1) (fun p => ∑ i ∈ s, f i p.1 * (u i).part k p.2) / k.factorial = ∑ i ∈ s, ∑ j ∈ s, M i j * ⟪u i, u j⟫ := by
  rw [ex_tensor (fun i _ => hf i) (fun i _ => (u i).tame k) hv]; simp only [sum_div]
  --> ⊢ ∑ x ∈ s, ∑ i ∈ s, ((ip (f x) fun x => ↑(v x) * f i x) * ip (Vec.part (u x) k) (Vec.part (u i) k)).re / ↑k.factorial = …
  exact sum_congr rfl fun i hi => sum_congr rfl fun j hj => by rw [hM i hi j hj, (hu i hi).inner, Complex.re_ofReal_mul, mul_div_assoc]
theorem Orbs.e1 (h : Gen m n (k + 1) Φ) {v} (hv : BddR v) {M : ℕ → ℕ → ℝ} (hM : ∀ i ∈ range n, ∀ j ∈ range n, ip (φ i) (fun x => v x * φ j x) = M i j) :
    E1 k v Φ = ∑ i ∈ range n, ∑ j ∈ range n, M i j * ⟪m.a i Φ, m.a j Φ⟫ := by
  unfold E1 F1; simp only [(O.gen h).2]; /-> ⊢ (ex (fun p => v p.1) fun p => ∑ p_1 ∈ range n, φ p_1 p.1 * Vec.part ((m.a p_1) Φ) k p.2) / ↑k.factorial = … -/ exact gram_ex O.tame hv hM fun i hi => (O.gen (h.an O.vac (mem_range.1 hi)).1).1
theorem Orbs.e2 (h : Gen m n (k + 2) Φ) {v} (hv : BddR v) {M : ℕ × ℕ → ℕ × ℕ → ℝ}
    (hM : ∀ i ∈ sq2 n, ∀ j ∈ sq2 n, ip (tens (φ i.1) (φ i.2)) (fun x => v x * tens (φ j.1) (φ j.2) x) = M i j) :
    E2 k v Φ = ∑ i ∈ sq2 n, ∑ j ∈ sq2 n, M i j * ⟪m.a i.2 (m.a i.1 Φ), m.a j.2 (m.a j.1 Φ)⟫ := by
  rw [← gram_ex (k := k) (fun i : ℕ × ℕ => (O.tame i.1).tens (O.tame i.2)) hv hM fun i hi => (O.gen ((h.an O.vac (mem_sq2.1 hi).1).1.an O.vac (mem_sq2.1 hi).2).1).1]
  --> ⊢ E2 k v Φ = (ex (fun p => v p.1) fun p => ∑ i ∈ sq2 n, tens (φ i.1) (φ i.2) p.1 * Vec.part ((m.a i.2) ((m.a i.1) Φ)) k p.2) / ↑k.factorial
  refine congrArg (ex _ · / _) (funext fun p => ?_)
  --> p : (Pt × Pt) × (Fin k → Pt)
  --> ⊢ F2 k Φ p = ∑ i ∈ sq2 n, tens (φ i.1) (φ i.2) p.1 * Vec.part ((m.a i.2) ((m.a i.1) Φ)) k p.2
  rw [F2, (O.gen h).2, sum_sq2]; refine sum_congr rfl fun i hi => ?_
  --> i : ℕ;  hi : i ∈ range n
  --> ⊢ φ i p.1.1 * Vec.part ((m.a i) Φ) (k + 1) (Fin.cons p.1.2 p.2) = ∑ j ∈ range n, tens (φ (i, j).1) (φ (i, j).2) p.1 * Vec.part ((m.a (i, j).2) ((m.a (i, j).1) Φ)) k p.2
  rw [(O.gen (h.an O.vac (mem_range.1 hi)).1).2, mul_sum]; /-> ⊢ ∑ i_1 ∈ range n, φ i p.1.1 * (φ i_1 p.1.2 * Vec.part ((m.a i_1) ((m.a i) Φ)) k p.2) = … -/ simp only [tens, mul_assoc]
theorem Orbs.kin (h : Gen m n (k + 1) Φ) {A B Z : ℕ → Pt → ℂ} (tA : ∀ i, Tame (A i)) (tB : ∀ i, Tame (B i)) (tZ : ∀ i, Tame (Z i))
    (D : ∀ i z, Der (fun x => φ i (x, z)) (fun x => A i (x, z)) fun x => B i (x, z))
    (DZ : ∀ i x z, |z| ≠ 2.1 → HasDerivAt (fun t => φ i (x, z + t)) (Z i (x, z)) 0) {a b c : ℕ → ℕ → ℝ}
    (ha : ∀ i ∈ range n, ∀ j ∈ range n, ip (A i) (A j) = a i j) (hb : ∀ i ∈ range n, ∀ j ∈ range n, ip (B i) (B j) = b i j)
    (hc : ∀ i ∈ range n, ∀ j ∈ range n, ip (Z i) (Z j) = c i j) :
    Kin (k + 1) Φ = ∑ i ∈ range n, ∑ j ∈ range n, (750 * (a i j + b i j) + c i j / 2) * ⟪m.a i Φ, m.a j Φ⟫ := by
  let G (A : ℕ → Pt → ℂ) (p : Pt × (Fin k → Pt)) := ∑ i ∈ range n, A i p.1 * (m.a i Φ).part k p.2
  have T {A : ℕ → Pt → ℂ} (t : ∀ i, Tame (A i)) : Integrable fun p => ‖G A p‖ ^ 2 := (Tame.sum fun i _ => (t i).prod (Vec.tame _ _)).sq
  have I {A : ℕ → Pt → ℂ} (t : ∀ i, Tame (A i)) {a : ℕ → ℕ → ℝ} (ha : ∀ i ∈ range n, ∀ j ∈ range n, ip (A i) (A j) = a i j) :
      (∫ p, ‖G A p‖ ^ 2) / k.factorial = ∑ i ∈ range n, ∑ j ∈ range n, a i j * ⟪m.a i Φ, m.a j Φ⟫ := by
    rw [← gram_ex (k := k) t (.const 1) (M := a) (by simpa using ha) fun i hi => (O.gen (h.an O.vac (mem_range.1 hi)).1).1, ex_const, one_mul]; /-> ⊢ … = (nsq fun p => ∑ i ∈ range n, A i p.1 * Vec.part ((m.a i) Φ) k p.2) / ↑k.factorial -/ rfl
  have ae : ∀ᵐ p : Pt × (Fin k → Pt), 750 * (‖G A p‖ ^ 2 + ‖G B p‖ ^ 2) + ‖G Z p‖ ^ 2 / 2 = kin1 (fun y => F1 k Φ (y, p.2)) p.1 := by
    have z : ∀ᵐ z : ℝ, |z| ≠ 2.1 := by
      filter_upwards [volume.ae_ne 2.1, volume.ae_ne (-2.1)] with z a b h; /-> ha : ∀ i ∈ range n, ∀ j ∈ range n, ip (A i) (A j) = ↑(a✝ i j);  hb : ∀ i ∈ range n, ∀ j ∈ range n, ip (B i) (B j) = ↑(b✝ i j);  z : ℝ;  a : z ≠ 2.1;  b : z ≠ -2.1;  h : |z| = 2.1  ⊢ False -/ rcases (abs_eq (by norm_num)).1 h with h | h <;> contradiction
    refine (Measure.quasiMeasurePreserving_fst.ae (Measure.quasiMeasurePreserving_snd.ae z)).mono fun ⟨⟨x, z⟩, y⟩ hz => ?_
    --> x✝ : (ℂ × ℝ) × (Fin k → Pt);  x : ℂ;  z : ℝ;  y : Fin k → Pt;  hz : |((x, z), y).1.2| ≠ 2.1
    --> ⊢ 750 * (‖G A ((x, z), y)‖ ^ 2 + ‖G B ((x, z), y)‖ ^ 2) + ‖G Z ((x, z), y)‖ ^ 2 / 2 = kin1 (fun y_1 => F1 k Φ (y_1, ((x, z), y).2)) ((x, z), y).1
    have d1 (v : ℂ) : lineDeriv ℝ (fun w => F1 k Φ (w, y)) (x, z) (v, 0) = _ :=
      Eq.trans (by simp [lineDeriv, F1, (O.gen h).2]) (HasDerivAt.fun_sum (u := range n) fun i _ => (D i z x v).mul_const ((m.a i Φ).part k y)).deriv
    --> d1 : ∀ (v : ℂ), lineDeriv ℝ (fun w => F1 k Φ (w, y)) (x, z) (v, 0) = ∑ i ∈ range n, ((starRingEnd ℂ) v * ((fun x => A i (x, z)) x - x / 2 * (fun x => φ i (x, z)) x) + v * ((starRingEnd ℂ) x / 2 * (fun x => φ i (x, z)) x - (fun x => B i (x, z)) x)) * Vec.part ((m.a i) Φ) k y
    have d2 : lineDeriv ℝ (fun w => F1 k Φ (w, y)) (x, z) (0, 1) = G Z ((x, z), y) :=
      Eq.trans (by simp [lineDeriv, F1, (O.gen h).2]) (HasDerivAt.fun_sum (u := range n) fun i _ => (DZ i x z hz).mul_const ((m.a i Φ).part k y)).deriv
    have e : opA (fun w => F1 k Φ (w, y)) (x, z) = G A ((x, z), y) ∧ opB (fun w => F1 k Φ (w, y)) (x, z) = G B ((x, z), y) := by
      simp only [opA, opB, d1]; simp only [F1, (O.gen h).2, G, mul_sum, ← sum_add_distrib, ← sum_sub_distrib, map_one, Complex.conj_I]
      constructor <;> exact sum_congr rfl fun _ _ => by ring_nf; simp only [Complex.I_sq]; ring
    simp only [kin1, e, d2]
  have i1 := ((T tA).fun_add (T tB)).const_mul 750; have i2 := (T tZ).div_const 2
  --> i1 : Integrable (fun x => 750 * (‖G A x‖ ^ 2 + ‖G B x‖ ^ 2)) volume
  --> i2 : Integrable (fun x => ‖G Z x‖ ^ 2 / 2) volume
  rw [Kin_eq ((i1.fun_add i2).congr ae), ← integral_congr_ae ae, integral_add i1 i2, integral_const_mul, integral_add (T tA) (T tB), integral_div]
  --> ⊢ (750 * ((∫ (a : Pt × (Fin k → Pt)), ‖G A a‖ ^ 2) + ∫ (a : Pt × (Fin k → Pt)), ‖G B a‖ ^ 2) + (∫ (a : Pt × (Fin k → Pt)), ‖G Z a‖ ^ 2) / 2) / ↑k.factorial = …
  simp only [add_mul, mul_assoc, div_mul_eq_mul_div, sum_add_distrib, ← mul_sum, ← sum_div, ← I tA ha, ← I tB hb, ← I tZ hc]; /-> ⊢ … = 750 * ((∫ (a : Pt × (Fin k → Pt)), ‖G A a‖ ^ 2) / ↑k.factorial + (∫ (a : Pt × (Fin k → Pt)), ‖G B a‖ ^ 2) / ↑k.factorial) + (∫ (a : Pt × (Fin k → Pt)), ‖G Z a‖ ^ 2) / ↑k.factorial / 2 -/ ring
theorem Orbs.exists_cid (hn : 40 ≤ n) (v : ∀ p, m.a p m.Ψ = 0) {t : ℕ → ℕ → ℕ → ℕ → ℝ} (t1 : ∀ i j a b, t i j a b = -t j i a b) (t2 : ∀ i j a b, t i j a b = -t i j b a) :
    ∃ Φ, Gen m n 40 Φ ∧ ⟪Φ, Φ⟫ = dN n t ∧ (∀ p < n, ∀ q < n, ⟪m.a p Φ, m.a q Φ⟫ = dγ n t p q) ∧
      ∀ p < n, ∀ q ≤ p, ∀ r ≤ p, ∀ s ≤ p, ⟪m.a q (m.a p Φ), m.a s (m.a r Φ)⟫ = dΓ n t p q r s := by
  have det (k) : k ≤ n → ∃ Ω, Gen m n k Ω ∧ ⟪Ω, Ω⟫ = 1 ∧ (∀ a, k ≤ a → m.a a Ω = 0) ∧ ∀ i < k, m.c i Ω = 0 := by
    induction k with
    --> ⊢ 0 ≤ n → ∃ Ω, Gen m n 0 Ω ∧ ⟪Ω, Ω⟫ = 1 ∧ (∀ (a : ℕ), 0 ≤ a → (m.a a) Ω = 0) ∧ ∀ i < 0, (m.c i) Ω = 0
    | zero => exact fun _ => ⟨_, .vac, m.normal, fun a _ => v a, by simp⟩
    | succ k ih =>
      --> ih : k ≤ n → ∃ Ω, Gen m n k Ω ∧ ⟪Ω, Ω⟫ = 1 ∧ (∀ (a : ℕ), k ≤ a → (m.a a) Ω = 0) ∧ ∀ i < k, (m.c i) Ω = 0
      --> ⊢ k + 1 ≤ n → ∃ Ω, Gen m n (k + 1) Ω ∧ ⟪Ω, Ω⟫ = 1 ∧ (∀ (a : ℕ), k + 1 ≤ a → (m.a a) Ω = 0) ∧ ∀ i < k + 1, (m.c i) Ω = 0
      intro h; obtain ⟨Ω, g, N, a, c⟩ := ih (by omega)
      --> h : k + 1 ≤ n;  Ω : FV;  g : Gen m n k Ω;  N : ⟪Ω, Ω⟫ = 1;  a : ∀ (a : ℕ), k ≤ a → (m.a a) Ω = 0
      --> c : ∀ i < k, (m.c i) Ω = 0
      refine ⟨_, g.cr h, by rw [m.inner_c, N, a k le_rfl]; simp [dl], fun p hp => by rw [m.ac, a p (by omega), dl, if_neg (by omega)]; simp, fun i hi => ?_⟩
      --> i : ℕ;  hi : i < k + 1  ⊢ (m.c i) ((m.c k) Ω) = 0
      rcases Nat.lt_succ_iff_lt_or_eq.1 hi with h | rfl; rw [m.cc, c i h]; simp; /-> ih : i ≤ n → ∃ Ω, Gen m n i Ω ∧ ⟪Ω, Ω⟫ = 1 ∧ (∀ (a : ℕ), i ≤ a → (m.a a) Ω = 0) ∧ ∀ i_1 < i, (m.c i_1) Ω = 0;  h : i + 1 ≤ n;  g : Gen m n i Ω;  a : ∀ (a : ℕ), i ≤ a → (m.a a) Ω = 0;  c : ∀ i_1 < i, (m.c i_1) Ω = 0;  hi : i < i + 1  ⊢ (m.c i) ((m.c i) Ω) = 0 -/ exact eq_zero_of_neg (m.cc ..)
  obtain ⟨Ω, g, N, a, c⟩ := det 40 hn
  --> Ω : FV;  g : Gen m n 40 Ω;  N : ⟪Ω, Ω⟫ = 1;  a : ∀ (a : ℕ), 40 ≤ a → (m.a a) Ω = 0
  --> c : ∀ i < 40, (m.c i) Ω = 0
  exact ⟨_, g.add ((Gen.sum fun a ha => (Gen.sum fun b hb => ((Gen.sum fun i hi => ((Gen.sum fun j hj =>
    ((g.smul _).an O.vac ((mem_range.1 hj).trans_le hn)).1).an O.vac ((mem_range.1 hi).trans_le hn)).1).smul _).cr (mem_Ico.1 hb).2).cr (mem_Ico.1 ha).2).smul _),
    cid_rdm n t { m with Ψ := Ω, normal := N } a c t1 t2⟩
omit O

theorem lip_Lan (a b) : Lip (Lan a b) := by
  have M {f g : ℂ → ℂ} (hf : Tempered f) (hg : Tempered g) : Tempered fun z => f z * g z := by
    have := (((Tempered.clm Complex.reCLM).comp hf).smul hg).add (((Tempered.clm Complex.imCLM).comp hf).smul
      ((Tempered.clm (ContinuousLinearMap.mul ℝ ℂ Complex.I)).comp hg))
    --> this : Tempered fun x => Complex.reCLM (f x) • g x + Complex.imCLM (f x) • ((ContinuousLinearMap.mul ℝ ℂ) Complex.I) (g x)
    simpa [← mul_assoc, ← add_mul] using this
  have P {f : ℂ → ℂ} (hf : Tempered f) (k : ℕ) : Tempered fun z => f z ^ k := by
    induction k with
    --> ⊢ Tempered fun z => f z ^ 0
    | zero => simpa using Tempered.const (1 : ℂ)
    --> ih : Tempered fun z => f z ^ k  ⊢ Tempered fun z => f z ^ (k + 1)
    | succ k ih => simpa only [pow_succ] using M ih hf
  have L : Tempered (LP a b) := Tempered.sum _ fun _ _ => M (.const _) (M (P .id _) (P (Tempered.clm Complex.conjCLE.toContinuousLinearMap) _))
  have G : Trial g0 := (Trial.gaussian .id (by norm_num)).div_const _
  simp only [Lip, Lan, Complex.re_mul_ofReal, Complex.im_mul_ofReal]
  --> ⊢ (Trial fun x => (LP a b x).re * g0 x) ∧ Trial fun x => (LP a b x).im * g0 x
  exact ⟨G.tempered_mul ((Tempered.clm Complex.reCLM).comp L), G.tempered_mul ((Tempered.clm Complex.imCLM).comp L)⟩
theorem lip_bz {K s} {c : ℕ → ℝ} (h : ∑ k ∈ range K, c k * nrm (2 * k + s) = 0) : Lip (bz (zf K s c)) := by
  refine ⟨?_, Trial.zero⟩
  --> ⊢ Trial fun x => (bz (zf K s c) x).re
  let b : ContDiffBump (0 : ℝ) := ⟨3, 4, by norm_num, by norm_num⟩
  have T : Tempered fun z : ℝ => zf K s c (max (-2.1) (min 2.1 z)) := by unfold zf cm cs; /-> ⊢ Tempered fun z => ∑ k ∈ range K, c k * (nrm (2 * k + s) * Real.cos (↑(2 * k + s) * (π * (max (-2.1) (min 2.1 z) / 4.2 + 1 / 2)))) -/ fun_prop
  refine Eq.subst (motive := Trial) (funext fun z => ?_) ((Test.trial ⟨b.contDiff, b.hasCompactSupport⟩).mul_tempered T)
  --> z : ℝ  ⊢ ↑b z * zf K s c (max (-2.1) (min 2.1 z)) = (bz (zf K s c) z).re
  rw [bz, Complex.ofReal_re]; rcases bx_cases z with k | k <;> rw [k.1]
  --> k : bx z = 1 ∧ |z| ≤ 2.1  ⊢ ↑b z * zf K s c (max (-2.1) (min 2.1 z)) = 1 * zf K s c z
  · rw [b.one_of_mem_closedBall (by simp [b]; linarith [k.2]), min_eq_right (abs_le.1 k.2).2, max_eq_right (abs_le.1 k.2).1]
  --> k : bx z = 0 ∧ 2.1 ≤ |z|  ⊢ ↑b z * zf K s c (max (-2.1) (min 2.1 z)) = 0 * zf K s c z
  rw [zero_mul]; refine mul_eq_zero_of_right _ ?_
  --> ⊢ zf K s c (max (-2.1) (min 2.1 z)) = 0
  rcases le_abs.1 k.2 with k | k
  --> k : 2.1 ≤ z
  · rw [min_eq_left k, max_eq_right (by norm_num), ← zero_mul ((-1) ^ s), ← h, sum_mul]
    --> ⊢ zf K s c 2.1 = ∑ i ∈ range K, c i * nrm (2 * i + s) * (-1) ^ s
    exact sum_congr rfl fun k _ => by rw [cm, cs, show π * (2.1 / 4.2 + 1 / 2) = π by ring, Real.cos_nat_mul_pi]; /-> k : ℕ;  x✝ : k ∈ range K  ⊢ c k * (nrm (2 * k + s) * (-1) ^ (2 * k + s)) = c k * nrm (2 * k + s) * (-1) ^ s -/ simp [pow_add, mul_assoc]
  --> k : 2.1 ≤ -z
  · rw [max_eq_left (min_le_of_right_le (by linarith)), ← h]; /-> ⊢ zf K s c (-2.1) = ∑ k ∈ range K, c k * nrm (2 * k + s) -/ exact sum_congr rfl fun k _ => by norm_num [cm, cs]
def sm (k : ℕ) (z : ℝ) : ℝ := -(nrm k * (k * π / 4.2)) * Real.sin (k * (π * (z / 4.2 + 1 / 2)))
@[fun_prop] theorem sm_cont (k) : Continuous (sm k) := by unfold sm; /-> ⊢ Continuous fun z => -(nrm k * (↑k * π / 4.2)) * Real.sin (↑k * (π * (z / 4.2 + 1 / 2))) -/ fun_prop
def zd (K s : ℕ) (c : ℕ → ℝ) (z : ℝ) : ℝ := ∑ k ∈ range K, c k * sm (2 * k + s) z
@[fun_prop] theorem zd_cont (K s c) : Continuous (zd K s c) := by unfold zd; /-> ⊢ Continuous fun z => ∑ k ∈ range K, c k * sm (2 * k + s) z -/ fun_prop
theorem der_bz (K s c) {z : ℝ} (h : |z| ≠ 2.1) : HasDerivAt (fun t => bz (zf K s c) (z + t)) (bz (zd K s c) z) 0 := by
  refine HasDerivAt.comp_const_add z 0 ?_; rw [add_zero]
  --> ⊢ HasDerivAt (bz (zf K s c)) (bz (zd K s c) z) z
  have D : HasDerivAt (zf K s c) (zd K s c z) z := HasDerivAt.fun_sum fun k _ => HasDerivAt.const_mul _
    (((((((hasDerivAt_id' z).div_const _).add_const _).const_mul _).const_mul _).cos.const_mul _).congr_deriv (by rw [sm]; /-> k : ℕ;  x✝ : k ∈ range K  ⊢ nrm (2 * k + s) * (-Real.sin (↑(2 * k + s) * (π * (z / 4.2 + 1 / 2))) * (↑(2 * k + s) * (π * (1 / 4.2)))) = -(nrm (2 * k + s) * (↑(2 * k + s) * π / 4.2)) * Real.sin (↑(2 * k + s) * (π * (z / 4.2 + 1 / 2))) -/ ring))
  refine (D.const_mul (bx z)).ofReal_comp.congr_of_eventuallyEq ?_
  --> ⊢ bz (zf K s c) =ᶠ[𝓝 z] fun y => ↑(bx z * zf K s c y)
  have e : ∀ᶠ y in 𝓝 z, 0 < (|y| - 2.1) * (|z| - 2.1) :=
    (Continuous.tendsto (by fun_prop) z).eventually (lt_mem_nhds (mul_self_pos.2 (sub_ne_zero.2 h)))
  filter_upwards [e] with y hy
  --> y : ℝ;  hy : 0 < (|y| - 2.1) * (|z| - 2.1)  ⊢ bz (zf K s c) y = ↑(bx z * zf K s c y)
  rcases bx_cases y with a | a <;> rcases bx_cases z with b | b <;> rw [bz, a.1, b.1] <;> exfalso <;> nlinarith [a.2, b.2]
theorem zi_zd (K c c') {s s'} (hs : s < 2) (hs' : s' < 2) : zi (fun z => zd K s c z * zd K s' c' z) =
    if s = s' then ∑ k ∈ range K, ((2 * k + s : ℕ) * π / 4.2) ^ 2 * (c k * c' k) else 0 := by
  have e (p q) : zi (fun z => sm p z * sm q z) = if p = q then (p * π / 4.2) ^ 2 else 0 := by
    trans p * π / 4.2 * (q * π / 4.2) * (zi (fun z => cm p z * cm q z) + -(nrm p * nrm q) * mo (fun _ => 1) (p + q))
    --> ⊢ (zi fun z => sm p z * sm q z) = ↑p * π / 4.2 * (↑q * π / 4.2) * ((zi fun z => cm p z * cm q z) + -(nrm p * nrm q) * mo (fun x => 1) (p + q))
    · rw [mo, ← zi_cmul, ← zi_add (by fun_prop) (by fun_prop), ← zi_cmul]
      --> ⊢ (zi fun z => sm p z * sm q z) = zi fun z => ↑p * π / 4.2 * (↑q * π / 4.2) * (cm p z * cm q z + -(nrm p * nrm q) * (1 * cs (p + q) z))
      exact zi_congr fun z => by simp only [sm, cm, cs, Nat.cast_add, add_mul, Real.cos_add]; /-> z : ℝ  ⊢ (long) -/ ring
    --> ⊢ ↑p * π / 4.2 * (↑q * π / 4.2) * ((zi fun z => cm p z * cm q z) + -(nrm p * nrm q) * mo (fun x => 1) (p + q)) = …
    rw [zi_cm, zi_cs]; by_cases h : p = 0; /-> h : p = 0  ⊢ ↑p * π / 4.2 * (↑q * π / 4.2) * ((if p = q then 1 else 0) + -(nrm p * nrm q) * if p + q = 0 then 4.2 else 0) = … -/ simp [h]
    --> h : ¬p = 0
    --> ⊢ ↑p * π / 4.2 * (↑q * π / 4.2) * ((if p = q then 1 else 0) + -(nrm p * nrm q) * if p + q = 0 then 4.2 else 0) = …
    rw [if_neg (by omega : ¬p + q = 0)]; split_ifs with h; subst h; ring; /-> h : ¬p = q  ⊢ ↑p * π / 4.2 * (↑q * π / 4.2) * (0 + -(nrm p * nrm q) * 0) = 0 -/ ring
  simp only [zd, sum_mul, mul_assoc]; rw [zi_sum _ (by fun_prop)]
  --> ⊢ (∑ i ∈ range K, c i * zi fun z => sm (2 * i + s) z * ∑ k ∈ range K, c' k * sm (2 * k + s') z) = …
  simp only [mul_sum, mul_left_comm (sm _ _) (c' _)]; simp (disch := intro; fun_prop) only [zi_sum, e, show ∀ a b, 2 * a + s = 2 * b + s' ↔ s = s' ∧ a = b by omega]
  --> ⊢ (∑ x ∈ range K, c x * ∑ x_1 ∈ range K, c' x_1 * if s = s' ∧ x = x_1 then (↑(2 * x + s) * π / 4.2) ^ 2 else 0) = …
  by_cases h : s = s'; swap; /-> h : ¬s = s' -/ simp [h]
  --> h : s = s'
  rw [if_pos h]; /-> ⊢ (∑ x ∈ range K, c x * ∑ x_1 ∈ range K, c' x_1 * if s = s' ∧ x = x_1 then (↑(2 * x + s) * π / 4.2) ^ 2 else 0) = ∑ k ∈ range K, (↑(2 * k + s) * π / 4.2) ^ 2 * (c k * c' k) -/ exact sum_congr rfl fun k hk => by simp [h, hk, -mem_range]; /-> k : ℕ;  hk : k ∈ range K  ⊢ c k * (c' k * ((2 * ↑k + ↑s') * π / 4.2) ^ 2) = ((2 * ↑k + ↑s') * π / 4.2) ^ 2 * (c k * c' k) -/ ring
end Be
end
end

-- Module Upo
def Upo.Facts : Prop :=
  (((40 : ℕ) ≤ Numerics.«NO») ∧ (∀ «i» : ℕ, «i» < Numerics.«NO» → (((Numerics.«tM» «i») < (14 : ℕ)) ∧ (((Numerics.«tP» «i») < (2 : ℕ)) ∧ (((Numerics.«tR» «i») ≤ (8 : ℕ)) ∧ (((Numerics.«tK» «i») ≤ (100 : ℕ)) ∧ (((Numerics.«tR» «i») ≤ (Numerics.«tRm» (Numerics.«tM» «i»))) ∧ … (the rest restates the numerics in Lean)
section
/-! The orbitals of the upper bound, and their integrals. -/
noncomputable section
namespace Be
open Finset RealInnerProductSpace Numerics
open scoped Real
def tz (i v : ℕ) : ℝ → ℝ := zf 100 (tP i) (tcf i v)
@[fun_prop] theorem tz_cont (i v) : Continuous (tz i v) := zf_cont ..
def φu (i : ℕ) (x : Pt) : ℂ := ∑ v ∈ range 8, orb v (v + tM i) (tz i v) x
theorem tame_φu (i) : Tame (φu i) := .sum fun _ _ => tame_orb _ _ (tz_cont _ _)
theorem ip_radial (a : ℕ → ℕ) (c : ℕ → ℝ) (h : ∀ u v, c u ≠ 0 → c v ≠ 0 → a u = a v → u = v) (m m' : ℕ) {f g : ℕ → ℝ → ℝ}
    (hf : ∀ v, Continuous (f v)) (hg : ∀ v, Continuous (g v)) :
    ip (fun x => ∑ v ∈ range 8, c v * orb (a v) (v + m) (f v) x) (fun x => ∑ v ∈ range 8, c v * orb (a v) (v + m') (g v) x) =
      ((if m = m' then ∑ v ∈ range 8, c v ^ 2 * zi fun z => f v z * g v z else 0 : ℝ) : ℂ) := by
  rw [ip_sum_sum (fun _ _ => (tame_orb _ _ (hf _)).const_mul _) fun _ _ => ((tame_orb _ _ (hg _)).const_mul _).1]
  --> ⊢ (∑ i ∈ range 8, ∑ j ∈ range 8, ip (fun x => ↑(c i) * orb (a i) (i + m) (f i) x) fun x => ↑(c j) * orb (a j) (j + m') (g j) x) = …
  simp only [ip_cmul_left, ip_cmul_right, ip_orb, Complex.conj_ofReal]; norm_cast
  --> ⊢ ∑ x ∈ range 8, ∑ x_1 ∈ range 8, c x_1 * (c x * if a x = a x_1 ∧ x + m = x_1 + m' then zi fun z => f x z * g x_1 z else 0) = if m = m' then … else 0
  rw [ite_sum_zero]; refine sum_congr rfl fun u hu => (sum_eq_single_of_mem u hu fun v _ n => ?_).trans (by by_cases e : m = m' <;> simp [e]; /-> u : ℕ;  hu : u ∈ range 8;  e : m = m'  ⊢ c u * (c u * zi fun z => f u z * g u z) = c u ^ 2 * zi fun z => f u z * g u z -/ ring)
  --> u : ℕ;  hu : u ∈ range 8;  v : ℕ;  x✝ : v ∈ range 8;  n : v ≠ u
  --> ⊢ c v * (c u * if a u = a v ∧ u + m = v + m' then zi fun z => f u z * g v z else 0) = 0
  by_cases p : c u = 0; /-> p : c u = 0 -/ simp [p]
  --> p : ¬c u = 0
  by_cases q : c v = 0; /-> q : c v = 0 -/ simp [q]
  --> q : ¬c v = 0
  simp [mt (h u v p q) n.symm]
variable (U : Upo.Facts) {i j : ℕ}
include U
theorem uB (h : i < NO) : tM i < 14 ∧ tP i < 2 ∧ tR i ≤ 8 ∧ tK i ≤ 100 ∧ tR i ≤ tRm (tM i) ∧ tt0 i < tgn (tS i) := U.1.2 i h
theorem tS_iff (hi : i < NO) (hj : j < NO) : tM i = tM j ∧ tP i = tP j ↔ tS i = tS j := by have := uB U hi; have := uB U hj; unfold tS; /-> this✝ : tM i < 14 ∧ tP i < 2 ∧ tR i ≤ 8 ∧ tK i ≤ 100 ∧ tR i ≤ tRm (tM i) ∧ tt0 i < tgn (tS i);  this : tM j < 14 ∧ tP j < 2 ∧ tR j ≤ 8 ∧ tK j ≤ 100 ∧ tR j ≤ tRm (tM j) ∧ tt0 j < tgn (tS j)  ⊢ tM i = tM j ∧ tP i = tP j ↔ 2 * tM i + tP i = 2 * tM j + tP j -/ omega
theorem ip_φu (hi : i < NO) (hj : j < NO) : ip (φu i) (φu j) = dl i j := by
  have a := uB U hi; have b := uB U hj
  --> a : tM i < 14 ∧ tP i < 2 ∧ tR i ≤ 8 ∧ tK i ≤ 100 ∧ tR i ≤ tRm (tM i) ∧ tt0 i < tgn (tS i)
  --> b : tM j < 14 ∧ tP j < 2 ∧ tR j ≤ 8 ∧ tK j ≤ 100 ∧ tR j ≤ tRm (tM j) ∧ tt0 j < tgn (tS j)
  have := ip_radial id (fun _ => 1) (fun _ _ _ _ h => h) (tM i) (tM j) (tz_cont i) (tz_cont j)
  --> this : (ip (fun x => ∑ v ∈ range 8, ↑1 * orb (id v) (v + tM i) (tz i v) x) fun x => ∑ v ∈ range 8, ↑1 * orb (id v) (v + tM j) (tz j v) x) = ↑(if tM i = tM j then ∑ v ∈ range 8, 1 ^ 2 * zi fun z => tz i v z * tz j v z else 0)
  simp only [Complex.ofReal_one, one_mul, one_pow] at this; refine this.trans (congrArg _ ?_)
  --> this : (ip (fun x => ∑ x_1 ∈ range 8, orb (id x_1) (x_1 + tM i) (tz i x_1) x) fun x => ∑ x_1 ∈ range 8, orb (id x_1) (x_1 + tM j) (tz j x_1) x) = ↑(if tM i = tM j then ∑ x ∈ range 8, zi fun z => tz i x z * tz j x z else 0)
  --> ⊢ (if tM i = tM j then ∑ x ∈ range 8, zi fun z => tz i x z * tz j x z else 0) = dl i j
  simp only [tz, zi_zf_zf _ _ _ a.2.1 b.2.1, ← ite_sum_zero, ← ite_and, tS_iff U hi hj]
  --> ⊢ (if tS i = tS j then ∑ x ∈ range 8, ∑ k ∈ range 100, tcf i x k * tcf j x k else 0) = dl i j
  split_ifs with e; swap; /-> e : ¬tS i = tS j  ⊢ 0 = dl i j -/ rw [dl, if_neg (by rintro rfl; /-> hj : i < NO;  b : tM i < 14 ∧ tP i < 2 ∧ tR i ≤ 8 ∧ tK i ≤ 100 ∧ tR i ≤ tRm (tM i) ∧ tt0 i < tgn (tS i);  this : (ip … fun x => ∑ x_1 ∈ range 8, orb (id x_1) (x_1 + tM i) (tz i x_1) x) = ↑(if tM i = tM i then ∑ x ∈ range 8, zi fun z => tz i x z * tz i x z else 0);  e : ¬tS i = tS i  ⊢ False -/ exact e rfl)]
  --> e : tS i = tS j  ⊢ ∑ x ∈ range 8, ∑ k ∈ range 100, tcf i x k * tcf j x k = dl i j
  rw [← QM.sum_range_div_mod 8 100]; simp only [tcf, Nat.div_add_mod, ← e] at b ⊢
  --> b : tM j < 14 ∧ tP j < 2 ∧ tR j ≤ 8 ∧ tK j ≤ 100 ∧ tR j ≤ tRm (tM j) ∧ tt0 j < tgn (tS i)
  --> ⊢ ∑ x ∈ range (8 * 100), tU (tS i) (tt0 i) x * tU (tS i) (tt0 j) x = dl i j
  rw [gramSchmidt (n := tgn (tS i)) (K := 8 * 100) (tC (tS i)) (fun a b => tL (tS i) b a) (tU (tS i)) (fun i hi j hj => by rw [tL, if_pos ⟨hi, by omega⟩])
    (fun i hi k => by rw [tU, if_pos hi]) (U.2.2.1 _ (by unfold tS; omega)) _ a.2.2.2.2.2 _ b.2.2.2.2.2]
  --> ⊢ (if tt0 i = tt0 j then 1 else 0) = dl i j
  exact if_congr ⟨by have := U.2.1 i hi j hj; omega, congrArg _⟩ rfl rfl
theorem lip_φu (hi : i < NO) : Lip (φu i) := Lip.sum fun v _ => (lip_Lan _ _).tensor (lip_bz (by
  --> ⊢ ∑ k ∈ range 100, tcf i v k * nrm (2 * k + tP i) = 0
  have a := uB U hi; rw [show tP i = tS i % 2 by unfold tS; omega]; simp only [tcf]
  --> a : tM i < 14 ∧ tP i < 2 ∧ tR i ≤ 8 ∧ tK i ≤ 100 ∧ tR i ≤ tRm (tM i) ∧ tt0 i < tgn (tS i)
  --> ⊢ ∑ k ∈ range 100, tU (tS i) (tt0 i) (100 * v + k) * nrm (2 * k + tS i % 2) = 0
  have h := a.2.2.2.2.2; generalize tt0 i = t, tS i = g at h
  --> t g : ℕ;  h : t < tgn g  ⊢ ∑ k ∈ range 100, tU g t (100 * v + k) * nrm (2 * k + g % 2) = 0
  induction t using Nat.strong_induction_on with | _ t ih
  --> ih : ∀ m < t, m < tgn g → ∑ k ∈ range 100, tU g m (100 * v + k) * nrm (2 * k + g % 2) = 0
  have c : ∑ k ∈ range 100, tC g t (100 * v + k) * nrm (2 * k + g % 2) = 0 := by
    rw [sum_range_succ', sum_congr rfl (g := fun k => traw g t v (k + 1) * nrm (2 * (k + 1) + g % 2)) fun k hk => by
      --> k : ℕ;  hk : k ∈ range 99
      --> ⊢ tC g t (100 * v + (k + 1)) * nrm (2 * (k + 1) + g % 2) = traw g t v (k + 1) * nrm (2 * (k + 1) + g % 2)
      rw [mem_range] at hk; /-> hk : k < 99 -/ rw [tC, if_neg (by omega), show (100 * v + (k + 1)) / 100 = v by omega, show (100 * v + (k + 1)) % 100 = k + 1 by omega],
      tC, if_pos (by omega), show (100 * v + 0) / 100 = v by omega, mul_zero, zero_add,
      div_mul_cancel₀ _ (by have := nN_pos (g % 2); unfold nrm; positivity), add_neg_cancel]
  rw [sum_congr rfl fun k _ => by rw [tU, if_pos h, div_mul_eq_mul_div, sub_mul, sum_mul], ← sum_div, sum_sub_distrib, c, sum_comm,
    sum_eq_zero fun l hl => by simp only [mul_assoc, ← mul_sum, ih l (mem_range.1 hl) ((mem_range.1 hl).trans h), mul_zero]]; /-> ⊢ (0 - 0) / √(tL g t t) = 0 -/ simp))
theorem tz_eq (hi : i < NO) {v} (hv : v < tR i) : tz i v = zf (tK i) (tP i) (tcf i v) := funext fun z => (sum_subset (f := fun k => tcf i v k * cm (2 * k + tP i) z) (range_mono (uB U hi).2.2.2.1) fun k a b => by
  --> ⊢ tcf i v k * cm (2 * k + tP i) z = 0
  rw [mem_range] at a b; rw [(U.2.2.2.1 i hi v (hv.trans_le (uB U hi).2.2.1) k a).resolve_left (by omega), zero_mul]).symm
theorem φu_eq (hi : i < NO) : φu i = fun x => ∑ v ∈ range (tR i), orb v (v + tM i) (tz i v) x := funext fun x => (sum_subset (range_mono (uB U hi).2.2.1) fun v a b => by
  --> ⊢ orb v (v + tM i) (tz i v) x = 0
  rw [mem_range] at a b
  --> a : v < 8;  b : ¬v < tR i
  rw [orb, bz, tz, zf, sum_eq_zero fun k hk => by rw [(U.2.2.2.1 i hi v a k (mem_range.1 hk)).resolve_left (by omega), zero_mul]]; simp).symm
theorem kin_u {m Φ} (O : Orbs m NO φu) (h : Gen m NO 40 Φ) : Kin 40 Φ = ∑ i ∈ range NO, ∑ j ∈ range NO, (if tS i = tS j then ∑ v ∈ range 8, ∑ k ∈ range 100,
    (750 * (2 * v + 1) + ((2 * k + tP i : ℕ) * π / 4.2) ^ 2 / 2) * (tcf i v k * tcf j v k) else 0) * ⟪m.a i Φ, m.a j Φ⟫ := by
  have T (a : ℕ → ℕ) (c : ℕ → ℝ) {f : ℕ → ℕ → ℝ → ℝ} (hf : ∀ i v, Continuous (f i v)) (i) : Tame fun x => ∑ v ∈ range 8, c v * orb (a v) (v + tM i) (f i v) x :=
    .sum fun _ _ => (tame_orb _ _ (hf _ _)).const_mul _
  refine (O.kin h (T (· - 1) (fun v => √v) tz_cont) (T (· + 1) (fun v => √(v + 1 : ℕ)) tz_cont) (T id (fun _ => 1) fun i v => zd_cont 100 (tP i) (tcf i v))
    (fun i z x w => (HasDerivAt.fun_sum (u := range 8) fun v _ => (der_Lan v (v + tM i) x w).mul_const (bz (tz i v) z)).congr_deriv ?_)
    (fun i x z hz => (HasDerivAt.fun_sum (u := range 8) fun v _ => (der_bz 100 (tP i) (tcf i v) hz).const_mul (Lan v (v + tM i) x)).congr_deriv (by simp [orb]))
    (fun i _ j _ => ip_radial _ _ (fun u v a b => by simp at a b; omega) _ _ (tz_cont i) (tz_cont j))
    (fun i _ j _ => ip_radial _ _ (fun u v _ _ => by omega) _ _ (tz_cont i) (tz_cont j))
    (fun i _ j _ => ip_radial id _ (fun _ _ _ _ h => h) _ _ (fun _ => zd_cont ..) fun _ => zd_cont ..)).trans
    (sum_congr rfl fun i hi => sum_congr rfl fun j hj => congrArg (· * _) ?_)
  --> i : ℕ;  z : ℝ;  x w : ℂ  ⊢ (long)
  · simp only [φu, orb, sr, mul_sum, ← sum_sub_distrib, ← sum_add_distrib]; exact sum_congr rfl fun _ _ => by ring
  --> i : ℕ;  hi : i ∈ range NO;  j : ℕ;  hj : j ∈ range NO
  --> ⊢ 750 * ((if tM i = tM j then ∑ v ∈ range 8, √↑v ^ 2 * zi fun z => tz i v z * tz j v z else 0) + if tM i = tM j then ∑ v ∈ range 8, √↑(v + 1) ^ 2 * zi fun z => tz i v z * tz j v z else 0) + (if tM i = tM j then ∑ v ∈ range 8, 1 ^ 2 * zi fun z => zd 100 (tP i) (tcf i v) z * zd 100 (tP j) (tcf j v) z else 0) / 2 = if tS i = tS j then … else 0
  rw [mem_range] at hi hj
  --> hi : i < NO;  hj : j < NO
  simp only [tz, zi_zf_zf _ _ _ (uB U hi).2.1 (uB U hj).2.1, zi_zd _ _ _ (uB U hi).2.1 (uB U hj).2.1, ← tS_iff U hi hj, Real.sq_sqrt (Nat.cast_nonneg _)]
  by_cases a : tM i = tM j; swap; /-> a : ¬tM i = tM j  ⊢ (long) -/ simp [a]
  --> a : tM i = tM j  ⊢ (long)
  by_cases b : tP i = tP j; swap; /-> b : ¬tP i = tP j  ⊢ (long) -/ simp [b]
  --> b : tP i = tP j  ⊢ (long)
  simp only [a, b, and_self, if_true, mul_sum, sum_div, ← sum_add_distrib]; /-> ⊢ ∑ x ∈ range 8, ∑ x_1 ∈ range 100, (750 * (↑x * (tcf i x x_1 * tcf j x x_1) + ↑(x + 1) * (tcf i x x_1 * tcf j x x_1)) + 1 ^ 2 * ((↑(2 * x_1 + tP j) * π / 4.2) ^ 2 * (tcf i x x_1 * tcf j x x_1)) / 2) = ∑ x ∈ range 8, ∑ x_1 ∈ range 100, (750 * (2 * ↑x + 1) + (↑(2 * x_1 + tP j) * π / 4.2) ^ 2 / 2) * (tcf i x x_1 * tcf j x x_1) -/ exact sum_congr rfl fun _ _ => sum_congr rfl fun _ _ => by push_cast; /-> x✝² : x✝³ ∈ range 8;  x✝ : x✝¹ ∈ range 100  ⊢ 750 * (↑x✝³ * (tcf i x✝³ x✝¹ * tcf j x✝³ x✝¹) + (↑x✝³ + 1) * (tcf i x✝³ x✝¹ * tcf j x✝³ x✝¹)) + 1 ^ 2 * (((2 * ↑x✝¹ + ↑(tP j)) * π / 4.2) ^ 2 * (tcf i x✝³ x✝¹ * tcf j x✝³ x✝¹)) / 2 = (750 * (2 * ↑x✝³ + 1) + ((2 * ↑x✝¹ + ↑(tP j)) * π / 4.2) ^ 2 / 2) * (tcf i x✝³ x✝¹ * tcf j x✝³ x✝¹) -/ ring

def fe (s f : ℕ) : ℝ → ℝ := if f < 74 then ft (lom f) s else cs (2 * (f - 74) + s)
theorem tp_u (hi : i < NO) (hj : j < NO) {u v} (hu : u < tR i) (hv : v < tR j) : TP (2 * tK i + 2 * tK j) (tP i + tP j) fun z => tz i u z * tz j v z := by
  rw [tz_eq U hi hu, tz_eq U hj hv]; /-> ⊢ TP (2 * tK i + 2 * tK j) (tP i + tP j) fun z => zf (tK i) (tP i) (tcf i u) z * zf (tK j) (tP j) (tcf j v) z -/ exact (tp_zf _ _ (uB U hi).2.1).mul (tp_zf _ _ (uB U hj).2.1)
theorem dft_eq (hi : i < NO) (hj : j < NO) {u v} (hu : u < tR i) (hv : v < tR j) :
    (∀ q, dmo (min (pid i u) (pid j v)) (max (pid i u) (pid j v)) q = mo (fun z => tz i u z * tz j v z) (2 * q + (tP i + tP j) % 2)) ∧
    ∀ f, dft (min (pid i u) (pid j v)) (max (pid i u) (pid j v)) f = zi fun z => tz i u z * tz j v z * fe ((tP i + tP j) % 2) f z := by
  wlog h : pid i u ≤ pid j v generalizing i j u v
  --> this : ∀ {i j : ℕ}, i < NO → j < NO → ∀ {u v : ℕ}, u < tR i → v < tR j → pid i u ≤ pid j v → (∀ (q : ℕ), dmo (min (pid i u) (pid j v)) (max (pid i u) (pid j v)) q = mo (fun z => tz i u z * tz j v z) (2 * q + (tP i + tP j) % 2)) ∧ ∀ (f : ℕ), dft (min (pid i u) (pid j v)) (max (pid i u) (pid j v)) f = zi fun z => tz i u z * tz j v z * fe ((tP i + tP j) % 2) f z
  --> h : ¬pid i u ≤ pid j v
  · simpa only [min_comm, max_comm, add_comm (tP j), mul_comm (tz j v _)] using this hj hi hv hu (by omega)
  --> h : pid i u ≤ pid j v
  have a := U.2.2.2.2.1 i hi u hu; have b := U.2.2.2.2.1 j hj v hv; have T := tp_u U hi hj hu hv
  --> a : pio (pid i u) = i ∧ piv (pid i u) = u;  b : pio (pid j v) = j ∧ piv (pid j v) = v
  --> T : TP (2 * tK i + 2 * tK j) (tP i + tP j) fun z => tz i u z * tz j v z
  rw [min_eq_left h, max_eq_right h]
  --> ⊢ (∀ (q : ℕ), dmo (pid i u) (pid j v) q = …) ∧ ∀ (f : ℕ), dft (pid i u) (pid j v) f = …
  have e (q) : dmo (pid i u) (pid j v) q = mo (fun z => tz i u z * tz j v z) (2 * q + (tP i + tP j) % 2) := by
    simp only [dmo, a, b, h, true_and]; split_ifs with k; swap; /-> k : ¬q < tK i + tK j  ⊢ 0 = mo (fun z => tz i u z * tz j v z) (2 * q + (tP i + tP j) % 2) -/ rw [T.vanish (by omega)]
    --> k : q < tK i + tK j
    --> ⊢ ∑ x ∈ range (tK j), thf (pid j v) x * (tmo (pid i u) (2 * q + (tP i + tP j) % 2 + (2 * x + tP j)) + tmo (pid i u) (adf (2 * q + (tP i + tP j) % 2) (2 * x + tP j))) = …
    rw [tz_eq U hi hu, tz_eq U hj hv, mo_mul_zf (zf_cont ..)]; /-> ⊢ … = ∑ k ∈ range (tK j), tcf j v k * nrm (2 * k + tP j) / 2 * (mo (zf (tK i) (tP i) (tcf i u)) (2 * q + (tP i + tP j) % 2 + (2 * k + tP j)) + mo (zf (tK i) (tP i) (tcf i u)) (adf (2 * q + (tP i + tP j) % 2) (2 * k + tP j))) -/ simp only [mo_zf _ _ _ (uB U hi).2.1, thf, tmo, a, b]
  refine ⟨e, fun f => ?_⟩
  --> f : ℕ
  simp only [dft, h.not_gt, if_false, e, a, b, fe]; split_ifs; swap; /-> h✝ : ¬f < 74  ⊢ mo (fun z => tz i u z * tz j v z) (2 * (f - 74) + (tP i + tP j) % 2) = zi fun z => tz i u z * tz j v z * cs (2 * (f - 74) + (tP i + tP j) % 2) z -/ rfl
  --> h✝ : f < 74
  --> ⊢ ∑ x ∈ range (tK i + tK j), mo (fun z => tz i u z * tz j v z) (2 * x + (tP i + tP j) % 2) * lov ((tP i + tP j) % 2) f x = zi fun z => tz i u z * tz j v z * ft (lom f) ((tP i + tP j) % 2) z
  simp only [mul_comm _ (ft _ _ _)]; rw [T.pair (m := tK i + tK j) (by omega) (ft_cont _ _)]; /-> ⊢ … = ∑ q ∈ range (tK i + tK j), mo (fun z => tz i u z * tz j v z) (2 * q + (tP i + tP j) % 2) / nN (2 * q + (tP i + tP j) % 2) * mo (ft (lom f) ((tP i + tP j) % 2)) (2 * q + (tP i + tP j) % 2) -/ exact sum_congr rfl fun _ _ => by rw [mo_ft, lov]; /-> x✝ : x✝¹ ∈ range (tK i + tK j)  ⊢ mo (fun z => tz i u z * tz j v z) (2 * x✝¹ + (tP i + tP j) % 2) * (ovl (lom f) ((tP i + tP j) % 2) (2 * x✝¹ + (tP i + tP j) % 2) / nN (2 * x✝¹ + (tP i + tP j) % 2)) = mo (fun z => tz i u z * tz j v z) (2 * x✝¹ + (tP i + tP j) % 2) / nN (2 * x✝¹ + (tP i + tP j) % 2) * ovl (lom f) ((tP i + tP j) % 2) (2 * x✝¹ + (tP i + tP j) % 2) -/ ring
omit U in
theorem ip_sums {X ι : Type} [MeasureSpace X] {s t : Finset ι} {f g : ι → X → ℂ} (hf : ∀ i, Tame (f i)) (hg : ∀ i, Tame (g i)) {v} (hv : BddR v) {r : ι → ι → ℝ}
    (h : ∀ i ∈ s, ∀ j ∈ t, ip (f i) (fun x => v x * g j x) = r i j) :
    ip (fun x => ∑ i ∈ s, f i x) (fun x => v x * ∑ j ∈ t, g j x) = (∑ i ∈ s, ∑ j ∈ t, r i j : ℝ) := by
  simp only [mul_sum]; rw [ip_sum_sum (fun i _ => hf i) fun j _ => hv.c.mul (hg j).1]; push_cast
  --> ⊢ (∑ i ∈ s, ∑ j ∈ t, ip (f i) fun x => ↑(v x) * g j x) = ∑ x ∈ s, ∑ i ∈ t, ↑(r x i)
  exact sum_congr rfl fun i hi => sum_congr rfl (h i hi)
def hz (j : ℕ) (z : ℝ) : ℝ := ∑ P ∈ range (vn j + 1), vcf j P * ft (P * vr j) 0 z
def vU (x : Pt) : ℝ := ∑ j ∈ range 56, -(4 * gC j) * (gs (gA j / 750) x.1 * hz j x.2)
omit U in
theorem vU1_bdd (j) : BddR fun x : Pt => gs (gA j / 750) x.1 * hz j x.2 :=
  ((gs_bdd (al_pos j).le).comp measurable_fst).mul ((BddR.sum fun _ _ => (ft_bdd _ _).cmul _).comp measurable_snd)
omit U in
theorem vU_bdd : BddR vU := BddR.sum fun j _ => (vU1_bdd j).cmul _
theorem vU_ge (x : Pt) : -VN x ≤ vU x * bx x.2 := by
  have p (j) (p) : 0 ≤ gC j * Real.exp (-gA j * d2 p) := (mul_pos (gC_pos j) (Real.exp_pos _)).le
  rcases bx_cases x.2 with h | h <;> rw [h.1]; swap
  --> h : bx x.2 = 0 ∧ 2.1 ≤ |x.2|  ⊢ -VN x ≤ vU x * 0
  · rw [mul_zero, neg_nonpos]; /-> ⊢ 0 ≤ VN x -/ exact mul_nonneg (by norm_num) (sum_nonneg fun _ _ => sum_nonneg fun _ _ => p _ _)
  --> h : bx x.2 = 1 ∧ |x.2| ≤ 2.1  ⊢ -VN x ≤ vU x * 1
  have a := sum_le_sum_of_subset_of_nonneg (range_mono (by norm_num : 56 ≤ 100)) fun j _ _ => sum_nonneg (s := range 10) fun k _ => p j (x, 0, znuc k)
  --> a : ∑ i ∈ range 56, ∑ i_1 ∈ range 10, gC i * rexp (-gA i * d2 (x, 0, znuc i_1)) ≤ ∑ i ∈ range 100, ∑ i_1 ∈ range 10, gC i * rexp (-gA i * d2 (x, 0, znuc i_1))
  unfold VN GG; rw [sum_comm, mul_one]; refine le_trans (neg_le_neg (mul_le_mul_of_nonneg_left a (by norm_num))) ?_
  --> ⊢ -(4 * ∑ i ∈ range 56, ∑ i_1 ∈ range 10, gC i * rexp (-gA i * d2 (x, 0, znuc i_1))) ≤ vU x
  rw [mul_sum, ← sum_neg_distrib]; refine sum_le_sum fun j hj => ?_
  --> j : ℕ;  hj : j ∈ range 56
  --> ⊢ -(4 * ∑ i ∈ range 10, gC j * rexp (-gA j * d2 (x, 0, znuc i))) ≤ -(4 * gC j) * (gs (gA j / 750) x.1 * hz j x.2)
  obtain ⟨r0, r1⟩ := U.2.2.2.2.2.1 j (mem_range.1 hj)
  --> r0 : 0 < vr j;  r1 : 4.2 < 8.4 / vr j
  have b := sum_le_sum (s := range 10) fun k hk => (th_bounds (gA_pos j) r0 (by norm_num) r1 (vn j + 1) (x.2 - znuc k)).2 (by
    --> k : ℕ;  hk : k ∈ range 10  ⊢ |x.2 - znuc k| ≤ 4.2
    have : (k : ℝ) ≤ 10 := by exact_mod_cast (mem_range.1 hk).le
    have := k.cast_nonneg (α := ℝ); have := abs_le.1 h.2; unfold znuc; /-> this✝ : 0 ≤ ↑k;  this : -2.1 ≤ x.2 ∧ x.2 ≤ 2.1  ⊢ |x.2 - (0.28 * ↑k - 1.26)| ≤ 4.2 -/ exact abs_le.2 ⟨by linarith, by linarith⟩)
  --> b : ∑ i ∈ range 10, (th (gA j) (vr j) (vn j + 1) (x.2 - znuc i) - gerr (gA j) (vr j) (vn j + 1) 4.2) ≤ ∑ i ∈ range 10, rexp (-gA j * (x.2 - znuc i) ^ 2)
  rw [show ∑ k ∈ range 10, (th (gA j) (vr j) (vn j + 1) (x.2 - znuc k) - gerr (gA j) (vr j) (vn j + 1) 4.2) = hz j x.2 by
    simp only [hz, vcf, sub_mul, sum_sub_distrib, th_nuc]; simp [ft]] at b
  --> b : hz j x.2 ≤ ∑ i ∈ range 10, rexp (-gA j * (x.2 - znuc i) ^ 2)
  have := gC_pos j; have := gs_pos (gA j / 750) x.1
  --> this✝ : 0 < gC j;  this : 0 < gs (gA j / 750) x.1
  simp only [exp_d2, sub_zero, ← mul_sum]; /-> ⊢ -(4 * (gC j * (gs (gA j / 750) x.1 * ∑ i ∈ range 10, rexp (-gA j * (x.2 - znuc i) ^ 2)))) ≤ … -/ linear_combination 4 * gC j * gs (gA j / 750) x.1 * b
theorem ip_vU (hi : i < NO) (hj : j < NO) : ip (φu i) (fun x => vU x * φu j x) = ((if tS i = tS j then ∑ u ∈ range (tR i), ∑ v ∈ range (tR j), ∑ q ∈ range (tK i + tK j),
    dmo (min (pid i u) (pid j v)) (max (pid i u) (pid j v)) q * vmat (tM i) u v q else 0 : ℝ) : ℂ) := by
  rw [φu_eq U hi, φu_eq U hj, ite_sum_zero]; simp only [ite_sum_zero _ (range (tR j))]
  --> ⊢ (ip (fun x => ∑ v ∈ range (tR i), orb v (v + tM i) (tz i v) x) fun x => ↑(vU x) * ∑ v ∈ range (tR j), orb v (v + tM j) (tz j v) x) = ↑(∑ x ∈ range (tR i), ∑ x_1 ∈ range (tR j), if tS i = tS j then ∑ q ∈ range (tK i + tK j), dmo (min (pid i x) (pid j x_1)) (max (pid i x) (pid j x_1)) q * vmat (tM i) x x_1 q else 0)
  refine ip_sums (fun _ => tame_orb _ _ (tz_cont _ _)) (fun _ => tame_orb _ _ (tz_cont _ _)) vU_bdd fun u hu v hv => ?_
  --> u : ℕ;  hu : u ∈ range (tR i);  v : ℕ;  hv : v ∈ range (tR j)
  --> ⊢ (ip (orb u (u + tM i) (tz i u)) fun x => ↑(vU x) * orb v (v + tM j) (tz j v) x) = ↑(if tS i = tS j then ∑ q ∈ range (tK i + tK j), dmo (min (pid i u) (pid j v)) (max (pid i u) (pid j v)) q * vmat (tM i) u v q else 0)
  rw [mem_range] at hu hv
  --> hu : u < tR i;  hv : v < tR j
  have e (k) := ip_orb_mon (f := tz i u) (g := tz j v) (h := hz k) (al_pos k).le 0 0 u (u + tM i) v (v + tM j)
  --> e : ∀ (k : ℕ), (ip (orb u (u + tM i) (tz i u)) fun x => mon 0 0 x.1 * ↑(gs (gA k / 750) x.1) * ↑(hz k x.2) * orb v (v + tM j) (tz j v) x) = ↑((if u + 0 + (v + tM j) = u + tM i + 0 + v then rad1 (gA k / 750) 0 u (u + tM i) v (v + tM j) else 0) * zi fun z => hz k z * (tz i u z * tz j v z))
  simp only [mon, pow_zero, one_mul, ← Complex.ofReal_mul] at e
  --> e : ∀ (k : ℕ), (ip (orb u (u + tM i) (tz i u)) fun x => ↑(gs (gA k / 750) x.1 * hz k x.2) * orb v (v + tM j) (tz j v) x) = …
  refine (ip_rsum (tame_orb _ _ (tz_cont _ _)) (tame_orb _ _ (tz_cont _ _)).1 vU1_bdd _ fun k _ => e k).trans (congrArg _ ?_)
  --> ⊢ ∑ i_1 ∈ range 56, -(4 * gC i_1) * ((if u + 0 + (v + tM j) = u + tM i + 0 + v then rad1 (gA i_1 / 750) 0 u (u + tM i) v (v + tM j) else 0) * zi fun z => hz i_1 z * (tz i u z * tz j v z)) = if tS i = tS j then … else 0
  have M (k p) : mo (hz k) p = vmo p k := by
    unfold hz vmo; rw [mo_sum _ fun _ => ft_cont _ _]; simp only [mo_ft]; split_ifs with h; rfl; /-> h : ¬p % 2 = 0  ⊢ ∑ x ∈ range (vn k + 1), vcf k x * ovl (↑x * vr k) 0 p = 0 -/ simp [ovl_odd (s := 0) h]
  simp only [fun k => (tp_u U hi hj hu hv).pair (m := tK i + tK j) (by omega) (h := hz k) (by unfold hz; fun_prop), M, (dft_eq U hi hj hu hv).1, ← tS_iff U hi hj,
    show u + 0 + (v + tM j) = u + tM i + 0 + v ↔ tM i = tM j by omega]
  have := uB U hi; have := uB U hj
  --> this✝ : tM i < 14 ∧ tP i < 2 ∧ tR i ≤ 8 ∧ tK i ≤ 100 ∧ tR i ≤ tRm (tM i) ∧ tt0 i < tgn (tS i)
  --> this : tM j < 14 ∧ tP j < 2 ∧ tR j ≤ 8 ∧ tK j ≤ 100 ∧ tR j ≤ tRm (tM j) ∧ tt0 j < tgn (tS j)
  --> ⊢ (long)
  by_cases a : tM i = tM j; swap; simp [a]
  --> a : tM i = tM j  ⊢ (long)
  by_cases b : tP i = tP j; swap; simp [b, vmo, show (tP i + tP j) % 2 = 1 by omega]
  --> b : tP i = tP j  ⊢ (long)
  simp only [show (tP i + tP j) % 2 = 0 by omega, add_zero]; simp only [a, b, and_self, if_true, vmat, vrad, mul_sum, sum_div]
  --> ⊢ ∑ x ∈ range 56, ∑ i_1 ∈ range (tK i + tK j), -(4 * gC x) * (rad1 (gA x / 750) 0 u (u + tM j) v (v + tM j) * (mo (fun z => tz i u z * tz j v z) (2 * i_1) / nN (2 * i_1) * vmo (2 * i_1) x)) = ∑ x ∈ range (tK i + tK j), ∑ i_1 ∈ range 56, mo (fun z => tz i u z * tz j v z) (2 * x) * (-(4 * gC i_1) * rad1 (gA i_1 / 750) 0 u (u + tM j) v (v + tM j) * vmo (2 * x) i_1 / nN (2 * x))
  rw [sum_comm]; /-> ⊢ ∑ y ∈ range (tK i + tK j), ∑ x ∈ range 56, -(4 * gC x) * (… * (mo (fun z => tz i u z * tz j v z) (2 * y) / nN (2 * y) * vmo (2 * y) x)) = … -/ exact sum_congr rfl fun _ _ => sum_congr rfl fun _ _ => by ring

def GU2 (j : ℕ) (z y : ℝ) : ℝ := ∑ e ∈ (range 74 ×ˢ range 2).disjSum (range 1400), e.elim (fun e => kLf j e.1) (kSf j) *
  (e.elim (fun e => ft (lom e.1) e.2) cs z * e.elim (fun e => ft (lom e.1) e.2) cs y)
def wU (p : Pt × Pt) : ℝ := ∑ j ∈ range 100, gUp * gC j * pot2 (gA j / 750) (GU2 (27 + min (j - 27) 22)) p
omit U in
theorem GU2_bdd (j) : BddR fun p : ℝ × ℝ => GU2 j p.1 p.2 := BddR.sum fun e _ => by
  --> ⊢ BddR fun p => Sum.elim (fun e => kLf j e.1) (kSf j) e * (Sum.elim (fun e => ft (lom e.1) e.2) cs e p.1 * Sum.elim (fun e => ft (lom e.1) e.2) cs e p.2)
  have : BddR (e.elim (fun e => ft (lom e.1) e.2) cs) := by cases e; /-> val✝ : ℕ × ℕ;  x✝ : Sum.inl val✝ ∈ (range 74 ×ˢ range 2).disjSum (range 1400)  ⊢ BddR (Sum.elim (fun e => ft (lom e.1) e.2) cs (Sum.inl val✝)) -/ exacts [ft_bdd _ _, cs_bdd _]
  exact ((this.comp measurable_fst).mul (this.comp measurable_snd)).cmul _
omit U in
theorem wU_bdd : BddR wU := BddR.sum fun _ _ => (pot2_bdd (al_pos _).le (GU2_bdd _)).cmul _
theorem wU_ge (p) : gUp * GG p ≤ wU p := by
  rw [GG, mul_sum]; refine sum_le_sum fun j _ => ?_
  --> j : ℕ;  x✝ : j ∈ range 100
  --> ⊢ gUp * (gC j * rexp (-gA j * d2 p)) ≤ gUp * gC j * pot2 (gA j / 750) (GU2 (27 + min (j - 27) 22)) p
  suffices h : ∀ z y, Real.exp (-gA j * (z - y) ^ 2) ≤ GU2 (27 + min (j - 27) 22) z y by
    --> h : ∀ (z y : ℝ), rexp (-gA j * (z - y) ^ 2) ≤ GU2 (27 + min (j - 27) 22) z y
    have := gC_pos j; have := gs_pos (gA j / 750) (p.1.1 - p.2.1); have : 0 < gUp := by norm_num [gUp]
    rw [exp_d2, pot2]; /-> ⊢ gUp * (gC j * (gs (gA j / 750) (p.1.1 - p.2.1) * rexp (-gA j * (p.1.2 - p.2.2) ^ 2))) ≤ gUp * gC j * (gs (gA j / 750) (p.1.1 - p.2.1) * GU2 (27 + min (j - 27) 22) p.1.2 p.2.2) -/ linear_combination gUp * gC j * gs (gA j / 750) (p.1.1 - p.2.1) * h p.1.2 p.2.2
  intro z y; obtain ⟨k, hk⟩ : ∃ k, 27 + min (j - 27) 22 = k := ⟨_, rfl⟩
  --> z y : ℝ
  simp only [hk, GU2, sum_disjSum, sum_product, Sum.elim_inl, Sum.elim_inr, ← mul_sum, ← cos_ft]
  --> ⊢ rexp (-gA j * (z - y) ^ 2) ≤ ∑ x ∈ range 74, kLf k x * Real.cos (lom x * π * (z - y) / 4.2) + ∑ x ∈ range 1400, kSf k x * (cs x z * cs x y)
  by_cases a : k < 28
  --> a : k < 28
  · have := gA_pos j; simp [kLf, kSf, a, a.not_ge, cs]; /-> this : 0 < gA j  ⊢ 0 ≤ gA j * (z - y) ^ 2 -/ positivity
  --> a : ¬k < 28
  refine le_trans (b := Real.exp (-gA k * (z - y) ^ 2)) (by unfold gA; gcongr; omega) ?_
  --> ⊢ rexp (-gA k * (z - y) ^ 2) ≤ …
  by_cases b : k < 38
  --> b : k < 38
  · obtain ⟨r0, r1, n, e⟩ := (U.2.2.2.2.2.2.1 k b).resolve_left a
    --> r0 : 0 < lr k;  r1 : 4.2 < 8.4 / lr k;  n : lof k + ln k < 74
    --> e : ∀ P < ln k + 1, lom (lof k + P) = ↑P * lr k
    refine (th_bounds (gA_pos k) r0 (by norm_num) r1 (ln k + 1) _).1.trans_eq ?_
    --> ⊢ th (gA k) (lr k) (ln k + 1) (z - y) + gerr (gA k) (lr k) (ln k + 1) 4.2 = …
    simp only [kLf, kSf, a, b, not_lt.1 a, and_self, if_true, if_false, zero_mul, sum_const_zero, add_zero, sum_mul, ite_mul]
    --> ⊢ … = ∑ x ∈ range 74, ∑ x_1 ∈ range (ln k + 1), if x = lof k + x_1 then (ghat (gA k) (lr k) x_1 + if x_1 = 0 then gerr (gA k) (lr k) (ln k + 1) 4.2 else 0) * … else 0
    rw [sum_comm, sum_congr rfl fun P hP => by rw [sum_ite_eq', if_pos (mem_range.2 (by have := mem_range.1 hP; omega)), e P (mem_range.1 hP)]]
    --> ⊢ … = ∑ P ∈ range (ln k + 1), (ghat (gA k) (lr k) P + if P = 0 then gerr (gA k) (lr k) (ln k + 1) 4.2 else 0) * Real.cos (↑P * lr k * π * (z - y) / 4.2)
    simp [th, add_mul, sum_add_distrib]
  --> b : ¬k < 38
  have B (x) := (th_bounds (gA_pos k) one_pos le_rfl (by norm_num) 1400 x).1
  --> B : ∀ (x : ℝ), rexp (-gA k * x ^ 2) ≤ th (gA k) 1 1400 x + gerr (gA k) 1 1400 0
  refine (le_add_of_le_of_nonneg (B _) ((Real.exp_pos _).le.trans (B (z + y + 4.2)))).trans_eq ?_
  --> ⊢ th (gA k) 1 1400 (z - y) + gerr (gA k) 1 1400 0 + (th (gA k) 1 1400 (z + y + 4.2) + gerr (gA k) 1 1400 0) = …
  simp only [kLf, kSf, a, b, and_false, if_false, zero_mul, sum_const_zero, zero_add, add_mul _ _ (cs _ _ * _), sum_add_distrib]
  --> ⊢ … = ∑ x ∈ range 1400, 2 * ghat (gA k) 1 x * (cs x z * cs x y) + ∑ x ∈ range 1400, (if x = 0 then 2 * gerr (gA k) 1 1400 0 else 0) * (cs x z * cs x y)
  rw [add_add_add_comm, th, th, ← sum_add_distrib]; refine congrArg₂ _ (sum_congr rfl fun P _ => ?_) (by simp [cs]; /-> ⊢ gerr (gA k) 1 1400 0 + gerr (gA k) 1 1400 0 = 2 * gerr (gA k) 1 1400 0 -/ ring)
  --> P : ℕ;  x✝ : P ∈ range 1400
  --> ⊢ ghat (gA k) 1 P * Real.cos (↑P * 1 * π * (z - y) / 4.2) + ghat (gA k) 1 P * Real.cos (↑P * 1 * π * (z + y + 4.2) / 4.2) = 2 * ghat (gA k) 1 P * (cs P z * cs P y)
  rw [cs, cs, cos_mul_cos', show P * (π * (z / 4.2 + 1 / 2)) - P * (π * (y / 4.2 + 1 / 2)) = P * 1 * π * (z - y) / 4.2 by ring,
    show P * (π * (z / 4.2 + 1 / 2)) + P * (π * (y / 4.2 + 1 / 2)) = P * 1 * π * (z + y + 4.2) / 4.2 by ring]; /-> ⊢ … = 2 * ghat (gA k) 1 P * ((Real.cos (↑P * 1 * π * (z + y + 4.2) / 4.2) + Real.cos (↑P * 1 * π * (z - y) / 4.2)) / 2) -/ ring
omit U in
theorem zi2_GU2 (g) {n s n' s' K f h} (T : TP n s f) (T' : TP n' s' h) (hK : n ≤ 2 * K) (hK' : K ≤ 200) : zi2 (GU2 (27 + g)) f h =
    if s % 2 = s' % 2 then ∑ e ∈ range (74 + K), kU (s' % 2) e g * (zi (fun z => f z * fe (s % 2) e z) * zi fun z => h z * fe (s' % 2) e z) else 0 := by
  unfold GU2; rw [zi2_sep _ (by rintro (_ | _); exacts [ft_cont _ _, cs_cont _]) T.cont T'.cont, sum_disjSum, sum_product]
  simp only [Sum.elim_inl, Sum.elim_inr, ← mo.eq_1]
  --> ⊢ ∑ x ∈ range 74, ∑ y ∈ range 2, kLf (27 + g) x * ((zi fun z => f z * ft (lom x) y z) * zi fun z => h z * ft (lom x) y z) + ∑ x ∈ range 1400, kSf (27 + g) x * (mo f x * mo h x) = …
  have Z {n s f} (T : TP n s f) {t} (h : t % 2 ≠ s % 2) (ω) : zi (fun z => f z * ft ω t z) = 0 := by
    simp only [mul_comm (f _)]; rw [T.pair (m := n) (by omega) (ft_cont _ _)]; /-> ⊢ ∑ q ∈ range n, mo f (2 * q + s % 2) / nN (2 * q + s % 2) * mo (ft ω t) (2 * q + s % 2) = 0 -/ exact sum_eq_zero fun _ _ => by rw [mo_ft, ovl_odd (by omega), mul_zero]
  split_ifs with e
  --> e : s % 2 = s' % 2
  --> ⊢ ∑ x ∈ range 74, ∑ y ∈ range 2, kLf (27 + g) x * ((zi fun z => f z * ft (lom x) y z) * zi fun z => h z * ft (lom x) y z) + ∑ x ∈ range 1400, kSf (27 + g) x * (mo f x * mo h x) = ∑ e ∈ range (74 + K), kU (s' % 2) e g * ((zi fun z => f z * fe (s % 2) e z) * zi fun z => h z * fe (s' % 2) e z)
  · rw [sum_range_add, ← e]; refine congrArg₂ _ (sum_congr rfl fun x hx => ?_) (Eq.symm ?_)
    --> x : ℕ;  hx : x ∈ range 74
    --> ⊢ … = kU (s % 2) x g * ((zi fun z => f z * fe (s % 2) x z) * zi fun z => h z * fe (s % 2) x z)
    · rw [sum_eq_single_of_mem (s % 2) (mem_range.2 (by omega)) fun t ht n => by rw [Z T (by rw [mem_range] at ht; omega)]; /-> T : TP n✝ s f;  hK : n✝ ≤ 2 * K;  t : ℕ;  ht : t ∈ range 2;  n : t ≠ s % 2  ⊢ kLf (27 + g) x * (0 * zi fun z => h z * ft (lom x) t z) = 0 -/ simp]
      --> ⊢ kLf (27 + g) x * ((zi fun z => f z * ft (lom x) (s % 2) z) * zi fun z => h z * ft (lom x) (s % 2) z) = …
      simp only [kU, fe, mem_range.1 hx, if_true]
    --> ⊢ ∑ x ∈ range K, kU (s % 2) (74 + x) g * ((zi fun z => f z * fe (s % 2) (74 + x) z) * zi fun z => h z * fe (s % 2) (74 + x) z) = …
    · refine sum_of_injOn (fun q => 2 * q + s % 2) (fun _ _ _ _ h => by simpa using h) (fun q h => by simp at h ⊢; omega) (fun P _ h => ?_) fun q _ => by simp [kU, fe, mo]
      --> T' : TP n' s' h✝;  P : ℕ;  x✝ : P ∈ range 1400;  h : P ∉ (fun q => 2 * q + s % 2) '' ↑(range K)
      --> ⊢ kSf (27 + g) P * (mo f P * mo h✝ P) = 0
      rw [T.vanish (by contrapose! h; exact ⟨P / 2, by simp; omega, by beta_reduce; omega⟩)]; /-> ⊢ kSf (27 + g) P * (0 * mo h✝ P) = 0 -/ simp
  --> e : ¬s % 2 = s' % 2
  --> ⊢ ∑ x ∈ range 74, ∑ y ∈ range 2, kLf (27 + g) x * ((zi fun z => f z * ft (lom x) y z) * zi fun z => h z * ft (lom x) y z) + ∑ x ∈ range 1400, kSf (27 + g) x * (mo f x * mo h x) = 0
  · rw [sum_eq_zero fun _ _ => sum_eq_zero fun t _ => ?_, sum_eq_zero fun t _ => ?_, add_zero] <;> rcases (by omega : t % 2 ≠ s % 2 ∨ t % 2 ≠ s' % 2) with k | k
    --> t : ℕ;  x✝ : t ∈ range 1400;  k : t % 2 ≠ s % 2  ⊢ kSf (27 + g) t * (mo f t * mo h t) = 0
    exacts [by simp [T.vanish (.inr k)], by simp [T'.vanish (.inr k)], by simp [Z T k], by simp [Z T' k]]
def eri (p q r s : ℕ) : ℝ := if tkey p q = tkey r s then ∑ u ∈ range (tR p), ∑ v ∈ range (tR r), ∑ f ∈ range (74 + (tK p + tK r)),
  dft (min (pid p u) (pid r v)) (max (pid p u) (pid r v)) f * ∑ w ∈ range (tR q), ∑ x ∈ range (tR s),
    (∑ g ∈ range 23, radG g u (u + tM p) v (v + tM r) w (w + tM q) x (x + tM s) * kU ((tP q + tP s) % 2) f g) *
      dft (min (pid q w) (pid s x)) (max (pid q w) (pid s x)) f else 0
theorem ip_wU {p q r s} (hp : p < NO) (hq : q < NO) (hr : r < NO) (hs : s < NO) :
    ip (tens (φu p) (φu q)) (fun x => wU x * tens (φu r) (φu s) x) = eri p q r s := by
  have E {p q} (hp : p < NO) (hq : q < NO) : tens (φu p) (φu q) = fun x => ∑ e ∈ range (tR p) ×ˢ range (tR q),
      tens (orb e.1 (e.1 + tM p) (tz p e.1)) (orb e.2 (e.2 + tM q) (tz q e.2)) x := by
    ext x; rw [φu_eq U hp, φu_eq U hq, tens, sum_mul_sum, sum_product]; /-> x : Pt × Pt  ⊢ ∑ i ∈ range (tR p), ∑ j ∈ range (tR q), orb i (i + tM p) (tz p i) x.1 * orb j (j + tM q) (tz q j) x.2 = ∑ x_1 ∈ range (tR p), ∑ y ∈ range (tR q), tens (orb (x_1, y).1 ((x_1, y).1 + tM p) (tz p (x_1, y).1)) (orb (x_1, y).2 ((x_1, y).2 + tM q) (tz q (x_1, y).2)) x -/ rfl
  have T (p q) (e : ℕ × ℕ) := (tame_orb e.1 (e.1 + tM p) (tz_cont p e.1)).tens (tame_orb e.2 (e.2 + tM q) (tz_cont q e.2))
  --> T : ∀ (p q : ℕ) (e : ℕ × ℕ), Tame (tens (orb e.1 (e.1 + tM p) (tz p e.1)) (orb e.2 (e.2 + tM q) (tz q e.2)))
  rw [E hp hq, E hr hs]
  --> ⊢ (ip (fun x => ∑ e ∈ range (tR p) ×ˢ range (tR q), tens (orb e.1 (e.1 + tM p) (tz p e.1)) (orb e.2 (e.2 + tM q) (tz q e.2)) x) fun x => ↑(wU x) * (fun x => ∑ e ∈ range (tR r) ×ˢ range (tR s), tens (orb e.1 (e.1 + tM r) (tz r e.1)) (orb e.2 (e.2 + tM s) (tz s e.2)) x) x) = ↑(eri p q r s)
  refine (ip_sums (T p q) (T r s) wU_bdd fun a _ b _ => ip_rsum (T p q a) (T r s b).1 (fun j => pot2_bdd (al_pos j).le (GU2_bdd _)) _ fun j _ =>
    ip_pot2 (al_pos j).le (GU2_bdd _) (tz_cont _ _) (tz_cont _ _) (tz_cont _ _) (tz_cont _ _) ..).trans (congrArg _ ?_)
  --> ⊢ ∑ i ∈ range (tR p) ×ˢ range (tR q), ∑ j ∈ range (tR r) ×ˢ range (tR s), ∑ i_1 ∈ range 100, gUp * gC i_1 * ((if i.1 + (j.1 + tM r) + (i.2 + (j.2 + tM s)) = i.1 + tM p + j.1 + (i.2 + tM q + j.2) then rad2 (gA i_1 / 750) i.1 (i.1 + tM p) j.1 (j.1 + tM r) i.2 (i.2 + tM q) j.2 (j.2 + tM s) else 0) * zi2 (GU2 (27 + min (i_1 - 27) 22)) (fun z => tz p i.1 z * tz r j.1 z) fun z => tz q i.2 z * tz s j.2 z) = eri p q r s
  have R (a b c d e f g h) (Z : ℕ → ℝ) : ∑ k ∈ range 23, radG k a b c d e f g h * Z k = ∑ j ∈ range 100, gUp * gC j * (rad2 (gA j / 750) a b c d e f g h * Z (min (j - 27) 22)) := by
    rw [← sum_fiberwise_of_maps_to (s := range 100) (g := fun j => min (j - 27) 22) (t := range 23) fun _ _ => mem_range.2 (by omega)]
    --> ⊢ … = ∑ j ∈ range 23, ∑ i ∈ range 100 with min (i - 27) 22 = j, gUp * gC i * (rad2 (gA i / 750) a b c d e f g h * Z (min (i - 27) 22))
    refine sum_congr rfl fun k _ => ?_
    --> k : ℕ;  x✝ : k ∈ range 23
    --> ⊢ radG k a b c d e f g h * Z k = ∑ i ∈ range 100 with min (i - 27) 22 = k, …
    simp only [radG, momG, ← sum_filter]
    --> ⊢ (∑ x ∈ range (min a b + 1), hcU a b x * ∑ x_1 ∈ range (min c d + 1), hcU c d x_1 * ∑ x_2 ∈ range (min e f + 1), hcU e f x_2 * ∑ x_3 ∈ range (min g h + 1), hcU g h x_3 * ∑ a_1 ∈ range 100 with min (a_1 - 27) 22 = k, momJ a_1 (a - x + (d - x_1)) (e - x_2 + (h - x_3)) (f - x_2 + (g - x_3))) * Z k = …
    have hk : ∀ j ∈ (range 100).filter fun j => min (j - 27) 22 = k, min (j - 27) 22 = k := fun _ h => (mem_filter.1 h).2
    generalize ((range 100).filter fun j => min (j - 27) 22 = k) = S at hk
    --> S : Finset ℕ;  hk : ∀ j ∈ S, min (j - 27) 22 = k
    --> ⊢ (∑ x ∈ range (min a b + 1), hcU a b x * ∑ x_1 ∈ range (min c d + 1), hcU c d x_1 * ∑ x_2 ∈ range (min e f + 1), hcU e f x_2 * ∑ x_3 ∈ range (min g h + 1), hcU g h x_3 * ∑ a_1 ∈ S, …) * Z k = ∑ i ∈ S, …
    simp only [mul_sum S, sum_comm (t := S), sum_mul S]; refine sum_congr rfl fun j hj => ?_
    --> j : ℕ;  hj : j ∈ S
    --> ⊢ (∑ x ∈ range (min a b + 1), hcU a b x * ∑ x_1 ∈ range (min c d + 1), hcU c d x_1 * ∑ x_2 ∈ range (min e f + 1), hcU e f x_2 * ∑ x_3 ∈ range (min g h + 1), hcU g h x_3 * momJ j (a - x + (d - x_1)) (e - x_2 + (h - x_3)) (f - x_2 + (g - x_3))) * Z k = gUp * gC j * (rad2 (gA j / 750) a b c d e f g h * Z (min (j - 27) 22))
    simp only [hk j hj, momJ, hcU, mul_left_comm (hcf _ _ _) (gUp * gC j), ← mul_sum]; exact mul_assoc _ _ _
  have bp := uB U hp; have br := uB U hr
  --> bp : tM p < 14 ∧ tP p < 2 ∧ tR p ≤ 8 ∧ tK p ≤ 100 ∧ tR p ≤ tRm (tM p) ∧ tt0 p < tgn (tS p)
  --> br : tM r < 14 ∧ tP r < 2 ∧ tR r ≤ 8 ∧ tK r ≤ 100 ∧ tR r ≤ tRm (tM r) ∧ tt0 r < tgn (tS r)
  simp only [eri, sum_product, ite_sum_zero _ (range (tR _))]; refine sum_congr rfl fun u hu => ?_
  --> u : ℕ;  hu : u ∈ range (tR p)  ⊢ (long)
  rw [sum_comm]; refine sum_congr rfl fun v hv => ?_
  --> v : ℕ;  hv : v ∈ range (tR r)  ⊢ (long)
  simp only [mul_sum (range (tR _))]; rw [← sum_comm_cycle (u := range (74 + _)), ite_sum_zero]; refine sum_congr rfl fun w hw => ?_
  --> w : ℕ;  hw : w ∈ range (tR q)  ⊢ (long)
  rw [ite_sum_zero]; refine sum_congr rfl fun x hx => ?_
  --> x : ℕ;  hx : x ∈ range (tR s)  ⊢ (long)
  rw [mem_range] at hu hv hw hx
  --> hu : u < tR p;  hv : v < tR r;  hw : w < tR q;  hx : x < tR s  ⊢ (long)
  simp only [fun g => zi2_GU2 g (K := tK p + tK r) (tp_u U hp hr hu hv) (tp_u U hq hs hw hx) (by omega) (by omega), ← (dft_eq U hp hr hu hv).2, ← (dft_eq U hq hs hw hx).2]
  unfold tkey; split_ifs <;> try first | omega | (simp; done)
  --> h✝² : u + (v + tM r) + (w + (x + tM s)) = u + tM p + v + (w + tM q + x)
  --> h✝¹ : (tP p + tP r) % 2 = (tP q + tP s) % 2
  --> h✝ : 2 * (tM p + tM q) + (tP p + tP q) % 2 = 2 * (tM r + tM s) + (tP r + tP s) % 2  ⊢ (long)
  refine (R _ _ _ _ _ _ _ _ fun g => ∑ e ∈ range (74 + (tK p + tK r)), kU ((tP q + tP s) % 2) e g *
    (dft (min (pid p u) (pid r v)) (max (pid p u) (pid r v)) e * dft (min (pid q w) (pid s x)) (max (pid q w) (pid s x)) e)).symm.trans ?_
  simp only [mul_sum, sum_mul]; rw [sum_comm]; exact sum_congr rfl fun _ _ => sum_congr rfl fun _ _ => by ring
end Be
end
end

-- Module Upp
section
/-! The upper bound. -/
noncomputable section
namespace Be
open Finset RealInnerProductSpace Numerics
theorem exists_car' {n : ℕ} {φ : ℕ → Pt → ℂ} (T : ∀ i, Tame (φ i)) (O : ∀ i < n, ∀ j < n, ip (φ i) (φ j) = dl i j)
    (H : ∀ i < n, ∀ j, ip (orb (j + 100) 0 (cm 0)) (φ i) = 0) {Φ : FV} (h : ⟪Φ, Φ⟫ = 1) (hom : Hom 0 Φ) :
    ∃ m : CAR FV, m.Ψ = Φ ∧ (∀ p, m.a p m.Ψ = 0) ∧ ∀ i < n, m.a i = An (φ i) ∧ m.c i = add (φ i) := by
  let ψ (i) := if i < n then φ i else orb (i + 100) 0 (cm 0)
  have t (i) : Tame (ψ i) := by simp only [ψ]; split_ifs; exacts [T i, tame_orb _ _ (cm_cont 0)]
  have o (i j) : ip (ψ i) (ψ j) = dl i j := by
    simp only [ψ]; split_ifs with a b b
    --> a : i < n;  b : j < n  ⊢ ip (φ i) (φ j) = ↑(dl i j)
    · exact O i a j b
    --> a : i < n;  b : ¬j < n  ⊢ ip (φ i) (orb (j + 100) 0 (cm 0)) = ↑(dl i j)
    · rw [ip_comm, H i a, dl, if_neg (by omega)]; simp
    --> a : ¬i < n;  b : j < n  ⊢ ip (orb (i + 100) 0 (cm 0)) (φ j) = ↑(dl i j)
    · rw [H j b, dl, if_neg (by omega)]; simp
    --> a : ¬i < n;  b : ¬j < n  ⊢ ip (orb (i + 100) 0 (cm 0)) (orb (j + 100) 0 (cm 0)) = ↑(dl i j)
    · simp [ip_orb, zi_cm, dl]
  exact ⟨⟨Φ, fun i => An (ψ i), fun i => add (ψ i), h, fun p _ _ => inner_add _ _ (t p), fun _ _ _ => remove_remove ..,
    fun _ _ _ => add_add .., fun p q _ => remove_add _ (t q) (t p).cj (o p q)⟩, rfl,
    fun p => by ext k z; simp [An, part_remove _ (t p).cj, lower, hom (k + 1) (by omega)], fun i hi => by simp [ψ, hi]⟩
theorem kd_eq (p q) : kd p q = dl p q := by simp [kd, dl]
theorem tkey_comm (i j) : tkey i j = tkey j i := by unfold tkey; /-> ⊢ 2 * (tM i + tM j) + (tP i + tP j) % 2 = 2 * (tM j + tM i) + (tP j + tP i) % 2 -/ omega
variable (U : Upo.Facts) {i j k l a b c d : ℕ}
include U
theorem sum_tV (hi : i < NO) (hj : j < NO) : ∑ b ∈ Ico 40 NO, tamp i j a b * tamp k l c b =
    if tsec k l c = tsec i j a then ∑ u ∈ range (sc 1 (tsec i j a)), tV i a j u * tV k c l u else 0 := by
  have s : tsec i j a < 60 := by have := uB U hi; have := uB U hj; unfold tsec; /-> this✝ : tM i < 14 ∧ tP i < 2 ∧ tR i ≤ 8 ∧ tK i ≤ 100 ∧ tR i ≤ tRm (tM i) ∧ tt0 i < tgn (tS i);  this : tM j < 14 ∧ tP j < 2 ∧ tR j ≤ 8 ∧ tK j ≤ 100 ∧ tR j ≤ tRm (tM j) ∧ tt0 j < tgn (tS j)  ⊢ (if tM i + tM j < tM a then 59 else 2 * (tM i + tM j - tM a) + (tP i + tP j + tP a) % 2) < 60 -/ split_ifs <;> omega
  have K {b} (hb : b ∈ Ico 40 NO) (i j a) : tkey i j = tkey a b ↔ tS b = tsec i j a := by
    have := (uB U (mem_Ico.1 hb).2).2.1; have := (uB U (mem_Ico.1 hb).2).1; unfold tkey tS tsec; /-> this✝ : tP b < 2;  this : tM b < 14  ⊢ 2 * (tM i + tM j) + (tP i + tP j) % 2 = 2 * (tM a + tM b) + (tP a + tP b) % 2 ↔ 2 * tM b + tP b = if tM i + tM j < tM a then 59 else 2 * (tM i + tM j - tM a) + (tP i + tP j + tP a) % 2 -/ split_ifs <;> omega
  split_ifs with e; swap
  --> e : ¬tsec k l c = tsec i j a  ⊢ ∑ b ∈ Ico 40 NO, tamp i j a b * tamp k l c b = 0
  · exact sum_eq_zero fun b hb => by simp only [tamp, K hb]; /-> b : ℕ;  hb : b ∈ Ico 40 NO  ⊢ ((if tS b = tsec i j a then td i j a (tt0 b) - td j i a (tt0 b) - (td i j b (tt0 a) - td j i b (tt0 a)) else 0) * if tS b = tsec k l c then td k l c (tt0 b) - td l k c (tt0 b) - (td k l b (tt0 c) - td l k b (tt0 c)) else 0) = 0 -/ split_ifs <;> first | omega | simp
  --> e : tsec k l c = tsec i j a
  --> ⊢ ∑ b ∈ Ico 40 NO, tamp i j a b * tamp k l c b = ∑ u ∈ range (sc 1 (tsec i j a)), tV i a j u * tV k c l u
  refine Eq.trans (sum_congr rfl fun b hb => ?_) ((sum_enum (s := Ico 40 NO) (P := (tS · = tsec i j a)) (n := sc 1 (tsec i j a)) (so 1 (tsec i j a) + ·) (· - so 1 (tsec i j a))
    (fun b hb e => ?_) (fun u hu => ?_) fun b => tamp i j a b * tamp k l c b).symm.trans (sum_congr rfl fun u hu => by simp only [tV, e, mem_range.1 hu, if_true]))
  --> b : ℕ;  hb : b ∈ Ico 40 NO
  --> ⊢ tamp i j a b * tamp k l c b = if tS b = tsec i j a then tamp i j a b * tamp k l c b else 0
  · split_ifs with h; rfl; /-> h : ¬tS b = tsec i j a  ⊢ tamp i j a b * tamp k l c b = 0 -/ simp [tamp, K hb, h]
  --> b : ℕ;  hb : b ∈ Ico 40 NO;  e : tS b = tsec i j a
  --> ⊢ b - so 1 (tsec i j a) < sc 1 (tsec i j a) ∧ so 1 (tsec i j a) + (b - so 1 (tsec i j a)) = b
  · have := U.2.2.2.2.2.2.2.1 b (mem_Ico.1 hb).2; rw [if_neg (mem_Ico.1 hb).1.not_gt, e] at this; /-> this : so 1 (tsec i j a) ≤ b ∧ b < so 1 (tsec i j a) + sc 1 (tsec i j a) -/ omega
  --> u : ℕ;  hu : u < sc 1 (tsec i j a)
  --> ⊢ so 1 (tsec i j a) + u ∈ Ico 40 NO ∧ tS (so 1 (tsec i j a) + u) = tsec i j a ∧ so 1 (tsec i j a) + u - so 1 (tsec i j a) = u
  · have := U.2.2.2.2.2.2.2.2.1 1 one_lt_two _ s u hu; rw [mem_Ico]; /-> this : so 1 (tsec i j a) + u < NO ∧ (if so 1 (tsec i j a) + u < 40 then 0 else 1) = 1 ∧ tS (so 1 (tsec i j a) + u) = tsec i j a  ⊢ (40 ≤ so 1 (tsec i j a) + u ∧ so 1 (tsec i j a) + u < NO) ∧ … -/ split_ifs at this <;> first | omega | simp at this
theorem dLV_eq (ha : a < NO) (hb : b < NO) : dLV tamp a b c d = if tkey a b = tkey c d then nLV a b c d else 0 := by
  split_ifs with e; swap
  --> e : ¬tkey a b = tkey c d  ⊢ dLV tamp a b c d = 0
  · exact mul_eq_zero_of_right _ (sum_eq_zero fun i _ => sum_eq_zero fun j _ => by unfold tamp; /-> i : ℕ;  x✝¹ : i ∈ range 40;  j : ℕ;  x✝ : j ∈ range 40  ⊢ ((if tkey i j = tkey a b then td i j a (tt0 b) - td j i a (tt0 b) - (td i j b (tt0 a) - td j i b (tt0 a)) else 0) * if tkey i j = tkey c d then td i j c (tt0 d) - td j i c (tt0 d) - (td i j d (tt0 c) - td j i d (tt0 c)) else 0) = 0 -/ split_ifs <;> first | omega | simp)
  --> e : tkey a b = tkey c d  ⊢ dLV tamp a b c d = nLV a b c d
  refine congrArg _ (sum_congr rfl fun i _ => ?_)
  --> i : ℕ;  x✝ : i ∈ range 40
  --> ⊢ ∑ j ∈ range 40, tamp i j a b * tamp i j c d = ∑ u ∈ range (sc 0 (tsec a b i)), tO a b i u * tO c d i u
  have s : tsec a b i < 60 := by have := uB U ha; have := uB U hb; unfold tsec; /-> this✝ : tM a < 14 ∧ tP a < 2 ∧ tR a ≤ 8 ∧ tK a ≤ 100 ∧ tR a ≤ tRm (tM a) ∧ tt0 a < tgn (tS a);  this : tM b < 14 ∧ tP b < 2 ∧ tR b ≤ 8 ∧ tK b ≤ 100 ∧ tR b ≤ tRm (tM b) ∧ tt0 b < tgn (tS b)  ⊢ (if tM a + tM b < tM i then 59 else 2 * (tM a + tM b - tM i) + (tP a + tP b + tP i) % 2) < 60 -/ split_ifs <;> omega
  have e : tsec c d i = tsec a b i := by unfold tkey at e; unfold tsec; /-> e : 2 * (tM a + tM b) + (tP a + tP b) % 2 = 2 * (tM c + tM d) + (tP c + tP d) % 2  ⊢ (if tM c + tM d < tM i then 59 else 2 * (tM c + tM d - tM i) + (tP c + tP d + tP i) % 2) = if tM a + tM b < tM i then 59 else 2 * (tM a + tM b - tM i) + (tP a + tP b + tP i) % 2 -/ split_ifs <;> omega
  refine Eq.trans (sum_congr rfl fun j hj => ?_) ((sum_enum (s := range 40) (P := (tS · = tsec a b i)) (n := sc 0 (tsec a b i)) (so 0 (tsec a b i) + ·) (· - so 0 (tsec a b i))
    (fun j hj e => ?_) (fun u hu => ?_) fun j => tamp i j a b * tamp i j c d).symm.trans (sum_congr rfl fun u hu => by simp only [tO, e, mem_range.1 hu, if_true]))
  --> j : ℕ;  hj : j ∈ range 40
  --> ⊢ tamp i j a b * tamp i j c d = if tS j = tsec a b i then tamp i j a b * tamp i j c d else 0
  · obtain ⟨_, _, -⟩ := uB U ((mem_range.1 hj).trans_le U.1.1)
    --> left✝¹ : tM j < 14;  left✝ : tP j < 2
    split_ifs with h; rfl; /-> h : ¬tS j = tsec a b i  ⊢ tamp i j a b * tamp i j c d = 0 -/ rw [tamp, if_neg (by unfold tkey; unfold tS tsec at h; split_ifs at h <;> omega), zero_mul]
  --> j : ℕ;  hj : j ∈ range 40;  e : tS j = tsec a b i
  --> ⊢ j - so 0 (tsec a b i) < sc 0 (tsec a b i) ∧ so 0 (tsec a b i) + (j - so 0 (tsec a b i)) = j
  · have := U.2.2.2.2.2.2.2.1 j ((mem_range.1 hj).trans_le U.1.1); rw [if_pos (mem_range.1 hj), e] at this; /-> this : so 0 (tsec a b i) ≤ j ∧ j < so 0 (tsec a b i) + sc 0 (tsec a b i) -/ omega
  --> u : ℕ;  hu : u < sc 0 (tsec a b i)
  --> ⊢ so 0 (tsec a b i) + u ∈ range 40 ∧ tS (so 0 (tsec a b i) + u) = tsec a b i ∧ so 0 (tsec a b i) + u - so 0 (tsec a b i) = u
  · have := U.2.2.2.2.2.2.2.2.1 0 two_pos _ s u hu; rw [mem_range]; /-> this : so 0 (tsec a b i) + u < NO ∧ (if so 0 (tsec a b i) + u < 40 then 0 else 1) = 0 ∧ tS (so 0 (tsec a b i) + u) = tsec a b i  ⊢ so 0 (tsec a b i) + u < 40 ∧ … -/ split_ifs at this <;> first | omega | simp at this
theorem sum_tV' (hi : i < NO) (hj : j < NO) (P : Prop) [Decidable P]
    (h : P ↔ tM i + tM j + tM c = tM k + tM l + tM a ∧ (tP i + tP j + tP a) % 2 = (tP k + tP l + tP c) % 2) :
    ∑ b ∈ Ico 40 NO, tamp i j a b * tamp k l c b = if P then ∑ u ∈ range (sc 1 (tsec i j a)), tV i a j u * tV k c l u else 0 := by
  split_ifs with e <;> rw [h] at e
  --> e : tM i + tM j + tM c = tM k + tM l + tM a ∧ (tP i + tP j + tP a) % 2 = (tP k + tP l + tP c) % 2
  --> ⊢ ∑ b ∈ Ico 40 NO, tamp i j a b * tamp k l c b = ∑ u ∈ range (sc 1 (tsec i j a)), tV i a j u * tV k c l u
  · rw [sum_tV U hi hj, if_pos (by unfold tsec; /-> ⊢ (if tM k + tM l < tM c then 59 else 2 * (tM k + tM l - tM c) + (tP k + tP l + tP c) % 2) = if tM i + tM j < tM a then 59 else 2 * (tM i + tM j - tM a) + (tP i + tP j + tP a) % 2 -/ split_ifs <;> omega)]
  --> e : ¬(tM i + tM j + tM c = tM k + tM l + tM a ∧ (tP i + tP j + tP a) % 2 = (tP k + tP l + tP c) % 2)
  --> ⊢ ∑ b ∈ Ico 40 NO, tamp i j a b * tamp k l c b = 0
  · exact sum_eq_zero fun b _ => by unfold tamp tkey; /-> b : ℕ;  x✝ : b ∈ Ico 40 NO  ⊢ ((if 2 * (tM i + tM j) + (tP i + tP j) % 2 = 2 * (tM a + tM b) + (tP a + tP b) % 2 then td i j a (tt0 b) - td j i a (tt0 b) - (td i j b (tt0 a) - td j i b (tt0 a)) else 0) * if 2 * (tM k + tM l) + (tP k + tP l) % 2 = 2 * (tM c + tM b) + (tP c + tP b) % 2 then td k l c (tt0 b) - td l k c (tt0 b) - (td k l b (tt0 c) - td l k b (tt0 c)) else 0) = 0 -/ split_ifs <;> first | omega | simp
theorem dLO_eq (hi : i < NO) (hj : j < NO) : dLO NO tamp i j k l = if tkey i j = tkey k l then nLO i j k l else 0 := by
  rw [dLO, sum_congr rfl fun a _ => sum_tV' U hi hj (tkey i j = tkey k l) (by unfold tkey; omega), ← ite_sum_zero, mul_ite, mul_zero, sum_Ico_eq_sum_range]; /-> ⊢ (if tkey i j = tkey k l then 1 / 2 * ∑ k_1 ∈ range (NO - 40), ∑ u ∈ range (sc 1 (tsec i j (40 + k_1))), tV i (40 + k_1) j u * tV k (40 + k_1) l u else 0) = … -/ rfl
theorem dRG_eq (hi : i < NO) (h : tkey a j = tkey b i) : dRG NO tamp a i b j = nRG a i b j :=
  sum_congr rfl fun k hk => (sum_tV' U hi ((mem_range.1 hk).trans_le U.1.1) _ (by unfold tkey; omega)).trans (if_pos h)
theorem dN_eq : dN NO tamp = tNorm := by
  simp only [dN, sum_Ico_eq_sum_range]; refine congrArg (1 + 1 / 2 * ·) (sum_congr rfl fun a ha => sum_congr rfl fun b hb => ?_)
  --> a : ℕ;  ha : a ∈ range (NO - 40);  b : ℕ;  hb : b ∈ range (NO - 40)
  --> ⊢ dLV tamp (40 + a) (40 + b) (40 + a) (40 + b) = nLV (40 + a) (40 + b) (40 + a) (40 + b)
  rw [mem_range] at ha hb; /-> ha : a < NO - 40;  hb : b < NO - 40 -/ rw [dLV_eq U (by omega) (by omega), if_pos rfl]
theorem dγ_eq (hi : i < NO) (hj : j < NO) : dγ NO tamp i j = nGam i j := by
  have e (k) : tkey i k = tkey j k ↔ tS i = tS j := by have := (uB U hi).2.1; have := (uB U hj).2.1; unfold tkey tS; /-> this✝ : tP i < 2;  this : tP j < 2  ⊢ 2 * (tM i + tM k) + (tP i + tP k) % 2 = 2 * (tM j + tM k) + (tP j + tP k) % 2 ↔ 2 * tM i + tP i = 2 * tM j + tP j -/ omega
  rw [dγ, nGam, dN_eq U, sum_congr rfl fun k hk => dLO_eq U hj ((mem_range.1 hk).trans_le U.1.1), sum_congr rfl fun c hc => dLV_eq U hi (mem_Ico.1 hc).2, sum_Ico_eq_sum_range]
  simp only [eq_comm (a := tkey j _), e]; by_cases h : tS i = tS j
  --> h : tS i = tS j
  --> ⊢ (if i < 40 then if j < 40 then dl i j * tNorm - ∑ x ∈ range 40, if tS i = tS j then nLO j x i x else 0 else 0 else if j < 40 then 0 else ∑ x ∈ range (NO - 40), if tS i = tS j then nLV i (40 + x) j (40 + x) else 0) = if tS i = tS j then if i < 40 then if j < 40 then kd i j * tNorm - ∑ k ∈ range 40, nLO j k i k else 0 else if j < 40 then 0 else ∑ c ∈ range (NO - 40), nLV i (40 + c) j (40 + c) else 0
  · simp only [h, if_true, kd_eq]
  --> h : ¬tS i = tS j
  --> ⊢ (if i < 40 then if j < 40 then dl i j * tNorm - ∑ x ∈ range 40, if tS i = tS j then nLO j x i x else 0 else 0 else if j < 40 then 0 else ∑ x ∈ range (NO - 40), if tS i = tS j then nLV i (40 + x) j (40 + x) else 0) = if tS i = tS j then if i < 40 then if j < 40 then kd i j * tNorm - ∑ k ∈ range 40, nLO j k i k else 0 else if j < 40 then 0 else ∑ c ∈ range (NO - 40), nLV i (40 + c) j (40 + c) else 0
  · simp [h, dl, show i ≠ j by rintro rfl; /-> hj : i < NO;  e : ∀ (k : ℕ), tkey i k = tkey i k ↔ tS i = tS i;  h : ¬tS i = tS i  ⊢ False -/ exact h rfl]
theorem dΓ_eq {p q r s} (hp : p < NO) (hq : q < NO) (hr : r < NO) (hs : s < NO) (h : tkey p q = tkey r s) : dΓ NO tamp p q r s = nGam2 p q r s := by
  rw [dΓ, dLO_eq U hs hr, dLV_eq U hp hq, if_pos h, tkey_comm s, tkey_comm q, if_pos h.symm, dRG_eq U hs h, dRG_eq U hr (h.trans (tkey_comm _ _)), dN_eq U]
  simp only [dγ_eq U, hp, hq, hr, hs, nGam2, kd_eq]
theorem sum_mm (G : ℕ → ℕ → ℕ → ℕ → ℝ) : ∑ a ∈ range 14, ∑ b ∈ range 14, ∑ q ∈ range NO, ∑ s ∈ range NO, (if tM q = a ∧ tM s = b then G a b q s else 0) =
    ∑ q ∈ range NO, ∑ s ∈ range NO, G (tM q) (tM s) q s := by
  rw [sum_comm_cycle]; refine sum_congr rfl fun q hq => ?_
  --> q : ℕ;  hq : q ∈ range NO
  --> ⊢ (∑ x ∈ range 14, ∑ y ∈ range 14, ∑ s ∈ range NO, if tM q = x ∧ tM s = y then G x y q s else 0) = ∑ s ∈ range NO, G (tM q) (tM s) q s
  rw [sum_comm_cycle]; refine sum_congr rfl fun s hs => ?_
  --> s : ℕ;  hs : s ∈ range NO
  --> ⊢ (∑ x ∈ range 14, ∑ y ∈ range 14, if tM q = x ∧ tM s = y then G x y q s else 0) = G (tM q) (tM s) q s
  rw [mem_range] at hq hs
  --> hq : q < NO;  hs : s < NO
  rw [sum_eq_single_of_mem (s := range 14) (tM q) (mem_range.2 (uB U hq).1) fun _ _ h => sum_eq_zero fun _ _ => if_neg fun k => h k.1.symm,
    sum_eq_single_of_mem (s := range 14) (tM s) (mem_range.2 (uB U hs).1) fun _ _ h => if_neg fun k => h k.2.symm, if_pos ⟨rfl, rfl⟩]
theorem upper_bound (Z : Zed.Facts) {E} (hE : Eup < E) : ∃ e ∈ ES, e < E + 1102.27 := by
  obtain ⟨Ω, hom, e0⟩ := exists_hom (N := 0) (ψ := fun _ => 1) ⟨.const _, by rw [volume_pi, Measure.pi_of_empty]; /-> ⊢ Integrable (fun x => 1) (Measure.dirac fun a => isEmptyElim a) -/ exact integrable_const _⟩
    fun σ _ => by simp [parity, Subsingleton.elim σ 1]
  --> Ω : FV;  hom : Hom 0 Ω;  e0 : Vec.part Ω 0 = fun x => 1
  have n0 : ⟪Ω, Ω⟫ = 1 := by rw [hom.inner, e0, ip, volume_pi, Measure.pi_of_empty]; /-> ⊢ (∫ (x : Fin 0 → Pt), (starRingEnd ℂ) 1 * 1 ∂Measure.dirac fun a => isEmptyElim a).re / ↑(Nat.factorial 0) = 1 -/ simp
  obtain ⟨m, rfl, vac, L⟩ := exists_car' (n := NO) tame_φu (fun i hi j => ip_φu U hi) (fun i _ j =>
    (ip_sum_right (tame_orb _ _ (cm_cont _)) fun _ _ => (tame_orb _ _ (tz_cont _ _)).1).trans (sum_eq_zero fun v hv => by
      --> i : ℕ;  x✝ : i < NO;  j v : ℕ;  hv : v ∈ range 8
      --> ⊢ ip (orb (j + 100) 0 (cm 0)) (orb v (v + tM i) (tz i v)) = 0
      rw [ip_orb, if_neg (by rw [mem_range] at hv; omega)]; rfl)) n0 hom
  --> m : CAR FV;  hom : Hom 0 m.Ψ;  e0 : Vec.part m.Ψ 0 = fun x => 1;  n0 : ⟪m.Ψ, m.Ψ⟫ = 1
  --> vac : ∀ (p : ℕ), (m.a p) m.Ψ = 0;  L : ∀ i < NO, m.a i = An (φu i) ∧ m.c i = add (φu i)
  have O : Orbs m NO φu := ⟨hom, tame_φu, L⟩
  obtain ⟨Φ, g, N, G1, G2⟩ := O.exists_cid U.1.1 vac (t := tamp) (fun i j a b => by simp only [tamp, tkey_comm j]; /-> i j a b : ℕ  ⊢ (if tkey i j = tkey a b then td i j a (tt0 b) - td j i a (tt0 b) - (td i j b (tt0 a) - td j i b (tt0 a)) else 0) = -if tkey i j = tkey a b then td j i a (tt0 b) - td i j a (tt0 b) - (td j i b (tt0 a) - td i j b (tt0 a)) else 0 -/ split_ifs <;> ring)
    fun i j a b => by simp only [tamp, tkey_comm b]; /-> i j a b : ℕ  ⊢ (if tkey i j = tkey a b then td i j a (tt0 b) - td j i a (tt0 b) - (td i j b (tt0 a) - td j i b (tt0 a)) else 0) = -if tkey i j = tkey a b then td i j b (tt0 a) - td j i b (tt0 a) - (td i j a (tt0 b) - td j i a (tt0 b)) else 0 -/ split_ifs <;> ring
  --> Φ : FV;  g : Gen m NO 40 Φ;  N : ⟪Φ, Φ⟫ = dN NO tamp
  --> G1 : ∀ p < NO, ∀ q < NO, ⟪(m.a p) Φ, (m.a q) Φ⟫ = dγ NO tamp p q
  --> G2 : ∀ p < NO, ∀ q ≤ p, ∀ r ≤ p, ∀ s ≤ p, ⟪(m.a q) ((m.a p) Φ), (m.a s) ((m.a r) Φ)⟫ = dΓ NO tamp p q r s
  have pos : 0 < tNorm := U.2.2.2.2.2.2.2.2.2.1
  rw [dN_eq U] at N
  --> N : ⟪Φ, Φ⟫ = tNorm
  refine upper_of Z (vU_bdd.mul par_ee.bdd) wU_bdd (vU_ge U) (wU_ge U) (O.gen g).1 (O.lip (fun i => lip_φu U) g) ?_ (N ▸ pos)
  --> ⊢ 1.0000001 * Kin 40 Φ + E1 39 (fun x => vU x * bx x.2) Φ + E2 38 wU Φ / 2 < E * ⟪Φ, Φ⟫
  rw [N]; refine lt_of_eq_of_lt (congrArg₂ _ ?_ (congrArg (· / 2) ?_)) ((div_lt_iff₀ pos).1 hE)
  --> ⊢ 1.0000001 * Kin 40 Φ + E1 39 (fun x => vU x * bx x.2) Φ = eOne
  · rw [kin_u U O g, O.e1 g (vU_bdd.mul par_ee.bdd) fun i hi j hj => Eq.trans (congrArg _ (funext fun x => by
      --> i : ℕ;  hi : i ∈ range NO;  j : ℕ;  hj : j ∈ range NO;  x : Pt
      --> ⊢ ↑(vU x * bx x.2) * φu j x = ↑(vU x) * φu j x
      rw [Complex.ofReal_mul, mul_assoc, φu, mul_sum]; simp only [bx_orb])) (ip_vU U (mem_range.1 hi) (mem_range.1 hj))]
    simp only [mul_sum (range NO), ← sum_add_distrib (s := range NO)]; refine sum_congr rfl fun i hi => sum_congr rfl fun j hj => ?_
    --> i : ℕ;  hi : i ∈ range NO;  j : ℕ;  hj : j ∈ range NO  ⊢ (long)
    rw [mem_range] at hi hj; rw [G1 i hi j hj, dγ_eq U hi hj, hOne]; split_ifs; rw [add_mul _ _ (nGam _ _), mul_assoc]; /-> hi : i < NO;  hj : j < NO;  h✝ : ¬tS i = tS j  ⊢ 1.0000001 * (0 * nGam i j) + 0 * nGam i j = 0 -/ simp
  --> ⊢ E2 38 wU Φ = ∑ mq ∈ range 14, ∑ ms ∈ range 14, eTwoT mq ms
  rw [O.e2 g wU_bdd fun x hx y hy => ip_wU U (mem_sq2.1 hx).1 (mem_sq2.1 hx).2 (mem_sq2.1 hy).1 (mem_sq2.1 hy).2]
  --> ⊢ ∑ i ∈ sq2 NO, ∑ j ∈ sq2 NO, eri i.1 i.2 j.1 j.2 * ⟪(m.a i.2) ((m.a i.1) Φ), (m.a j.2) ((m.a j.1) Φ)⟫ = …
  let W (c : ℕ → ℕ → ℕ → ℕ → ℝ) := ∑ x ∈ sq2 NO ×ˢ sq2 NO, eri x.1.1 x.1.2 x.2.1 x.2.2 * ⟪m.a x.1.2 (m.a x.1.1 Φ), m.a x.2.2 (m.a x.2.1 Φ)⟫ * c x.1.1 x.1.2 x.2.1 x.2.2
  have s1 (c) : W c = W fun i j a b => c a b i j := sum_equiv (Equiv.prodComm _ _) (by simp; tauto) fun ⟨⟨p, q⟩, r, s⟩ h => by
    --> c : ℕ → ℕ → ℕ → ℕ → ℝ;  x✝ : (ℕ × ℕ) × ℕ × ℕ;  p q r s : ℕ;  h : ((p, q), r, s) ∈ sq2 NO ×ˢ sq2 NO
    --> ⊢ (long)
    simp only [mem_product, mem_sq2] at h
    --> h : (p < NO ∧ q < NO) ∧ r < NO ∧ s < NO  ⊢ (long)
    refine congrArg (· * _) (congrArg₂ _ (Complex.ofReal_injective ?_) (real_inner_comm _ _))
    --> ⊢ ↑(eri ((p, q), r, s).1.1 ((p, q), r, s).1.2 ((p, q), r, s).2.1 ((p, q), r, s).2.2) = ↑(eri ((Equiv.prodComm (ℕ × ℕ) (ℕ × ℕ)) ((p, q), r, s)).1.1 ((Equiv.prodComm (ℕ × ℕ) (ℕ × ℕ)) ((p, q), r, s)).1.2 ((Equiv.prodComm (ℕ × ℕ) (ℕ × ℕ)) ((p, q), r, s)).2.1 ((Equiv.prodComm (ℕ × ℕ) (ℕ × ℕ)) ((p, q), r, s)).2.2)
    refine Eq.trans ?_ (ip_wU U h.2.1 h.2.2 h.1.1 h.1.2)
    --> ⊢ … = ip (tens (φu …) (φu …)) fun x => ↑(wU x) * tens (φu …) (φu …) x
    rw [← Complex.conj_ofReal, ← ip_wU U h.1.1 h.1.2 h.2.1 h.2.2, ← ip_comm]; unfold ip; congr 1; ext; simp; /-> x✝ : Pt × Pt  ⊢ ↑(wU x✝) * (starRingEnd ℂ) (tens (φu r) (φu s) x✝) * tens (φu p) (φu q) x✝ = (starRingEnd ℂ) (tens (φu r) (φu s) x✝) * (↑(wU x✝) * tens (φu p) (φu q) x✝) -/ ring
  have s2 (c) : W c = W fun i j a b => c j i b a := sum_equiv ((Equiv.prodComm _ _).prodCongr (Equiv.prodComm _ _)) (by simp; tauto) fun ⟨⟨p, q⟩, r, s⟩ h => by
    --> c : ℕ → ℕ → ℕ → ℕ → ℝ;  x✝ : (ℕ × ℕ) × ℕ × ℕ;  p q r s : ℕ;  h : ((p, q), r, s) ∈ sq2 NO ×ˢ sq2 NO
    --> ⊢ (long)
    simp only [mem_product, mem_sq2] at h
    --> h : (p < NO ∧ q < NO) ∧ r < NO ∧ s < NO  ⊢ (long)
    refine congrArg (· * _) (congrArg₂ _ (Complex.ofReal_injective ?_) (by rw [m.aa q, m.aa s, inner_neg_neg]; /-> ⊢ ⟪(m.a ((p, q), r, s).1.1) ((m.a q) Φ), (m.a ((p, q), r, s).2.1) ((m.a s) Φ)⟫ = ⟪(m.a (((Equiv.prodComm ℕ ℕ).prodCongr (Equiv.prodComm ℕ ℕ)) ((p, q), r, s)).1.2) ((m.a (((Equiv.prodComm ℕ ℕ).prodCongr (Equiv.prodComm ℕ ℕ)) ((p, q), r, s)).1.1) Φ), (m.a (((Equiv.prodComm ℕ ℕ).prodCongr (Equiv.prodComm ℕ ℕ)) ((p, q), r, s)).2.2) ((m.a (((Equiv.prodComm ℕ ℕ).prodCongr (Equiv.prodComm ℕ ℕ)) ((p, q), r, s)).2.1) Φ)⟫ -/ rfl))
    --> ⊢ ↑(eri ((p, q), r, s).1.1 ((p, q), r, s).1.2 ((p, q), r, s).2.1 ((p, q), r, s).2.2) = ↑(eri (((Equiv.prodComm ℕ ℕ).prodCongr (Equiv.prodComm ℕ ℕ)) ((p, q), r, s)).1.1 (((Equiv.prodComm ℕ ℕ).prodCongr (Equiv.prodComm ℕ ℕ)) ((p, q), r, s)).1.2 (((Equiv.prodComm ℕ ℕ).prodCongr (Equiv.prodComm ℕ ℕ)) ((p, q), r, s)).2.1 (((Equiv.prodComm ℕ ℕ).prodCongr (Equiv.prodComm ℕ ℕ)) ((p, q), r, s)).2.2)
    refine (ip_wU U h.1.1 h.1.2 h.2.1 h.2.2).symm.trans (Eq.trans ?_ (ip_wU U h.1.2 h.1.1 h.2.2 h.2.1))
    --> ⊢ (ip (tens (φu p) (φu q)) fun x => ↑(wU x) * tens (φu r) (φu s) x) = ip (tens (φu …) (φu …)) fun x => ↑(wU x) * tens (φu …) (φu …) x
    refine Eq.trans (integral_congr_ae (.of_forall fun x => ?_)) (integral_prod_swap _)
    --> x : Pt × Pt
    --> ⊢ (fun x => (starRingEnd ℂ) (tens (φu p) (φu q) x) * (fun x => ↑(wU x) * tens (φu r) (φu s) x) x) x = (starRingEnd ℂ) (tens … … x.swap) * (fun x => …) x.swap
    have : wU x.swap = wU x := sum_congr rfl fun j _ => by
      --> j : ℕ;  x✝ : j ∈ range 100
      --> ⊢ gUp * gC j * pot2 (gA j / 750) (GU2 (27 + min (j - 27) 22)) x.swap = gUp * gC j * pot2 (gA j / 750) (GU2 (27 + min (j - 27) 22)) x
      rw [pot2, pot2, show GU2 _ x.swap.1.2 x.swap.2.2 = GU2 _ x.1.2 x.2.2 from sum_congr rfl fun _ _ => congrArg _ (mul_comm _ _)]
      --> ⊢ gUp * gC j * (gs (gA j / 750) (x.swap.1.1 - x.swap.2.1) * GU2 (27 + min (j - 27) 22) x.1.2 x.2.2) = gUp * gC j * (gs (gA j / 750) (x.1.1 - x.2.1) * GU2 (27 + min (j - 27) 22) x.1.2 x.2.2)
      simp only [gs, Prod.swap, norm_sub_rev x.2.1]
    simp only [this]; simp only [tens, Equiv.prodCongr_apply, Prod.map, Equiv.prodComm_apply, Prod.swap, map_mul]; /-> ⊢ (starRingEnd ℂ) (φu p x.1) * (starRingEnd ℂ) (φu q x.2) * (↑(wU x) * (φu r x.1 * φu s x.2)) = (starRingEnd ℂ) (φu q x.2) * (starRingEnd ℂ) (φu p x.1) * (↑(wU x) * (φu s x.2 * φu r x.1)) -/ ring
  let w (p q r s : ℕ) : ℝ := if q ≤ p ∧ r ≤ p ∧ s ≤ p then 4 / (1 + kd q p + kd r p + kd s p) else 0
  have w4 : W w + W (fun p q r s => w q p s r) + W (fun p q r s => w r s p q) + W (fun p q r s => w s r q p) = W (fun _ _ _ _ => 1) * 4 := by
    simp only [W, ← sum_add_distrib, sum_mul, ← mul_add, mul_one]; refine sum_congr rfl fun ⟨⟨p, q⟩, r, s⟩ _ => congrArg _ ?_
    --> x✝¹ : (ℕ × ℕ) × ℕ × ℕ;  p q r s : ℕ;  x✝ : ((p, q), r, s) ∈ sq2 NO ×ˢ sq2 NO
    --> ⊢ w ((p, q), r, s).1.1 ((p, q), r, s).1.2 ((p, q), r, s).2.1 ((p, q), r, s).2.2 + w ((p, q), r, s).1.2 ((p, q), r, s).1.1 ((p, q), r, s).2.2 ((p, q), r, s).2.1 + w ((p, q), r, s).2.1 ((p, q), r, s).2.2 ((p, q), r, s).1.1 ((p, q), r, s).1.2 + w ((p, q), r, s).2.2 ((p, q), r, s).2.1 ((p, q), r, s).1.2 ((p, q), r, s).1.1 = 4
    obtain ⟨M, hM⟩ : ∃ M, M = max (max p q) (max r s) := ⟨_, rfl⟩
    have k (p q r s) (h : M = max (max p q) (max r s)) : w p q r s = kd p M * 4 / (kd p M + kd q M + kd r M + kd s M) := by
      by_cases e : p = M
      --> e : p = M
      · subst e; simp only [w]; /-> hM : p = max (max p✝ q✝) (max r✝ s✝);  h : p = max (max p q) (max r s)  ⊢ (if q ≤ p ∧ r ≤ p ∧ s ≤ p then 4 / (1 + kd q p + kd r p + kd s p) else 0) = kd p p * 4 / (kd p p + kd q p + kd r p + kd s p) -/ rw [if_pos (by omega), show kd p p = 1 by simp [kd], one_mul]
      --> e : ¬p = M
      · simp only [w]; rw [if_neg (by omega), show kd p M = 0 by simp [kd, e]]; /-> ⊢ 0 = 0 * 4 / (0 + kd q M + kd r M + kd s M) -/ simp
    dsimp only; rw [k p q r s hM, k q p s r (by omega), k r s p q (by omega), k s r q p (by omega)]; simp only [kd_eq]; clear * - hM; unfold dl; split_ifs <;> first | omega | norm_num
  --> w4 : (((W w + W fun p q r s => w q p s r) + W fun p q r s => w r s p q) + W fun p q r s => w s r q p) = (W fun x x_1 x_2 x_3 => 1) * 4
  rw [← s1 fun p q r s => w q p s r, ← s2 w, ← s1 w] at w4
  --> w4 : W w + W w + W w + W w = (W fun x x_1 x_2 x_3 => 1) * 4
  refine Eq.trans (by simp only [W, sum_product, mul_one]) ((by linarith : W (fun _ _ _ _ => 1) = W w).trans ?_)
  --> ⊢ W w = ∑ mq ∈ range 14, ∑ ms ∈ range 14, eTwoT mq ms
  dsimp only [eTwoT, eTwoM]; rw [sum_mm U]
  conv_lhs => simp only [W, sum_product, sum_sq2]
  rw [sum_comm]; refine sum_congr rfl fun q hq => ?_
  --> q : ℕ;  hq : q ∈ range NO  ⊢ (long)
  rw [sum_comm_cycle]; refine sum_congr rfl fun s hs => ?_
  --> s : ℕ;  hs : s ∈ range NO  ⊢ (long)
  rw [mem_range] at hq hs
  --> hq : q < NO;  hs : s < NO  ⊢ (long)
  refine sum_congr rfl fun p hp => sum_congr rfl fun r hr => ?_
  --> p : ℕ;  hp : p ∈ range NO;  r : ℕ;  hr : r ∈ range NO  ⊢ (long)
  rw [mem_range] at hp hr
  --> hp : p < NO;  hr : r < NO  ⊢ (long)
  by_cases a : q ≤ p ∧ r ≤ p ∧ s ≤ p; swap; /-> a : ¬(q ≤ p ∧ r ≤ p ∧ s ≤ p)  ⊢ (long) -/ simp only [w, a, false_and, if_false, mul_zero]
  --> a : q ≤ p ∧ r ≤ p ∧ s ≤ p  ⊢ (long)
  by_cases b : tkey p q = tkey r s; swap; /-> b : ¬tkey p q = tkey r s  ⊢ (long) -/ simp only [eri, b, false_and, and_false, if_false, zero_mul]
  --> b : tkey p q = tkey r s  ⊢ (long)
  rw [G2 p hp q a.1 r a.2.1 s a.2.2]; split_ifs with c; swap
  --> c : ¬((q ≤ p ∧ r ≤ p ∧ s ≤ p) ∧ tkey p q = tkey r s ∧ (min (p / 40) 1 + min (q / 40) 1 + min (r / 40) 1 + min (s / 40) 1) % 2 = 0)
  --> ⊢ eri p q r s * dΓ NO tamp p q r s * w p q r s = 0
  · rw [show dΓ NO tamp p q r s = 0 by unfold dΓ; split_ifs <;> first | omega | rfl]; /-> ⊢ eri p q r s * 0 * w p q r s = 0 -/ simp
  --> c : (q ≤ p ∧ r ≤ p ∧ s ≤ p) ∧ tkey p q = tkey r s ∧ (min (p / 40) 1 + min (q / 40) 1 + min (r / 40) 1 + min (s / 40) 1) % 2 = 0
  --> ⊢ (long)
  rw [dΓ_eq U hp hq hr hs b, eri, if_pos b]
  refine congrArg₂ _ (congrArg (· * _) (sum_congr rfl fun u hu => sum_congr rfl fun v hv => sum_congr rfl fun f _ => ?_)) (if_pos a)
  --> u : ℕ;  hu : u ∈ range (tR p);  v : ℕ;  hv : v ∈ range (tR r);  f : ℕ
  --> x✝ : f ∈ range (74 + (tK p + tK r))  ⊢ (long)
  rw [mem_range] at hu hv; unfold tkey at b; clear c
  --> b : 2 * (tM p + tM q) + (tP p + tP q) % 2 = 2 * (tM r + tM s) + (tP r + tP s) % 2;  hu : u < tR p
  --> hv : v < tR r  ⊢ (long)
  rw [show tM p + tM q - tM s = tM r by omega]
  have h : tM s ≤ tM p + tM q ∧ u < tRm (tM p) ∧ v < tRm (tM r) := by have := uB U hp; have := uB U hr; /-> this✝ : tM p < 14 ∧ tP p < 2 ∧ tR p ≤ 8 ∧ tK p ≤ 100 ∧ tR p ≤ tRm (tM p) ∧ tt0 p < tgn (tS p);  this : tM r < 14 ∧ tP r < 2 ∧ tR r ≤ 8 ∧ tK r ≤ 100 ∧ tR r ≤ tRm (tM r) ∧ tt0 r < tgn (tS r) -/ omega
  simp only [h, and_self, if_true]
end Be
end
end

-- Module Main
def Main.Facts : Prop :=
  ((-(1207.0966 : ℝ)) ≤ ((Numerics.«Elow» + (1102.26 : ℝ)))) ∧
  (((Numerics.«Eup» - (28897.73 : ℝ))) < (-(1181.0218 : ℝ))) ∧
  True
theorem Facts.Zed (h : _root_.Facts) : Zed.Facts :=
  ⟨h.1, h.2.1, trivial⟩
theorem Facts.Bas (h : _root_.Facts) : Bas.Facts :=
  ⟨h.2.2.1, h.2.2.2.1, h.2.2.2.2.1, h.2.2.2.2.2.1, h.2.2.2.2.2.2.1, trivial⟩
theorem Facts.Ker (h : _root_.Facts) : Ker.Facts :=
  ⟨h.2.2.2.2.2.2.2.1, h.2.2.2.2.2.2.2.2.1, h.2.2.2.2.2.2.2.2.2.1, trivial⟩
theorem Facts.Ust (h : _root_.Facts) : Ust.Facts :=
  ⟨h.2.2.2.2.2.2.2.2.2.2.1, h.2.2.2.2.2.2.2.2.2.2.2.1, h.2.2.2.2.2.2.2.2.2.2.2.2.1, trivial⟩
theorem Facts.Pot (h : _root_.Facts) : Pot.Facts := …  -- left out, as it's much like another proof
theorem Facts.One (h : _root_.Facts) : One.Facts := …  -- left out, as it's much like another proof
theorem Facts.Ten (h : _root_.Facts) : Ten.Facts := …  -- left out, as it's much like another proof
theorem Facts.Two (h : _root_.Facts) : Two.Facts := …  -- left out, as it's much like another proof
theorem Facts.Sos (h : _root_.Facts) : Sos.Facts := …  -- left out, as it's much like another proof
theorem Facts.Pqg (h : _root_.Facts) : Pqg.Facts := …  -- left out, as it's much like another proof
theorem Facts.Low (h : _root_.Facts) : Low.Facts :=
  ⟨h.2.2.2.2.2.2.2.2.2.2.2.2.2.2.2.2.2.2.2.2.2.2.2.2.2.2.2.2.2.2.2.2.2.2.2.2.2.2.2.2.2.2.2.2.1, h.2.2.2.2.2.2.2.2.2.2.2.2.2.2.2.2.2.2.2.2.2.2.2.2.2.2.2.2.2.2.2.2.2.2.2.2.2.2.2.2.2.2.2.2.2.1, h.2.2.2.2.2.2.2.2.2.2.2.2.2.2.2.2.2.2.2.2.2.2.2.2.2.2.2.2.2.2.2.2.2.2.2.2.2.2.2.2.2.2.2.2.2.2.1, h.2.2.2.2.2.2.2.2.2.2.2.2.2.2.2.2.2.2.2.2.2.2.2.2.2.2.2.2.2.2.2.2.2.2.2.2.2.2.2.2.2.2.2.2.2.2.2.1, h.2.2.2.2.2.2.2.2.2.2.2.2.2.2.2.2.2.2.2.2.2.2.2.2.2.2.2.2.2.2.2.2.2.2.2.2.2.2.2.2.2.2.2.2.2.2.2.2.1, h.2.2.2.2.2.2.2.2.2.2.2.2.2.2.2.2.2.2.2.2.2.2.2.2.2.2.2.2.2.2.2.2.2.2.2.2.2.2.2.2.2.2.2.2.2.2.2.2.2.1, h.2.2.2.2.2.2.2.2.2.2.2.2.2.2.2.2.2.2.2.2.2.2.2.2.2.2.2.2.2.2.2.2.2.2.2.2.2.2.2.2.2.2.2.2.2.2.2.2.2.2.1, h.2.2.2.2.2.2.2.2.2.2.2.2.2.2.2.2.2.2.2.2.2.2.2.2.2.2.2.2.2.2.2.2.2.2.2.2.2.2.2.2.2.2.2.2.2.2.2.2.2.2.2.1, trivial⟩
theorem Facts.Upo (h : _root_.Facts) : Upo.Facts :=
  ⟨h.2.2.2.2.2.2.2.2.2.2.2.2.2.2.2.2.2.2.2.2.2.2.2.2.2.2.2.2.2.2.2.2.2.2.2.2.2.2.2.2.2.2.2.2.2.2.2.2.2.2.2.2.1, h.2.2.2.2.2.2.2.2.2.2.2.2.2.2.2.2.2.2.2.2.2.2.2.2.2.2.2.2.2.2.2.2.2.2.2.2.2.2.2.2.2.2.2.2.2.2.2.2.2.2.2.2.2.1, h.2.2.2.2.2.2.2.2.2.2.2.2.2.2.2.2.2.2.2.2.2.2.2.2.2.2.2.2.2.2.2.2.2.2.2.2.2.2.2.2.2.2.2.2.2.2.2.2.2.2.2.2.2.2.1, h.2.2.2.2.2.2.2.2.2.2.2.2.2.2.2.2.2.2.2.2.2.2.2.2.2.2.2.2.2.2.2.2.2.2.2.2.2.2.2.2.2.2.2.2.2.2.2.2.2.2.2.2.2.2.2.1, h.2.2.2.2.2.2.2.2.2.2.2.2.2.2.2.2.2.2.2.2.2.2.2.2.2.2.2.2.2.2.2.2.2.2.2.2.2.2.2.2.2.2.2.2.2.2.2.2.2.2.2.2.2.2.2.2.1, h.2.2.2.2.2.2.2.2.2.2.2.2.2.2.2.2.2.2.2.2.2.2.2.2.2.2.2.2.2.2.2.2.2.2.2.2.2.2.2.2.2.2.2.2.2.2.2.2.2.2.2.2.2.2.2.2.2.1, h.2.2.2.2.2.2.2.2.2.2.2.2.2.2.2.2.2.2.2.2.2.2.2.2.2.2.2.2.2.2.2.2.2.2.2.2.2.2.2.2.2.2.2.2.2.2.2.2.2.2.2.2.2.2.2.2.2.2.1, h.2.2.2.2.2.2.2.2.2.2.2.2.2.2.2.2.2.2.2.2.2.2.2.2.2.2.2.2.2.2.2.2.2.2.2.2.2.2.2.2.2.2.2.2.2.2.2.2.2.2.2.2.2.2.2.2.2.2.2.1, h.2.2.2.2.2.2.2.2.2.2.2.2.2.2.2.2.2.2.2.2.2.2.2.2.2.2.2.2.2.2.2.2.2.2.2.2.2.2.2.2.2.2.2.2.2.2.2.2.2.2.2.2.2.2.2.2.2.2.2.2.1, h.2.2.2.2.2.2.2.2.2.2.2.2.2.2.2.2.2.2.2.2.2.2.2.2.2.2.2.2.2.2.2.2.2.2.2.2.2.2.2.2.2.2.2.2.2.2.2.2.2.2.2.2.2.2.2.2.2.2.2.2.2.1, trivial⟩
theorem Facts.Main (h : _root_.Facts) : Main.Facts :=
  ⟨h.2.2.2.2.2.2.2.2.2.2.2.2.2.2.2.2.2.2.2.2.2.2.2.2.2.2.2.2.2.2.2.2.2.2.2.2.2.2.2.2.2.2.2.2.2.2.2.2.2.2.2.2.2.2.2.2.2.2.2.2.2.2.1, h.2.2.2.2.2.2.2.2.2.2.2.2.2.2.2.2.2.2.2.2.2.2.2.2.2.2.2.2.2.2.2.2.2.2.2.2.2.2.2.2.2.2.2.2.2.2.2.2.2.2.2.2.2.2.2.2.2.2.2.2.2.2.2.1, trivial⟩
section
theorem main : Facts → Claim (-1207.0966) ∧ ¬Claim (-1181.0218) := fun h =>
  Be.finish
    (fun e he => le_trans (by linarith [h.Main.1]) (Be.lower_bound h.Bas h.Low h.Zed h.Ker h.Ust h.Pot h.One h.Ten h.Two h.Sos h.Pqg e he))
    ((Be.upper_bound h.Upo h.Zed (sub_lt_iff_lt_add.1 h.Main.2.1)).imp fun e he => ⟨he.1, by linarith [he.2]⟩)
end
```
